# Energy of the cluster Li₄H₂²⁺: bounds proved in Lean

## Problem

I want rigorous lower and upper bounds on the ground-state energy of the cluster Li₄H₂²⁺, in hartree. It has 12 electrons, whose total spin is free. The Hamiltonian is the nonrelativistic Coulomb one, with fixed point nuclei, and the energy includes their repulsion. The Lean file below gives their positions in bohr.

## Result

The exact value is between -31.1811 and -30.7606. The bounds differ by 1.3% of the size of the lower one.

## The claim in Lean 4

```lean
import Mathlib

open MeasureTheory

abbrev Space := EuclideanSpace ℝ (Fin 3)

/-- `N` quantum particles: their masses, their potential energy, and a condition on their wave function. -/
structure Particles (N : ℕ) where
  mass : Fin N → ℝ
  potential : (Fin N → Space) → ℝ
  Allowed : ((Fin N → Space) → ℝ) → Prop

def Particles.IsState {N : ℕ} (S : Particles N) (ψ : (Fin N → Space) → ℝ) : Prop :=
  ContDiff ℝ (⊤ : ℕ∞) ψ ∧ HasCompactSupport ψ ∧ S.Allowed ψ ∧ ∫ x, ψ x ^ 2 = 1

noncomputable def kinetic {N : ℕ} (mass : Fin N → ℝ) (ψ : (Fin N → Space) → ℝ)
    (x : Fin N → Space) : ℝ :=
  ∑ i, ∑ k, fderiv ℝ ψ x (Pi.single i (EuclideanSpace.single k 1)) ^ 2 / (2 * mass i)

noncomputable def Particles.energy {N : ℕ} (S : Particles N) (ψ : (Fin N → Space) → ℝ) : ℝ :=
  ∫ x, (kinetic S.mass ψ x + S.potential x * ψ x ^ 2)

noncomputable def Particles.groundEnergy {N : ℕ} (S : Particles N) : ℝ :=
  sInf (S.energy '' {ψ | S.IsState ψ})

/-- The Pauli principle for electrons, of which the first `up` have spin up and the rest spin down. -/
def Pauli {N : ℕ} (up : ℕ) (ψ : (Fin N → Space) → ℝ) : Prop :=
  ∀ i j : Fin N, i ≠ j → (i.val < up ↔ j.val < up) → ∀ x, ψ (x ∘ Equiv.swap i j) = -ψ x

/-- The Coulomb energy of electrons at `x`, among nuclei given as (charge, position). -/
noncomputable def coulomb {N : ℕ} (nuclei : List (ℝ × Space)) (x : Fin N → Space) : ℝ :=
  ∑ i, ((∑ j ∈ Finset.Iio i, 1 / ‖x i - x j‖) - (nuclei.map fun n => n.1 / ‖x i - n.2‖).sum)

/-- The Coulomb repulsion of the nuclei, with each pair counted once. -/
noncomputable def nuclearRepulsion : List (ℝ × Space) → ℝ
  | [] => 0
  | n :: rest => (rest.map fun m => n.1 * m.1 / ‖n.2 - m.2‖).sum + nuclearRepulsion rest

/-- `N` electrons, `up` of them with spin up, among fixed nuclei. -/
noncomputable def molecule (N up : ℕ) (nuclei : List (ℝ × Space)) : Particles N where
  mass _ := 1
  potential x := coulomb nuclei x + nuclearRepulsion nuclei
  Allowed := Pauli up

/-- The same particles, with a further condition on their wave function. -/
def Particles.restrict {N : ℕ} (S : Particles N) (P : ((Fin N → Space) → ℝ) → Prop) : Particles N :=
  { S with Allowed := fun ψ => S.Allowed ψ ∧ P ψ }

/-- The same particles, with `V` added to their potential energy. -/
def Particles.perturb {N : ℕ} (S : Particles N) (V : (Fin N → Space) → ℝ) : Particles N :=
  { S with potential := fun x => S.potential x + V x }

/-- The energy levels, by the min-max principle. They are counted from 0, with multiplicity. -/
noncomputable def Particles.level {N : ℕ} (S : Particles N) (k : ℕ) : ℝ :=
  sInf {E | ∃ ψ : Fin (k + 1) → (Fin N → Space) → ℝ, ∀ c : Fin (k + 1) → ℝ, ∑ a, c a ^ 2 = 1 →
    S.IsState (∑ a, c a • ψ a) ∧ S.energy (∑ a, c a • ψ a) ≤ E}

noncomputable def mean {N : ℕ} (f ψ : (Fin N → Space) → ℝ) : ℝ :=
  ∫ x, f x * ψ x ^ 2

/-- The value of `A` in the ground state, or its least value if there are several: the lower limit of
`A ψ` as the energy of `ψ` tends to the lowest. -/
noncomputable def Particles.groundValue {N : ℕ} (S : Particles N) (A : ((Fin N → Space) → ℝ) → ℝ) : ℝ :=
  sSup {a | ∃ ε > 0, ∀ ψ, S.IsState ψ → S.energy ψ ≤ S.groundEnergy + ε → a ≤ A ψ}

noncomputable def nuclei : List (ℝ × Space) :=
  [(3, !₂[-0.214, 0.031, -7.156]), (3, !₂[0.408, 1.023, -0.999]), (3, !₂[-0.02, -3.477, 3.231]),
   (3, !₂[-0.201, 2.384, 5.316]), (1, !₂[0.052, -0.018, 2.805]), (1, !₂[0.03, 0.135, -3.982])]

noncomputable def quantity : ℝ :=
  (molecule 12 6 nuclei).groundEnergy

def Claim (bound : ℝ) : Prop :=
  bound ≤ quantity
```

## Numerical facts

These assertions were checked in ball arithmetic. The proof assumes them, as the proposition `Facts` about exact real numbers, with their definitions in the namespace `Numerics`. A body of `...` stands for an array in the certificate.

```python
bits = 128
# A density (m, s, x, y, z) is m times the normalised Gaussian exp(-|r - P|^2 / s).
# A kernel (c, g, X, Y, Z) is c exp(-g |r - B|^2).
def p32(q: Real) -> Real:
    return q * sqrt(q)
def Kt(g: Real, s: Real, r: Real) -> Real:
    q = 1 / (1 + g * s)
    return p32(q) * exp(-(g * q * r))
def dst(x: Real, y: Real, z: Real, X: Real, Y: Real, Z: Real) -> Real:
    a = x - X
    b = y - Y
    c = z - Z
    return a * a + b * b + c * c
def sel5(m: Real, s: Real, x: Real, y: Real, z: Real, k: Nat) -> Real:
    return m if k == 0 else s if k == 1 else x if k == 2 else y if k == 3 else z
def dmul(m: Real, s: Real, x: Real, y: Real, z: Real, c: Real, g: Real, X: Real, Y: Real, Z: Real, k: Nat) -> Real:
    return m * c * Kt(g, s, dst(x, y, z, X, Y, Z)) if k == 0 else (s if k == 1 else x + g * s * X if k == 2 else y + g * s * Y if k == 3 else z + g * s * Z) / (1 + g * s)
def dens(c: Real, g: Real, X: Real, Y: Real, Z: Real, k: Nat) -> Real:
    return sel5(c * p32(pi / g), 1 / g, X, Y, Z, k)
def conv(m: Real, s: Real, x: Real, y: Real, z: Real, g: Real, k: Nat) -> Real:
    return sel5(m * p32(1 / (1 + g * s)), g / (1 + g * s), x, y, z, k)
def ndr(s: Real, r: Real) -> Real:
    return exp(-(r / s)) / p32(pi * s)
def kinr(s: Real, r: Real) -> Real:
    return ndr(s, r) * (3 / s - 2 * r / s ** 2)
# The Boys function, to within 1e-14, from a table of Taylor coefficients.
@table(4097)
def node(i: Nat) -> Real:
    return i / 128
@table(4096, 6)
def tay(i: Nat, k: Nat) -> Real:
    return 2 / sqrt(pi) * (boys(k, node(i)) / factorial(k))
@table(13)
def pw2(d: Nat) -> Nat:
    return 2 ** d
def find(x: Real, d: Nat, lo: Nat) -> Nat:
    return lo if d == 0 else find(x, d - 1, lo if x < node(lo + pw2(d - 1)) else lo + pw2(d - 1))
def fboys(x: Real) -> Real:
    i = find(x, 12, 0)
    d = node(i) - x
    return tay(i, 0) + d * (tay(i, 1) + d * (tay(i, 2) + d * (tay(i, 3) + d * (tay(i, 4) + d * tay(i, 5)))))
def fcl(m: Real, s: Real, r: Real) -> Real:
    x = r / s
    return m * fboys(x) / sqrt(s) if x < node(4096) else m / sqrt(r)
def fcoul(m: Real, s: Real, x: Real, y: Real, z: Real, M: Real, S: Real, X: Real, Y: Real, Z: Real) -> Real:
    return fcl(m * M, s + S, dst(x, y, z, X, Y, Z))
def cnorm(m: Real, s: Real) -> Real:
    return abs(m) / sqrt(sqrt(s))
# Radial inequalities: check q says that a sum of terms c exp(-a r^2) / r^k, with k = 0 or 1, is nonnegative.
def ktab(q: Nat, t: Nat, c: Nat) -> Real: ...
def klens(q: Nat) -> Nat: ...
def klen(q: Nat) -> Nat:
    return klens(q if q < 2 else q // 2 + 1)
def hyd(l: Nat, t: Nat, c: Nat) -> Real: ...
def rnode(q: Nat, i: Nat) -> Real: ...
def rlen(q: Nat) -> Nat: ...
# Gaussian sums in ktab: 0 is the long-range kernel, 1 is p, and 2 + 2 l + t is the potential of level l for nuclei of type t.
def smear(t: Nat) -> Real:
    return 0.3 if t == 0 else 2.8
def charge(t: Nat) -> Real:
    return 3 if t == 0 else 1
def ntype(A: Nat) -> Nat:
    return A // 4
@table(6, 5)
def nuc(A: Nat, k: Nat) -> Real:
    return sel5(2, smear(ntype(A)),
        -0.214 if A == 0 else 0.408 if A == 1 else -0.02 if A == 2 else -0.201 if A == 3 else 0.052 if A == 4 else 0.03,
        0.031 if A == 0 else 1.023 if A == 1 else -3.477 if A == 2 else 2.384 if A == 3 else -0.018 if A == 4 else 0.135,
        -7.156 if A == 0 else -0.999 if A == 1 else 3.231 if A == 2 else 5.316 if A == 3 else 2.805 if A == 4 else -3.982, k)
def rsize(q: Nat, p: Nat) -> Nat:
    return (klen(q + 2) if p == 0 else klen(0 if q < 2 else q) if p == 1 else 2 if p == 2 else 2) if q < 6 else (
        klen(1) * klen(0) if p == 0 else 1 if p == 1 else 0 if p == 2 else klen(1)) if q == 6 else (klen(1) if p == 0 else 0)
def rterm(q: Nat, p: Nat, n: Nat, k: Nat) -> Real:
    t = q % 2
    l = q // 2
    return (sel5(-ktab(q + 2, n, 0), ktab(q + 2, n, 1), 0, 0, 0, k) if p == 0 else
        (conv(2 * ktab(0, n, 0), smear(t), 0, 0, 0, ktab(0, n, 1), k) if q < 2 else ktab(q, n, k)) if p == 1 else
        (sel5(-(hyd(l, t, 0) * (hyd(l, t, 1) ** 2 / 2)), hyd(l, t, 2), 0, 0, 0, k) if n == 0 else sel5(-(hyd(l, t, 0) * (hyd(l, t, 1) * sqrt(hyd(l, t, 2)))), hyd(l, t, 2) / 2, 0, 0, 0, k)) if p == 2 else
        sel5(hyd(l, t, 0) * hyd(l, t, 1), hyd(l, t, 2), 0, 0, 0, k) if n == 0 else sel5(-charge(t) if q < 2 else 0, 0, 0, 0, 0, k)) if q < 6 else (
        sel5(-(ktab(1, n // klen(0), 0) * ktab(0, n % klen(0), 0)), ktab(1, n // klen(0), 1) + ktab(0, n % klen(0), 1), 0, 0, 0, k) if p == 0 else
        sel5(-1, 0, 0, 0, 0, k) if p == 1 else ktab(1, n, k)) if q == 6 else ktab(1, n, k)
def rlow(c: Real, a: Real, k: Nat, r: Real, R: Real) -> Real:
    return c * (exp(-(a * R ** 2)) / R ** k) if c < 0 else c * (exp(-(a * r ** 2)) / r ** k * (1 - (a + k / (2 * r ** 2)) * (R ** 2 - r ** 2)))
def rnear(q: Nat, p: Nat) -> Real:
    return sum(min(rterm(q, p, n, 0), rterm(q, p, n, 0) * exp(-(rterm(q, p, n, 1) * rnode(q, 0) ** 2))) for n in range(rsize(q, p)))
def rfar(c: Real, a: Real, k: Nat, R: Real) -> Real:
    return c if k == 0 and a == 0 else min(c, 0) * (exp(-(a * R ** 2)) / R ** k)
assert all(0 <= ktab(q, n, 1) for q in range(8) for n in range(klen(q)))
assert all(ktab(0, n, 1) == 0 or 0 <= ktab(0, n, 0) for n in range(klen(0)))
assert all(0 <= hyd(l, t, k) for l in range(3) for t in range(2) for k in range(3))
assert all(0 <= rterm(q, p, n, 1) for q in range(8) for p in range(4) for n in range(rsize(q, p)))
assert all(0 < rnode(q, i) for q in range(8) for i in range(rlen(q) + 1))
assert all(0 <= rnear(q, 3) and 0 <= sum(rnear(q, p) / rnode(q, 0) ** (p // 3) for p in range(4)) for q in range(8))
assert all(0 <= sum(rfar(rterm(q, p, n, 0), rterm(q, p, n, 1), p // 3, rnode(q, rlen(q))) for p in range(4) for n in range(rsize(q, p))) for q in range(8))
assert all(0 <= sum(rlow(rterm(q, p, n, 0), rterm(q, p, n, 1), p // 3, rnode(q, i), rnode(q, i + e)) for p in range(4) for n in range(rsize(q, p)))
           for q in range(8) for i in range(rlen(q)) for e in range(2))

# Inequalities in space, between sums of Gaussians, on an octree.
def prim(m: Nat, k: Nat) -> Real: ...
def size(k: Nat) -> Nat: ...
def pweight(m: Nat) -> Real: ...
def vert(j: Nat, k: Nat) -> Real: ...
def hmax(l: Nat) -> Real: ...
nt = size(0)
nf = size(1)
nu = size(2)
nc = size(3)
no = size(4)
def vlist(l: Nat, t: Nat, k: Nat) -> Real:
    return sel5(ktab(2 * l + ntype(t % 6) + 2, t // 6, 0), ktab(2 * l + ntype(t % 6) + 2, t // 6, 1), nuc(t % 6, 2), nuc(t % 6, 3), nuc(t % 6, 4), k)
def sizea(q: Nat) -> Nat:
    return 0 if q < 2 else nc
def sizeb(q: Nat) -> Nat:
    return klens(4) * 6 if q == 3 else 6
def terma(q: Nat, n: Nat, k: Nat) -> Real:
    return (pweight(n) * prim(nu + n, 1) if q == 3 else -pweight(n)) * prim(nu + n, 0) if k == 0 else prim(nu + n, k)
def termb(q: Nat, n: Nat, k: Nat) -> Real:
    return vlist(2, n, k) if q == 3 else sel5(-hyd(q, ntype(n), 0), hyd(q, ntype(n), 2), nuc(n, 2), nuc(n, 3), nuc(n, 4), k)
@table(4, sizea(3) + sizeb(3), 5)
def sterm(q: Nat, n: Nat, k: Nat) -> Real:
    return terma(q, n, k) if n < sizea(q) else termb(q, n - sizea(q), k) if n < sizea(q) + sizeb(q) else 0
@table(4, 2)
def sconst(q: Nat, j: Nat) -> Real:
    return hmax(q) if q < 2 else vert(j, 2) if q == 2 else -vert(j, 0)
def gside(c: Real, a: Real, d: Real, h: Real) -> Real:
    D = a * h * (2 * abs(d) + h)
    return exp(a * (h * h / 4 - d * d)) if c < 0 else 0 if 1.125 < D else exp(-(a * d * d)) * max(0, 1 - D * D * exp(D) / 4)
def gapsq(x: Real, h: Real, X: Real) -> Real:
    return max(0, max(x - X, X - (x + 8 * h))) ** 2
def swt(q: Nat, j: Nat, n: Nat) -> Real:
    return vert(j, 2) if n < sizea(q) else 1
def cellbad(q: Nat, v: Nat, x: Real, y: Real, z: Real, h: Real) -> Nat:
    N = sizea(q) + sizeb(q)
    @table(N)
    def far(n: Nat) -> Real:
        return sterm(q, n, 1) * (gapsq(x, h, sterm(q, n, 2)) + gapsq(y, h, sterm(q, n, 3)) + gapsq(z, h, sterm(q, n, 4)))
    @table(N)
    def act(n: Nat) -> Nat:
        return 1 if far(n) < 7.25 else 0
    @table(N)
    def upto(n: Nat) -> Nat:
        return sum(act(k) for k in range(n + 1))
    m = upto(N - 1)
    @table(m)
    def ix(t: Nat) -> Nat:
        return sum(1 if upto(n) <= t else 0 for n in range(N))
    @table(3, 9, m)
    def G(k: Nat, i: Nat, t: Nat) -> Real:
        return gside(sterm(q, ix(t), 0), sterm(q, ix(t), 1), (x if k == 0 else y if k == 1 else z) + i * h - sterm(q, ix(t), k + 2), h)
    @table(9, 9, m)
    def H(i: Nat, j: Nat, t: Nat) -> Real:
        return sterm(q, ix(t), 0) * (swt(q, v, ix(t)) * G(0, i, t) * G(1, j, t))
    C = sum(min((1 - real(sum(1 if ix(t) == n else 0 for t in range(m)))) * (swt(q, v, n) * sterm(q, n, 0)), 0) * exp(-far(n)) for n in range(N)) + sconst(q, v)
    return sum(0 if ix(t) < N else 1 for t in range(m)) + sum(1 if sum(H(i, j, t) * G(2, k, t) for t in range(m)) + C < 0 else 0 for i in range(9) for j in range(9) for k in range(9))
def treebad(q: Nat, v: Nat, d: Nat, x: Real, y: Real, z: Real, h: Real) -> Nat:
    return 1 if d == 0 else 0 if d < 28 and cellbad(q, v, x, y, z, h) == 0 else sum(
        treebad(q, v, d - 1, x + (e // 4) * (4 * h), y + (e // 2 % 2) * (4 * h), z + (e % 2) * (4 * h), h / 2) for e in range(8))
def sfar(q: Nat, n: Nat) -> Real:
    return min(sterm(q, n, 0), 0) * exp(-(sterm(q, n, 1) * 20 ** 2))
assert all(0 < prim(m, 0) and 0 < prim(m, 1) for m in range(nu + nc + no))
assert all(0 < pweight(n) for n in range(nc))
assert all(0 < vert(j, 2) for j in range(2))
assert all(0 <= sterm(q, n, 1) and dst(sterm(q, n, 2), sterm(q, n, 3), sterm(q, n, 4), 0, 0, 0) <= 20 ** 2 for q in range(4) for n in range(sizea(q) + sizeb(q)))
assert all(0 <= sum((vert(j, 2) if n < sizea(q) else 1) * sfar(q, n) for n in range(sizea(q) + sizeb(q))) + sconst(q, j) for q in range(4) for j in range(2))
assert all(treebad(q, 1, 30, -40, -40, -40, 10) == 0 for q in range(4)) and treebad(3, 0, 30, -40, -40, -40, 10) == 0 and vert(1, 2) <= vert(0, 2)
enuc = sum(charge(ntype(A)) * charge(ntype(B)) / sqrt(dst(nuc(B, 2), nuc(B, 3), nuc(B, 4), nuc(A, 2), nuc(A, 3), nuc(A, 4))) for A in range(6) for B in range(A))
econst = enuc - sum(ktab(0, n, 0) * (6 + 2 * sum(Kt(ktab(0, n, 1), nuc(A, 1) + nuc(B, 1), dst(nuc(A, 2), nuc(A, 3), nuc(A, 4), nuc(B, 2), nuc(B, 3), nuc(B, 4))) for A in range(6) for B in range(6))) for n in range(klen(0)))

# Occupied orbitals: set 0 for the lower bound and set 1 for the upper, orthonormalised by Gram-Schmidt.
def uoprim(m: Nat, k: Nat) -> Real: ...
def oraw(z: Nat, i: Nat, m: Nat) -> Real: ...
@table(2, no, 5)
def op(z: Nat, m: Nat, k: Nat) -> Real:
    return prim(nu + nc + m, k) if z == 0 else uoprim(m, k)
@table(2, no, 5)
def od(z: Nat, m: Nat, k: Nat) -> Real:
    return dens(op(z, m, 0), op(z, m, 1), op(z, m, 2), op(z, m, 3), op(z, m, 4), k)
@table(2, 6, no)
def rawS(z: Nat, i: Nat, n: Nat) -> Real:
    return sum(oraw(z, i, m) * dmul(od(z, m, 0), od(z, m, 1), od(z, m, 2), od(z, m, 3), od(z, m, 4), op(z, n, 0), op(z, n, 1), op(z, n, 2), op(z, n, 3), op(z, n, 4), 0) for m in range(no))
@table(6, 2, no)
def orb(i: Nat, z: Nat, m: Nat) -> Real:
    return (oraw(z, i, m) - sum(sum(orb(k, z, n) * rawS(z, i, n) for n in range(no)) * orb(k, z, m) for k in range(i))) / sqrt(
        sum(oraw(z, i, n) * rawS(z, i, n) for n in range(no)) - sum(sum(orb(k, z, n) * rawS(z, i, n) for n in range(no)) ** 2 for k in range(i)))
assert all(0 < op(z, m, 1) for z in range(2) for m in range(no))
assert all(0 < sum(oraw(z, i, n) * rawS(z, i, n) for n in range(no)) - sum(sum(orb(k, z, n) * rawS(z, i, n) for n in range(no)) ** 2 for k in range(i))
           for z in range(2) for i in range(6))

# The one-electron inequalities.
def chi(a: Nat, b: Nat) -> Real: ...
def vertM(j: Nat, m: Nat, n: Nat) -> Real: ...
def vertZ(j: Nat, k: Nat, a: Nat) -> Real: ...
def dkin(m: Real, s: Real, x: Real, y: Real, z: Real, M: Real, S: Real, X: Real, Y: Real, Z: Real) -> Real:
    return m * M * kinr(s + S, dst(x, y, z, X, Y, Z))
def dscale(c: Real, m: Real, s: Real, x: Real, y: Real, z: Real, k: Nat) -> Real:
    return sel5(c * m, s, x, y, z, k)
nz = nu + (nu + nc + 6)
nvb = klens(3) * 6 - 6
@table(nu + nc, 5)
def pden(m: Nat, k: Nat) -> Real:
    return dens(prim(m, 0), prim(m, 1), prim(m, 2), prim(m, 3), prim(m, 4), k)
def alen(a: Nat) -> Nat:
    return nvb if a < nu else 1 if a - nu < nu + nc else no
@table(nz, max(nvb, no), 5)
def aden(a: Nat, t: Nat, k: Nat) -> Real:
    return (dmul(pden(a, 0), pden(a, 1), pden(a, 2), pden(a, 3), pden(a, 4), vlist(1, 6 + t, 0), vlist(1, 6 + t, 1), vlist(1, 6 + t, 2), vlist(1, 6 + t, 3), vlist(1, 6 + t, 4), k) if a < nu else pden(a - nu, k) if a - nu < nu + nc else dscale(orb(a - nu - (nu + nc), 0, t), od(0, t, 0), od(0, t, 1), od(0, t, 2), od(0, t, 3), od(0, t, 4), k)) if t < alen(a) else 0
@table(nz)
def anorm(a: Nat) -> Real:
    return sum(cnorm(aden(a, t, 0), aden(a, t, 1)) + 0.1 for t in range(alen(a)))
@table(nz, max(nvb, no))
def alive(a: Nat, t: Nat) -> Nat:
    return 1 if t < alen(a) and 0.000000000000001 < cnorm(aden(a, t, 0), aden(a, t, 1)) else 0
def ascreen(b: Nat, m: Real, s: Real, x: Real, y: Real, z: Real) -> Real:
    return sum(0 if alive(b, r) == 0 else fcoul(m, s, x, y, z, aden(b, r, 0), aden(b, r, 1), aden(b, r, 2), aden(b, r, 3), aden(b, r, 4)) for r in range(alen(b)))
def acoul(b: Nat, m: Real, s: Real, x: Real, y: Real, z: Real) -> Real:
    return sum(fcoul(m, s, x, y, z, aden(b, r, 0), aden(b, r, 1), aden(b, r, 2), aden(b, r, 3), aden(b, r, 4)) for r in range(alen(b)))
@table(nz, nz)
def aclow(a: Nat, b: Nat) -> Real:
    return sum(0 if alive(a, t) == 0 else ascreen(b, aden(a, t, 0), aden(a, t, 1), aden(a, t, 2), aden(a, t, 3), aden(a, t, 4)) for t in range(alen(a))) if b <= a else 0
def acm(a: Nat, b: Nat) -> Real:
    return aclow(a, b) if b <= a else aclow(b, a)
@table(nz, nz)
def aip(a: Nat, b: Nat) -> Real:
    return sum(dmul(aden(a, t, 0), aden(a, t, 1), aden(a, t, 2), aden(a, t, 3), aden(a, t, 4), prim(b, 0), prim(b, 1), prim(b, 2), prim(b, 3), prim(b, 4), 0) for t in range(alen(a))) if b < nu else 0
def xat(b: Nat) -> Nat:
    return nu + (b if b < nf else nu + nc + (b - nf))
@table(nf + 6, nf + 6)
def xcm(a: Nat, b: Nat) -> Real:
    return acm(xat(a), xat(b)) + (2 * (0.00000000000001 * (nf + 6) * anorm(xat(a)) ** 2) if a == b else 0)
@table(nf + 6, nf + 6)
def xcx(l: Nat, a: Nat) -> Real:
    return sum(chi(l, b) * xcm(a, b) for b in range(nf + 6))
@table(nf, nf)
def txm(m: Nat, n: Nat) -> Real:
    return sum(chi(a, m) * chi(a, n) for a in range(nf + 6))
@table(2)
def valpha(j: Nat) -> Real:
    return 1 - hmax(0) - hmax(1) - vert(j, 1)
@table(2)
def vdelta(j: Nat) -> Real:
    return valpha(j) - vert(j, 2)
@table(2)
def vrho(j: Nat) -> Real:
    return vert(j, 0) - sum(vlist(1, t, 0) for t in range(6))
twopi = 2 * pi
def vq(j: Nat, a: Nat, b: Nat) -> Real:
    return (((valpha(j) - valpha(j) ** 2 / vdelta(j)) * dkin(pden(a, 0), pden(a, 1), pden(a, 2), pden(a, 3), pden(a, 4), pden(b, 0), pden(b, 1), pden(b, 2), pden(b, 3), pden(b, 4)) + vrho(j) * aip(nu + a, b) if a < nu and b < nu else 0)
        + (real(1 if a < nu else 0 if nu <= a - nu and a - nu < nu + nc else 2) - 2 * valpha(j) / vdelta(j)) * aip(a, b)
        - (acm(a, b) + (0.00000000000001 * nz * anorm(a) ** 2 if a == b else 0)) / (twopi * vdelta(j)))
@table(2, nz, nz)
def vqt(j: Nat, b: Nat, a: Nat) -> Real:
    return vq(j, a, b) + vq(j, b, a) if b < a else vq(j, a, b) if a == b else 0
@table(2, nu + nc, nz)
def vqz(j: Nat, l: Nat, a: Nat) -> Real:
    return (sum(vertZ(j, l, b) * vqt(j, a, b) for b in range(nu if l < nu and a < nu else 0)) + sum(vertZ(j, l, nu + b) * vqt(j, a, nu + b) for b in range(nu if a < nu + nu else 0))
            + (0 if l < nu else vertZ(j, l, nu + l) * vqt(j, a, nu + l)) + sum(vertZ(j, l, nu + (nu + nc + b)) * vqt(j, a, nu + (nu + nc + b)) for b in range(6)))
def vzqz(j: Nat, k: Nat, l: Nat) -> Real:
    return (sum(vertZ(j, k, b) * vqz(j, l, b) for b in range(nu if k < nu else 0)) + sum(vertZ(j, k, nu + b) * vqz(j, l, nu + b) for b in range(nu))
            + (0 if k < nu else vertZ(j, k, nu + k) * vqz(j, l, nu + k)) + sum(vertZ(j, k, nu + (nu + nc + b)) * vqz(j, l, nu + (nu + nc + b)) for b in range(6)))
assert nt <= nf and nf <= nu and 0 < klens(3) and 0 < no
assert all(vlist(1, t, 1) == 0 for t in range(6))
assert all(0 < vdelta(j) for j in range(2))
assert all(vertZ(j, nu + k, a) == 0 for j in range(2) for k in range(nc) for a in range(nu)) and all(
    nu + n == l or vertZ(j, l, nu + (nu + n)) == 0 for j in range(2) for l in range(nu + nc) for n in range(nc))
assert psd(nf + 6, lambda k, l: (twopi if k == l else 0) - sum(chi(k, a) * xcx(l, a) for a in range(nf + 6)))
assert all(psd(nu + nc, lambda k, l: vzqz(j, k, l)
               - 2 * (vertZ(j, l, nu + k) + (vrho(j) if k < nu else 0) * vertZ(j, l, k))
               - ((0 if k < nu else vert(j, 2) * (pweight(k - nu) * (prim(k, 1) / pden(k, 0)))) if k == l else 0)
               - (vertM(j, k, l) - vert(j, 1) * txm(k, l) if k < nf and l < nf else 0)) for j in range(2))

# Test functions for the short-range repulsion, and their integrals with the kernel p.
def ladder(a: Nat) -> Real: ...
def rung(m: Nat) -> Nat: ...
def pidx(m: Nat, n: Nat) -> Nat: ...
def pair(p: Nat, k: Nat) -> Nat: ...
def nfirst(i: Nat) -> Nat: ...
def nblock(i: Nat) -> Nat: ...
def ulim(i: Nat) -> Nat: ...
def block(i: Nat, r: Nat) -> Nat: ...
def first(i: Nat, m: Nat, r: Nat) -> Real: ...
def lam(a: Nat, n: Nat) -> Real: ...
def fdat(i: Nat, j: Nat, m: Nat, n: Nat) -> Real: ...
def vdat(i: Nat, a: Nat, m: Nat, c: Nat) -> Real: ...
def ecg(e: Nat, s: Nat, k: Nat) -> Real: ...
def ecgg(e: Nat) -> Real: ...
def ecgc(i: Nat, j: Nat, e: Nat) -> Real: ...
nlad = size(5)
npair = size(6)
nin = size(7)
necg = size(8)
mfirst = size(9)
def pker(g: Real, m: Real, s: Real, x: Real, y: Real, z: Real, M: Real, S: Real, X: Real, Y: Real, Z: Real) -> Real:
    r = dst(x, y, z, X, Y, Z)
    w = s + S
    return m * M * sum(ktab(1, t, 0) * Kt(g + ktab(1, t, 1), w, r) for t in range(klen(1)))
def lads(c: Nat) -> Real:
    return 1 / ladder(c // nlad) / (1 + ladder(c % nlad) * (1 / ladder(c // nlad)))
@table(nlad * nlad, nlad * nlad, klen(1))
def ladg(c: Nat, d: Nat, t: Nat) -> Real:
    return -(ktab(1, t, 1) * (1 / (1 + ktab(1, t, 1) * (lads(c) + lads(d)))))
@table(nlad * nlad, nlad * nlad, klen(1))
def ladc(c: Nat, d: Nat, t: Nat) -> Real:
    return ktab(1, t, 0) * p32(1 / (1 + ktab(1, t, 1) * (lads(c) + lads(d))))
@table(npair, 5)
def pairden(p: Nat, k: Nat) -> Real:
    return dmul(pden(pair(p, 0), 0), pden(pair(p, 0), 1), pden(pair(p, 0), 2), pden(pair(p, 0), 3), pden(pair(p, 0), 4), prim(pair(p, 1), 0), prim(pair(p, 1), 1), prim(pair(p, 1), 2), prim(pair(p, 1), 3), prim(pair(p, 1), 4), k)
def erisum(c: Nat, d: Nat, r: Real) -> Real:
    return sum(ladc(c, d, t) * exp(ladg(c, d, t) * r) for t in range(klen(1)))
assert all(pair(p, 0) < nt and pair(p, 1) < nt and prim(pair(p, 0), 1) == ladder(rung(p) // nlad) and prim(pair(p, 1), 1) == ladder(rung(p) % nlad) for p in range(npair))
assert all(pidx(m, n) < npair and (pair(pidx(m, n), 0) == m and pair(pidx(m, n), 1) == n or pair(pidx(m, n), 0) == n and pair(pidx(m, n), 1) == m)
           for m in range(nt) for n in range(nt))
assert all(block(k, r) < nt and block(k, r) < ulim(i) for i in range(6) for k in range(i + 1) for r in range(nblock(k)))
assert all(0 < ecg(e, 0, 1) and 0 < ecg(e, 1, 1) and 0 <= ecgg(e) for e in range(necg))
@table(npair, npair)
def erilow(p: Nat, q: Nat) -> Real:
    return pairden(p, 0) * pairden(q, 0) * erisum(rung(p), rung(q), dst(pairden(p, 2), pairden(p, 3), pairden(p, 4), pairden(q, 2), pairden(q, 3), pairden(q, 4))) if q <= p else 0
def erimul(c: Real, p: Nat, q: Nat) -> Real:
    return c * erilow(p, q) if q <= p else c * erilow(q, p)
@table(6, nt, nt, nt, mfirst)
def half1(i: Nat, l: Nat, n: Nat, s: Nat, m: Nat) -> Real:
    q = pidx(n, s)
    return sum(erimul(first(i, m, r), pidx(block(i, r), l), q) for r in range(nblock(i))) if m < nfirst(i) and (l < ulim(i) or s < ulim(i)) else 0
@table(2, 6, mfirst, nt, 6, mfirst, nt)
def half2(z: Nat, i: Nat, m: Nat, n: Nat, k: Nat, o: Nat, s: Nat) -> Real:
    return (sum(first(k, o, r) * half1(i, block(k, r), n, s, m) for r in range(nblock(k))) if z == 0 else
            sum(first(k, o, r) * half1(i, s, n, block(k, r), m) for r in range(nblock(k)))) if k <= i and m < nfirst(i) and o < nfirst(k) else 0
# Correlated Gaussians; number necg + e is number e with the two electrons exchanged.
@table(necg + necg, 2, 5)
def ek(e: Nat, s: Nat, k: Nat) -> Real:
    return ecg(e, s, k) if e < necg else ecg(e - necg, 1 - s, k)
@table(necg + necg)
def eg(e: Nat) -> Real:
    return ecgg(e) if e < necg else ecgg(e - necg)
@table(necg + necg, 2, 5)
def ed(e: Nat, s: Nat, k: Nat) -> Real:
    return dens(ek(e, s, 0), ek(e, s, 1), ek(e, s, 2), ek(e, s, 3), ek(e, s, 4), k)
@table(necg + necg, 2, nt, 5)
def edp(e: Nat, s: Nat, m: Nat, k: Nat) -> Real:
    return dmul(ed(e, s, 0), ed(e, s, 1), ed(e, s, 2), ed(e, s, 3), ed(e, s, 4), prim(m, 0), prim(m, 1), prim(m, 2), prim(m, 3), prim(m, 4), k)
@table(necg + necg, nt, nt)
def ep0(e: Nat, l: Nat, s: Nat) -> Real:
    return pker(eg(e) + 0, edp(e, 0, l, 0), edp(e, 0, l, 1), edp(e, 0, l, 2), edp(e, 0, l, 3), edp(e, 0, l, 4), edp(e, 1, s, 0), edp(e, 1, s, 1), edp(e, 1, s, 2), edp(e, 1, s, 3), edp(e, 1, s, 4)) if l < ulim(5) else 0
@table(necg + necg, 6, mfirst, nt)
def ep1(e: Nat, k: Nat, o: Nat, s: Nat) -> Real:
    return sum(first(k, o, r) * ep0(e, block(k, r), s) for r in range(nblock(k)))
@table(necg + necg, necg)
def ee(e: Nat, f: Nat) -> Real:
    return pker(eg(e) + eg(f), dmul(ed(e, 0, 0), ed(e, 0, 1), ed(e, 0, 2), ed(e, 0, 3), ed(e, 0, 4), ek(f, 0, 0), ek(f, 0, 1), ek(f, 0, 2), ek(f, 0, 3), ek(f, 0, 4), 0), dmul(ed(e, 0, 0), ed(e, 0, 1), ed(e, 0, 2), ed(e, 0, 3), ed(e, 0, 4), ek(f, 0, 0), ek(f, 0, 1), ek(f, 0, 2), ek(f, 0, 3), ek(f, 0, 4), 1), dmul(ed(e, 0, 0), ed(e, 0, 1), ed(e, 0, 2), ed(e, 0, 3), ed(e, 0, 4), ek(f, 0, 0), ek(f, 0, 1), ek(f, 0, 2), ek(f, 0, 3), ek(f, 0, 4), 2), dmul(ed(e, 0, 0), ed(e, 0, 1), ed(e, 0, 2), ed(e, 0, 3), ed(e, 0, 4), ek(f, 0, 0), ek(f, 0, 1), ek(f, 0, 2), ek(f, 0, 3), ek(f, 0, 4), 3), dmul(ed(e, 0, 0), ed(e, 0, 1), ed(e, 0, 2), ed(e, 0, 3), ed(e, 0, 4), ek(f, 0, 0), ek(f, 0, 1), ek(f, 0, 2), ek(f, 0, 3), ek(f, 0, 4), 4), dmul(ed(e, 1, 0), ed(e, 1, 1), ed(e, 1, 2), ed(e, 1, 3), ed(e, 1, 4), ek(f, 1, 0), ek(f, 1, 1), ek(f, 1, 2), ek(f, 1, 3), ek(f, 1, 4), 0), dmul(ed(e, 1, 0), ed(e, 1, 1), ed(e, 1, 2), ed(e, 1, 3), ed(e, 1, 4), ek(f, 1, 0), ek(f, 1, 1), ek(f, 1, 2), ek(f, 1, 3), ek(f, 1, 4), 1), dmul(ed(e, 1, 0), ed(e, 1, 1), ed(e, 1, 2), ed(e, 1, 3), ed(e, 1, 4), ek(f, 1, 0), ek(f, 1, 1), ek(f, 1, 2), ek(f, 1, 3), ek(f, 1, 4), 2), dmul(ed(e, 1, 0), ed(e, 1, 1), ed(e, 1, 2), ed(e, 1, 3), ed(e, 1, 4), ek(f, 1, 0), ek(f, 1, 1), ek(f, 1, 2), ek(f, 1, 3), ek(f, 1, 4), 3), dmul(ed(e, 1, 0), ed(e, 1, 1), ed(e, 1, 2), ed(e, 1, 3), ed(e, 1, 4), ek(f, 1, 0), ek(f, 1, 1), ek(f, 1, 2), ek(f, 1, 3), ek(f, 1, 4), 4))
@table(6, 6 + nin, mfirst, nt)
def fa(i: Nat, b: Nat, m: Nat, n: Nat) -> Real:
    return fdat(i, b, m, n) if b < 6 else sum(vdat(i, b - 6, m, c) * lam(c, n) for c in range(nt))
@table(6, 6 + nin, necg)
def fc(i: Nat, b: Nat, e: Nat) -> Real:
    return ecgc(i, b, e) if b < 6 else 0
@table(necg + necg, 6, 6 + nin)
def ep2(e: Nat, k: Nat, b: Nat) -> Real:
    return sum(fa(k, b, o, s) * ep1(e, k, o, s) for o in range(nfirst(k)) for s in range(nt)) + sum(fc(k, b, f) * ee(e, f) for f in range(necg))
@table(2, 6, mfirst, nt, 6, 6 + nin)
def half3(z: Nat, i: Nat, m: Nat, n: Nat, k: Nat, b: Nat) -> Real:
    return (sum(fa(k, b, o, s) * half2(z, i, m, n, k, o, s) for o in range(nfirst(k)) for s in range(nt))
            + (sum(fc(k, b, f) * ep1(z * necg + f, i, m, n) for f in range(necg)) if b < 6 else 0)) if k <= i and m < nfirst(i) else 0
@table(2, 6, 6, 6 + nin, 6 + nin)
def pplow(z: Nat, i: Nat, k: Nat, b: Nat, a: Nat) -> Real:
    return (sum(fa(i, a, m, n) * half3(z, i, m, n, k, b) for m in range(nfirst(i)) for n in range(nt))
            + sum(fc(i, a, e) * ep2(z * necg + e, k, b) for e in range(necg))) if k <= i else 0
def pp(z: Nat, i: Nat, a: Nat, k: Nat, b: Nat) -> Real:
    return pplow(z, i, k, b, a) if k <= i else pplow(z, k, i, a, b)

# The blocks of the resulting Hamiltonian.
@table(nf, nf)
def smat(m: Nat, n: Nat) -> Real:
    return dmul(pden(m, 0), pden(m, 1), pden(m, 2), pden(m, 3), pden(m, 4), prim(n, 0), prim(n, 1), prim(n, 2), prim(n, 3), prim(n, 4), 0)
@table(nf, 6)
def ov(m: Nat, k: Nat) -> Real:
    return sum(orb(k, 0, n) * dmul(pden(m, 0), pden(m, 1), pden(m, 2), pden(m, 3), pden(m, 4), op(0, n, 0), op(0, n, 1), op(0, n, 2), op(0, n, 3), op(0, n, 4), 0) for n in range(no))
@table(6, mfirst, nt)
def uf(i: Nat, m: Nat, n: Nat) -> Real:
    return sum(first(i, m, r) if block(i, r) == n else 0 for r in range(nblock(i)))
@table(6, 6, nf, nf)
def fp(i: Nat, j: Nat, m: Nat, n: Nat) -> Real:
    return sum(uf(i, o, m) * fa(i, j, o, n) for o in range(nfirst(i))) + sum(fa(j, i, o, m) * uf(j, o, n) for o in range(nfirst(j))) if m < nt and n < nt else 0
@table(6, 6, necg + necg)
def fe(i: Nat, j: Nat, e: Nat) -> Real:
    return fc(i, j, e) if e < necg else fc(j, i, e - necg)
@table(necg + necg, 5)
def ecv(e: Nat, k: Nat) -> Real:
    return conv(ed(e, 1, 0), ed(e, 1, 1), ed(e, 1, 2), ed(e, 1, 3), ed(e, 1, 4), eg(e), k)
@table(necg + necg, 5)
def ew(e: Nat, k: Nat) -> Real:
    return dmul(ed(e, 0, 0), ed(e, 0, 1), ed(e, 0, 2), ed(e, 0, 3), ed(e, 0, 4), ecv(e, 0), ecv(e, 1), ecv(e, 2), ecv(e, 3), ecv(e, 4), k)
@table(necg + necg, 5)
def es(e: Nat, k: Nat) -> Real:
    return (eg(e) * ed(e, 1, 1) if k == 0 else ed(e, 1, k)) / (1 + eg(e) * ed(e, 1, 1))
def aff(m: Real, s: Real, x: Real, y: Real, z: Real, c: Real, S: Real, X: Real, Y: Real, Z: Real, k: Nat) -> Real:
    return sel5(m, S + c ** 2 * s, c * x + X, c * y + Y, c * z + Z, k)
nrow = necg + necg + klens(2) * 6
@table(nrow, no, 5)
def gd(r: Nat, m: Nat, k: Nat) -> Real:
    return aff(dmul(ew(r, 0), ew(r, 1), ew(r, 2), ew(r, 3), ew(r, 4), op(0, m, 0), op(0, m, 1), op(0, m, 2), op(0, m, 3), op(0, m, 4), 0), dmul(ew(r, 0), ew(r, 1), ew(r, 2), ew(r, 3), ew(r, 4), op(0, m, 0), op(0, m, 1), op(0, m, 2), op(0, m, 3), op(0, m, 4), 1), dmul(ew(r, 0), ew(r, 1), ew(r, 2), ew(r, 3), ew(r, 4), op(0, m, 0), op(0, m, 1), op(0, m, 2), op(0, m, 3), op(0, m, 4), 2), dmul(ew(r, 0), ew(r, 1), ew(r, 2), ew(r, 3), ew(r, 4), op(0, m, 0), op(0, m, 1), op(0, m, 2), op(0, m, 3), op(0, m, 4), 3), dmul(ew(r, 0), ew(r, 1), ew(r, 2), ew(r, 3), ew(r, 4), op(0, m, 0), op(0, m, 1), op(0, m, 2), op(0, m, 3), op(0, m, 4), 4), es(r, 0), es(r, 1), es(r, 2), es(r, 3), es(r, 4), k) if r < necg + necg else dmul(od(0, m, 0), od(0, m, 1), od(0, m, 2), od(0, m, 3), od(0, m, 4), vlist(0, r - (necg + necg), 0), vlist(0, r - (necg + necg), 1), vlist(0, r - (necg + necg), 2), vlist(0, r - (necg + necg), 3), vlist(0, r - (necg + necg), 4), k)
@table(nrow, no, no)
def gd1(r: Nat, m: Nat, n: Nat) -> Real:
    return dmul(gd(r, m, 0), gd(r, m, 1), gd(r, m, 2), gd(r, m, 3), gd(r, m, 4), op(0, n, 0), op(0, n, 1), op(0, n, 2), op(0, n, 3), op(0, n, 4), 0)
@table(nrow, no, 6)
def gd2(r: Nat, m: Nat, l: Nat) -> Real:
    return sum(orb(l, 0, n) * gd1(r, m, n) for n in range(no))
@table(nrow, 6, 6)
def gd3(r: Nat, k: Nat, l: Nat) -> Real:
    return sum(orb(k, 0, m) * gd2(r, m, l) for m in range(no))
@table(2, 6, 6)
def okin(z: Nat, i: Nat, k: Nat) -> Real:
    return sum(orb(i, z, m) * sum(orb(k, z, n) * dkin(od(z, m, 0), od(z, m, 1), od(z, m, 2), od(z, m, 3), od(z, m, 4), od(z, n, 0), od(z, n, 1), od(z, n, 2), od(z, n, 3), od(z, n, 4)) for n in range(no)) for m in range(no))
@table(6, 6)
def hocc(i: Nat, k: Nat) -> Real:
    return (1 - hmax(0)) * okin(0, i, k) + sum(gd3(necg + necg + t, i, k) for t in range(klens(2) * 6))
@table(6, 6, 6, nf)
def fo(i: Nat, j: Nat, k: Nat, n: Nat) -> Real:
    return sum(ov(m, k) * fp(i, j, m, n) for m in range(nf))
def pf(i: Nat, j: Nat, k: Nat, b: Nat) -> Real:
    return pp(0, i, j, k, b) + pp(1, j, i, k, b)
@table(6, 6, 6, 6)
def gocc(i: Nat, j: Nat, k: Nat, l: Nat) -> Real:
    return sum(fo(i, j, k, n) * ov(n, l) for n in range(nf)) + sum(fe(i, j, e) * gd3(e, k, l) for e in range(necg + necg)) - (pf(i, j, k, l) + pf(j, i, l, k)) / 2
@table(6, mfirst, 6)
def uo(i: Nat, m: Nat, k: Nat) -> Real:
    return sum(uf(i, m, n) * ov(n, k) for n in range(nt))
@table(6, nin, mfirst, 6)
def vo(i: Nat, a: Nat, m: Nat, k: Nat) -> Real:
    return sum(fa(i, 6 + a, m, n) * ov(n, k) for n in range(nt))
@table(6, 6, 6, nin)
def sva(i: Nat, j: Nat, k: Nat, a: Nat) -> Real:
    return sum(uo(k, m, i) * vo(k, a, m, j) for m in range(nfirst(k))) - pf(i, j, k, 6 + a)
@table(6, 6, 6, nf)
def svec(i: Nat, j: Nat, k: Nat, n: Nat) -> Real:
    return fo(i, j, k, n) + (sum(sva(i, j, k, a) * lam(a, n) for a in range(nin)) if n < nt else 0)
def hole1(i: Nat) -> Real: ...
def hole2(i: Nat, j: Nat) -> Real: ...
assert psd(6, lambda i, k: -(hocc(i, k) + sum(2 * gocc(j, i, j, k) + 2 * gocc(i, j, k, j) - gocc(j, i, k, j) - gocc(i, j, j, k) for j in range(6))) - (hole1(i) if i == k else 0))
assert psd(6 * 6, lambda a, b: gocc(a % 6, a // 6, b % 6, b // 6) - (hole2(a % 6, a // 6) if a == b else 0))

# Terms with one electron outside the occupied space on each side.
def xfac(z: Nat, i: Nat, k: Nat, r: Nat, m: Nat) -> Real: ...
@table(2, 6, 6, nin, nt)
def bxa(z: Nat, i: Nat, k: Nat, a: Nat, n: Nat) -> Real:
    return (1 - 2 * real(z)) * (2 * sum(uo(i, m, k) * fa(i, 6 + a, m, n) if z == 0 else vo(i, a, m, k) * uf(i, m, n) for m in range(nfirst(i)))
                                - sum(pp(z, i, 6 + a, k, 6 + b) * lam(b, n) for b in range(nin)))
@table(2, 6, 6, nt, nt)
def bxm(z: Nat, i: Nat, k: Nat, m: Nat, n: Nat) -> Real:
    return sum(lam(a, m) * bxa(z, i, k, a, n) for a in range(nin))
@table(2, 6, 6, nt, nt)
def xm(z: Nat, i: Nat, k: Nat, m: Nat, n: Nat) -> Real:
    return -bxm(z, i, k, m, n) if z == 0 and i == k else sum(xfac(z, i, k, r, m) * xfac(z, i, k, r, n) for r in range(nt))
assert all(z == 0 and i == k or psd(nt + nt, lambda m, n: (xm(z, i, k, m, n) if n < nt else bxm(z, i, k, m, n - nt)) if m < nt else
                                    (bxm(z, k, i, m - nt, n) if n < nt else xm(z, k, i, m - nt, n - nt))) for z in range(2) for i in range(6) for k in range(6))
def bes(a: Nat, m: Nat) -> Real: ...
@table(nt, nt)
def lams(l: Nat, m: Nat) -> Real:
    return sum(lam(l, n) * smat(m, n) for n in range(nt))
@table(nf, nf)
def bess(l: Nat, m: Nat) -> Real:
    return sum(bes(l, n) * smat(m, n) for n in range(nf))
assert psd(nt, lambda k, l: (1.0 if k == l else 0) - sum(lam(k, m) * lams(l, m) for m in range(nt)))
assert psd(nf, lambda k, l: (1.0 if k == l else 0) - sum(bes(k, m) * bess(l, m) for m in range(nf)))

# Functionals that excite one electron. Index i = 6 holds the Fock term of orbital j.
def nsel(i: Nat, j: Nat, k: Nat) -> Nat: ...
def selected(i: Nat, j: Nat, k: Nat, t: Nat) -> Nat: ...
def position(i: Nat, j: Nat, k: Nat, n: Nat) -> Nat: ...
def fpar(i: Nat, j: Nat, k: Nat, c: Nat) -> Real: ...
@table(6, necg + necg, no)
def lw0(j: Nat, r: Nat, m: Nat) -> Real:
    return sum(2 * (fe(i, j, r) * orb(i, 0, m)) - fe(j, i, r) * orb(i, 0, m) for i in range(6))
def lw(i: Nat, j: Nat, k: Nat, r: Nat, m: Nat) -> Real:
    return (fe(i, j, r) * orb(k, 0, m) if r < necg + necg else 0) if i < 6 else 0 if 0 < k else lw0(j, r, m) if r < necg + necg else orb(j, 0, m)
def lkin(i: Nat) -> Real:
    return 0 if i < 6 else 1 - hmax(0)
def lden(i: Nat, j: Nat, k: Nat, n: Nat, c: Nat) -> Real:
    return dscale(lw(i, j, k, n // no, n % no), gd(n // no, n % no, 0), gd(n // no, n % no, 1), gd(n // no, n % no, 2), gd(n // no, n % no, 3), gd(n // no, n % no, 4), c)
@table(nrow, no)
def gdn(r: Nat, m: Nat) -> Real:
    return cnorm(gd(r, m, 0), gd(r, m, 1))
@table(7, 6, 6, size(10), 5)
def sd(i: Nat, j: Nat, k: Nat, t: Nat, c: Nat) -> Real:
    return lden(i, j, k, selected(i, j, k, t), c) if t < nsel(i, j, k) else 0
assert all(selected(i, j, k, t) < nrow * no and position(i, j, k, selected(i, j, k, t)) == t for i in range(7) for j in range(6) for k in range(6) for t in range(nsel(i, j, k)))
assert all(0 < fpar(i, j, k, c) for i in range(7) for j in range(6) for k in range(6) for c in range(3))
@table(7, 6, 6)
def dropped(i: Nat, j: Nat, k: Nat) -> Real:
    return sum(0 if position(i, j, k, n) < nsel(i, j, k) and selected(i, j, k, position(i, j, k, n)) == n else abs(lw(i, j, k, n // no, n % no)) * gdn(n // no, n % no)
               for n in range(nrow * no))
def srow(i: Nat, j: Nat, k: Nat, t: Nat, m: Real, s: Real, x: Real, y: Real, z: Real) -> Real:
    return 2 * sum(fcoul(m, s, x, y, z, sd(i, j, k, r, 0), sd(i, j, k, r, 1), sd(i, j, k, r, 2), sd(i, j, k, r, 3), sd(i, j, k, r, 4)) for r in range(t)) + fcoul(m, s, x, y, z, m, s, x, y, z)
@table(size(10), 7, 6, 6)
def srows(t: Nat, i: Nat, j: Nat, k: Nat) -> Real:
    return srow(i, j, k, t, sd(i, j, k, t, 0), sd(i, j, k, t, 1), sd(i, j, k, t, 2), sd(i, j, k, t, 3), sd(i, j, k, t, 4)) if t < nsel(i, j, k) else 0
@table(7, 6, 6, nf + 6)
def sb0(i: Nat, j: Nat, k: Nat, b: Nat) -> Real:
    return sum(acoul(xat(b), sd(i, j, k, t, 0), sd(i, j, k, t, 1), sd(i, j, k, t, 2), sd(i, j, k, t, 3), sd(i, j, k, t, 4)) for t in range(nsel(i, j, k)))
@table(6, nf + 6)
def xo(j: Nat, b: Nat) -> Real:
    return ov(b, j) if b < nf else 1.0 if b - nf == j else 0
@table(7, 6, 6, nf + 6)
def sb(i: Nat, j: Nat, k: Nat, a: Nat) -> Real:
    return sum(chi(a, b) * sb0(i, j, k, b) for b in range(nf + 6)) / twopi + lkin(i) * sum(chi(a, b) * xo(j, b) for b in range(nf + 6))
@table(7, 6, 6)
def stail(i: Nat, j: Nat, k: Nat) -> Real:
    return ((sum(srows(t, i, j, k) for t in range(nsel(i, j, k))) + 2 * 0.00000000000001 * sum(cnorm(sd(i, j, k, t, 0), sd(i, j, k, t, 1)) for t in range(nsel(i, j, k))) ** 2) / twopi
            + lkin(i) ** 2 * okin(0, j, j)
            + 2 * lkin(i) * sum(lw(i, j, k, selected(i, j, k, t) // no, selected(i, j, k, t) % no) * gd2(selected(i, j, k, t) // no, selected(i, j, k, t) % no, j) for t in range(nsel(i, j, k)))
            - sum(sb(i, j, k, a) ** 2 for a in range(nf + 6)))
@table(7, 6, 6)
def fcost(i: Nat, j: Nat, k: Nat) -> Real:
    return 1 / fpar(i, j, k, 0) + stail(i, j, k) / fpar(i, j, k, 1) + dropped(i, j, k) ** 2 / twopi / fpar(i, j, k, 2)

# Terms that excite two electrons.
def rank(i: Nat, j: Nat) -> Nat: ...
def arank(i: Nat, j: Nat) -> Nat: ...
def pairy(i: Nat, j: Nat, r: Nat, m: Nat) -> Real: ...
def pairz(i: Nat, j: Nat, r: Nat, m: Nat) -> Real: ...
def paira(i: Nat, r: Nat) -> Real: ...
def anti(s: Nat, i: Nat, j: Nat, r: Nat, m: Nat) -> Real: ...
def paire(i: Nat, j: Nat) -> Real: ...
def pairx(i: Nat) -> Real: ...
assert all(0 < paire(i, j) and 0 < pairx(i) for i in range(6) for j in range(6))
def fvec0(i: Nat, j: Nat, k: Nat, n: Nat) -> Real:
    return (svec(i, j, k, n) - (sum(paira(i, r) * pairz(i, i, r, n) for r in range(rank(i, i))) if i == j and i == k else 0)) if i < 6 else sum(
        2 * svec(l, j, l, n) - svec(j, l, l, n) for l in range(6))
@table(7, 6, 6, nf)
def fvec(i: Nat, j: Nat, k: Nat, n: Nat) -> Real:
    return fvec0(i, j, k, n) + sum(sb(i, j, k, a) * chi(a, n) for a in range(nf + 6))
@table(6, 6, nf, nf)
def cc(i: Nat, j: Nat, m: Nat, n: Nat) -> Real:
    return (fp(i, j, m, n) + sum(anti(0, i, j, r, m) * anti(1, i, j, r, n) for r in range(arank(i, j))) - sum(anti(1, j, i, r, m) * anti(0, j, i, r, n) for r in range(arank(j, i)))
            - 2 * sum(pairy(i, j, r, m) * pairz(i, j, r, n) for r in range(rank(i, j))))
def xcl(s: Real, r: Real) -> Real:
    return 2 / sqrt(pi) * boys(0, r / s) / sqrt(s)
@table(nf, nf)
def cmat(m: Nat, n: Nat) -> Real:
    return pden(m, 0) * pden(n, 0) * xcl(pden(m, 1) + pden(n, 1), dst(pden(m, 2), pden(m, 3), pden(m, 4), pden(n, 2), pden(n, 3), pden(n, 4)))
def mixed(e: Nat, f: Nat, m: Real, s: Real, x: Real, y: Real, z: Real) -> Real:
    return m * xcl(es(e, 1) + es(f, 1) + (es(e, 0) - es(f, 0)) ** 2 * s, dst(aff(m, s, x, y, z, es(e, 0), es(e, 1), es(e, 2), es(e, 3), es(e, 4), 2), aff(m, s, x, y, z, es(e, 0), es(e, 1), es(e, 2), es(e, 3), es(e, 4), 3), aff(m, s, x, y, z, es(e, 0), es(e, 1), es(e, 2), es(e, 3), es(e, 4), 4), aff(m, s, x, y, z, es(f, 0), es(f, 1), es(f, 2), es(f, 3), es(f, 4), 2), aff(m, s, x, y, z, es(f, 0), es(f, 1), es(f, 2), es(f, 3), es(f, 4), 3), aff(m, s, x, y, z, es(f, 0), es(f, 1), es(f, 2), es(f, 3), es(f, 4), 4)))
@table(necg + necg, nf, 5)
def xd(e: Nat, m: Nat, k: Nat) -> Real:
    return aff(dmul(ew(e, 0), ew(e, 1), ew(e, 2), ew(e, 3), ew(e, 4), prim(m, 0), prim(m, 1), prim(m, 2), prim(m, 3), prim(m, 4), 0), dmul(ew(e, 0), ew(e, 1), ew(e, 2), ew(e, 3), ew(e, 4), prim(m, 0), prim(m, 1), prim(m, 2), prim(m, 3), prim(m, 4), 1), dmul(ew(e, 0), ew(e, 1), ew(e, 2), ew(e, 3), ew(e, 4), prim(m, 0), prim(m, 1), prim(m, 2), prim(m, 3), prim(m, 4), 2), dmul(ew(e, 0), ew(e, 1), ew(e, 2), ew(e, 3), ew(e, 4), prim(m, 0), prim(m, 1), prim(m, 2), prim(m, 3), prim(m, 4), 3), dmul(ew(e, 0), ew(e, 1), ew(e, 2), ew(e, 3), ew(e, 4), prim(m, 0), prim(m, 1), prim(m, 2), prim(m, 3), prim(m, 4), 4), es(e, 0), es(e, 1), es(e, 2), es(e, 3), es(e, 4), k)
@table(6, 6, nf, nf)
def ccc(i: Nat, j: Nat, n: Nat, l: Nat) -> Real:
    return sum(cc(i, j, l, s) * cmat(n, s) for s in range(nf))
@table(6, 6, nf)
def ccn(i: Nat, j: Nat, m: Nat) -> Real:
    return sum(abs(cc(i, j, m, n)) * cnorm(pden(n, 0), pden(n, 1)) for n in range(nf))
@table(6, 6, nf)
def tail1(i: Nat, j: Nat, m: Nat) -> Real:
    return sum(smat(m, l) * sum(cc(i, j, m, n) * ccc(i, j, n, l) for n in range(nf)) for l in range(nf))
@table(6, 6, necg + necg)
def tail2(i: Nat, j: Nat, e: Nat) -> Real:
    return 0 if fe(i, j, e) == 0 else (
        fe(i, j, e) * sum(0 if fe(i, j, f) == 0 else fe(i, j, f) * mixed(e, f, dmul(dmul(ew(e, 0), ew(e, 1), ew(e, 2), ew(e, 3), ew(e, 4), ek(f, 0, 0), ek(f, 0, 1), ek(f, 0, 2), ek(f, 0, 3), ek(f, 0, 4), 0), dmul(ew(e, 0), ew(e, 1), ew(e, 2), ew(e, 3), ew(e, 4), ek(f, 0, 0), ek(f, 0, 1), ek(f, 0, 2), ek(f, 0, 3), ek(f, 0, 4), 1), dmul(ew(e, 0), ew(e, 1), ew(e, 2), ew(e, 3), ew(e, 4), ek(f, 0, 0), ek(f, 0, 1), ek(f, 0, 2), ek(f, 0, 3), ek(f, 0, 4), 2), dmul(ew(e, 0), ew(e, 1), ew(e, 2), ew(e, 3), ew(e, 4), ek(f, 0, 0), ek(f, 0, 1), ek(f, 0, 2), ek(f, 0, 3), ek(f, 0, 4), 3), dmul(ew(e, 0), ew(e, … (2928 more characters)
        + 2 * sum(fe(i, j, e) * sum(cc(i, j, m, n) * fcoul(xd(e, m, 0), xd(e, m, 1), xd(e, m, 2), xd(e, m, 3), xd(e, m, 4), pden(n, 0), pden(n, 1), pden(n, 2), pden(n, 3), pden(n, 4)) for n in range(nf))
                  + 0.00000000000001 * (abs(fe(i, j, e)) * (cnorm(xd(e, m, 0), xd(e, m, 1)) * ccn(i, j, m))) for m in range(nf)))
@table(6, 6)
def pcost(i: Nat, j: Nat) -> Real:
    return (sum(sum(pairy(i, j, r, m) * sum(pairy(i, j, r, n) * smat(m, n) for n in range(nf)) for m in range(nf))
                - sum(sum(pairy(i, j, r, m) * ov(m, k) for m in range(nf)) ** 2 for k in range(6)) for r in range(rank(i, j)))
            + (sum(tail1(i, j, m) for m in range(nf)) + sum(tail2(i, j, e) for e in range(necg + necg))) / twopi / (4 * paire(i, j)) + (1 / pairx(i) if i == j else 0))

# Patterns of holes: the penalties on the excited electrons, and the costs.
def cls(p: Nat) -> Nat: ...
def theta(c: Nat, i: Nat, j: Nat) -> Real: ...
def ccoef(c: Nat, f: Nat, i: Nat) -> Real: ...
def cpar(c: Nat, k: Nat) -> Real: ...
ncls = size(11)
@table(4096, 6, 2)
def pbit(p: Nat, i: Nat, s: Nat) -> Nat:
    return p // 2 ** (2 * i + s) % 2
@table(4096, 6, 2, 2)
def pset(p: Nat, i: Nat, s: Nat, b: Nat) -> Nat:
    return p + b * 2 ** (2 * i + s) - pbit(p, i, s) * 2 ** (2 * i + s)
assert all(sum(pbit(p, i, s) * 2 ** (2 * i + s) for i in range(6) for s in range(2)) == p for p in range(4096))
assert all(pset(p, i, s, b) < 4096 and all(pbit(pset(p, i, s, b), j, t) == (b if j == i and t == s else pbit(p, j, t)) for j in range(6) for t in range(2))
           for p in range(4096) for i in range(6) for s in range(2) for b in range(2))
assert all(cls(p) < ncls and all(0 < theta(cls(p), i, j) for i in range(6) for j in range(8)) for p in range(4096))
def pn(i: Nat, s: Nat, p: Nat) -> Real:
    return pbit(p, i, s)
def ph(i: Nat, s: Nat, p: Nat) -> Real:
    return 1 - pn(i, s, p)
def pnh(p: Nat) -> Real:
    return sum(ph(i, s, p) for i in range(6) for s in range(2))
def pgp(i: Nat, s: Nat, j: Nat, t: Nat, p: Nat) -> Real:
    return ph(j, t, p) * ph(i, s, pset(p, j, t, 1))
def pw1(f: Nat, i: Nat, s: Nat, p: Nat) -> Real:
    return pn(i, s, p) * (1 / theta(cls(pset(p, i, s, 0)), i, f))
def pw22(i: Nat, s: Nat, j: Nat, t: Nat, p: Nat) -> Real:
    return pn(i, s, p) * (pn(j, t, pset(p, i, s, 0)) * (1 / theta(cls(pset(pset(p, i, s, 0), j, t, 0)), i, j)))
def pw3(i: Nat, s: Nat, j: Nat, t: Nat, k: Nat, p: Nat) -> Real:
    return ph(k, s, p) * pw22(i, s, j, t, pset(p, k, s, 1))
def pcoef(p: Nat, t: Nat, f: Nat, i: Nat) -> Real:
    return (sum(pgp(i, s, f, t, p) for s in range(2)) * theta(cls(p), i, f) if f < 6 else
            ph(i, t, p) * theta(cls(p), i, 6) if f == 6 else
            sum(pw3(i, t, i, s, i, p) for s in range(2)) if f == 7 else
            ph(i, t, p) * theta(cls(p), i, 7) * (pnh(p) - 1) if f == 8 else
            sum(pw1(7, i, s, p) for s in range(2)) if f == 9 else
            sum(pn(i, s, p) * ph(f - 10, s, pset(p, i, s, 0)) for s in range(2)) if f < 16 else
            sum(pn(i, s, p) * ph(f - 16, t, pset(p, i, s, 0)) for s in range(2)))
@table(6, nf)
def xvec(i: Nat, n: Nat) -> Real:
    return sum(paira(i, r) * pairy(i, i, r, n) for r in range(rank(i, i)))
@table(6, mfirst, nt, nt)
def vvec(i: Nat, m: Nat, c: Nat, n: Nat) -> Real:
    return sum(vdat(i, a, m, c) * lam(a, n) for a in range(nin))
def fmat(i: Nat, j: Nat, k: Nat, m: Nat, n: Nat) -> Real:
    return fpar(i, j, k, 0) * (fvec(i, j, k, m) * fvec(i, j, k, n)) + fpar(i, j, k, 2) * txm(m, n)
def feps(i: Nat, j: Nat, k: Nat) -> Real:
    return fpar(i, j, k, 1) + fpar(i, j, k, 2)
def pmat(f: Nat, i: Nat, m: Nat, n: Nat) -> Real:
    return (sum(pairz(i, f, r, m) * pairz(i, f, r, n) for r in range(rank(i, f))) + paire(i, f) * txm(m, n) + sum(fmat(i, f, k, m, n) for k in range(6)) if f < 6 else
            fmat(6, i, 0, m, n) if f == 6 else
            pairx(i) * (xvec(i, m) * xvec(i, n)) if f == 7 else
            (sum(uf(i, o, m) * uf(i, o, n) for o in range(nfirst(i))) if f == 8 else
             sum(vvec(i, o, c, m) * vvec(i, o, c, n) for o in range(nfirst(i)) for c in range(nt)) if f == 9 else
             xm(0, i, f - 10, m, n) if f < 16 else xm(1, i, f - 16, m, n)) if m < nt and n < nt else 0)
@table(22, 6)
def peps(f: Nat, i: Nat) -> Real:
    return paire(i, f) + sum(feps(i, f, k) for k in range(6)) if f < 6 else feps(6, i, 0) if f == 6 else 0
@table(nf, nf, 22, 6)
def plow(m: Nat, n: Nat, f: Nat, i: Nat) -> Real:
    return pmat(f, i, m, n) + pmat(f, i, n, m) if n < m else pmat(f, i, m, n) if m == n else 0
@table(nf, nf)
def besm(m: Nat, n: Nat) -> Real:
    return sum(bes(a, m) * bes(a, n) for a in range(nf))
@table(6)
def acost(i: Nat) -> Real:
    return sum(paira(i, r) ** 2 for r in range(rank(i, i)))
eocc = show(2 * sum(hocc(i, i) for i in range(6)) + 4 * sum(gocc(i, j, i, j) for i in range(6) for j in range(6)) - 2 * sum(gocc(i, j, j, i) for i in range(6) for j in range(6)) + econst)
def elow() -> Real: ...
def penergy(p: Nat) -> Real:
    return (cpar(cls(p), 0) * pnh(p) + eocc + sum(ph(i, s, p) * hole1(i) for s in range(2) for i in range(6))
            + sum(pgp(j, t, i, s, p) * hole2(i, j) for s in range(2) for t in range(2) for i in range(6) for j in range(6))
            - sum(sum(sum(pw22(i, s, j, t, p) for s in range(2) for t in range(2)) * pcost(i, j)
                      + sum(sum(pw3(i, s, j, t, k, p) for s in range(2) for t in range(2)) * fcost(i, j, k) for k in range(6)) for j in range(6))
                  + sum(pw3(i, s, i, t, i, p) for s in range(2) for t in range(2)) * acost(i) + sum(pw1(6, i, s, p) for s in range(2)) * fcost(6, i, 0) for i in range(6)))
assert all(elow() <= penergy(p) for p in range(4096))
assert all(pcoef(p, t, f, i) == ccoef(cls(p), f, i) if f == 10 + i else pcoef(p, t, f, i) <= ccoef(cls(p), f, i)
           for p in range(4096) for t in range(2) for f in range(22) for i in range(6))
def cmix(c: Nat, a: Real, b: Real) -> Real:
    return (1 - cpar(c, 1)) * a + cpar(c, 1) * b
@table(ncls)
def cgap(c: Nat) -> Real:
    return cmix(c, vert(0, 0), vert(1, 0)) - cpar(c, 0)
def cmatrix(c: Nat, m: Nat, n: Nat) -> Real:
    return cmix(c, vertM(0, m, n), vertM(1, m, n)) + cgap(c) * besm(m, n)
assert all(0 <= cpar(c, 1) and cpar(c, 1) <= 1 and 0 <= cgap(c) and sum(ccoef(c, f, i) * peps(f, i) for f in range(22) for i in range(6)) <= cmix(c, vert(0, 1), vert(1, 1))
           for c in range(ncls))
assert all(psd(nf, lambda m, n: (cmatrix(c, m, n) + cmatrix(c, n, m) if n < m else cmatrix(c, m, n) if m == n else 0)
               - sum(ccoef(c, f, i) * plow(m, n, f, i) for f in range(0 if m < n else 22 if m < nt else 8) for i in range(6))) for c in range(ncls))

# The upper bound: a determinant, plus a pair function in place of each orbital.
def lprim(A: Nat, m: Nat, k: Nat) -> Real: ...
def natdat(A: Nat, m: Nat, a: Nat) -> Real: ...
def natc(A: Nat, m: Nat) -> Real: ...
def uidx(m: Nat, n: Nat) -> Nat: ...
def upair(p: Nat, k: Nat) -> Nat: ...
def ehigh() -> Real: ...
nloc = size(12)
nnat = size(13)
lpairs = nloc * (nloc + 1) // 2
opairs = no * (no + 1) // 2
assert nloc <= no
assert all(0 < lprim(A, m, 1) for A in range(6) for m in range(nloc))
assert all(upair(uidx(m, n), 0) == m and upair(uidx(m, n), 1) == n or upair(uidx(m, n), 0) == n and upair(uidx(m, n), 1) == m for m in range(no) for n in range(no))
@table(6, nloc, 5)
def ld(A: Nat, m: Nat, k: Nat) -> Real:
    return dens(lprim(A, m, 0), lprim(A, m, 1), lprim(A, m, 2), lprim(A, m, 3), lprim(A, m, 4), k)
@table(6, nloc, no, 5)
def lod(A: Nat, a: Nat, m: Nat, k: Nat) -> Real:
    return dmul(ld(A, a, 0), ld(A, a, 1), ld(A, a, 2), ld(A, a, 3), ld(A, a, 4), op(1, m, 0), op(1, m, 1), op(1, m, 2), op(1, m, 3), op(1, m, 4), k)
@table(6, lpairs, 5)
def lld(A: Nat, p: Nat, k: Nat) -> Real:
    return dmul(ld(A, upair(p, 0), 0), ld(A, upair(p, 0), 1), ld(A, upair(p, 0), 2), ld(A, upair(p, 0), 3), ld(A, upair(p, 0), 4), lprim(A, upair(p, 1), 0), lprim(A, upair(p, 1), 1), lprim(A, upair(p, 1), 2), lprim(A, upair(p, 1), 3), lprim(A, upair(p, 1), 4), k)
@table(opairs, 5)
def ood(p: Nat, k: Nat) -> Real:
    return dmul(od(1, upair(p, 0), 0), od(1, upair(p, 0), 1), od(1, upair(p, 0), 2), od(1, upair(p, 0), 3), od(1, upair(p, 0), 4), op(1, upair(p, 1), 0), op(1, upair(p, 1), 1), op(1, upair(p, 1), 2), op(1, upair(p, 1), 3), op(1, upair(p, 1), 4), k)
assert all(cnorm(lod(A, a, m, 0), lod(A, a, m, 1)) <= 20 for A in range(6) for a in range(nloc) for m in range(no))
assert all(cnorm(lld(A, uidx(a, b), 0), lld(A, uidx(a, b), 1)) <= 20 for A in range(6) for a in range(nloc) for b in range(nloc))
assert all(cnorm(ood(uidx(a, b), 0), ood(uidx(a, b), 1)) <= 20 for a in range(no) for b in range(no))
assert all(sum(abs(orb(i, 1, m)) for m in range(no)) <= 10 for i in range(6))
@table(6, nloc, 6)
def lov(A: Nat, a: Nat, k: Nat) -> Real:
    return sum(orb(k, 1, m) * lod(A, a, m, 0) for m in range(no))
@table(7, 6, 6 + nnat, nloc)
def elim(k: Nat, A: Nat, m: Nat, a: Nat) -> Real:
    return natdat(A, m, a) if k == 0 else elim(k - 1, A, m, a) - (sum(elim(k - 1, A, m, b) * lov(A, b, k - 1) for b in range(nloc))
        / sum(elim(k - 1, A, k - 1, b) * lov(A, b, k - 1) for b in range(nloc)) * elim(k - 1, A, k - 1, a))
assert all(0 < sum(elim(k, A, k, b) * lov(A, b, k) for b in range(nloc)) for A in range(6) for k in range(6))
@table(6, nloc, nloc)
def gem(A: Nat, a: Nat, b: Nat) -> Real:
    return sum(natc(A, m) * (elim(6, A, 6 + m, a) * elim(6, A, 6 + m, b)) for m in range(nnat))
@table(6, nloc, nloc)
def gems(A: Nat, a: Nat, d: Nat) -> Real:
    return sum(gem(A, a, b) * lld(A, uidx(b, d), 0) for b in range(nloc))
@table(6, nloc, nloc)
def gemd(A: Nat, a: Nat, c: Nat) -> Real:
    return sum(gem(A, c, d) * gems(A, a, d) for d in range(nloc))
assert all(sum(abs(gem(A, a, b)) for a in range(nloc) for b in range(nloc)) <= 1000 and sum(abs(gemd(A, a, b)) for a in range(nloc) for b in range(nloc)) <= 1000 for A in range(6))
def attract(m: Real, s: Real, x: Real, y: Real, z: Real) -> Real:
    return sum(-charge(ntype(A)) * (m * xcl(s, dst(x, y, z, nuc(A, 2), nuc(A, 3), nuc(A, 4)))) for A in range(6))
@table(opairs)
def oatt(p: Nat) -> Real:
    return attract(ood(p, 0), ood(p, 1), ood(p, 2), ood(p, 3), ood(p, 4))
@table(6)
def uh(i: Nat) -> Real:
    return okin(1, i, i) + sum(orb(i, 1, m) * sum(orb(i, 1, n) * oatt(uidx(m, n)) for n in range(no)) for m in range(no))
@table(opairs, opairs)
def oeri(p: Nat, q: Nat) -> Real:
    return fcoul(ood(p, 0), ood(p, 1), ood(p, 2), ood(p, 3), ood(p, 4), ood(q, 0), ood(q, 1), ood(q, 2), ood(q, 3), ood(q, 4)) if q <= p else 0
@table(opairs, no, 6)
def oeri1(q: Nat, m: Nat, j: Nat) -> Real:
    return sum(orb(j, 1, n) * oeri(max(uidx(m, n), q), min(uidx(m, n), q)) for n in range(no))
@table(6, 6, opairs)
def oeri2(i: Nat, j: Nat, q: Nat) -> Real:
    return sum(orb(i, 1, m) * oeri1(q, m, j) for m in range(no))
@table(6, 6, 6, 6)
def oeri4(i: Nat, j: Nat, k: Nat, l: Nat) -> Real:
    return sum(orb(k, 1, m) * sum(orb(l, 1, n) * oeri2(i, j, uidx(m, n)) for n in range(no)) for m in range(no))
@table(6, lpairs, lpairs)
def leri(A: Nat, p: Nat, q: Nat) -> Real:
    return fcoul(lld(A, p, 0), lld(A, p, 1), lld(A, p, 2), lld(A, p, 3), lld(A, p, 4), lld(A, q, 0), lld(A, q, 1), lld(A, q, 2), lld(A, q, 3), lld(A, q, 4)) if q <= p else 0
@table(6, no, no)
def rest(A: Nat, m: Nat, n: Nat) -> Real:
    return sum(orb(i, 1, m) * orb(i, 1, n) for i in range(6)) - orb(A, 1, m) * orb(A, 1, n)
assert all(sum(abs(rest(A, m, n)) for m in range(no) for n in range(no)) <= 1000 for A in range(6))
@table(6, lpairs)
def lj(A: Nat, p: Nat) -> Real:
    @table(opairs)
    def row(q: Nat) -> Real:
        return fcoul(lld(A, p, 0), lld(A, p, 1), lld(A, p, 2), lld(A, p, 3), lld(A, p, 4), ood(q, 0), ood(q, 1), ood(q, 2), ood(q, 3), ood(q, 4))
    return sum(rest(A, m, n) * row(uidx(m, n)) for m in range(no) for n in range(no))
@table(6, lpairs)
def lk(A: Nat, p: Nat) -> Real:
    a = upair(p, 0)
    b = upair(p, 1)
    return sum(0 if orb(A, 1, m) == 0 else orb(A, 1, m) * sum(0 if orb(A, 1, n) == 0 else orb(A, 1, n) * fcoul(lod(A, a, m, 0), lod(A, a, m, 1), lod(A, a, m, 2), lod(A, a, m, 3), lod(A, a, m, 4), lod(A, b, n, 0), lod(A, b, n, 1), lod(A, b, n, 2), lod(A, b, n, 3), lod(A, b, n, 4)) for n in range(no)) for m in range(no))
ehf = show(enuc + 2 * sum(uh(i) for i in range(6)) + sum(2 * oeri4(i, i, j, j) - oeri4(i, j, j, i) for i in range(6) for j in range(6)))
def ugap(A: Nat) -> Real:
    return ehf - ehigh() - 2 * uh(A) - sum(4 * oeri4(A, A, j, j) - 3 * oeri4(A, j, j, A) for j in range(6)) + 0.00001
@table(6)
def uterm(A: Nat) -> Real:
    return (2 * sum(gem(A, a, b) * lk(A, uidx(a, b)) for a in range(nloc) for b in range(nloc))
            + ugap(A) * sum(gemd(A, a, c) * lld(A, uidx(a, c), 0) for a in range(nloc) for c in range(nloc))
            + 2 * sum(gemd(A, a, c) * (dkin(ld(A, a, 0), ld(A, a, 1), ld(A, a, 2), ld(A, a, 3), ld(A, a, 4), ld(A, c, 0), ld(A, c, 1), ld(A, c, 2), ld(A, c, 3), ld(A, c, 4)) + attract(lld(A, uidx(a, c), 0), lld(A, uidx(a, c), 1), lld(A, uidx(a, c), 2), lld(A, uidx(a, c), 3), lld(A, uidx(a, c), 4))) for a in range(nloc) for c in range(nloc))
            + 4 * sum(gemd(A, a, c) * lj(A, uidx(a, c)) for a in range(nloc) for c in range(nloc))
            + sum(gem(A, a, b) * sum(gem(A, c, d) * leri(A, max(uidx(a, c), uidx(b, d)), min(uidx(a, c), uidx(b, d))) for c in range(nloc) for d in range(nloc))
                  for a in range(nloc) for b in range(nloc)))
assert show(ehf - ehigh() + sum(uterm(A) for A in range(6)) + 0.00015) < 0
assert -31.1811 <= elow() and ehigh() <= -30.7606
```

The certificate's arrays, by value or by size: prim: 1315 × 5; ladder: 17; pair: 9591 × 2; rung: 9591; pidx: 138 × 138; nfirst = [5, 5, 5, 5, 7, 7]; nblock = [13, 13, 13, 13, 30, 28]; block: 6 × 30; ulim = [13, 26, 39, 52, 76, 100]; first: 6 × 7 × 30; lam: 138 × 138; bes: 248 × 248; vdat: 6 × 76 × 7 × 138; fdat: 6 × 6 × 7 × 138; ecg: 170 × 2 × 5; ecgg: 170; ecgc: 6 × 6 × 170; hole1 = [2.4482515534325375, 2.4145061804704606, 2.5245407636076456, 2.515909599851801, 0.5318820040519674, 0.4483179638948391]; hole2: 6 × 6; xfac: 2 × 6 × 6 × 138 × 138; rank: 6 × 6; arank: 6 × 6; pairy: 6 × 6 × 61 × 248; pairz: 6 × 6 × 61 × 248; paira: 6 × 61; anti: 2 × 6 × 6 × 54 × 248; paire: 6 × 6; pairx: 6; klens = [7, 13, 26, 11, 12]; ktab: 8 × 26 × 2; nsel: 7 × 6 × 6; selected: 7 × 6 × 6 × 6002; position: 7 × 6 × 6 × 47616; fpar: 7 × 6 × 6 × 3; chi: 254 × 254; vertM: 2 × 248 × 248; vertZ: 2 × 1219 × 1608; hmax = [2.06e-05, 0.0103]; vert = [[-0.345, 0.09, 0.589107], [-1.4, 0.355, 0.440559]]; pweight: 836; hyd: 3 × 2 × 3; size = [138, 248, 383, 836, 96, 17, 9591, 76, 170, 7, 6002, 729, 64, 58]; cls: 4096; theta: 729 × 6 × 8; ccoef: 729 × 22 × 6; cpar: 729 × 2; elow = -31.181099999; oraw: 2 × 6 × 96; uoprim: 96 × 5; ehigh = -30.760600001; lprim: 6 × 64 × 5; natdat: 6 × 64 × 64; natc: 6 × 58; uidx: 96 × 96; upair: 4656 × 2; rlen = [3197, 1476, 417, 362, 327, 257, 129077, 28]; rnode: 8 × 129078.

The calls to `show` printed:

```text
[-30.89141729273534440766314 +/- 1.53e-25]
[-30.54552899182445887053595 +/- 1.31e-24]
[-0.0001281816644297111630727549 +/- 5.59e-29]
```

## Proof

Comments that start with `-->` or `/->` are Lean's own output: what is new in the first goal and its hypotheses before the next tactic, apart from very long entries. In them, … is a subterm that hasn't changed since that goal or hypothesis was last shown.

```lean
/-! Bounds on the ground-state energy of Li₄H₂²⁺.

Lower bound: Onsager's inequality removes the long-range repulsion; the rest is bounded below by explicit test functions;
the result is split by which of six orbitals are occupied, and each pattern is reduced to a one-electron inequality,
which follows from Gaussian Poincaré inequalities and a Sobolev duality.
Upper bound: a determinant plus six pair excitations. -/
set_option maxHeartbeats 1000000
open MeasureTheory Real Filter Topology Finset
noncomputable section
namespace QC
def Facts0 : Prop :=
  True

-- Left out here: 7 repetitive declarations (Facts1, Facts2, Facts3, …, Facts7).
section partA1
section decay
variable {E F : Type*} [NormedAddCommGroup E] [NormedAddCommGroup F] {f g : E → ℝ}

@[fun_prop] def Dec (f : E → ℝ) : Prop := Continuous f ∧ ∀ k : ℕ, ∃ C, ∀ x, (1 + ‖x‖) ^ k * |f x| ≤ C
@[fun_prop] def Tmp (f : E → ℝ) : Prop := Continuous f ∧ ∃ (k : ℕ) (C : ℝ), 0 ≤ C ∧ ∀ x, |f x| ≤ C * (1 + ‖x‖) ^ k

lemma Tmp.of_bd (h : Continuous f) (C : ℝ) (hC : ∀ x, |f x| ≤ C) : Tmp f :=
  ⟨h, 0, C, (abs_nonneg _).trans (hC 0), by simpa using hC⟩
lemma Dec.bd (h : Dec f) : ∃ C, ∀ x, |f x| ≤ C := by simpa using h.2 0
lemma Dec.tmp (h : Dec f) : Tmp f := h.bd.elim (Tmp.of_bd h.1)
@[fun_prop] lemma Tmp.const (c : ℝ) : Tmp (fun _ : E => c) := Tmp.of_bd continuous_const |c| fun _ => le_rfl
@[fun_prop] lemma Tmp.add (h : Tmp f) (h' : Tmp g) : Tmp (fun x => f x + g x) := by
  obtain ⟨h, k, C, h0, hC⟩ := h
  --> h : Continuous[PseudoMetricSpace.toUniformSpace.toTopologicalSpace, _] f;  k : ℕ;  C : ℝ;  h0 : 0 ≤ C
  --> hC : ∀ (x : E), |f x| ≤ C * (1 + ‖x‖) ^ k
  obtain ⟨h', l, D, h1, hD⟩ := h'
  --> h' : Continuous[PseudoMetricSpace.toUniformSpace.toTopologicalSpace, _] g;  l : ℕ;  D : ℝ;  h1 : 0 ≤ D
  --> hD : ∀ (x : E), |g x| ≤ D * (1 + ‖x‖) ^ l
  refine ⟨h.add h', k + l, C + D, by positivity, fun x => (abs_add_le _ _).trans ((add_le_add (hC x) (hD x)).trans ?_)⟩
  --> x : E  ⊢ C * (1 + ‖x‖) ^ k + D * (1 + ‖x‖) ^ l ≤ (C + D) * (1 + ‖x‖) ^ (k + l)
  rw [add_mul]; /-> ⊢ C * (1 + ‖x‖) ^ k + D * (1 + ‖x‖) ^ l ≤ C * (1 + ‖x‖) ^ (k + l) + D * (1 + ‖x‖) ^ (k + l) -/ gcongr <;> simp
@[fun_prop] lemma Tmp.mul (h : Tmp f) (h' : Tmp g) : Tmp (fun x => f x * g x) := by
  obtain ⟨h, k, C, h0, hC⟩ := h
  --> h : Continuous[PseudoMetricSpace.toUniformSpace.toTopologicalSpace, _] f;  k : ℕ;  C : ℝ;  h0 : 0 ≤ C
  --> hC : ∀ (x : E), |f x| ≤ C * (1 + ‖x‖) ^ k
  obtain ⟨h', l, D, h1, hD⟩ := h'
  --> h' : Continuous[PseudoMetricSpace.toUniformSpace.toTopologicalSpace, _] g;  l : ℕ;  D : ℝ;  h1 : 0 ≤ D
  --> hD : ∀ (x : E), |g x| ≤ D * (1 + ‖x‖) ^ l
  refine ⟨h.mul h', k + l, C * D, by positivity, fun x => ?_⟩
  --> x : E  ⊢ |(fun x => f x * g x) x| ≤ C * D * (1 + ‖x‖) ^ (k + l)
  rw [abs_mul]
  --> ⊢ |f x| * |g x| ≤ C * D * (1 + ‖x‖) ^ (k + l)
  exact (mul_le_mul (hC x) (hD x) (abs_nonneg _) (by positivity)).trans_eq (by ring)
@[fun_prop] lemma Tmp.neg (h : Tmp f) : Tmp (fun x => -f x) := by simpa using (Tmp.const (-1)).mul h
@[fun_prop] lemma Tmp.sub (h : Tmp f) (h' : Tmp g) : Tmp (fun x => f x - g x) := h.add h'.neg
lemma Tmp.div (h : Tmp f) (c : ℝ) : Tmp (fun x => f x / c) := h.mul (Tmp.const _)
lemma Tmp.sum {ι} (s : Finset ι) {f : ι → E → ℝ} (h : ∀ i ∈ s, Tmp (f i)) : Tmp (fun x => ∑ i ∈ s, f i x) := …  -- left out, as it's much like another proof
lemma Dec.mul (h : Dec f) (h' : Tmp g) : Dec (fun x => f x * g x) := by
  obtain ⟨h', l, D, h1, hD⟩ := h'
  --> h' : Continuous[PseudoMetricSpace.toUniformSpace.toTopologicalSpace, _] g;  l : ℕ;  D : ℝ;  h1 : 0 ≤ D
  --> hD : ∀ (x : E), |g x| ≤ D * (1 + ‖x‖) ^ l
  refine ⟨h.1.mul h', fun k => ?_⟩
  --> k : ℕ  ⊢ ∃ C, ∀ (x : E), (1 + ‖x‖) ^ k * |(fun x => f x * g x) x| ≤ C
  obtain ⟨C, hC⟩ := h.2 (k + l)
  --> C : ℝ;  hC : ∀ (x : E), (1 + ‖x‖) ^ (k + l) * |f x| ≤ C
  refine ⟨D * C, fun x => ?_⟩
  --> x : E  ⊢ (1 + ‖x‖) ^ k * |(fun x => f x * g x) x| ≤ D * C
  rw [abs_mul]
  --> ⊢ (1 + ‖x‖) ^ k * (|f x| * |g x|) ≤ D * C
  calc _ ≤ (1 + ‖x‖) ^ k * (|f x| * (D * (1 + ‖x‖) ^ l)) := by gcongr; /-> ⊢ |g x| ≤ D * (1 + ‖x‖) ^ l -/ exact hD x
    _ = D * ((1 + ‖x‖) ^ (k + l) * |f x|) := by ring
    _ ≤ _ := by gcongr; /-> ⊢ (1 + ‖x‖) ^ (k + l) * |f x| ≤ C -/ exact hC x
lemma Dec.mul' (h : Dec f) (h' : Tmp g) : Dec (fun x => g x * f x) := by simpa [mul_comm] using h.mul h'
lemma Dec.mul2 (h : Dec f) (h' : Dec g) : Dec (fun x => f x * g x) := h.mul h'.tmp
lemma Dec.cmul (h : Dec f) (c : ℝ) : Dec (fun x => c * f x) := h.mul' (Tmp.const c)
lemma Dec.abs (h : Dec f) : Dec (fun x => |f x|) := ⟨h.1.abs, by simpa using h.2⟩
lemma Dec.zero : Dec (fun _ : E => (0:ℝ)) := ⟨continuous_const, fun _ => ⟨0, by simp⟩⟩
lemma Dec.add (h : Dec f) (h' : Dec g) : Dec (fun x => f x + g x) := by
  refine ⟨h.1.add h'.1, fun k => ?_⟩
  obtain ⟨C, hC⟩ := h.2 k
  obtain ⟨D, hD⟩ := h'.2 k
  refine ⟨C + D, fun x => le_trans ?_ (add_le_add (hC x) (hD x))⟩
  rw [← mul_add]; gcongr; exact abs_add_le _ _
lemma Dec.sum {ι} (s : Finset ι) {f : ι → E → ℝ} (h : ∀ i ∈ s, Dec (f i)) : Dec (fun x => ∑ i ∈ s, f i x) := by
  rw [← Finset.sum_fn]; exact Finset.sum_induction _ Dec (fun _ _ => Dec.add) Dec.zero h
lemma Dec.of_cs (h : Continuous f) (hs : HasCompactSupport f) : Dec f := by
  refine ⟨h, fun k => ?_⟩
  obtain ⟨C, hC⟩ := (hs.abs.mul_left (f := fun x => (1 + ‖x‖) ^ k)).exists_bound_of_continuous
    (by show Continuous fun x => (1 + ‖x‖) ^ k * |f x|; fun_prop)
  exact ⟨C, fun x => (le_abs_self _).trans (hC x)⟩
lemma Dec.tens {g : F → ℝ} (h : Dec f) (h' : Dec g) : Dec (fun z : E × F => f z.1 * g z.2) := …  -- left out, as it's proved elsewhere
lemma Dec.swap {f : E × E → ℝ} (h : Dec f) : Dec (fun z : E × E => f z.swap) :=
  ⟨h.1.comp continuous_swap, fun k => (h.2 k).imp fun C hC z => by simpa [Prod.norm_def, max_comm] using hC z.swap⟩
lemma Dec.shift (h : Dec f) (P : E) : Dec (fun x => f (x - P)) := by
  refine ⟨h.1.comp (by fun_prop), fun k => ?_⟩
  --> k : ℕ  ⊢ ∃ C, ∀ (x : E), (1 + ‖x‖) ^ k * |(fun x => f (x - P)) x| ≤ C
  obtain ⟨C, hC⟩ := h.2 k
  --> C : ℝ;  hC : ∀ (x : E), (1 + ‖x‖) ^ k * |f x| ≤ C
  refine ⟨(1 + ‖P‖) ^ k * C, fun x => le_trans ?_ (mul_le_mul_of_nonneg_left (hC (x - P)) (by positivity))⟩
  --> x : E  ⊢ (1 + ‖x‖) ^ k * |(fun x => f (x - P)) x| ≤ (1 + ‖P‖) ^ k * ((1 + ‖x - P‖) ^ k * |f (x - P)|)
  rw [← mul_assoc, ← mul_pow]; gcongr
  --> ⊢ 1 + ‖x‖ ≤ (1 + ‖P‖) * (1 + ‖x - P‖)
  nlinarith [norm_sub_norm_le x P, mul_nonneg (norm_nonneg P) (norm_nonneg (x - P))]
lemma Dec.integrable [NormedSpace ℝ E] [FiniteDimensional ℝ E] [MeasurableSpace E] [BorelSpace E]
    {μ : Measure E} [μ.IsAddHaarMeasure] (h : Dec f) : Integrable f μ := …  -- left out, as it's much like another proof
lemma dec_gauss {g : ℝ} (hg : 0 < g) (P : E) : Dec (fun x : E => exp (-(g * ‖x - P‖ ^ 2))) := by
  refine Dec.shift (f := fun x : E => exp (-(g * ‖x‖ ^ 2))) ⟨by fun_prop, fun k => ⟨exp (k ^ 2 / (4 * g)), fun x => ?_⟩⟩ P
  --> k : ℕ;  x : E  ⊢ (1 + ‖x‖) ^ k * |(fun x => rexp (-(g * ‖x‖ ^ 2))) x| ≤ rexp (↑k ^ 2 / (4 * g))
  calc _ ≤ exp ‖x‖ ^ k * exp (-(g * ‖x‖ ^ 2)) := by rw [abs_exp]; gcongr; /-> ⊢ 1 + ‖x‖ ≤ rexp ‖x‖ -/ linarith [add_one_le_exp ‖x‖]
    _ ≤ _ := by
      rw [← exp_nat_mul, ← exp_add, exp_le_exp, le_div_iff₀ (by positivity)]
      --> ⊢ (↑k * ‖x‖ + -(g * ‖x‖ ^ 2)) * (4 * g) ≤ ↑k ^ 2
      nlinarith [sq_nonneg (k - 2 * g * ‖x‖)]
lemma tmp_gauss {g : ℝ} (hg : 0 ≤ g) {u : E → F} (hu : Continuous u) : Tmp (fun x => exp (-(g * ‖u x‖ ^ 2))) :=
  Tmp.of_bd (by fun_prop) 1 fun x => by rw [abs_exp, exp_le_one_iff, neg_nonpos]; /-> ⊢ 0 ≤ g * ‖u x‖ ^ 2 -/ positivity
end decay

lemma Dec.int {f : Space → ℝ} (h : Dec f) : Integrable f := h.integrable
lemma Dec.int2 {f : Space × Space → ℝ} (h : Dec f) : Integrable f := h.integrable (μ := (volume : Measure Space).prod volume)
lemma tmp_coord (k : Fin 3) (c : ℝ) : Tmp (fun x : Space => x k - c) :=
  Tmp.sub ⟨by fun_prop, 1, 1, zero_le_one, fun x => by have := PiLp.norm_apply_le x k; simp at this ⊢; linarith⟩ (Tmp.const c)
lemma nsq (x : Space) : ‖x‖ ^ 2 = x 0 ^ 2 + x 1 ^ 2 + x 2 ^ 2 := by
  simp [EuclideanSpace.norm_sq_eq, Fin.sum_univ_three]

def pd (k : Fin 3) (f : Space → ℝ) (x : Space) : ℝ := fderiv ℝ f x (EuclideanSpace.single k 1)

def DD : Submodule ℝ (Space → ℝ) where
  carrier := {f | ContDiff ℝ (⊤ : ℕ∞) f ∧ Dec f ∧ ∀ k, Dec (pd k f)}
  zero_mem' := ⟨contDiff_const, Dec.zero, fun k => by unfold pd; /-> ⊢ Dec fun x => (fderiv ℝ 0 x) (EuclideanSpace.single k 1) -/ simpa using Dec.zero⟩
  add_mem' := fun {f g} h h' => ⟨h.1.add h'.1, h.2.1.add h'.2.1, fun k => by
    --> ⊢ Dec (pd k (f + g))
    convert (h.2.2 k).add (h'.2.2 k) using 1; ext x
    --> x : Space  ⊢ pd k (f + g) x = pd k f x + pd k g x
    simp [pd, fderiv_add (h.1.differentiable (by simp) x) (h'.1.differentiable (by simp) x)]⟩
  smul_mem' := fun c f h => ⟨h.1.const_smul c, h.2.1.cmul c, fun k => by
    --> ⊢ Dec (pd k (c • f))
    convert (h.2.2 k).cmul c using 1; ext x
    --> x : Space  ⊢ pd k (c • f) x = c * pd k f x
    simp [pd, fderiv_const_smul (h.1.differentiable (by simp) x)]⟩
lemma dsm (f : DD) : ContDiff ℝ (⊤ : ℕ∞) f.1 := f.2.1
lemma ddiff (f : DD) : Differentiable ℝ f.1 := f.2.1.differentiable (by simp)
lemma ddec (f : DD) : Dec f.1 := f.2.2.1
lemma dpd (f : DD) (k) : Dec (pd k f.1) := f.2.2.2 k
def pdL (k : Fin 3) : DD →ₗ[ℝ] Space → ℝ where
  toFun f := pd k f.1
  map_add' f g := by ext x; /-> x : Space  ⊢ pd k (↑(f + g)) x = (pd k ↑f + pd k ↑g) x -/ simp [pd, fderiv_add (ddiff f x) (ddiff g x)]
  map_smul' c f := by ext x; /-> x : Space  ⊢ pd k (↑(c • f)) x = ((RingHom.id ℝ) c • pd k ↑f) x -/ simp [pd, fderiv_const_smul (ddiff f x)]

def mkB {V α} [AddCommGroup V] [Module ℝ V] [MeasureSpace α] (L : V →ₗ[ℝ] α → ℝ) (w : α → ℝ)
    (h : ∀ f g, Integrable fun x => L f x * L g x * w x) : V →ₗ[ℝ] V →ₗ[ℝ] ℝ :=
  LinearMap.mk₂ ℝ (fun f g => ∫ x, L f x * L g x * w x)
    (fun f g k => by rw [← integral_add (h _ _) (h _ _)]; /-> ⊢ ∫ (x : α), L (f + g) x * L k x * w x = ∫ (a : α), L f a * L k a * w a + L g a * L k a * w a -/ simp [add_mul])
    (fun c f g => by simp [mul_assoc, integral_const_mul])
    (fun f g k => by rw [← integral_add (h _ _) (h _ _)]; /-> ⊢ ∫ (x : α), L f x * L (g + k) x * w x = ∫ (a : α), L f a * L g a * w a + L f a * L k a * w a -/ simp [add_mul, mul_add])
    (fun c f g => by simp [← integral_const_mul]; congr 1; ext x; /-> x : α  ⊢ L f x * (c * L g x) * w x = c * (L f x * L g x * w x) -/ ring)

def Adm (v : Space → ℝ) : Prop := ∀ f, Dec f → Integrable fun x => f x * v x
def Adm2 (v : Space × Space → ℝ) : Prop := ∀ f, Dec f → Integrable fun x => f x * v x
lemma Tmp.adm {v} (h : Tmp v) : Adm v := fun _ hf => (hf.mul h).int
lemma Tmp.adm2 {v} (h : Tmp v) : Adm2 v := fun _ hf => (hf.mul h).int2
lemma Adm.add {v w} (h : Adm v) (h' : Adm w) : Adm fun x => v x + w x := fun f hf => by
  --> ⊢ Integrable (fun x => f x * (fun x => v x + w x) x) volume
  simp only [mul_add]; /-> ⊢ Integrable (fun x => f x * v x + f x * w x) volume -/ exact (h f hf).add (h' f hf)
lemma Adm2.add {v w} (h : Adm2 v) (h' : Adm2 w) : Adm2 fun x => v x + w x := fun f hf => by
  --> ⊢ Integrable (fun x => f x * (fun x => v x + w x) x) volume
  simp only [mul_add]; exact (h f hf).add (h' f hf)
lemma Adm.cmul {v} (h : Adm v) (c : ℝ) : Adm fun x => c * v x := fun f hf => by
  --> ⊢ Integrable (fun x => f x * (fun x => c * v x) x) volume
  simpa only [mul_left_comm] using (h f hf).const_mul c
lemma Adm.sum {ι} (s : Finset ι) {v : ι → Space → ℝ} (h : ∀ i ∈ s, Adm (v i)) : Adm fun x => ∑ i ∈ s, v i x := fun f hf => by
  --> ⊢ Integrable (fun x => f x * (fun x => ∑ i ∈ s, v i x) x) volume
  simp only [mul_sum]; /-> ⊢ Integrable (fun x => ∑ i ∈ s, f x * v i x) volume -/ exact integrable_finsetSum _ fun i hi => h i hi f hf
def pot {v} (h : Adm v) : DD →ₗ[ℝ] DD →ₗ[ℝ] ℝ := mkB DD.subtype v fun f g => h _ ((ddec f).mul2 (ddec g))
lemma pot_apply {v} (h : Adm v) (f g : DD) : pot h f g = ∫ x, f.1 x * g.1 x * v x := rfl
def ip : DD →ₗ[ℝ] DD →ₗ[ℝ] ℝ := pot (Tmp.const 1).adm
lemma ip_apply (f g : DD) : ip f g = ∫ x, f.1 x * g.1 x := by simp [ip, pot_apply]
def kin : DD →ₗ[ℝ] DD →ₗ[ℝ] ℝ := ∑ k, mkB (pdL k) (fun _ => 2⁻¹) fun f g => ((dpd f k).mul2 (dpd g k)).int.mul_const _
lemma kin_apply (f g : DD) : kin f g = (∑ k, ∫ x, pd k f.1 x * pd k g.1 x) / 2 := by
  simp [kin, mkB, pdL, integral_mul_const, div_eq_mul_inv, sum_mul]
lemma pot_comm {v} (h : Adm v) (f g : DD) : pot h f g = pot h g f := by simp only [pot_apply, mul_comm (f.1 _)]
lemma ip_comm (f g : DD) : ip f g = ip g f := pot_comm _ _ _
lemma kin_comm (f g : DD) : kin f g = kin g f := by simp only [kin_apply, mul_comm (pd _ f.1 _)]
lemma ip_nonneg (f : DD) : 0 ≤ ip f f := by rw [ip_apply]; /-> ⊢ 0 ≤ ∫ (x : Space), ↑f x * ↑f x -/ exact integral_nonneg fun x => mul_self_nonneg _
lemma kin_nonneg (f : DD) : 0 ≤ kin f f := by
  rw [kin_apply]; /-> ⊢ 0 ≤ (∑ k, ∫ (x : Space), pd k (↑f) x * pd k (↑f) x) / 2 -/ exact div_nonneg (sum_nonneg fun _ _ => integral_nonneg fun x => mul_self_nonneg _) zero_le_two
lemma ip_eq_zero {f : DD} (h : ip f f = 0) : f = 0 := by
  rw [ip_apply, integral_eq_zero_iff_of_nonneg (fun x => mul_self_nonneg _) ((ddec f).mul2 (ddec f)).int] at h
  --> h : (fun x => ↑f x * ↑f x) =ᵐ[volume] 0
  have := (Continuous.ae_eq_iff_eq volume ((ddec f).mul2 (ddec f)).1 continuous_zero).1 h
  --> this : (fun x => ↑f x * ↑f x) = 0
  ext x; /-> x : Space  ⊢ ↑f x = ↑0 x -/ simpa using congrFun this x

def D2 : Submodule ℝ (Space × Space → ℝ) where
  carrier := {f | Dec f}
  zero_mem' := Dec.zero
  add_mem' := Dec.add
  smul_mem' c _ h := Dec.cmul h c
lemma d2dec (F : D2) : Dec F.1 := F.2
def tens : DD →ₗ[ℝ] DD →ₗ[ℝ] D2 := LinearMap.mk₂ ℝ (fun f g => ⟨fun z => f.1 z.1 * g.1 z.2, (ddec f).tens (ddec g)⟩)
  (by intros; ext; simp; ring) (by intros; ext; simp; ring) (by intros; ext; simp; ring) (by intros; ext; simp; /-> c✝ : ℝ;  m✝ n✝ : ↥DD;  x✝ : Space × Space  ⊢ ↑m✝ x✝.1 * (c✝ * ↑n✝ x✝.2) = c✝ * (↑m✝ x✝.1 * ↑n✝ x✝.2) -/ ring)
lemma tens_apply (f g : DD) (z) : (tens f g).1 z = f.1 z.1 * g.1 z.2 := rfl
def sw : D2 →ₗ[ℝ] D2 := ⟨⟨fun F => ⟨fun z => F.1 z.swap, (d2dec F).swap⟩, fun _ _ => rfl⟩, fun _ _ => rfl⟩
lemma sw_apply (F : D2) (z) : (sw F).1 z = F.1 z.swap := rfl
@[simp] lemma sw_sw (F : D2) : sw (sw F) = F := rfl
@[simp] lemma sw_tens (f g : DD) : sw (tens f g) = tens g f := by ext z; /-> z : Space × Space  ⊢ ↑(sw ((tens f) g)) z = ↑((tens g) f) z -/ exact mul_comm _ _
def pot2 {v} (h : Adm2 v) : D2 →ₗ[ℝ] D2 →ₗ[ℝ] ℝ := mkB D2.subtype v fun f g => h _ ((d2dec f).mul2 (d2dec g))
lemma pot2_apply {v} (h : Adm2 v) (f g : D2) : pot2 h f g = ∫ x, f.1 x * g.1 x * v x := rfl
def ip2 : D2 →ₗ[ℝ] D2 →ₗ[ℝ] ℝ := pot2 (Tmp.const 1).adm2
lemma ip2_apply (f g : D2) : ip2 f g = ∫ x, f.1 x * g.1 x := by simp [ip2, pot2_apply]
lemma pot2_comm {v} (h : Adm2 v) (f g : D2) : pot2 h f g = pot2 h g f := by simp only [pot2_apply, mul_comm (f.1 _)]
lemma pot2_sw {v} (h : Adm2 v) (hs : ∀ z, v z.swap = v z) (f g : D2) : pot2 h (sw f) g = pot2 h f (sw g) := by
  simp only [pot2_apply, sw_apply]
  --> ⊢ ∫ (x : Space × Space), ↑f x.swap * ↑g x * v x = ∫ (x : Space × Space), ↑f x * ↑g x.swap * v x
  rw [Measure.volume_eq_prod, ← integral_prod_swap]; /-> ⊢ ∫ (z : Space × Space), ↑f z.swap.swap * ↑g z.swap * v z.swap ∂volume.prod volume = ∫ (x : Space × Space), ↑f x * ↑g x.swap * v x ∂volume.prod volume -/ simp only [hs, Prod.swap_swap]
lemma ip2_sw (f g : D2) : ip2 (sw f) g = ip2 f (sw g) := pot2_sw _ (fun _ => rfl) _ _
lemma ip2_tens (f g f' g' : DD) : ip2 (tens f g) (tens f' g') = ip f f' * ip g g' := by
  simp only [ip2_apply, ip_apply, tens_apply]
  --> ⊢ ∫ (x : Space × Space), ↑f x.1 * ↑g x.2 * (↑f' x.1 * ↑g' x.2) = (∫ (x : Space), ↑f x * ↑f' x) * ∫ (x : Space), ↑g x * ↑g' x
  rw [← integral_prod_mul]; congr 1; ext z; /-> z : Space × Space  ⊢ ↑f z.1 * ↑g z.2 * (↑f' z.1 * ↑g' z.2) = ↑f z.1 * ↑f' z.1 * (↑g z.2 * ↑g' z.2) -/ ring

lemma ibp {f g : Space → ℝ} (k) (hf : Differentiable ℝ f) (hg : Differentiable ℝ g)
    (h1 : Dec f) (h2 : Dec (pd k f)) (h3 : Tmp g) (h4 : Tmp (pd k g)) :
    ∫ x, f x * pd k g x = -∫ x, pd k f x * g x :=
  integral_mul_fderiv_eq_neg_fderiv_mul_of_integrable (h2.mul h3).int (h1.mul h4).int (h1.mul h3).int
    (fun x _ => hf x) (fun x _ => hg x)

lemma sing_split (n : ℕ) (hn : n < 3) : ∃ u : Space → ℝ, Integrable u ∧ (∀ x, 0 ≤ u x) ∧ ∀ x, 1 / ‖x‖ ^ n ≤ u x + 1 := …  -- left out, as it's proved elsewhere
lemma adm_sing (n : ℕ) (hn : n < 3) (A : Space) : Adm fun x => 1 / ‖x - A‖ ^ n := fun f hf => by
  --> ⊢ Integrable (fun x => f x * (fun x => 1 / ‖x - A‖ ^ n) x) volume
  obtain ⟨u, hu, h0, h1⟩ := sing_split n hn
  --> u : Space → ℝ;  hu : Integrable u volume;  h0 : ∀ (x : Space), 0 ≤ u x
  --> h1 : ∀ (x : Space), 1 / ‖x‖ ^ n ≤ u x + 1
  obtain ⟨C, hC⟩ := hf.bd
  --> C : ℝ;  hC : ∀ (x : Space), |f x| ≤ C
  have := hf.1
  --> this : Continuous f
  refine (((hu.comp_sub_right A).const_mul C).add hf.abs.int).mono' (Measurable.aestronglyMeasurable (by fun_prop)) (ae_of_all _ fun x => ?_)
  --> x : Space  ⊢ ‖f x * (fun x => 1 / ‖x - A‖ ^ n) x‖ ≤ ((fun x => C * u (x - A)) + fun x => |f x|) x
  rw [norm_mul, norm_of_nonneg (r := 1 / _) (by positivity)]
  --> ⊢ ‖f x‖ * (1 / ‖x - A‖ ^ n) ≤ ((fun x => C * u (x - A)) + fun x => |f x|) x
  simp only [Pi.add_apply, norm_eq_abs]
  --> ⊢ |f x| * (1 / ‖x - A‖ ^ n) ≤ C * u (x - A) + |f x|
  nlinarith [h0 (x - A), h1 (x - A), hC x, abs_nonneg (f x)]
lemma adm_coul (A : Space) : Adm fun x => 1 / ‖x - A‖ := by simpa using adm_sing 1 (by norm_num) A
lemma adm2_coul : Adm2 fun z => 1 / ‖z.1 - z.2‖ := fun f hf => by
  --> ⊢ Integrable (fun x => f x * (fun z => 1 / ‖z.1 - z.2‖) x) volume
  obtain ⟨u, hu, h0, h1⟩ := sing_split 1 (by norm_num)
  --> u : Space → ℝ;  hu : Integrable u volume;  h0 : ∀ (x : Space), 0 ≤ u x
  --> h1 : ∀ (x : Space), 1 / ‖x‖ ^ 1 ≤ u x + 1
  obtain ⟨C, hC⟩ := hf.2 4
  --> C : ℝ;  hC : ∀ (x : Space × Space), (1 + ‖x‖) ^ 4 * |f x| ≤ C
  have := hf.1
  --> this : Continuous f
  have hg := (integrable_one_add_norm (E := Space) (μ := volume) (r := (4 : ℕ)) (by simp; norm_num)).const_mul C
  --> hg : Integrable (fun x => C * (1 + ‖x‖) ^ (-↑4)) volume
  refine ((hg.convolution_integrand (ContinuousLinearMap.mul ℝ ℝ) hu).add hf.abs.int2).mono'
    (Measurable.aestronglyMeasurable (by fun_prop)) (ae_of_all _ fun z => ?_)
  --> z : Space × Space
  --> ⊢ ‖f z * (fun z => 1 / ‖z.1 - z.2‖) z‖ ≤ ((fun p => ((ContinuousLinearMap.mul ℝ ℝ) (C * (1 + ‖p.2‖) ^ (-↑4))) (u (p.1 - p.2))) + fun x => |f x|) z
  have h2 : |f z| ≤ C * (1 + ‖z.2‖) ^ (-((4 : ℕ) : ℝ)) := by
    rw [rpow_neg (by positivity), rpow_natCast, le_mul_inv_iff₀ (by positivity), mul_comm]
    --> ⊢ (1 + ‖z.2‖) ^ 4 * |f z| ≤ C
    refine le_trans ?_ (hC z); gcongr; /-> ⊢ ‖z.2‖ ≤ ‖z‖ -/ exact norm_snd_le z
  rw [norm_mul, norm_of_nonneg (r := 1 / _) (by positivity)]
  --> ⊢ ‖f z‖ * (1 / ‖z.1 - z.2‖) ≤ …
  simp only [Pi.add_apply, norm_eq_abs, ContinuousLinearMap.mul_apply', pow_one] at h1 ⊢
  --> h1 : ∀ (x : Space), 1 / ‖x‖ ≤ u x + 1
  --> ⊢ |f z| * (1 / ‖z.1 - z.2‖) ≤ C * (1 + ‖z.2‖) ^ (-↑4) * u (z.1 - z.2) + |f z|
  refine (mul_le_mul_of_nonneg_left (h1 (z.1 - z.2)) (abs_nonneg (f z))).trans ?_
  --> ⊢ |f z| * (u (z.1 - z.2) + 1) ≤ C * (1 + ‖z.2‖) ^ (-↑4) * u (z.1 - z.2) + |f z|
  rw [mul_add, mul_one]; /-> ⊢ |f z| * u (z.1 - z.2) + |f z| ≤ C * (1 + ‖z.2‖) ^ (-↑4) * u (z.1 - z.2) + |f z| -/ exact add_le_add (mul_le_mul_of_nonneg_right h2 (h0 (z.1 - z.2))) le_rfl
lemma ae_ne2 : ∀ᵐ z : Space × Space, z.1 ≠ z.2 := by
  rw [Measure.volume_eq_prod, Measure.ae_prod_iff_ae_ae (isOpen_ne_fun continuous_fst continuous_snd).measurableSet]
  exact ae_of_all _ fun x => (Measure.ae_ne volume x).mono fun _ h => h.symm

lemma quad_psd {V} [AddCommGroup V] [Module ℝ V] (B : V →ₗ[ℝ] V →ₗ[ℝ] ℝ) (hs : ∀ f g, B f g = B g f)
    (h : ∀ f, 0 ≤ B f f) (f g : V) : 2 * B g f ≤ B f f + B g g := by
  have := h (f - g); simp only [map_sub, LinearMap.sub_apply, hs f g] at this; /-> this : 0 ≤ (B f) f - (B g) f - ((B g) f - (B g) g) -/ linarith
lemma bil_sum {V W ι κ} [AddCommGroup V] [Module ℝ V] [AddCommGroup W] [Module ℝ W] (B : V →ₗ[ℝ] W →ₗ[ℝ] ℝ) (s : Finset ι) (t : Finset κ)
    (c : ι → ℝ) (d : κ → ℝ) (f : ι → V) (g : κ → W) :
    B (∑ i ∈ s, c i • f i) (∑ j ∈ t, d j • g j) = ∑ i ∈ s, c i * ∑ j ∈ t, d j * B (f i) (g j) := …  -- left out, as it's much like another proof
lemma lin_sum {V ι} [AddCommGroup V] [Module ℝ V] (B : V →ₗ[ℝ] ℝ) (s : Finset ι) (c : ι → ℝ) (f : ι → V) :
    B (∑ i ∈ s, c i • f i) = ∑ i ∈ s, c i * B (f i) := by simp
lemma lin_sum' {V W ι} [AddCommGroup V] [Module ℝ V] [AddCommGroup W] [Module ℝ W] (B : V →ₗ[ℝ] W →ₗ[ℝ] ℝ) (s : Finset ι) (c : ι → ℝ) (f : ι → V) (g) :
    B (∑ i ∈ s, c i • f i) g = ∑ i ∈ s, c i * B (f i) g := by simp
end partA1

section partB1
section fock
variable {M : Type} [Fintype M] [DecidableEq M]
abbrev FS (M : Type) := (M → Bool) → ℝ
def idx (m : M) : ℕ := Fintype.equivFin M m
lemma idx_ne {m n : M} (h : m ≠ n) : idx m ≠ idx n := fun e => h ((Fintype.equivFin M).injective (Fin.ext e))
def sg (m : M) (x : M → Bool) : ℝ := ∏ n, if idx n < idx m ∧ x n then -1 else 1
lemma sg_sq (m : M) (x) : sg m x * sg m x = 1 := by
  rw [sg, ← prod_mul_distrib]; /-> ⊢ (∏ x_1, (if idx x_1 < idx m ∧ x x_1 = true then -1 else 1) * if idx x_1 < idx m ∧ x x_1 = true then -1 else 1) = 1 -/ exact prod_eq_one fun n _ => by split_ifs <;> simp
lemma sg_up (m n : M) (x b) : sg m (Function.update x n b) = (if idx n < idx m ∧ x n ≠ b then -1 else 1) * sg m x := by
  rw [sg, sg, ← mul_prod_erase _ _ (mem_univ n), ← mul_prod_erase _ _ (mem_univ n), ← mul_assoc]
  --> ⊢ ((if idx n < idx m ∧ Function.update x n b n = true then -1 else 1) * ∏ x_1 ∈ univ.erase n, if idx x_1 < idx m ∧ Function.update x n b x_1 = true then -1 else 1) = (… * if idx n < idx m ∧ x n = true then -1 else 1) * ∏ x_1 ∈ univ.erase n, if idx x_1 < idx m ∧ x x_1 = true then -1 else 1
  congr 1
  --> ⊢ (if idx n < idx m ∧ Function.update x n b n = true then -1 else 1) = (if idx n < idx m ∧ x n ≠ b then -1 else 1) * if idx n < idx m ∧ x n = true then -1 else 1
  · by_cases h : idx n < idx m <;> cases b <;> cases x n <;> simp [h]
  --> ⊢ (∏ x_1 ∈ univ.erase n, …) = …
  · exact prod_congr rfl fun k hk => by rw [Function.update_of_ne (ne_of_mem_erase hk)]
def lad (b : Bool) (m : M) : FS M →ₗ[ℝ] FS M where
  toFun ψ x := if x m = b then 0 else sg m x * ψ (Function.update x m b)
  map_add' u v := by ext x; simp; /-> x : M → Bool  ⊢ (if x m = b then 0 else sg m x * (u (Function.update x m b) + v (Function.update x m b))) = (if x m = b then 0 else sg m x * u (Function.update x m b)) + if x m = b then 0 else sg m x * v (Function.update x m b) -/ split_ifs <;> ring
  map_smul' c u := by ext x; simp; /-> x : M → Bool  ⊢ (if x m = b then 0 else sg m x * (c * u (Function.update x m b))) = if x m = b then 0 else c * (sg m x * u (Function.update x m b)) -/ split_ifs <;> ring
def an (m : M) : FS M →ₗ[ℝ] FS M := lad true m
def cr (m : M) : FS M →ₗ[ℝ] FS M := lad false m
lemma lad_apply (b) (m : M) (ψ x) : lad b m ψ x = if x m = b then 0 else sg m x * ψ (Function.update x m b) := rfl
lemma lad_lad (b c) {m n : M} (h : m ≠ n) (ψ) : lad b m (lad c n ψ) = -lad c n (lad b m ψ) := by
  ext x
  --> x : M → Bool  ⊢ (lad b m) ((lad c n) ψ) x = (-(lad c n) ((lad b m) ψ)) x
  simp only [Pi.neg_apply, lad_apply, sg_up, Function.update_of_ne h, Function.update_of_ne h.symm, Function.update_comm h]
  --> ⊢ (if x m = b then 0 else sg m x * if x n = c then 0 else (if idx m < idx n ∧ x m ≠ b then -1 else 1) * sg n x * ψ (Function.update (Function.update x n c) m b)) = -if x n = c then 0 else sg n x * if x m = b then 0 else (if idx n < idx m ∧ x n ≠ c then -1 else 1) * sg m x * ψ (Function.update (Function.update x n c) m b)
  by_cases h1 : x m = b <;> by_cases h2 : x n = c <;> simp only [h1, h2, if_true, if_false, mul_zero, neg_zero]
  --> h1 : ¬x m = b;  h2 : ¬x n = c  ⊢ sg m x * (… * …) = -(sg n x * (… * …))
  rcases (idx_ne h).lt_or_gt with k | k <;> simp [k, k.not_gt, h1, h2] <;> ring
lemma lad_same (b) (m n : M) (ψ) : lad b m (lad b n ψ) = -lad b n (lad b m ψ) := by
  by_cases h : m = n
  --> h : m = n
  · subst h; ext x; /-> x : M → Bool  ⊢ (lad b m) ((lad b m) ψ) x = (-(lad b m) ((lad b m) ψ)) x -/ simp [lad_apply]
  --> h : ¬m = n
  · exact lad_lad _ _ h _
lemma an_an (m n : M) (ψ) : an m (an n ψ) = -an n (an m ψ) := lad_same ..
lemma cr_cr (m n : M) (ψ) : cr m (cr n ψ) = -cr n (cr m ψ) := lad_same ..
lemma up_eq {x : M → Bool} {m b} (h : x m = b) : Function.update x m b = x := by subst h; /-> ⊢ Function.update x m (x m) = x -/ simp
lemma an_cr (m n : M) (ψ) : an m (cr n ψ) = (if m = n then ψ else 0) - cr n (an m ψ) := by
  by_cases h : m = n
  --> h : m = n
  · subst h; ext x
    --> x : M → Bool  ⊢ (an m) ((cr m) ψ) x = ((if m = m then ψ else 0) - (cr m) ((an m) ψ)) x
    cases h : x m <;> simp [an, cr, lad_apply, h, sg_up, ← mul_assoc, sg_sq, up_eq h]
  --> h : ¬m = n
  · simp only [h, if_false, zero_sub]; /-> ⊢ (an m) ((cr n) ψ) = -(cr n) ((an m) ψ) -/ exact lad_lad _ _ h _
lemma sum_flip (m : M) (F : (M → Bool) → ℝ) : ∑ x, F x = ∑ x : M → Bool, F (Function.update x m (!x m)) :=
  ((Function.Involutive.bijective (f := fun x : M → Bool => Function.update x m (!x m)) fun x => by simp).sum_comp F).symm
lemma adjw (m : M) (g u v : FS M) : ∑ x, g x * (cr m u x * v x) = ∑ x, g (Function.update x m true) * (u x * an m v x) := by
  rw [sum_flip m]; refine sum_congr rfl fun x _ => ?_
  --> x : M → Bool;  x✝ : x ∈ univ
  --> ⊢ g (Function.update x m !x m) * ((cr m) u (Function.update x m !x m) * v (Function.update x m !x m)) = …
  cases h : x m <;> simp [an, cr, lad_apply, h, sg_up, up_eq h]; left; /-> h : x m = false  ⊢ sg m x * u x * v (Function.update x m true) = u x * (sg m x * v (Function.update x m true)) -/ ring
lemma adj (m : M) (u v : FS M) : cr m u ⬝ᵥ v = u ⬝ᵥ an m v := by simpa [dotProduct] using adjw m 1 u v
lemma adj' (m : M) (u v : FS M) : u ⬝ᵥ cr m v = an m u ⬝ᵥ v := by rw [dotProduct_comm, adj, dotProduct_comm]
lemma ladw (b) (m : M) (g u v : FS M) : ∑ x, g x * (lad b m u x * lad b m v x) =
    ∑ x, (if x m = b then g (Function.update x m (!b)) else 0) * (u x * v x) := by
  rw [sum_flip m]; refine sum_congr rfl fun x _ => ?_
  --> x : M → Bool;  x✝ : x ∈ univ
  --> ⊢ g (Function.update x m !x m) * ((lad b m) u (Function.update x m !x m) * (lad b m) v (Function.update x m !x m)) = …
  have := sg_sq m x
  --> this : sg m x * sg m x = 1
  cases h : x m <;> cases b <;> simp [lad_apply, sg_up, up_eq h] <;> left <;> linear_combination u x * v x * this

def vac : FS M := Pi.single (fun _ => false) 1
@[simp] lemma an_vac (m : M) : an m vac = 0 := by
  ext x
  --> x : M → Bool  ⊢ (an m) vac x = 0 x
  have : Function.update x m true ≠ fun _ => false := fun h => by simpa using congrFun h m
  --> this : Function.update x m true ≠ fun x => false
  simp [an, lad_apply, vac, this]
def ket : {n : ℕ} → (Fin n → M) → FS M
  | 0, _ => vac
  | _ + 1, a => cr (a 0) (ket fun i => a i.succ)
lemma an_ket (m : M) : ∀ {n} (b : Fin (n + 1) → M), an m (ket b) =
    ∑ j : Fin (n + 1), ((-1) ^ (j : ℕ) * if m = b j then (1:ℝ) else 0) • ket fun i => b (j.succAbove i)
  | 0, b => by simp [ket, an_cr]
  | n + 1, b => by
    --> ⊢ (an m) (ket b) = ∑ j, ((-1) ^ ↑j * if m = b j then 1 else 0) • ket fun i => b (j.succAbove i)
    rw [ket, an_cr, an_ket, Fin.sum_univ_succ (n := n + 1), sub_eq_add_neg, map_sum, ← sum_neg_distrib]
    --> ⊢ (if m = b 0 then ket fun i => b i.succ else 0) + ∑ x, -(cr (b 0)) (((-1) ^ ↑x * if m = b x.succ then 1 else 0) • ket fun i => b (x.succAbove i).succ) = (((-1) ^ ↑0 * if m = b 0 then 1 else 0) • ket fun i => b (Fin.succAbove 0 i)) + ∑ i, ((-1) ^ ↑i.succ * if m = b i.succ then 1 else 0) • ket fun i_1 => b (i.succ.succAbove i_1)
    congr 1
    --> ⊢ … = … • ket fun i => b (Fin.succAbove 0 i)
    · simp
    --> ⊢ ∑ x, -(cr (b 0)) (((-1) ^ ↑x * if m = b x.succ then 1 else 0) • ket fun i => b (x.succAbove i).succ) = ∑ i, ((-1) ^ ↑i.succ * if m = b i.succ then 1 else 0) • ket fun i_1 => b (i.succ.succAbove i_1)
    · refine sum_congr rfl fun j _ => ?_
      --> j : Fin (n + 1);  x✝ : j ∈ univ
      --> ⊢ -(cr (b 0)) (((-1) ^ ↑j * if m = b j.succ then 1 else 0) • ket fun i => b (j.succAbove i).succ) = ((-1) ^ ↑j.succ * if m = b j.succ then 1 else 0) • ket fun i => b (j.succ.succAbove i)
      rw [map_smul, ← neg_smul, ket]; congr 1
      --> ⊢ -((-1) ^ ↑j * if m = b j.succ then 1 else 0) = (-1) ^ ↑j.succ * if m = b j.succ then 1 else 0
      · rw [Fin.val_succ]; /-> ⊢ -((-1) ^ ↑j * if m = b j.succ then 1 else 0) = (-1) ^ (↑j + 1) * if m = b j.succ then 1 else 0 -/ ring
      --> ⊢ (cr (b 0)) (ket fun i => b (j.succAbove i).succ) = (cr (b (j.succ.succAbove 0))) (ket fun i => b (j.succ.succAbove i.succ))
      · simp
lemma ket_dot : ∀ {n} (a b : Fin n → M), ket a ⬝ᵥ ket b = (Matrix.of fun i j => if a i = b j then (1:ℝ) else 0).det
  | 0, a, b => by simp [ket, vac]
  | n + 1, a, b => by
    --> ⊢ ket a ⬝ᵥ ket b = (Matrix.of fun i j => if a i = b j then 1 else 0).det
    rw [ket, adj, an_ket, Matrix.det_succ_row_zero, dotProduct_sum]
    --> ⊢ (∑ i, (ket fun i => a i.succ) ⬝ᵥ ((-1) ^ ↑i * if a 0 = b i then 1 else 0) • ket fun i_1 => b (i.succAbove i_1)) = ∑ j, (-1) ^ ↑j * Matrix.of (fun i j => if a i = b j then 1 else 0) 0 j * (….submatrix Fin.succ j.succAbove).det
    refine sum_congr rfl fun j _ => ?_
    --> j : Fin (n + 1);  x✝ : j ∈ univ
    --> ⊢ ((ket fun i => a i.succ) ⬝ᵥ ((-1) ^ ↑j * if a 0 = b j then 1 else 0) • ket fun i => b (j.succAbove i)) = …
    rw [dotProduct_smul, ket_dot]; /-> ⊢ … • (Matrix.of fun i j_1 => if a i.succ = b (j.succAbove j_1) then 1 else 0).det = … -/ rfl
lemma hop_ket (p q : M) : ∀ {n} (b : Fin n → M), cr p (an q (ket b)) = ∑ i, if b i = q then ket (Function.update b i p) else 0
  | 0, b => by simp [ket]
  | n + 1, b => by
    --> ⊢ (cr p) ((an q) (ket b)) = ∑ i, if b i = q then ket (Function.update b i p) else 0
    rw [ket, an_cr, map_sub, cr_cr p (b 0), hop_ket, Fin.sum_univ_succ, sub_neg_eq_add, map_sum]
    --> ⊢ (cr p) (if q = b 0 then ket fun i => b i.succ else 0) + ∑ x, (cr (b 0)) (if b x.succ = q then ket (Function.update (fun i => b i.succ) x p) else 0) = (if b 0 = q then ket (Function.update b 0 p) else 0) + ∑ i, if b i.succ = q then ket (Function.update b i.succ p) else 0
    congr 1
    --> ⊢ (cr p) (if q = b 0 then ket fun i => b i.succ else 0) = if b 0 = q then ket (Function.update b 0 p) else 0
    · by_cases h : q = b 0 <;> simp [h, ket, eq_comm (a := b 0)]
    --> ⊢ ∑ x, (cr (b 0)) (if b x.succ = q then ket (Function.update (fun i => b i.succ) x p) else 0) = ∑ i, if b i.succ = q then ket (Function.update b i.succ p) else 0
    · refine sum_congr rfl fun j _ => ?_
      --> j : Fin n;  x✝ : j ∈ univ
      --> ⊢ (cr (b 0)) (if b j.succ = q then ket (Function.update (fun i => b i.succ) j p) else 0) = if b j.succ = q then ket (Function.update b j.succ p) else 0
      split_ifs
      --> h✝ : b j.succ = q
      --> ⊢ (cr (b 0)) (ket (Function.update (fun i => b i.succ) j p)) = ket (Function.update b j.succ p)
      · rw [ket]; congr 2; ext i; /-> i : Fin n  ⊢ Function.update (fun i => b i.succ) j p i = Function.update b j.succ p i.succ -/ simp [Function.update_apply]
      --> h✝ : ¬b j.succ = q  ⊢ (cr (b 0)) 0 = 0
      · simp
end fock

def sp (i : Fin 12) : Bool := decide (i.val < 6)
lemma exists_fin {α} [Fintype α] (p : α → Prop) : ∃ S : Finset α, ∀ a, a ∈ S ↔ p a := by
  classical exact ⟨univ.filter p, by simp⟩
def SG : Finset (Equiv.Perm (Fin 12)) := (exists_fin fun σ : Equiv.Perm (Fin 12) => ∀ i, sp (σ i) = sp i).choose
lemma mem_SG {σ} : σ ∈ SG ↔ ∀ i, sp (σ i) = sp i := (exists_fin fun σ : Equiv.Perm (Fin 12) => ∀ i, sp (σ i) = sp i).choose_spec σ
attribute [irreducible] SG
def kap : ℝ := SG.card
lemma kap_pos : 0 < kap := Nat.cast_pos.2 (card_pos.2 ⟨1, mem_SG.2 fun _ => rfl⟩)
def Pau {α} (f : (Fin 12 → α) → ℝ) : Prop := ∀ i j, i ≠ j → sp i = sp j → ∀ x, f (x ∘ Equiv.swap i j) = -f x
lemma pau_iff {f} : Pauli 6 f ↔ Pau f := by simp only [Pauli, Pau, sp, decide_eq_decide]
lemma sp_swap {i j} (h : sp i = sp j) (k) : sp (Equiv.swap i j k) = sp k := by
  rw [Equiv.swap_apply_def]; /-> ⊢ sp (if k = i then j else if k = j then i else k) = sp k -/ split_ifs <;> simp_all
lemma Pau.perm {α} {f : (Fin 12 → α) → ℝ} (h : Pau f) {σ} (hσ : σ ∈ SG) (x) : f (x ∘ σ) = (Equiv.Perm.sign σ : ℤ) * f x := by
  induction hn : σ.support.card using Nat.strong_induction_on generalizing σ x with | _ n ih
  --> n : ℕ
  --> ih : ∀ m < n, ∀ {σ : Equiv.Perm (Fin 12)}, σ ∈ SG → ∀ (x : Fin 12 → α), #σ.support = m → f (x ∘ ⇑σ) = ↑↑(Equiv.Perm.sign σ) * f x
  --> hn : #σ.support = n
  by_cases h1 : ∀ i, σ i = i
  --> h1 : ∀ (i : Fin 12), σ i = i
  · obtain rfl : σ = 1 := Equiv.ext h1
    --> ⊢ f (x ∘ ⇑1) = ↑↑(Equiv.Perm.sign 1) * f x
    simp
  --> h1 : ¬∀ (i : Fin 12), σ i = i
  obtain ⟨i, hi⟩ := not_forall.1 h1
  --> i : Fin 12;  hi : ¬σ i = i
  have hs := mem_SG.1 hσ
  --> hs : ∀ (i : Fin 12), sp (σ i) = sp i
  have := ih _ (hn ▸ Equiv.Perm.card_support_swap_mul hi) (σ := Equiv.swap i (σ i) * σ)
    (mem_SG.2 fun k => by rw [Equiv.Perm.mul_apply, sp_swap (hs i).symm, hs]) (x ∘ Equiv.swap i (σ i)) rfl
  --> this : f ((x ∘ ⇑(Equiv.swap i (σ i))) ∘ ⇑(Equiv.swap i (σ i) * σ)) = ↑↑(Equiv.Perm.sign (Equiv.swap i (σ i) * σ)) * f (x ∘ ⇑(Equiv.swap i (σ i)))
  rw [h i (σ i) (Ne.symm hi) (hs i).symm, Equiv.Perm.sign_mul, Equiv.Perm.sign_swap (Ne.symm hi)] at this
  --> this : f ((x ∘ ⇑(Equiv.swap i (σ i))) ∘ ⇑(Equiv.swap i (σ i) * σ)) = ↑↑(-1 * Equiv.Perm.sign σ) * -f x
  simpa [Function.comp_def] using this
def asym {α} (f : (Fin 12 → α) → ℝ) (x : Fin 12 → α) : ℝ := ∑ σ ∈ SG, (Equiv.Perm.sign σ : ℤ) * f (x ∘ σ)
lemma Pau.asym_eq {α} {f : (Fin 12 → α) → ℝ} (h : Pau f) (x) : asym f x = kap * f x := by
  rw [asym, kap, ← nsmul_eq_mul, ← sum_const]
  --> ⊢ ∑ σ ∈ SG, ↑↑(Equiv.Perm.sign σ) * f (x ∘ ⇑σ) = ∑ _x ∈ SG, f x
  refine sum_congr rfl fun σ hσ => ?_
  --> σ : Equiv.Perm (Fin 12);  hσ : σ ∈ SG  ⊢ ↑↑(Equiv.Perm.sign σ) * f (x ∘ ⇑σ) = f x
  rw [h.perm hσ]; /-> ⊢ ↑↑(Equiv.Perm.sign σ) * (↑↑(Equiv.Perm.sign σ) * f x) = f x -/ rcases Int.units_eq_one_or (Equiv.Perm.sign σ) with h | h <;> simp [h]
lemma pau_asym {α} (f : (Fin 12 → α) → ℝ) : Pau (asym f) := fun i j hij hs x => by
  --> ⊢ asym f (x ∘ ⇑(Equiv.swap i j)) = -asym f x
  rw [asym, asym, ← sum_neg_distrib]
  --> ⊢ ∑ σ ∈ SG, ↑↑(Equiv.Perm.sign σ) * f ((x ∘ ⇑(Equiv.swap i j)) ∘ ⇑σ) = ∑ x_1 ∈ SG, -(↑↑(Equiv.Perm.sign x_1) * f (x ∘ ⇑x_1))
  refine Finset.sum_equiv (Equiv.mulLeft (Equiv.swap i j)) (fun σ => by simp [mem_SG, sp_swap hs]) fun σ _ => ?_
  --> σ : Equiv.Perm (Fin 12);  x✝ : σ ∈ SG
  --> ⊢ … = -(↑↑(Equiv.Perm.sign ((Equiv.mulLeft (Equiv.swap i j)) σ)) * f (x ∘ ⇑((Equiv.mulLeft (Equiv.swap i j)) σ)))
  simp [Equiv.Perm.sign_swap hij, Function.comp_def]

section bridge
variable {ι : Type} [Fintype ι] [DecidableEq ι]
def kS (a : Fin 12 → ι) : FS (ι × Bool) := ket fun l => (a l, sp l)
def AM : ((Fin 12 → ι) → ℝ) →ₗ[ℝ] FS (ι × Bool) := Fintype.linearCombination ℝ kS
lemma AM_apply (C : (Fin 12 → ι) → ℝ) : AM C = ∑ a, C a • kS a := rfl
lemma AM_dot (C : (Fin 12 → ι) → ℝ) (b) : AM C ⬝ᵥ kS b = asym C b := by
  simp only [AM_apply, sum_dotProduct, smul_dotProduct, kS, ket_dot, Matrix.det_apply', smul_eq_mul, mul_sum, Matrix.of_apply]
  --> ⊢ ∑ x, ∑ i, C x * (↑↑(Equiv.Perm.sign i) * ∏ i_1, if (x (i i_1), sp (i i_1)) = (b i_1, sp i_1) then 1 else 0) = asym C b
  rw [sum_comm, asym, ← Fintype.sum_ite_mem SG]
  --> ⊢ ∑ y, ∑ x, C x * (↑↑(Equiv.Perm.sign y) * ∏ i, if (x (y i), sp (y i)) = (b i, sp i) then 1 else 0) = ∑ i, if i ∈ SG then ↑↑(Equiv.Perm.sign i) * C (b ∘ ⇑i) else 0
  refine Fintype.sum_equiv (Equiv.inv _) _ _ fun σ => ?_
  --> σ : Equiv.Perm (Fin 12)
  --> ⊢ ∑ x, C x * (↑↑(Equiv.Perm.sign σ) * ∏ i, if (x (σ i), sp (σ i)) = (b i, sp i) then 1 else 0) = if (Equiv.inv (Equiv.Perm (Fin 12))) σ ∈ SG then ↑↑(Equiv.Perm.sign ((Equiv.inv (Equiv.Perm (Fin 12))) σ)) * C (b ∘ ⇑((Equiv.inv (Equiv.Perm (Fin 12))) σ)) else 0
  have hi : σ⁻¹ ∈ SG ↔ σ ∈ SG := by
    simp only [mem_SG]; /-> ⊢ (∀ (i : Fin 12), sp (σ⁻¹ i) = sp i) ↔ ∀ (i : Fin 12), sp (σ i) = sp i -/ exact ⟨fun h i => by simpa using (h (σ i)).symm, fun h i => by simpa using (h (σ⁻¹ i)).symm⟩
  have (a : Fin 12 → ι) : (∀ i ∈ univ, (a (σ i), sp (σ i)) = (b i, sp i)) ↔ σ ∈ SG ∧ a = b ∘ ⇑σ⁻¹ := by
    simp only [mem_univ, Prod.mk.injEq, true_implies, forall_and, mem_SG]
    --> ⊢ ((∀ (x : Fin 12), a (σ x) = b x) ∧ ∀ (x : Fin 12), sp (σ x) = sp x) ↔ (∀ (x : Fin 12), sp (σ x) = sp x) ∧ a = b ∘ ⇑σ⁻¹
    rw [and_comm, Equiv.Perm.inv_def, Equiv.eq_comp_symm, funext_iff]; /-> ⊢ ((∀ (x : Fin 12), sp (σ x) = sp x) ∧ ∀ (x : Fin 12), a (σ x) = b x) ↔ (∀ (x : Fin 12), sp (σ x) = sp x) ∧ ∀ (x : Fin 12), (a ∘ ⇑σ) x = b x -/ rfl
  simp only [prod_boole, this, Equiv.inv_apply, hi, Equiv.Perm.sign_inv]
  --> ⊢ ∑ x, C x * (↑↑(Equiv.Perm.sign σ) * if σ ∈ SG ∧ x = b ∘ ⇑σ⁻¹ then 1 else 0) = if σ ∈ SG then ↑↑(Equiv.Perm.sign σ) * C (b ∘ ⇑σ⁻¹) else 0
  by_cases h : σ ∈ SG <;> simp [h, mul_comm]
def hop (p q : ι) : FS (ι × Bool) →ₗ[ℝ] FS (ι × Bool) := ∑ s, cr (p, s) ∘ₗ an (q, s)
lemma hop_apply (p q : ι) (ψ) : hop p q ψ = ∑ s, cr (p, s) (an (q, s) ψ) := by simp [hop]
lemma hop_kS (p q : ι) (b) : hop p q (kS b) = ∑ i, (if b i = q then (1:ℝ) else 0) • kS (Function.update b i p) := by
  simp only [hop_apply, kS, hop_ket]
  --> ⊢ (∑ x, ∑ i, if (b i, sp i) = (q, x) then ket (Function.update (fun l => (b l, sp l)) i (p, x)) else 0) = ∑ i, (if b i = q then 1 else 0) • ket fun l => (Function.update b i p l, sp l)
  rw [sum_comm]; refine sum_congr rfl fun i _ => ?_
  --> i : Fin 12;  x✝ : i ∈ univ
  --> ⊢ (∑ x, if (b i, sp i) = (q, x) then ket (Function.update (fun l => (b l, sp l)) i (p, x)) else 0) = (if b i = q then 1 else 0) • ket fun l => (Function.update b i p l, sp l)
  have : Function.update (fun l => (b l, sp l)) i (p, sp i) = fun l => (Function.update b i p l, sp l) := by
    funext l; /-> l : Fin 12  ⊢ Function.update (fun l => (b l, sp l)) i (p, sp i) l = (Function.update b i p l, sp l) -/ by_cases h : l = i <;> simp [h]
  rw [sum_eq_single (sp i)]
  --> ⊢ (if (b i, sp i) = (q, sp i) then ket (Function.update (fun l => (b l, sp l)) i (p, sp i)) else 0) = …
  · simp [this]
  --> ⊢ ∀ b_1 ∈ univ, b_1 ≠ sp i → (if (b i, sp i) = (q, b_1) then ket (Function.update (fun l => (b l, sp l)) i (p, b_1)) else 0) = 0
  · intro s _ hs; /-> s : Bool;  a✝ : s ∈ univ;  hs : s ≠ sp i  ⊢ (if (b i, sp i) = (q, s) then ket (Function.update (fun l => (b l, sp l)) i (p, s)) else 0) = 0 -/ simp [hs.symm]
  --> ⊢ sp i ∉ univ → (if (b i, sp i) = (q, sp i) then ket (Function.update (fun l => (b l, sp l)) i (p, sp i)) else 0) = 0
  · simp
lemma hop_mem (p q : ι) {ψ} (h : ψ ∈ LinearMap.range (AM (ι := ι))) : hop p q ψ ∈ LinearMap.range (AM (ι := ι)) := by
  obtain ⟨C, rfl⟩ := h
  --> C : (Fin 12 → ι) → ℝ  ⊢ (hop p q) (AM C) ∈ AM.range
  simp only [AM_apply, map_sum, map_smul, hop_kS]
  --> ⊢ ∑ x, C x • ∑ i, (if x i = q then 1 else 0) • kS (Function.update x i p) ∈ AM.range
  refine Submodule.sum_mem _ fun a _ => Submodule.smul_mem _ _ (Submodule.sum_mem _ fun i _ => Submodule.smul_mem _ _ ?_)
  --> a : Fin 12 → ι;  x✝¹ : a ∈ univ;  i : Fin 12;  x✝ : i ∈ univ  ⊢ kS (Function.update a i p) ∈ AM.range
  rw [AM, Fintype.range_linearCombination]; /-> ⊢ kS (Function.update a i p) ∈ Submodule.span ℝ (Set.range kS) -/ exact Submodule.subset_span ⟨_, rfl⟩
lemma exists_pau {ψ} (h : ψ ∈ LinearMap.range (AM (ι := ι))) : ∃ C, Pau C ∧ AM C = ψ := by
  obtain ⟨C, rfl⟩ := h
  --> C : (Fin 12 → ι) → ℝ  ⊢ ∃ C_1, Pau C_1 ∧ AM C_1 = AM C
  have hp : Pau (kap⁻¹ • asym C) := fun i j h1 h2 x => by simp [pau_asym C i j h1 h2 x]
  refine ⟨_, hp, ?_⟩
  --> ⊢ AM (kap⁻¹ • asym C) = AM C
  rw [← sub_eq_zero, ← dotProduct_self_eq_zero]
  --> ⊢ (AM (kap⁻¹ • asym C) - AM C) ⬝ᵥ (AM (kap⁻¹ • asym C) - AM C) = 0
  conv_lhs => rhs; rw [← map_sub, AM_apply]
  --> ⊢ (AM (kap⁻¹ • asym C) - AM C) ⬝ᵥ ∑ a, (kap⁻¹ • asym C - C) a • kS a = 0
  rw [dotProduct_sum]; refine sum_eq_zero fun b _ => ?_
  --> b : Fin 12 → ι;  x✝ : b ∈ univ  ⊢ (AM (kap⁻¹ • asym C) - AM C) ⬝ᵥ (kap⁻¹ • asym C - C) b • kS b = 0
  rw [dotProduct_smul, sub_dotProduct, AM_dot, AM_dot, hp.asym_eq]
  --> ⊢ (kap⁻¹ • asym C - C) b • (kap * (kap⁻¹ • asym C) b - asym C b) = 0
  simp [kap_pos.ne']

variable {V : Type} [AddCommGroup V] [Module ℝ V]
def u1 (e : ι → V) (ψ : FS (ι × Bool)) (s : Bool) (x : ι × Bool → Bool) : V := ∑ p, an (p, s) ψ x • e p
def u2 (e : ι × ι → V) (ψ : FS (ι × Bool)) (s t : Bool) (x : ι × Bool → Bool) : V := ∑ p, an (p.2, t) (an (p.1, s) ψ) x • e p
def H1 (h : V →ₗ[ℝ] V →ₗ[ℝ] ℝ) (e : ι → V) (ψ : FS (ι × Bool)) : ℝ := ∑ s, ∑ x, h (u1 e ψ s x) (u1 e ψ s x)
def H2 (h : V →ₗ[ℝ] V →ₗ[ℝ] ℝ) (e : ι × ι → V) (ψ : FS (ι × Bool)) : ℝ := ∑ s, ∑ t, ∑ x, h (u2 e ψ s t x) (u2 e ψ s t x)
lemma bil_field {X κ} [Fintype X] [Fintype κ] (h : V →ₗ[ℝ] V →ₗ[ℝ] ℝ) (e : κ → V) (u : κ → X → ℝ) :
    ∑ x, h (∑ p, u p x • e p) (∑ p, u p x • e p) = ∑ q, ∑ p, h (e p) (e q) * (u p ⬝ᵥ u q) := by
  simp only [map_sum, map_smul, LinearMap.sum_apply, LinearMap.smul_apply, smul_eq_mul, dotProduct, mul_sum]
  --> ⊢ ∑ x, ∑ x_1, ∑ i, u x_1 x * (u i x * (h (e i)) (e x_1)) = ∑ x, ∑ p, ∑ i, (h (e p)) (e x) * (u p i * u x i)
  rw [sum_comm]; refine sum_congr rfl fun q _ => ?_
  --> q : κ;  x✝ : q ∈ univ
  --> ⊢ ∑ x, ∑ i, u q x * (u i x * (h (e i)) (e q)) = ∑ p, ∑ i, (h (e p)) (e q) * (u p i * u q i)
  rw [sum_comm]; /-> ⊢ ∑ y, ∑ x, u q x * (u y x * (h (e y)) (e q)) = ∑ p, ∑ i, (h (e p)) (e q) * (u p i * u q i) -/ exact sum_congr rfl fun p _ => sum_congr rfl fun x _ => by ring
lemma H1_eq (h : V →ₗ[ℝ] V →ₗ[ℝ] ℝ) (e : ι → V) (ψ) : H1 h e ψ = ∑ q, ∑ p, h (e p) (e q) * (ψ ⬝ᵥ hop p q ψ) := by
  simp only [H1, u1, bil_field, hop_apply, Fintype.sum_bool, dotProduct_add, adj', mul_add, sum_add_distrib]
lemma hop2 (p q r u : ι) (ψ χ) : ∑ s, ∑ t, an (q, t) (an (p, s) ψ) ⬝ᵥ an (u, t) (an (r, s) χ) =
    ψ ⬝ᵥ hop p r (hop q u χ) - (if q = r then 1 else 0) * (ψ ⬝ᵥ hop p u χ) := by
  by_cases h : q = r
  --> h : q = r
  · simp [h, hop_apply, an_cr, adj', an_an (r, _) (u, _)]; ring
  --> h : ¬q = r
  · simp [h, Ne.symm h, hop_apply, an_cr, adj', an_an (r, _) (u, _)]
lemma H2_eq (h : V →ₗ[ℝ] V →ₗ[ℝ] ℝ) (e : ι × ι → V) (ψ) : H2 h e ψ = ∑ q, ∑ p, h (e p) (e q) *
    (ψ ⬝ᵥ hop p.1 q.1 (hop p.2 q.2 ψ) - (if p.2 = q.1 then 1 else 0) * (ψ ⬝ᵥ hop p.1 q.2 ψ)) := by
  simp only [← hop2, H2, u2, bil_field, Fintype.sum_bool, mul_add, sum_add_distrib]
lemma H1_AM (h : V →ₗ[ℝ] V →ₗ[ℝ] ℝ) (e : ι → V) {C} (hC : Pau C) :
    H1 h e (AM C) = kap * ∑ i, ∑ b, C b * ∑ p, C (Function.update b i p) * h (e p) (e (b i)) := by
  have hk (b) := (AM_dot C b).trans (hC.asym_eq b)
  --> hk : ∀ (b : Fin 12 → ι), AM C ⬝ᵥ kS b = kap * C b
  have (p q : ι) : AM C ⬝ᵥ hop p q (AM C) = ∑ i, ∑ b, if b i = q then C b * (kap * C (Function.update b i p)) else 0 := by
    conv_lhs => rhs; rw [AM_apply]
    --> ⊢ AM C ⬝ᵥ (hop p q) (∑ a, C a • kS a) = ∑ i, ∑ b, if b i = q then C b * (kap * C (Function.update b i p)) else 0
    rw [sum_comm]
    --> ⊢ AM C ⬝ᵥ (hop p q) (∑ a, C a • kS a) = ∑ y, ∑ x, if y x = q then C y * (kap * C (Function.update y x p)) else 0
    simp only [map_sum, map_smul, hop_kS, dotProduct_sum, dotProduct_smul, hk, smul_eq_mul, mul_sum]; /-> ⊢ ∑ x, ∑ i, C x * ((if x i = q then 1 else 0) * (kap * C (Function.update x i p))) = … -/ simp
  simp only [H1_eq, this, mul_sum]
  --> ⊢ (∑ x, ∑ x_1, ∑ x_2, ∑ i, (h (e x_1)) (e x) * if i x_2 = x then C i * (kap * C (Function.update i x_2 x_1)) else 0) = ∑ x, ∑ x_1, ∑ i, kap * (C x_1 * (C (Function.update x_1 x i) * (h (e i)) (e (x_1 x))))
  rw [sum_comm_cycle]; refine sum_congr rfl fun i _ => ?_
  --> i : Fin 12;  x✝ : i ∈ univ
  --> ⊢ (∑ x, ∑ y, ∑ i_1, (h (e y)) (e x) * if i_1 i = x then C i_1 * (kap * C (Function.update i_1 i y)) else 0) = ∑ x, ∑ i_1, kap * (C x * (C (Function.update x i i_1) * (h (e i_1)) (e (x i))))
  rw [sum_comm_cycle]; refine sum_congr rfl fun b _ => ?_
  --> b : Fin 12 → ι;  x✝ : b ∈ univ
  --> ⊢ (∑ x, ∑ y, (h (e y)) (e x) * if b i = x then C b * (kap * C (Function.update b i y)) else 0) = ∑ i_1, kap * (C b * (C (Function.update b i i_1) * (h (e i_1)) (e (b i))))
  rw [sum_comm]; refine sum_congr rfl fun p _ => ?_
  --> p : ι;  x✝ : p ∈ univ
  --> ⊢ (∑ x, (h (e p)) (e x) * if b i = x then C b * (kap * C (Function.update b i p)) else 0) = kap * (C b * (C (Function.update b i p) * (h (e p)) (e (b i))))
  simp; /-> ⊢ (h (e p)) (e (b i)) * (C b * (kap * C (Function.update b i p))) = … -/ ring
lemma H2_AM (h : V →ₗ[ℝ] V →ₗ[ℝ] ℝ) (e : ι × ι → V) {C} (hC : Pau C) :
    H2 h e (AM C) = kap * ∑ j, ∑ i, (if i = j then 0 else 1) * ∑ b, C b * ∑ p : ι × ι,
      C (Function.update (Function.update b j p.2) i p.1) * h (e p) (e (b i, b j)) := by
  have hk (b) := (AM_dot C b).trans (hC.asym_eq b)
  --> hk : ∀ (b : Fin 12 → ι), AM C ⬝ᵥ kS b = kap * C b
  have (p q : ι × ι) : AM C ⬝ᵥ hop p.1 q.1 (hop p.2 q.2 (∑ b, C b • kS b)) - (if p.2 = q.1 then 1 else 0) * (AM C ⬝ᵥ hop p.1 q.2 (∑ b, C b • kS b))
      = ∑ j, ∑ i, ∑ b, if (b i, b j) = q then (if i = j then 0 else 1) * C b * (kap * C (Function.update (Function.update b j p.2) i p.1)) else 0 := by
    rw [sum_comm_cycle]
    --> ⊢ … = ∑ z, ∑ x, ∑ y, if (z y, z x) = q then (if y = x then 0 else 1) * C z * (kap * C (Function.update (Function.update z x p.2) y p.1)) else 0
    simp only [map_sum, map_smul, hop_kS, dotProduct_sum, dotProduct_smul, hk, smul_eq_mul, mul_sum, ← sum_sub_distrib]
    --> ⊢ ∑ x, ∑ x_1, (∑ i, C x * ((if x x_1 = q.2 then 1 else 0) * ((if Function.update x x_1 p.2 i = q.1 then 1 else 0) * (kap * C (Function.update (Function.update x x_1 p.2) i p.1)))) - (if p.2 = q.1 then 1 else 0) * (C x * ((if x x_1 = q.2 then 1 else 0) * (kap * C (Function.update x x_1 p.1))))) = …
    refine sum_congr rfl fun b _ => sum_congr rfl fun j _ => ?_
    --> b : Fin 12 → ι;  x✝¹ : b ∈ univ;  j : Fin 12;  x✝ : j ∈ univ
    --> ⊢ ∑ i, C b * ((if b j = q.2 then 1 else 0) * ((if Function.update b j p.2 i = q.1 then 1 else 0) * (kap * C (Function.update (Function.update b j p.2) i p.1)))) - (if p.2 = q.1 then 1 else 0) * (C b * ((if b j = q.2 then 1 else 0) * (kap * C (Function.update b j p.1)))) = ∑ y, if (b y, b j) = q then (if y = j then 0 else 1) * C b * (kap * C (Function.update (Function.update b j p.2) y p.1)) else 0
    rw [sub_eq_iff_comm, ← sum_sub_distrib, sum_eq_single j]
    --> ⊢ (C b * ((if b j = q.2 then 1 else 0) * ((if Function.update b j p.2 j = q.1 then 1 else 0) * (kap * C (Function.update (Function.update b j p.2) j p.1)))) - if (b j, b j) = q then (if j = j then 0 else 1) * C b * (kap * C (Function.update (Function.update b j p.2) j p.1)) else 0) = …
    · simp only [Function.update_self, Function.update_idem, if_true, zero_mul, ite_self]; /-> ⊢ C b * ((if b j = q.2 then 1 else 0) * ((if p.2 = q.1 then 1 else 0) * (kap * C (Function.update b j p.1)))) - 0 = … -/ ring
    --> ⊢ ∀ b_1 ∈ univ, b_1 ≠ j → (C b * ((if b j = q.2 then 1 else 0) * ((if Function.update b j p.2 b_1 = q.1 then 1 else 0) * (kap * C (Function.update (Function.update b j p.2) b_1 p.1)))) - if (b b_1, b j) = q then (if b_1 = j then 0 else 1) * C b * (kap * C (Function.update (Function.update b j p.2) b_1 p.1)) else 0) = 0
    · intro i _ hi
      --> i : Fin 12;  a✝ : i ∈ univ;  hi : i ≠ j
      --> ⊢ (C b * ((if b j = q.2 then 1 else 0) * ((if Function.update b j p.2 i = q.1 then 1 else 0) * (kap * C (Function.update (Function.update b j p.2) i p.1)))) - if (b i, b j) = q then (if i = j then 0 else 1) * C b * (kap * C (Function.update (Function.update b j p.2) i p.1)) else 0) = 0
      by_cases h1 : b i = q.1 <;> by_cases h2 : b j = q.2 <;> simp [hi, h1, h2, Prod.ext_iff]
    --> ⊢ j ∉ univ → (C b * ((if b j = q.2 then 1 else 0) * ((if Function.update b j p.2 j = q.1 then 1 else 0) * (kap * C (Function.update (Function.update b j p.2) j p.1)))) - if (b j, b j) = q then (if j = j then 0 else 1) * C b * (kap * C (Function.update (Function.update b j p.2) j p.1)) else 0) = 0
    · simp
  rw [← AM_apply] at this
  --> this : ∀ (p q : ι × ι), AM C ⬝ᵥ (hop p.1 q.1) ((hop p.2 q.2) (AM C)) - (if p.2 = q.1 then 1 else 0) * AM C ⬝ᵥ (hop p.1 q.2) (AM C) = …
  simp only [H2_eq, this, mul_sum]
  --> ⊢ (∑ x, ∑ x_1, ∑ x_2, ∑ x_3, ∑ i, (h (e x_1)) (e x) * if (i x_3, i x_2) = x then (if x_3 = x_2 then 0 else 1) * C i * (kap * C (Function.update (Function.update i x_2 x_1.2) x_3 x_1.1)) else 0) = ∑ x, ∑ x_1, ∑ x_2, ∑ i, kap * ((if x_1 = x then 0 else 1) * (C x_2 * (C (Function.update (Function.update x_2 x i.2) x_1 i.1) * (h (e i)) (e (x_2 x_1, x_2 x)))))
  rw [sum_comm_cycle]; refine sum_congr rfl fun j _ => ?_
  --> j : Fin 12;  x✝ : j ∈ univ
  --> ⊢ (∑ x, ∑ y, ∑ x_1, ∑ i, (h (e y)) (e x) * if (i x_1, i j) = x then (if x_1 = j then 0 else 1) * C i * (kap * C (Function.update (Function.update i j y.2) x_1 y.1)) else 0) = ∑ x, ∑ x_1, ∑ i, kap * ((if x = j then 0 else 1) * (C x_1 * (C (Function.update (Function.update x_1 j i.2) x i.1) * (h (e i)) (e (x_1 x, x_1 j)))))
  rw [sum_comm_cycle]; refine sum_congr rfl fun i _ => ?_
  --> i : Fin 12;  x✝ : i ∈ univ
  --> ⊢ (∑ x, ∑ y, ∑ i_1, (h (e y)) (e x) * if (i_1 i, i_1 j) = x then (if i = j then 0 else 1) * C i_1 * (kap * C (Function.update (Function.update i_1 j y.2) i y.1)) else 0) = ∑ x, ∑ i_1, kap * ((if i = j then 0 else 1) * (C x * (C (Function.update (Function.update x j i_1.2) i i_1.1) * (h (e i_1)) (e (x i, x j)))))
  rw [sum_comm_cycle]; refine sum_congr rfl fun b _ => ?_
  --> b : Fin 12 → ι;  x✝ : b ∈ univ
  --> ⊢ (∑ x, ∑ y, (h (e y)) (e x) * if (b i, b j) = x then (if i = j then 0 else 1) * C b * (kap * C (Function.update (Function.update b j y.2) i y.1)) else 0) = ∑ i_1, kap * ((if i = j then 0 else 1) * (C b * (C (Function.update (Function.update b j i_1.2) i i_1.1) * (h (e i_1)) (e (b i, b j)))))
  rw [sum_comm]; refine sum_congr rfl fun p _ => ?_
  --> p : ι × ι;  x✝ : p ∈ univ
  --> ⊢ (∑ x, (h (e p)) (e x) * if (b i, b j) = x then (if i = j then 0 else 1) * C b * (kap * C (Function.update (Function.update b j p.2) i p.1)) else 0) = kap * ((if i = j then 0 else 1) * (C b * (C (Function.update (Function.update b j p.2) i p.1) * (h (e p)) (e (b i, b j)))))
  generalize (if i = j then (0:ℝ) else 1) = z
  --> z : ℝ  ⊢ (∑ x, (h (e p)) (e x) * if (b i, b j) = x then z * C b * … else 0) = kap * (z * …)
  simp; /-> ⊢ (h (e p)) (e (b i, b j)) * (z * C b * …) = … -/ ring
end bridge
end partB1

section partB2
abbrev Cfg := Fin 12 → Space
def HasInt {α} [MeasureSpace α] (F : α → ℝ) (v : ℝ) : Prop := Integrable F ∧ ∫ x, F x = v
section hasint
variable {α : Type} [MeasureSpace α] {F G : α → ℝ} {a b : ℝ}
lemma HasInt.add (h : HasInt F a) (k : HasInt G b) : HasInt (fun x => F x + G x) (a + b) :=
  ⟨h.1.add k.1, by rw [integral_add h.1 k.1, h.2, k.2]⟩
lemma HasInt.cmul (h : HasInt F a) (c : ℝ) : HasInt (fun x => c * F x) (c * a) := ⟨h.1.const_mul c, by rw [integral_const_mul, h.2]⟩
lemma HasInt.sum {ι} (s : Finset ι) {F : ι → α → ℝ} {a : ι → ℝ} (h : ∀ i ∈ s, HasInt (F i) (a i)) :
    HasInt (fun x => ∑ i ∈ s, F i x) (∑ i ∈ s, a i) := …  -- left out, as it's much like another proof
lemma HasInt.congr (h : HasInt F a) (k : ∀ x, G x = F x) (l : b = a) : HasInt G b := by rwa [funext k, l]
lemma HasInt.le (h : HasInt F a) (k : HasInt G b) (l : ∀ x, F x ≤ G x) : a ≤ b := h.2 ▸ k.2 ▸ integral_mono h.1 k.1 l
end hasint

lemma prod_pick {n} (i : Fin n) (f : Fin n → ℝ) : ∏ l, f l = f i * ∏ l, if l = i then 1 else f l := by
  rw [← mul_prod_erase _ _ (mem_univ i), ← mul_prod_erase _ _ (mem_univ i), if_pos rfl, one_mul]
  congr 1; exact prod_congr rfl fun l hl => (if_neg (ne_of_mem_erase hl)).symm
lemma prod_one_eq {n} (f : Fin n → Space → ℝ) (v : Space → ℝ) (i) (x : Fin n → Space) :
    (∏ l, f l (x l)) * v (x i) = ∏ l, (fun l y => f l y * if l = i then v y else 1) l (x l) := by
  rw [prod_mul_distrib]; /-> ⊢ (∏ l, f l (x l)) * v (x i) = (∏ x_1, f x_1 (x x_1)) * ∏ x_1, if x_1 = i then v (x x_1) else 1 -/ simp
lemma int_one {n} (f : Fin n → Space → ℝ) (v : Space → ℝ) (i) : ∫ x : Fin n → Space, (∏ l, f l (x l)) * v (x i) =
    (∫ y, f i y * v y) * ∏ l, if l = i then 1 else ∫ y, f l y := by
  rw [funext (prod_one_eq f v i), integral_fintype_prod_volume_eq_prod (fun l y => f l y * if l = i then v y else 1), prod_pick i]
  --> ⊢ ((∫ (x : Space), f i x * if i = i then v x else 1) * ∏ l, if l = i then 1 else ∫ (x : Space), f l x * if l = i then v x else 1) = …
  congr 1; /-> ⊢ (∫ (x : Space), f i x * if i = i then v x else 1) = ∫ (y : Space), f i y * v y -/ · simp
  --> ⊢ (∏ l, if l = i then 1 else ∫ (x : Space), f l x * if l = i then v x else 1) = ∏ l, if l = i then 1 else ∫ (y : Space), f l y
  exact prod_congr rfl fun l _ => by split_ifs <;> simp
lemma intg_one {n} {f : Fin n → Space → ℝ} {v : Space → ℝ} {i} (hf : ∀ l, Integrable (f l)) (h : Integrable fun y => f i y * v y) :
    Integrable fun x : Fin n → Space => (∏ l, f l (x l)) * v (x i) := by
  rw [funext (prod_one_eq f v i)]
  --> ⊢ Integrable (fun x => ∏ l, (fun l y => f l y * if l = i then v y else 1) l (x l)) volume
  refine Integrable.fintype_prod (f := fun l y => f l y * if l = i then v y else 1) fun l => ?_
  --> l : Fin n  ⊢ Integrable (fun y => f l y * if l = i then v y else 1) volume
  by_cases k : l = i <;> simp only [k, if_true, if_false, mul_one]
  --> k : l = i  ⊢ Integrable (fun y => f i y * v y) volume
  exacts [h, hf l]
lemma has_two {f : Fin 12 → Space → ℝ} (hf : ∀ l, Dec (f l)) {w} (hw : Adm2 w) {i j : Fin 12} (hij : j ≠ i) :
    HasInt (fun x : Cfg => (∏ l, f l (x l)) * w (x i, x j))
      ((∫ z : Space × Space, f i z.1 * f j z.2 * w z) * ∏ l, if l = i then 1 else if l = j then 1 else ∫ y, f l y) := by
  obtain ⟨j, rfl⟩ := Fin.exists_succAbove_eq hij
  --> j : Fin 11;  hij : i.succAbove j ≠ i
  --> ⊢ HasInt (fun x => (∏ l, f l (x l)) * w (x i, x (i.succAbove j))) ((∫ (z : Space × Space), f i z.1 * f (i.succAbove j) z.2 * w z) * ∏ l, if l = i then 1 else if l = i.succAbove j then 1 else ∫ (y : Space), f l y)
  have mp := (volume_preserving_piFinSuccAbove (fun _ : Fin 12 => Space) i)
  --> mp : MeasurePreserving (⇑(MeasurableEquiv.piFinSuccAbove (fun x => Space) i)) volume volume
  have h2 := hw _ ((hf i).tens (hf (i.succAbove j)))
  --> h2 : Integrable (fun x => f i x.1 * f (i.succAbove j) x.2 * w x) volume
  have mp2 := ((MeasurePreserving.id (volume : Measure Space)).prod (volume_preserving_piFinSuccAbove (fun _ : Fin 11 => Space) j)).comp mp
  --> mp2 : MeasurePreserving (Prod.map id ⇑(MeasurableEquiv.piFinSuccAbove (fun x => Space) j) ∘ ⇑(MeasurableEquiv.piFinSuccAbove (fun x => Space) i)) volume (volume.prod volume)
  have mp3 := (measurePreserving_prodAssoc (volume : Measure Space) (volume : Measure Space) (volume : Measure (Fin 10 → Space))).symm.comp mp2
  --> mp3 : MeasurePreserving (⇑MeasurableEquiv.prodAssoc.symm ∘ Prod.map id ⇑(MeasurableEquiv.piFinSuccAbove (fun x => Space) j) ∘ ⇑(MeasurableEquiv.piFinSuccAbove (fun x => Space) i)) volume ((volume.prod volume).prod volume)
  have h3 := h2.mul_prod (Integrable.fintype_prod (f := fun l : Fin 10 => f (i.succAbove (j.succAbove l))) fun l => (hf _).int)
  --> h3 : Integrable (fun z => f i z.1.1 * f (i.succAbove j) z.1.2 * w z.1 * ∏ i_1, f (i.succAbove (j.succAbove i_1)) (z.2 i_1)) (volume.prod (Measure.pi fun l => volume))
  refine HasInt.congr ⟨mp3.integrable_comp_of_integrable h3, rfl⟩ (fun x => ?_) ?_
  --> x : Cfg
  --> ⊢ … = ((fun z => f i z.1.1 * f (i.succAbove j) z.1.2 * w z.1 * ∏ i_1, f (i.succAbove (j.succAbove i_1)) (z.2 i_1)) ∘ ⇑MeasurableEquiv.prodAssoc.symm ∘ Prod.map id ⇑(MeasurableEquiv.piFinSuccAbove (fun x => Space) j) ∘ ⇑(MeasurableEquiv.piFinSuccAbove (fun x => Space) i)) x
  · rw [Fin.prod_univ_succAbove _ i, Fin.prod_univ_succAbove _ j]
    --> ⊢ f i (x i) * (f (i.succAbove j) (x (i.succAbove j)) * ∏ i_1, f (i.succAbove (j.succAbove i_1)) (x (i.succAbove (j.succAbove i_1)))) * w (x i, x (i.succAbove j)) = …
    show _ = f i (x i) * f _ (x (i.succAbove j)) * w (x i, x (i.succAbove j)) * ∏ l, f _ (x (i.succAbove (j.succAbove l)))
    --> ⊢ … = f i (x i) * f (i.succAbove j) (x (i.succAbove j)) * w (x i, x (i.succAbove j)) * ∏ l, f (i.succAbove (j.succAbove l)) (x (i.succAbove (j.succAbove l)))
    ring
  --> ⊢ … = ∫ (x : Cfg), ((fun z => f i z.1.1 * f (i.succAbove j) z.1.2 * w z.1 * ∏ i_1, f (i.succAbove (j.succAbove i_1)) (z.2 i_1)) ∘ ⇑MeasurableEquiv.prodAssoc.symm ∘ Prod.map id ⇑(MeasurableEquiv.piFinSuccAbove (fun x => Space) j) ∘ ⇑(MeasurableEquiv.piFinSuccAbove (fun x => Space) i)) x
  · refine Eq.trans ?_ (integral_map mp3.aemeasurable (by rw [mp3.map_eq]; /-> ⊢ AEStronglyMeasurable ?m.319 ((volume.prod volume).prod volume) -/ exact h3.1))
    --> ⊢ … = ∫ (y : (Space × Space) × (Fin 10 → Space)), f i y.1.1 * f (i.succAbove j) y.1.2 * w y.1 * ∏ i_1, f (i.succAbove (j.succAbove i_1)) (y.2 i_1) ∂Measure.map (⇑MeasurableEquiv.prodAssoc.symm ∘ …) volume
    rw [mp3.map_eq, integral_prod_mul (fun z : Space × Space => f i z.1 * f _ z.2 * w z) (fun y : Fin 10 → Space => ∏ l, f (i.succAbove (j.succAbove l)) (y l)),
      integral_fintype_prod_volume_eq_prod, Fin.prod_univ_succAbove _ i, Fin.prod_univ_succAbove _ j]
    simp [Measure.volume_eq_prod]

section tensor
variable {ι : Type} [Fintype ι] [DecidableEq ι]
def pr (f : Fin 12 → DD) (x : Cfg) : ℝ := ∏ l, (f l).1 (x l)
def TC (e : ι → DD) (C : (Fin 12 → ι) → ℝ) (x : Cfg) : ℝ := ∑ a, C a * pr (fun l => e (a l)) x
def ON (e : ι → DD) : Prop := ∀ p q, ip (e p) (e q) = if p = q then 1 else 0
lemma pr_sm (f) : ContDiff ℝ (⊤ : ℕ∞) (pr f) := contDiff_prod fun l _ => (dsm (f l)).comp (contDiff_apply _ _ l)
lemma TC_sm (e : ι → DD) (C) : ContDiff ℝ (⊤ : ℕ∞) (TC e C) := ContDiff.sum fun _ _ => contDiff_const.mul (pr_sm _)
lemma TC_deriv (e : ι → DD) (C x i k) : fderiv ℝ (TC e C) x (Pi.single i (EuclideanSpace.single k 1)) =
    ∑ a, C a * ∏ l, (if l = i then pd k (e (a l)).1 else (e (a l)).1) (x l) := by
  have h (a : Fin 12 → ι) := (HasFDerivAt.finsetProd (u := univ) (g := fun l (x : Cfg) => (e (a l)).1 (x l))
    fun l _ => (ddiff (e (a l)) (x l)).hasFDerivAt.comp x (hasFDerivAt_apply (𝕜 := ℝ) l x)).const_mul (C a)
  --> h : ∀ (a : Fin 12 → ι), HasFDerivAt (fun y => C a * ∏ i, ↑(e (a i)) (y i)) (C a • ∑ i, (∏ j ∈ univ.erase i, ↑(e (a j)) (x j)) • fderiv ℝ (↑(e (a i))) (x i) ∘SL ContinuousLinearMap.proj i) x
  unfold TC pr
  --> ⊢ (fderiv ℝ (fun x => ∑ a, C a * ∏ l, ↑((fun l => e (a l)) l) (x l)) x) … = …
  rw [(HasFDerivAt.fun_sum (u := univ) fun a _ => h a).fderiv, _root_.sum_apply]
  --> ⊢ ∑ i_1, (C i_1 • ∑ i, (∏ j ∈ univ.erase i, ↑(e (i_1 j)) (x j)) • fderiv ℝ (↑(e (i_1 i))) (x i) ∘SL ContinuousLinearMap.proj i) … = …
  refine sum_congr rfl fun a _ => ?_
  --> a : Fin 12 → ι;  x✝ : a ∈ univ
  --> ⊢ (C a • ∑ i, (∏ j ∈ univ.erase i, ↑(e (a j)) (x j)) • fderiv ℝ (↑(e (a i))) (x i) ∘SL ContinuousLinearMap.proj i) … = …
  rw [_root_.smul_apply, _root_.sum_apply, sum_eq_single i, ← prod_erase_mul _ _ (mem_univ i)]
  --> ⊢ C a • (… • …) … = C a * ((∏ x_1 ∈ univ.erase i, (if x_1 = i then pd k ↑(e (a x_1)) else ↑(e (a x_1))) (x x_1)) * (if i = i then pd k ↑(e (a i)) else ↑(e (a i))) (x i))
  · simp only [smul_eq_mul, _root_.smul_apply]; congr 2
    --> ⊢ ∏ j ∈ univ.erase i, ↑(e (a j)) (x j) = ∏ x_1 ∈ univ.erase i, …
    · exact prod_congr rfl fun l hl => by rw [if_neg (ne_of_mem_erase hl)]
    --> ⊢ (fderiv ℝ (↑(e (a i))) (x i) ∘SL ContinuousLinearMap.proj i) … = (if True then pd k ↑(e (a i)) else ↑(e (a i))) (x i)
    · simp [pd]
  --> ⊢ ∀ b ∈ univ, b ≠ i → ((∏ j ∈ univ.erase b, ↑(e (a j)) (x j)) • fderiv ℝ (↑(e (a b))) (x b) ∘SL ContinuousLinearMap.proj b) … = 0
  · intro l _ hl; /-> l : Fin 12;  a✝ : l ∈ univ;  hl : l ≠ i  ⊢ ((∏ j ∈ univ.erase l, ↑(e (a j)) (x j)) • fderiv ℝ (↑(e (a l))) (x l) ∘SL ContinuousLinearMap.proj l) … = 0 -/ simp [hl]
  --> ⊢ i ∉ univ → (… • …) … = 0
  · simp
lemma contr1 (G : (Fin 12 → ι) → ℝ) (b : Fin 12 → ι) (i) :
    ∑ a, G a * ∏ l, (if l = i then 1 else if a l = b l then (1:ℝ) else 0) = ∑ p, G (Function.update b i p) := by
  have h (a : Fin 12 → ι) : ∏ l, (if l = i then 1 else if a l = b l then (1:ℝ) else 0) = ∑ p, if a = Function.update b i p then 1 else 0 := by
    simp only [← ite_or, prod_boole, Function.eq_update_iff, ite_and]; /-> ⊢ (if ∀ i_1 ∈ univ, i_1 = i ∨ a i_1 = b i_1 then 1 else 0) = ∑ x, if a i = x then if ∀ (x : Fin 12), x ≠ i → a x = b x then 1 else 0 else 0 -/ simp [or_iff_not_imp_left]
  simp only [h, mul_sum]; rw [sum_comm]; /-> ⊢ (∑ y, ∑ x, G x * if x = Function.update b i y then 1 else 0) = ∑ p, G (Function.update b i p) -/ simp
lemma contr2 (G : (Fin 12 → ι) → ℝ) (b : Fin 12 → ι) {i j} (hij : j ≠ i) :
    ∑ a, G a * ∏ l, (if l = i then 1 else if l = j then 1 else if a l = b l then (1:ℝ) else 0) =
      ∑ p : ι × ι, G (Function.update (Function.update b j p.2) i p.1) := by
  have h (a : Fin 12 → ι) : ∏ l, (if l = i then 1 else if l = j then 1 else if a l = b l then (1:ℝ) else 0) =
      ∑ p : ι × ι, if a = Function.update (Function.update b j p.2) i p.1 then 1 else 0 := by
    have k (p : ι × ι) : a = Function.update (Function.update b j p.2) i p.1 ↔ (a i, a j) = p ∧ ∀ l, l = i ∨ l = j ∨ a l = b l := by
      simp only [funext_iff, Function.update_apply, Prod.ext_iff]; /-> ⊢ (∀ (x : Fin 12), a x = if x = i then p.1 else if x = j then p.2 else b x) ↔ (a i = p.1 ∧ a j = p.2) ∧ … -/ grind
    simp only [← ite_or, prod_boole, k, ite_and]; /-> ⊢ (if ∀ i_1 ∈ univ, i_1 = i ∨ i_1 = j ∨ a i_1 = b i_1 then 1 else 0) = ∑ x, if (a i, a j) = x then if ∀ (l : Fin 12), l = i ∨ l = j ∨ a l = b l then 1 else 0 else 0 -/ simp
  simp only [h, mul_sum]; rw [sum_comm]; /-> ⊢ (∑ y, ∑ x, G x * if x = Function.update (Function.update b j y.2) i y.1 then 1 else 0) = … -/ simp
lemma sq_sum_mul {κ} [Fintype κ] (C u : κ → ℝ) (v : ℝ) : (∑ a, C a * u a) ^ 2 * v = ∑ b, C b * ∑ a, C a * (u a * u b * v) := by
  simp only [sq, sum_mul, mul_sum]; /-> ⊢ ∑ x, ∑ i, C i * u i * (C x * u x) * v = ∑ x, ∑ i, C x * (C i * (u i * u x * v)) -/ exact sum_congr rfl fun _ _ => sum_congr rfl fun _ _ => by ring
lemma tc_one {e : ι → DD} (he : ON e) (C : (Fin 12 → ι) → ℝ) (i) {g : ι → Space → ℝ} (hg : ∀ p, Dec (g p)) {v} (hv : Adm v) :
    HasInt (fun x : Cfg => (∑ a, C a * ∏ l, (if l = i then g (a l) else (e (a l)).1) (x l)) ^ 2 * v (x i))
      (∑ b, C b * ∑ p, C (Function.update b i p) * ∫ y, g p y * g (b i) y * v y) := by
  simp only [sq_sum_mul, ← prod_mul_distrib]
  --> ⊢ HasInt (fun x => ∑ x_1, C x_1 * ∑ x_2, C x_2 * ((∏ x_3, (if x_3 = i then g (x_2 x_3) else ↑(e (x_2 x_3))) (x x_3) * (if x_3 = i then g (x_1 x_3) else ↑(e (x_1 x_3))) (x x_3)) * v (x i))) …
  refine HasInt.sum _ fun b _ => HasInt.cmul ?_ _
  --> b : Fin 12 → ι;  x✝ : b ∈ univ
  --> ⊢ HasInt (fun x => ∑ x_1, C x_1 * ((∏ x_2, (if x_2 = i then g (x_1 x_2) else ↑(e (x_1 x_2))) (x x_2) * (if x_2 = i then g (b x_2) else ↑(e (b x_2))) (x x_2)) * v (x i))) (∑ p, …)
  have hd (l : Fin 12) (p) : Dec (if l = i then g p else (e p).1) := by split_ifs; /-> h✝ : l = i  ⊢ Dec (g p) -/ exacts [hg p, ddec _]
  refine (HasInt.sum univ fun a _ => HasInt.cmul ⟨intg_one (i := i) (fun l => ((hd l (a l)).mul2 (hd l (b l))).int)
    (hv _ ((hd _ _).mul2 (hd _ _))), int_one (fun l y => (if l = i then g (a l) else (e (a l)).1) y * (if l = i then g (b l) else (e (b l)).1) y) v i⟩ (C a)).congr (fun _ => rfl) ?_
  --> ⊢ ∑ p, … = ∑ i_1, C i_1 * ((∫ (y : Space), (if i = i then g (i_1 i) else ↑(e (i_1 i))) y * (if i = i then g (b i) else ↑(e (b i))) y * v y) * ∏ l, if l = i then 1 else ∫ (y : Space), (if l = i then g (i_1 l) else ↑(e (i_1 l))) y * (if l = i then g (b l) else ↑(e (b l))) y)
  refine Eq.trans ?_ ((contr1 (fun a => C a * ∫ y, g (a i) y * g (b i) y * v y) b i).symm.trans (sum_congr rfl fun a _ => ?_))
  --> ⊢ … = ∑ p, C (Function.update b i p) * ∫ (y : Space), g (Function.update b i p i) y * g (b i) y * v y
  · simp
  --> a : Fin 12 → ι;  x✝ : a ∈ univ
  --> ⊢ ((C a * ∫ (y : Space), g (a i) y * g (b i) y * v y) * ∏ l, if l = i then 1 else if a l = b l then 1 else 0) = C a * ((∫ (y : Space), (if i = i then g (a i) else ↑(e (a i))) y * … * v y) * ∏ l, if l = i then 1 else ∫ (y : Space), (if l = i then g (a l) else ↑(e (a l))) y * …)
  · simp only [if_true, mul_assoc (C a)]; congr 2
    --> ⊢ (∏ l, if l = i then 1 else if a l = b l then 1 else 0) = ∏ l, if l = i then 1 else ∫ (y : Space), (if l = i then g (a l) else ↑(e (a l))) y * (if l = i then g (b l) else ↑(e (b l))) y
    exact prod_congr rfl fun l _ => by by_cases h : l = i <;> simp only [h, if_true, if_false, ← ip_apply, he _ _]
lemma tc_two {e : ι → DD} (he : ON e) (C : (Fin 12 → ι) → ℝ) {i j} (hij : j ≠ i) {w} (hw : Adm2 w) :
    HasInt (fun x : Cfg => TC e C x ^ 2 * w (x i, x j)) (∑ b, C b * ∑ p : ι × ι,
      C (Function.update (Function.update b j p.2) i p.1) * pot2 hw (tens (e p.1) (e p.2)) (tens (e (b i)) (e (b j)))) := by
  simp only [TC, pr, sq_sum_mul, ← prod_mul_distrib]
  --> ⊢ HasInt (fun x => ∑ x_1, C x_1 * ∑ x_2, C x_2 * ((∏ x_3, ↑(e (x_2 x_3)) (x x_3) * ↑(e (x_1 x_3)) (x x_3)) * w (x i, x j))) …
  refine HasInt.sum _ fun b _ => HasInt.cmul ?_ _
  --> b : Fin 12 → ι;  x✝ : b ∈ univ
  --> ⊢ HasInt (fun x => ∑ x_1, C x_1 * ((∏ x_2, ↑(e (x_1 x_2)) (x x_2) * ↑(e (b x_2)) (x x_2)) * w (x i, x j))) (∑ p, …)
  refine (HasInt.sum univ fun a _ => (has_two (fun l => (ddec (e (a l))).mul2 (ddec (e (b l)))) hw hij).cmul (C a)).congr (fun _ => rfl) ?_
  --> ⊢ ∑ p, … = ∑ i_1, C i_1 * ((∫ (z : Space × Space), ↑(e (i_1 i)) z.1 * ↑(e (b i)) z.1 * (↑(e (i_1 j)) z.2 * ↑(e (b j)) z.2) * w z) * ∏ l, if l = i then 1 else if l = j then 1 else ∫ (y : Space), ↑(e (i_1 l)) y * ↑(e (b l)) y)
  refine Eq.trans ?_ ((contr2 (fun a => C a * pot2 hw (tens (e (a i)) (e (a j))) (tens (e (b i)) (e (b j)))) b hij).symm.trans (sum_congr rfl fun a _ => ?_))
  --> ⊢ … = ∑ p, C (Function.update (Function.update b j p.2) i p.1) * ((pot2 hw) ((tens (e (Function.update (Function.update b j p.2) i p.1 i))) (e (Function.update (Function.update b j p.2) i p.1 j)))) ((tens (e (b i))) (e (b j)))
  · simp [hij]
  --> a : Fin 12 → ι;  x✝ : a ∈ univ
  --> ⊢ (C a * ((pot2 hw) ((tens (e (a i))) (e (a j)))) ((tens (e (b i))) (e (b j))) * ∏ l, if l = i then 1 else if l = j then 1 else if a l = b l then 1 else 0) = C a * ((∫ (z : Space × Space), ↑(e (a i)) z.1 * ↑(e (b i)) z.1 * (↑(e (a j)) z.2 * ↑(e (b j)) z.2) * w z) * ∏ l, if l = i then 1 else if l = j then 1 else ∫ (y : Space), ↑(e (a l)) y * ↑(e (b l)) y)
  · simp only [mul_assoc (C a), ← ip_apply, he _ _, pot2_apply, tens_apply]; congr 3; ext z; /-> z : Space × Space  ⊢ ↑(e (a i)) z.1 * ↑(e (a j)) z.2 * (↑(e (b i)) z.1 * ↑(e (b j)) z.2) * w z = … -/ ring

def kq (L : Cfg →L[ℝ] ℝ) : ℝ := ∑ i, ∑ k, L (Pi.single i (EuclideanSpace.single k 1)) ^ 2 / (2 * 1)
def edens (U ψ : Cfg → ℝ) (x : Cfg) : ℝ := kq (fderiv ℝ ψ x) + U x * ψ x ^ 2
def UU (v : Space → ℝ) (w : Space × Space → ℝ) (c : ℝ) (x : Cfg) : ℝ :=
  ∑ i, v (x i) + 2⁻¹ * ∑ j, ∑ i, (if i = j then 0 else 1) * w (x i, x j) + c
def HH {v w} (hv : Adm v) (hw : Adm2 w) (c : ℝ) (e : ι → DD) (ψ : FS (ι × Bool)) : ℝ :=
  H1 kin e ψ + H1 (pot hv) e ψ + 2⁻¹ * H2 (pot2 hw) (fun p => tens (e p.1) (e p.2)) ψ + c * (ψ ⬝ᵥ ψ)
lemma tc_pot {e : ι → DD} (he : ON e) (C : (Fin 12 → ι) → ℝ) (i) {v} (hv : Adm v) :
    HasInt (fun x : Cfg => TC e C x ^ 2 * v (x i)) (∑ b, C b * ∑ p, C (Function.update b i p) * pot hv (e p) (e (b i))) := by
  simpa only [ite_self, TC, pr, pot_apply] using tc_one he C i (fun p => ddec (e p)) hv
lemma tc_norm {e : ι → DD} (he : ON e) (C : (Fin 12 → ι) → ℝ) : HasInt (fun x : Cfg => TC e C x ^ 2) (C ⬝ᵥ C) :=
  (tc_pot he C 0 (Tmp.const 1).adm).congr (by simp) (by rw [← ip]; /-> ⊢ C ⬝ᵥ C = ∑ b, C b * ∑ p, C (Function.update b 0 p) * (ip (e p)) (e (b 0)) -/ simp [he _ _, dotProduct])
lemma tc_energy {e : ι → DD} (he : ON e) {C} (hC : Pau C) {v w} (hv : Adm v) (hw : Adm2 w) (c : ℝ) :
    HasInt (edens (UU v w c) (TC e C)) (HH hv hw c e (AM C) / kap) := by
  have h1 := HasInt.sum univ fun i _ => HasInt.sum univ fun k _ => tc_one he C i (fun p => dpd (e p) k) (Tmp.const 2⁻¹).adm
  --> h1 : HasInt (fun x => ∑ i, ∑ i_1, (∑ a, C a * ∏ l, (if l = i then pd i_1 ↑(e (a l)) else ↑(e (a l))) (x l)) ^ 2 * 2⁻¹) (∑ i, ∑ i_1, ∑ b, C b * ∑ p, C (Function.update b i p) * ∫ (y : Space), pd i_1 (↑(e p)) y * pd i_1 (↑(e (b i))) y * 2⁻¹)
  have h2 := HasInt.sum univ fun i _ => tc_pot he C i hv
  --> h2 : HasInt (fun x => ∑ i, TC e C x ^ 2 * v (x i)) (∑ i, ∑ b, C b * ∑ p, C (Function.update b i p) * ((pot hv) (e p)) (e (b i)))
  have h3 (j i : Fin 12) : HasInt (fun x : Cfg => (if i = j then 0 else 1) * (TC e C x ^ 2 * w (x i, x j))) ((if i = j then 0 else 1) * ∑ b, C b * ∑ p : ι × ι,
      C (Function.update (Function.update b j p.2) i p.1) * pot2 hw (tens (e p.1) (e p.2)) (tens (e (b i)) (e (b j)))) := by
    by_cases h : i = j
    --> h : i = j
    · simp [h, HasInt]
    --> h : ¬i = j
    · exact (tc_two he C (Ne.symm h) hw).cmul _
  refine (((h1.add h2).add ((HasInt.sum univ fun j _ => HasInt.sum univ fun i _ => h3 j i).cmul 2⁻¹)).add ((tc_norm he C).cmul c)).congr (fun x => ?_) ?_
  --> x : Cfg
  --> ⊢ edens (UU v w c) (TC e C) x = ∑ i, ∑ i_1, (∑ a, C a * ∏ l, (if l = i then pd i_1 ↑(e (a l)) else ↑(e (a l))) (x l)) ^ 2 * 2⁻¹ + ∑ i, TC e C x ^ 2 * v (x i) + 2⁻¹ * ∑ i, ∑ i_1, (if i_1 = i then 0 else 1) * (TC e C x ^ 2 * w (x i_1, x i)) + c * TC e C x ^ 2
  · simp only [edens, UU, kq, TC_deriv, mul_one, div_eq_mul_inv, mul_left_comm _ (TC e C x ^ 2), ← mul_sum]; /-> ⊢ ∑ x_1, ∑ x_2, (∑ a, C a * ∏ l, (if l = x_1 then pd x_2 ↑(e (a l)) else ↑(e (a l))) (x l)) ^ 2 * 2⁻¹ + (∑ i, v (x i) + 2⁻¹ * ∑ j, ∑ i, (if i = j then 0 else 1) * w (x i, x j) + c) * TC e C x ^ 2 = … + TC e C x ^ 2 * ∑ i, v (x i) + TC e C x ^ 2 * (2⁻¹ * ∑ i, ∑ i_1, (if i_1 = i then 0 else 1) * w (x i_1, x i)) + c * TC e C x ^ 2 -/ ring
  · have k : AM C ⬝ᵥ AM C = kap * (C ⬝ᵥ C) := by
      conv_lhs => rhs; rw [AM_apply]
      --> ⊢ AM C ⬝ᵥ ∑ a, C a • kS a = kap * C ⬝ᵥ C
      simp only [dotProduct_sum, dotProduct_smul, AM_dot, hC.asym_eq]; /-> ⊢ ∑ x, C x • (kap * C x) = kap * C ⬝ᵥ C -/ simp only [dotProduct, mul_sum, smul_eq_mul, mul_left_comm]
    rw [div_eq_iff kap_pos.ne', HH, H1_AM _ _ hC, H1_AM _ _ hC, H2_AM _ _ hC, k]
    simp only [kin_apply, integral_mul_const, Fin.sum_univ_three, div_eq_mul_inv, add_mul, mul_add, sum_add_distrib]; ring
lemma TC_swap (e : ι → DD) (C : (Fin 12 → ι) → ℝ) (i j) (x : Cfg) : TC e C (x ∘ Equiv.swap i j) = TC e (fun a => C (a ∘ Equiv.swap i j)) x := by
  refine (Fintype.sum_bijective (fun a : Fin 12 → ι => a ∘ Equiv.swap i j) (Function.Involutive.bijective fun a => by ext; simp) _ _ fun a => ?_).symm
  --> a : Fin 12 → ι
  --> ⊢ … a * pr (fun l => e (a l)) x = C (a ∘ ⇑(Equiv.swap i j)) * pr (fun l => e ((a ∘ ⇑(Equiv.swap i j)) l)) (x ∘ ⇑(Equiv.swap i j))
  congr 1; /-> ⊢ pr (fun l => e (a l)) x = pr (fun l => e ((a ∘ ⇑(Equiv.swap i j)) l)) (x ∘ ⇑(Equiv.swap i j)) -/ exact (Equiv.prod_comp (Equiv.swap i j) _).symm
lemma pau_TC {e : ι → DD} (he : ON e) (C) : Pau (TC e C) ↔ Pau C := by
  refine ⟨fun h i j h1 h2 a => ?_, fun h i j h1 h2 x => by rw [TC_swap]; /-> h : Pau C;  i j : Fin 12;  h1 : i ≠ j;  h2 : sp i = sp j;  x : Fin 12 → Space  ⊢ TC e (fun a => C (a ∘ ⇑(Equiv.swap i j))) x = -TC e C x -/ simp [TC, h i j h1 h2]⟩
  --> h : Pau (TC e C);  i j : Fin 12;  h1 : i ≠ j;  h2 : sp i = sp j;  a : Fin 12 → ι
  --> ⊢ C (a ∘ ⇑(Equiv.swap i j)) = -C a
  have k (x) : TC e (fun a => C (a ∘ Equiv.swap i j) + C a) x = 0 := by
    have := h i j h1 h2 x; rw [TC_swap] at this; simp only [TC, add_mul, sum_add_distrib] at this ⊢; /-> this : ∑ x_1, C (x_1 ∘ ⇑(Equiv.swap i j)) * pr (fun l => e (x_1 l)) x = -∑ a, C a * pr (fun l => e (a l)) x  ⊢ ∑ x_1, C (x_1 ∘ ⇑(Equiv.swap i j)) * pr (fun l => e (x_1 l)) x + ∑ x_1, C x_1 * pr (fun l => e (x_1 l)) x = 0 -/ linarith
  have := (tc_norm he fun a => C (a ∘ Equiv.swap i j) + C a).2.symm
  --> this : ((fun a => C (a ∘ ⇑(Equiv.swap i j)) + C a) ⬝ᵥ fun a => C (a ∘ ⇑(Equiv.swap i j)) + C a) = ∫ (x : Cfg), (fun x => TC e (fun a => C (a ∘ ⇑(Equiv.swap i j)) + C a) x ^ 2) x
  simp only [k, zero_pow two_ne_zero, integral_zero, dotProduct_self_eq_zero] at this
  --> this : (fun a => C (a ∘ ⇑(Equiv.swap i j)) + C a) = 0
  exact eq_neg_of_add_eq_zero_left (congrFun this a)
end tensor

lemma exists_basis {φ : Fin 6 → DD} (hφ : ON φ) (S : Finset DD) : ∃ (M : ℕ) (e : Fin M → DD), ON (Sum.elim φ e) ∧
    ∀ f ∈ S, f ∈ Submodule.span ℝ (Set.range (Sum.elim φ e)) := by
  induction S using Finset.cons_induction with
  --> ⊢ ∃ M e, ON (Sum.elim φ e) ∧ ∀ f ∈ ∅, f ∈ Submodule.span ℝ (Set.range (Sum.elim φ e))
  | empty => exact ⟨0, Fin.elim0, by rintro (p | p) (q | q) <;> first | exact p.elim0 | exact q.elim0 | simp [hφ p q], by simp⟩
  | cons f S _ ih =>
    --> f : ↥DD;  h✝ : f ∉ S
    --> ih : ∃ M e, ON (Sum.elim φ e) ∧ ∀ f ∈ S, f ∈ Submodule.span ℝ (Set.range (Sum.elim φ e))
    --> ⊢ ∃ M e, ON (Sum.elim φ e) ∧ ∀ f_1 ∈ cons f S h✝, f_1 ∈ Submodule.span ℝ (Set.range (Sum.elim φ e))
    obtain ⟨M, e, he, hS⟩ := ih
    --> M : ℕ;  e : Fin M → ↥DD;  he : ON (Sum.elim φ e)
    --> hS : ∀ f ∈ S, f ∈ Submodule.span ℝ (Set.range (Sum.elim φ e))
    set u := ∑ p, ip (Sum.elim φ e p) f • Sum.elim φ e p with hu
    have hum : u ∈ Submodule.span ℝ (Set.range (Sum.elim φ e)) := (Submodule.mem_span_range_iff_exists_fun ℝ).2 ⟨_, rfl⟩
    have ho (p) : ip (Sum.elim φ e p) (f - u) = 0 := by
      rw [map_sub, hu, lin_sum]; /-> ⊢ (ip (Sum.elim φ e p)) f - ∑ i, (ip (Sum.elim φ e i)) f * (ip (Sum.elim φ e p)) (Sum.elim φ e i) = 0 -/ simp only [he _ _, mul_ite, mul_one, mul_zero, sum_ite_eq, mem_univ, if_true, sub_self]
    obtain ⟨g, hg⟩ : ∃ g, f - u = g := ⟨_, rfl⟩
    rw [hg] at ho
    --> ho : ∀ (p : Fin 6 ⊕ Fin M), (ip (Sum.elim φ e p)) g = 0
    rcases (ip_nonneg g).eq_or_lt with h0 | h0
    --> h0 : 0 = (ip g) g
    · exact ⟨M, e, he, (forall_mem_cons _ _).2 ⟨by rwa [sub_eq_zero.1 (hg.trans (ip_eq_zero h0.symm))], hS⟩⟩
    --> h0 : 0 < (ip g) g
    have hs := sqrt_pos.2 h0
    --> hs : 0 < √((ip g) g)
    refine ⟨M + 1, Fin.cons ((√(ip g g))⁻¹ • g) e, ?_, ?_⟩
    --> ⊢ ON (Sum.elim φ (Fin.cons ((√((ip g) g))⁻¹ • g) e))
    · have ho' (p) := (ip_comm _ _).trans (ho p)
      --> ho' : ∀ (p : Fin 6 ⊕ Fin M), (ip g) (Sum.elim φ e p) = 0
      have h1 : (√(ip g g))⁻¹ * ((√(ip g g))⁻¹ * ip g g) = 1 := by field_simp; /-> ⊢ (ip g) g = √((ip g) g) ^ 2 -/ rw [sq_sqrt h0.le]
      simp only [ON, Sum.forall, Sum.elim_inl, Sum.elim_inr, forall_and] at he ho ho' ⊢
      --> he : ((∀ (a a_1 : Fin 6), (ip (φ a)) (φ a_1) = if Sum.inl a = Sum.inl a_1 then 1 else 0) ∧ ∀ (b : Fin M) (a : Fin 6), (ip (e b)) (φ a) = if Sum.inr b = Sum.inl a then 1 else 0) ∧ (∀ (a : Fin 6) (b : Fin M), (ip (φ a)) (e b) = if Sum.inl a = Sum.inr b then 1 else 0) ∧ ∀ (b b_1 : Fin M), (ip (e b)) (e b_1) = if Sum.inr b = Sum.inr b_1 then 1 else 0
      --> ho : (∀ (a : Fin 6), (ip (φ a)) g = 0) ∧ ∀ (b : Fin M), (ip (e b)) g = 0
      --> ho' : (∀ (a : Fin 6), (ip g) (φ a) = 0) ∧ ∀ (b : Fin M), (ip g) (e b) = 0  ⊢ (long)
      simp [Fin.forall_fin_succ (n := M), he.1.1, he.1.2, he.2.1, he.2.2, ho.1, ho.2, ho'.1, ho'.2, h1, (Fin.succ_ne_zero _).symm]
    --> ⊢ ∀ f_1 ∈ cons f S h✝, f_1 ∈ Submodule.span ℝ (Set.range (Sum.elim φ (Fin.cons ((√((ip g) g))⁻¹ • g) e)))
    · have hle : Submodule.span ℝ (Set.range (Sum.elim φ e)) ≤ Submodule.span ℝ (Set.range (Sum.elim φ (Fin.cons ((√(ip g g))⁻¹ • g) e))) :=
        Submodule.span_mono (by rintro _ ⟨p | p, rfl⟩; /-> p : Fin 6  ⊢ Sum.elim φ e (Sum.inl p) ∈ Set.range (Sum.elim φ (Fin.cons ((√((ip g) g))⁻¹ • g) e)) -/ exacts [⟨.inl p, rfl⟩, ⟨.inr p.succ, rfl⟩])
      refine (forall_mem_cons _ _).2 ⟨?_, fun f hf => hle (hS f hf)⟩
      --> ⊢ f ∈ Submodule.span ℝ (Set.range (Sum.elim φ (Fin.cons ((√((ip g) g))⁻¹ • g) e)))
      have : f = √(ip g g) • ((√(ip g g))⁻¹ • g) + u := by rw [smul_inv_smul₀ hs.ne', ← hg, sub_add_cancel]
      rw [this]; /-> ⊢ √((ip g) g) • (√((ip g) g))⁻¹ • g + u ∈ … -/ exact add_mem (Submodule.smul_mem _ _ (Submodule.subset_span ⟨.inr 0, rfl⟩)) (hle hum)
def TS : Submodule ℝ (Cfg → ℝ) := Submodule.span ℝ (Set.range pr)
lemma exists_TC {φ : Fin 6 → DD} (hφ : ON φ) {ψ} (h : ψ ∈ TS) : ∃ (M : ℕ) (e : Fin M → DD), ON (Sum.elim φ e) ∧ ∃ C, ψ = TC (Sum.elim φ e) C := by
  have : ∃ S : Finset DD, ∀ (M : ℕ) (e : Fin 6 ⊕ Fin M → DD), (∀ f ∈ S, f ∈ Submodule.span ℝ (Set.range e)) → ∃ C, ψ = TC e C := by
    classical
    induction h using Submodule.span_induction with
    | mem _ h =>
      --> h : x✝ ∈ Set.range pr
      --> ⊢ ∃ S, ∀ (M : ℕ) (e : Fin 6 ⊕ Fin M → ↥DD), (∀ f ∈ S, f ∈ Submodule.span ℝ (Set.range e)) → ∃ C, x✝ = TC e C
      obtain ⟨f, rfl⟩ := h
      --> f : Fin 12 → ↥DD
      --> ⊢ ∃ S, ∀ (M : ℕ) (e : Fin 6 ⊕ Fin M → ↥DD), (∀ f ∈ S, f ∈ Submodule.span ℝ (Set.range e)) → ∃ C, pr f = TC e C
      refine ⟨univ.image f, fun M e h => ?_⟩
      --> M : ℕ;  e : Fin 6 ⊕ Fin M → ↥DD;  h : ∀ f_1 ∈ image f univ, f_1 ∈ Submodule.span ℝ (Set.range e)
      choose c hc using fun l => (Submodule.mem_span_range_iff_exists_fun ℝ).1 (h (f l) (by simp))
      --> c : Fin 12 → Fin 6 ⊕ Fin M → ℝ;  hc : ∀ (l : Fin 12), ∑ i, c l i • e i = f l
      refine ⟨fun a => ∏ l, c l (a l), funext fun x => ?_⟩
      --> x : Cfg  ⊢ pr f x = TC e (fun a => ∏ l, c l (a l)) x
      simp only [TC, pr, ← hc, Submodule.coe_sum, Finset.sum_apply, ← prod_mul_distrib]
      --> ⊢ ∏ x_1, ∑ c_1, ↑(c x_1 c_1 • e c_1) (x x_1) = ∑ x_1, ∏ x_2, c x_2 (x_1 x_2) * ↑(e (x_1 x_2)) (x x_2)
      exact Fintype.prod_sum _
    --> ⊢ ∃ S, ∀ (M : ℕ) (e : Fin 6 ⊕ Fin M → ↥DD), (∀ f ∈ S, f ∈ Submodule.span ℝ (Set.range e)) → ∃ C, 0 = TC e C
    | zero => exact ⟨∅, fun _ _ _ => ⟨0, by ext; /-> x✝³ : ℕ;  x✝² : Fin 6 ⊕ Fin x✝³ → ↥DD;  x✝¹ : ∀ f ∈ ∅, f ∈ Submodule.span ℝ (Set.range x✝²);  x✝ : Cfg  ⊢ 0 x✝ = TC x✝² 0 x✝ -/ simp [TC]⟩⟩
    | add _ _ _ _ h k =>
      --> hx✝ : x✝ ∈ Submodule.span ℝ (Set.range pr);  hy✝ : y✝ ∈ Submodule.span ℝ (Set.range pr)
      --> h : ∃ S, ∀ (M : ℕ) (e : Fin 6 ⊕ Fin M → ↥DD), (∀ f ∈ S, f ∈ Submodule.span ℝ (Set.range e)) → ∃ C, x✝ = TC e C
      --> k : ∃ S, ∀ (M : ℕ) (e : Fin 6 ⊕ Fin M → ↥DD), (∀ f ∈ S, f ∈ Submodule.span ℝ (Set.range e)) → ∃ C, y✝ = TC e C
      --> ⊢ ∃ S, ∀ (M : ℕ) (e : Fin 6 ⊕ Fin M → ↥DD), … → ∃ C, x✝ + y✝ = TC e C
      obtain ⟨S, h⟩ := h; obtain ⟨T, k⟩ := k
      --> S : Finset ↥DD
      --> h : ∀ (M : ℕ) (e : Fin 6 ⊕ Fin M → ↥DD), (∀ f ∈ S, f ∈ Submodule.span ℝ (Set.range e)) → ∃ C, x✝ = TC e C
      --> T : Finset ↥DD
      --> k : ∀ (M : ℕ) (e : Fin 6 ⊕ Fin M → ↥DD), (∀ f ∈ T, f ∈ Submodule.span ℝ (Set.range e)) → ∃ C, y✝ = TC e C
      refine ⟨S ∪ T, fun M e l => ?_⟩
      --> M : ℕ;  e : Fin 6 ⊕ Fin M → ↥DD;  l : ∀ f ∈ S ∪ T, f ∈ Submodule.span ℝ (Set.range e)
      obtain ⟨C, rfl⟩ := h M e fun f hf => l f (mem_union_left _ hf)
      --> C : (Fin 12 → Fin 6 ⊕ Fin M) → ℝ;  hx✝ : TC e C ∈ Submodule.span ℝ (Set.range pr)
      --> h : ∀ (M_1 : ℕ) (e_1 : Fin 6 ⊕ Fin M_1 → ↥DD), (∀ f ∈ S, f ∈ Submodule.span ℝ (Set.range e_1)) → ∃ C_1, TC e C = TC e_1 C_1
      --> ⊢ ∃ C_1, TC e C + y✝ = TC e C_1
      obtain ⟨D, rfl⟩ := k M e fun f hf => l f (mem_union_right _ hf)
      --> D : (Fin 12 → Fin 6 ⊕ Fin M) → ℝ;  hy✝ : TC e D ∈ Submodule.span ℝ (Set.range pr)
      --> k : ∀ (M_1 : ℕ) (e_1 : Fin 6 ⊕ Fin M_1 → ↥DD), (∀ f ∈ T, f ∈ Submodule.span ℝ (Set.range e_1)) → ∃ C, TC e D = TC e_1 C
      --> ⊢ ∃ C_1, TC e C + TC e D = TC e C_1
      exact ⟨C + D, by ext; /-> x✝ : Cfg  ⊢ (TC e C + TC e D) x✝ = TC e (C + D) x✝ -/ simp [TC, add_mul, sum_add_distrib]⟩
    | smul c _ _ h =>
      --> c : ℝ;  hx✝ : x✝ ∈ Submodule.span ℝ (Set.range pr)
      --> h : ∃ S, ∀ (M : ℕ) (e : Fin 6 ⊕ Fin M → ↥DD), (∀ f ∈ S, f ∈ Submodule.span ℝ (Set.range e)) → ∃ C, x✝ = TC e C
      --> ⊢ ∃ S, ∀ (M : ℕ) (e : Fin 6 ⊕ Fin M → ↥DD), (∀ f ∈ S, f ∈ Submodule.span ℝ (Set.range e)) → ∃ C, c • x✝ = TC e C
      refine h.imp fun S h M e l => ?_
      --> S : Finset ↥DD
      --> h : ∀ (M : ℕ) (e : Fin 6 ⊕ Fin M → ↥DD), (∀ f ∈ S, f ∈ Submodule.span ℝ (Set.range e)) → ∃ C, x✝ = TC e C
      --> M : ℕ;  e : Fin 6 ⊕ Fin M → ↥DD;  l : ∀ f ∈ S, f ∈ Submodule.span ℝ (Set.range e)
      obtain ⟨C, rfl⟩ := h M e l
      --> C : (Fin 12 → Fin 6 ⊕ Fin M) → ℝ;  hx✝ : TC e C ∈ Submodule.span ℝ (Set.range pr)
      --> h✝ : ∃ S, ∀ (M_1 : ℕ) (e_1 : Fin 6 ⊕ Fin M_1 → ↥DD), (∀ f ∈ S, f ∈ Submodule.span ℝ (Set.range e_1)) → ∃ C_1, TC e C = TC e_1 C_1
      --> h : ∀ (M_1 : ℕ) (e_1 : Fin 6 ⊕ Fin M_1 → ↥DD), (∀ f ∈ S, f ∈ Submodule.span ℝ (Set.range e_1)) → ∃ C_1, TC e C = TC e_1 C_1
      --> ⊢ ∃ C_1, c • TC e C = TC e C_1
      exact ⟨c • C, by ext; /-> x✝ : Cfg  ⊢ (c • TC e C) x✝ = TC e (c • C) x✝ -/ simp [TC, mul_sum, mul_assoc]⟩
  obtain ⟨S, h⟩ := this
  --> S : Finset ↥DD
  --> h : ∀ (M : ℕ) (e : Fin 6 ⊕ Fin M → ↥DD), (∀ f ∈ S, f ∈ Submodule.span ℝ (Set.range e)) → ∃ C, ψ = TC e C
  obtain ⟨M, e, he, hS⟩ := exists_basis hφ S
  --> M : ℕ;  e : Fin M → ↥DD;  he : ON (Sum.elim φ e)
  --> hS : ∀ f ∈ S, f ∈ Submodule.span ℝ (Set.range (Sum.elim φ e))
  exact ⟨M, e, he, h M _ hS⟩
end partB2

section partB3
instance : (volume : Measure Cfg).IsAddHaarMeasure := Measure.pi.isAddHaarMeasure _
lemma kq_nonneg (L) : 0 ≤ kq L := by unfold kq; /-> ⊢ 0 ≤ ∑ i, ∑ k, L (Pi.single i (EuclideanSpace.single k 1)) ^ 2 / (2 * 1) -/ positivity
lemma kq_cont : Continuous kq := by unfold kq; /-> ⊢ Continuous fun L => ∑ i, ∑ k, L (Pi.single i (EuclideanSpace.single k 1)) ^ 2 / (2 * 1) -/ fun_prop
lemma kq_le (L) : kq L ≤ 18 * ‖L‖ ^ 2 := by
  calc _ ≤ ∑ _i : Fin 12, ∑ _k : Fin 3, ‖L‖ ^ 2 / (2 * 1) := by
        refine sum_le_sum fun i _ => sum_le_sum fun k _ => ?_
        --> i : Fin 12;  x✝¹ : i ∈ univ;  k : Fin 3;  x✝ : k ∈ univ
        --> ⊢ L (Pi.single i (EuclideanSpace.single k 1)) ^ 2 / (2 * 1) ≤ ‖L‖ ^ 2 / (2 * 1)
        rw [← sq_abs]; gcongr
        --> ⊢ |L (Pi.single i (EuclideanSpace.single k 1))| ≤ ‖L‖
        simpa [Pi.norm_single] using L.le_opNorm (Pi.single i (EuclideanSpace.single k 1))
    _ = _ := by simp; /-> ⊢ 12 * (3 * (‖L‖ ^ 2 / 2)) = 18 * ‖L‖ ^ 2 -/ ring
lemma kq_comb (a b : ℝ) (L K) : kq (a • L + b • K) ≤ 2 * a ^ 2 * kq L + 2 * b ^ 2 * kq K := by
  simp only [kq, mul_sum, ← sum_add_distrib]
  --> ⊢ ∑ i, ∑ k, (a • L + b • K) (Pi.single i (EuclideanSpace.single k 1)) ^ 2 / (2 * 1) ≤ ∑ x, ∑ x_1, (2 * a ^ 2 * (L (Pi.single x (EuclideanSpace.single x_1 1)) ^ 2 / (2 * 1)) + 2 * b ^ 2 * (K (Pi.single x (EuclideanSpace.single x_1 1)) ^ 2 / (2 * 1)))
  refine sum_le_sum fun i _ => sum_le_sum fun k _ => ?_
  --> i : Fin 12;  x✝¹ : i ∈ univ;  k : Fin 3;  x✝ : k ∈ univ
  --> ⊢ … ≤ 2 * a ^ 2 * (L (Pi.single i (EuclideanSpace.single k 1)) ^ 2 / (2 * 1)) + 2 * b ^ 2 * (K (Pi.single i (EuclideanSpace.single k 1)) ^ 2 / (2 * 1))
  generalize (Pi.single i (EuclideanSpace.single k 1) : Cfg) = v
  --> v : Fin 12 → Space
  --> ⊢ (a • L + b • K) v ^ 2 / (2 * 1) ≤ 2 * a ^ 2 * (L v ^ 2 / (2 * 1)) + 2 * b ^ 2 * (K v ^ 2 / (2 * 1))
  simp only [_root_.add_apply, _root_.smul_apply, smul_eq_mul]; /-> ⊢ (a * L v + b * K v) ^ 2 / (2 * 1) ≤ 2 * a ^ 2 * (L v ^ 2 / (2 * 1)) + 2 * b ^ 2 * (K v ^ 2 / (2 * 1)) -/ nlinarith [sq_nonneg (a * L v - b * K v)]
def AdmN (U : Cfg → ℝ) : Prop := AEStronglyMeasurable U ∧ ∀ f : Fin 12 → Space → ℝ, (∀ l, Dec (f l)) → Integrable fun x : Cfg => (∏ l, f l (x l)) * U x
lemma admN_UU {v w} (hv : Adm v) (hw : Adm2 w) (c : ℝ) : AdmN (UU v w c) := by
  have key (f : Fin 12 → Space → ℝ) (hf : ∀ l, Dec (f l)) : Integrable fun x : Cfg => (∏ l, f l (x l)) * UU v w c x := by
    simp only [UU, mul_add, mul_left_comm _ (2⁻¹ : ℝ)]
    --> ⊢ Integrable (fun x => (∏ l, f l (x l)) * ∑ i, v (x i) + 2⁻¹ * ((∏ l, f l (x l)) * ∑ j, ∑ i, (if i = j then 0 else 1) * w (x i, x j)) + (∏ l, f l (x l)) * c) volume
    refine Integrable.add (Integrable.add ?_ (Integrable.const_mul ?_ _)) ((Integrable.fintype_prod fun l => (hf l).int).mul_const c) <;> simp only [mul_sum]
    --> ⊢ Integrable (fun x => ∑ i, (∏ l, f l (x l)) * v (x i)) volume
    · exact integrable_finsetSum _ fun i _ => intg_one (fun l => (hf l).int) (hv _ (hf i))
    --> ⊢ Integrable (fun x => ∑ x_1, ∑ i, (∏ l, f l (x l)) * ((if i = x_1 then 0 else 1) * w (x i, x x_1))) volume
    · refine integrable_finsetSum _ fun j _ => integrable_finsetSum _ fun i _ => ?_
      --> j : Fin 12;  x✝¹ : j ∈ univ;  i : Fin 12;  x✝ : i ∈ univ
      --> ⊢ Integrable (fun x => (∏ l, f l (x l)) * ((if i = j then 0 else 1) * w (x i, x j))) volume
      by_cases h : i = j
      --> h : i = j
      · simp [h]
      --> h : ¬i = j
      · simpa [h] using (has_two hf hw (Ne.symm h)).1
  refine ⟨?_, key⟩
  --> ⊢ AEStronglyMeasurable (UU v w c) volume
  refine ((Measurable.aestronglyMeasurable (f := fun x : Cfg => (∏ l, exp (-(1 * ‖x l - 0‖ ^ 2)))⁻¹) (by fun_prop)).mul (key _ fun _ => dec_gauss one_pos 0).1).congr (ae_of_all _ fun x => ?_)
  --> x : Cfg
  --> ⊢ ((fun x => (∏ l, rexp (-(1 * ‖x l - 0‖ ^ 2)))⁻¹) * fun x => (∏ l, rexp (-(1 * ‖x l - 0‖ ^ 2))) * UU v w c x) x = UU v w c x
  exact inv_mul_cancel_left₀ (by positivity) _
lemma admN_one : AdmN fun _ => 1 := ⟨aestronglyMeasurable_const, fun _ hf => (Integrable.fintype_prod fun l => (hf l).int).mul_const 1⟩
lemma AdmN.cs {U F : Cfg → ℝ} (h : AdmN U) (hc : Continuous F) (hs : HasCompactSupport F) : Integrable fun x => U x * F x ^ 2 := by
  have h0 (x : Cfg) : ∏ l, exp (-(1 * ‖x l - 0‖ ^ 2)) ≠ 0 := by positivity
  have hc' : Continuous fun x : Cfg => F x * (F x / ∏ l, exp (-(1 * ‖x l - 0‖ ^ 2))) := hc.mul (hc.div (by fun_prop) h0)
  obtain ⟨C, hC⟩ := HasCompactSupport.exists_bound_of_continuous hs.mul_right hc'
  --> C : ℝ;  hC : ∀ (x : Cfg), ‖(F * fun x => F x / ∏ l, rexp (-(1 * ‖x l - 0‖ ^ 2))) x‖ ≤ C
  refine ((h.2 _ fun _ => dec_gauss one_pos 0).bdd_mul hc'.aestronglyMeasurable (ae_of_all _ hC)).congr (ae_of_all _ fun x => ?_)
  --> x : Cfg
  --> ⊢ (fun x => F x * (F x / ∏ l, rexp (-(1 * ‖x l - 0‖ ^ 2))) * ((∏ l, rexp (-(1 * ‖x l - 0‖ ^ 2))) * U x)) x = (fun x => U x * F x ^ 2) x
  have := h0 x
  --> this : ∏ l, rexp (-(1 * ‖x l - 0‖ ^ 2)) ≠ 0
  dsimp only; generalize ∏ l, exp (-(1 * ‖x l - 0‖ ^ 2)) = z at this; /-> z : ℝ;  this : z ≠ 0  ⊢ F x * (F x / z) * (z * U x) = U x * F x ^ 2 -/ field_simp
lemma AdmN.tc {ι : Type} [Fintype ι] [DecidableEq ι] {U : Cfg → ℝ} (h : AdmN U) (e : ι → DD) (C) : Integrable fun x => U x * TC e C x ^ 2 := by
  simp only [mul_comm (U _), TC, pr, sq_sum_mul, ← prod_mul_distrib]
  --> ⊢ Integrable (fun x => ∑ x_1, C x_1 * ∑ x_2, C x_2 * ((∏ x_3, ↑(e (x_2 x_3)) (x x_3) * ↑(e (x_1 x_3)) (x x_3)) * U x)) volume
  exact integrable_finsetSum _ fun b _ => (integrable_finsetSum _ fun a _ => (h.2 _ fun l => (ddec (e (a l))).mul2 (ddec (e (b l)))).const_mul _).const_mul _
lemma kq_int {ψ : Cfg → ℝ} (h : ContDiff ℝ (⊤ : ℕ∞) ψ) (hs : HasCompactSupport ψ) : Integrable fun x => kq (fderiv ℝ ψ x) :=
  (kq_cont.comp (h.continuous_fderiv (by simp))).integrable_of_hasCompactSupport ((hs.fderiv ℝ).comp_left (by simp [kq]))
lemma tend_energy {U ψ B : Cfg → ℝ} (hU : AdmN U) {u : ℕ → Cfg → ℝ} (hu : ∀ n, ContDiff ℝ (⊤ : ℕ∞) (u n))
    (hB : Integrable B) (hb : ∀ n x, kq (fderiv ℝ (u n) x) + |U x| * u n x ^ 2 ≤ B x)
    (h0 : ∀ x, Tendsto (fun n => u n x) atTop (𝓝 (ψ x))) (h1 : ∀ x, Tendsto (fun n => fderiv ℝ (u n) x) atTop (𝓝 (fderiv ℝ ψ x))) :
    Tendsto (fun n => ∫ x, edens U (u n) x) atTop (𝓝 (∫ x, edens U ψ x)) := by
  refine tendsto_integral_of_dominated_convergence B (fun n => ?_) hB (fun n => ae_of_all _ fun x => ?_) (ae_of_all _ fun x => ?_)
  --> n : ℕ  ⊢ AEStronglyMeasurable (edens U (u n)) volume
  · exact (kq_cont.comp ((hu n).continuous_fderiv (by simp))).aestronglyMeasurable.add (hU.1.mul ((hu n).continuous.pow 2).aestronglyMeasurable)
  --> n : ℕ;  x : Cfg  ⊢ ‖edens U (u n) x‖ ≤ B x
  · refine (abs_add_le _ _).trans ?_
    --> ⊢ |kq (fderiv ℝ (u n) x)| + |U x * u n x ^ 2| ≤ B x
    rw [abs_of_nonneg (kq_nonneg _), abs_mul, abs_sq]; /-> ⊢ kq (fderiv ℝ (u n) x) + |U x| * u n x ^ 2 ≤ B x -/ exact hb n x
  --> x : Cfg  ⊢ Tendsto (fun n => edens U (u n) x) atTop (𝓝 (edens U ψ x))
  · exact ((kq_cont.tendsto _).comp (h1 x)).add (((h0 x).pow 2).const_mul _)

lemma cs_DD {f : Space → ℝ} (h : ContDiff ℝ (⊤ : ℕ∞) f) (hs : HasCompactSupport f) : f ∈ DD :=
  ⟨h, Dec.of_cs h.continuous hs, fun _ => Dec.of_cs ((h.continuous_fderiv (by simp)).clm_apply continuous_const) (hs.fderiv_apply ℝ _)⟩
lemma pr_perm (b : DD) (σ : Equiv.Perm (Fin 12)) (x : Cfg) : pr (fun _ => b) (x ∘ σ) = pr (fun _ => b) x := Equiv.prod_comp σ fun l => b.1 (x l)
lemma exists_cut (r : ℝ) (hr : 0 < r) : ∃ b : DD, HasCompactSupport b.1 ∧ HasCompactSupport (pr fun _ => b) ∧ ∀ x, ‖x‖ ≤ r → pr (fun _ => b) x = 1 := by
  let b : ContDiffBump (0 : Space) := ⟨r, r + 1, hr, lt_add_one r⟩
  refine ⟨⟨b, cs_DD b.contDiff b.hasCompactSupport⟩, b.hasCompactSupport, ?_, fun x hx => prod_eq_one fun l _ => b.one_of_mem_closedBall (mem_closedBall_zero_iff.2 ((norm_le_pi_norm x l).trans hx))⟩
  --> ⊢ HasCompactSupport (pr fun x => ⟨↑b, ⋯⟩)
  refine HasCompactSupport.intro (isCompact_univ_pi fun _ => b.hasCompactSupport) fun x hx => ?_
  --> x : Cfg;  hx : x ∉ Set.univ.pi fun x => tsupport ↑b  ⊢ pr (fun x => ⟨↑b, ⋯⟩) x = 0
  obtain ⟨l, hl⟩ := not_forall.1 (mt Set.mem_univ_pi.2 hx)
  --> l : Fin 12;  hl : x l ∉ tsupport ↑b
  exact prod_eq_zero (mem_univ l) (image_eq_zero_of_notMem_tsupport hl)
lemma cutoff {U ψ : Cfg → ℝ} (hU : AdmN U) (h : ContDiff ℝ (⊤ : ℕ∞) ψ) (hp : Pau ψ) (i0 : Integrable fun x => ψ x ^ 2)
    (i1 : Integrable fun x => U x * ψ x ^ 2) (i2 : Integrable (edens U ψ)) (hE : ∫ x, edens U ψ x < 0) :
    ∃ u, ContDiff ℝ (⊤ : ℕ∞) u ∧ HasCompactSupport u ∧ Pau u ∧ ∫ x, edens U u x < 0 := by
  obtain ⟨b, -, hs, hb1⟩ := exists_cut 1 one_pos
  --> b : ↥DD;  hs : HasCompactSupport (pr fun x => b);  hb1 : ∀ (x : Cfg), ‖x‖ ≤ 1 → pr (fun x => b) x = 1
  set χ := pr fun _ => b
  have hχ : ContDiff ℝ (⊤ : ℕ∞) χ := pr_sm _
  have h1 : χ 0 = 1 := hb1 0 (by simp)
  obtain ⟨C, hC⟩ := hs.exists_bound_of_continuous hχ.continuous
  --> C : ℝ;  hC : ∀ (x : Cfg), ‖χ x‖ ≤ C
  obtain ⟨D, hD⟩ := (hs.fderiv ℝ).exists_bound_of_continuous (hχ.continuous_fderiv (by simp))
  --> D : ℝ;  hD : ∀ (x : Cfg), ‖fderiv ℝ χ x‖ ≤ D
  obtain ⟨t, -, ht, tt⟩ := exists_seq_strictAnti_tendsto' (zero_lt_one' ℝ)
  --> t : ℕ → ℝ;  ht : ∀ (n : ℕ), t n ∈ Set.Ioo 0 1;  tt : Tendsto t atTop (𝓝 0)
  have hu (n) : ContDiff ℝ (⊤ : ℕ∞) fun x => χ (t n • x) * ψ x := (hχ.comp (contDiff_const_smul _)).mul h
  have hd (n : ℕ) (x) : fderiv ℝ (fun x => χ (t n • x) * ψ x) x = χ (t n • x) • fderiv ℝ ψ x + ψ x • t n • fderiv ℝ χ (t n • x) := by
    rw [fderiv_fun_mul (c := fun x => χ (t n • x)) ((hχ.comp (contDiff_const_smul _)).differentiable (by simp) x) (h.differentiable (by simp) x), fderiv_comp_smul]
  have tx (x : Cfg) : Tendsto (fun n => t n • x) atTop (𝓝 0) := by simpa using tt.smul_const x
  have t0 (x : Cfg) : Tendsto (fun n => χ (t n • x)) atTop (𝓝 1) := h1 ▸ (hχ.continuous.tendsto 0).comp (tx x)
  have := tend_energy (ψ := ψ) hU hu ((((i2.sub i1).const_mul (2 * C ^ 2)).add ((i0.const_mul 2).mul_const (18 * D ^ 2))).add (i1.abs.const_mul (C ^ 2)))
    (fun n x => by
      --> n : ℕ;  x : Cfg
      --> ⊢ kq (fderiv ℝ (fun x => χ (t n • x) * ψ x) x) + |U x| * (χ (t n • x) * ψ x) ^ 2 ≤ (((fun x => 2 * C ^ 2 * (edens U ψ - fun x => U x * ψ x ^ 2) x) + fun x => 2 * ψ x ^ 2 * (18 * D ^ 2)) + fun x => C ^ 2 * |U x * ψ x ^ 2|) x
      have k1 : χ (t n • x) ^ 2 ≤ C ^ 2 := by rw [← sq_abs]; gcongr; /-> ⊢ |χ (t n • x)| ≤ C -/ exact hC _
      have k2 : kq (t n • fderiv ℝ χ (t n • x)) ≤ 18 * D ^ 2 := (kq_le _).trans (by
        --> ⊢ 18 * ‖t n • fderiv ℝ χ (t n • x)‖ ^ 2 ≤ 18 * D ^ 2
        gcongr; rw [norm_smul, norm_of_nonneg (ht n).1.le]; /-> ⊢ t n * ‖fderiv ℝ χ (t n • x)‖ ≤ D -/ exact (mul_le_of_le_one_left (norm_nonneg _) (ht n).2.le).trans (hD _))
      simp only [hd, Pi.add_apply, Pi.sub_apply, edens, add_sub_cancel_right, abs_mul, abs_sq]
      --> ⊢ kq (χ (t n • x) • fderiv ℝ ψ x + ψ x • t n • fderiv ℝ χ (t n • x)) + |U x| * (χ (t n • x) * ψ x) ^ 2 ≤ 2 * C ^ 2 * kq (fderiv ℝ ψ x) + 2 * ψ x ^ 2 * (18 * D ^ 2) + C ^ 2 * (|U x| * ψ x ^ 2)
      have := kq_nonneg (fderiv ℝ ψ x)
      --> this : 0 ≤ kq (fderiv ℝ ψ x)
      refine add_le_add ((kq_comb ..).trans (by gcongr 2 * ?_ * _ + _ * ?_)) ?_
      --> ⊢ |U x| * (χ (t n • x) * ψ x) ^ 2 ≤ C ^ 2 * (|U x| * ψ x ^ 2)
      rw [mul_pow, mul_left_comm]; /-> ⊢ χ (t n • x) ^ 2 * (|U x| * ψ x ^ 2) ≤ C ^ 2 * (|U x| * ψ x ^ 2) -/ gcongr ?_ * _)
    (fun x => by simpa using (t0 x).mul_const (ψ x))
    (fun x => by simpa [hd] using ((t0 x).smul_const (fderiv ℝ ψ x)).add ((tt.smul (((hχ.continuous_fderiv (by simp)).tendsto 0).comp (tx x))).const_smul (ψ x)))
  --> this : Tendsto (fun n => ∫ (x : Cfg), edens U (fun x => χ (t n • x) * ψ x) x) atTop (𝓝 (∫ (x : Cfg), edens U ψ x))
  obtain ⟨n, hn⟩ := (this.eventually (gt_mem_nhds hE)).exists
  --> n : ℕ;  hn : ∫ (x : Cfg), edens U (fun x => χ (t n • x) * ψ x) x < 0
  refine ⟨_, hu n, (hs.comp_smul (ht n).1.ne').mul_right, fun i j a c x => ?_, hn⟩
  --> i j : Fin 12;  a : i ≠ j;  c : sp i = sp j;  x : Fin 12 → Space
  --> ⊢ (fun x => χ (t n • x) * ψ x) (x ∘ ⇑(Equiv.swap i j)) = -(fun x => χ (t n • x) * ψ x) x
  show χ ((t n • x) ∘ Equiv.swap i j) * _ = _
  --> ⊢ χ ((t n • x) ∘ ⇑(Equiv.swap i j)) * ψ (x ∘ ⇑(Equiv.swap i j)) = -(fun x => χ (t n • x) * ψ x) x
  simp only [χ, pr_perm, hp i j a c x, mul_neg]

def ES : Submodule ℝ (Cfg → ℝ) := Submodule.span ℝ (Set.range fun (l : Cfg →L[ℝ] ℝ) x => exp (l x))
lemma ES_sm {u} (h : u ∈ ES) : ContDiff ℝ (⊤ : ℕ∞) u := by
  induction h using Submodule.span_induction with
  --> h : x✝ ∈ Set.range fun l x => rexp (l x)  ⊢ ContDiff ℝ (↑⊤) x✝
  | mem _ h => obtain ⟨l, rfl⟩ := h; /-> l : Cfg →L[ℝ] ℝ  ⊢ ContDiff ℝ (↑⊤) ((fun l x => rexp (l x)) l) -/ exact l.contDiff.exp
  --> ⊢ ContDiff ℝ (↑⊤) 0
  | zero => exact contDiff_const
  --> hx✝ : x✝ ∈ Submodule.span ℝ (Set.range fun l x => rexp (l x))
  --> hy✝ : y✝ ∈ Submodule.span ℝ (Set.range fun l x => rexp (l x));  h : ContDiff ℝ (↑⊤) x✝
  --> k : ContDiff ℝ (↑⊤) y✝  ⊢ ContDiff ℝ (↑⊤) (x✝ + y✝)
  | add _ _ _ _ h k => exact h.add k
  --> c : ℝ;  hx✝ : x✝ ∈ Submodule.span ℝ (Set.range fun l x => rexp (l x));  h : ContDiff ℝ (↑⊤) x✝
  --> ⊢ ContDiff ℝ (↑⊤) (c • x✝)
  | smul c _ _ h => exact h.const_smul c
lemma ES_map {S : Submodule ℝ (Cfg → ℝ)} (T : (Cfg → ℝ) →ₗ[ℝ] Cfg → ℝ) (h : ∀ l : Cfg →L[ℝ] ℝ, T (fun x => exp (l x)) ∈ S) {u} (hu : u ∈ ES) : T u ∈ S :=
  (Submodule.span_le (p := S.comap T)).2 (by rintro _ ⟨l, rfl⟩; exact h l) hu
lemma ES_dense {f : Cfg → ℝ} (hf : Continuous f) (R) {ε : ℝ} (hε : 0 < ε) : ∃ P ∈ ES, ∀ x, ‖x‖ ≤ R → |P x - f x| ≤ ε := by
  let A : Subalgebra ℝ (Cfg → ℝ) := ES.toSubalgebra (Submodule.subset_span ⟨0, by ext; simp⟩) fun u v hu hv =>
    ES_map (S := ES) (LinearMap.mulLeft ℝ u) (fun l => ES_map (S := ES) (LinearMap.mulRight ℝ fun x => exp (l x)) (fun k => Submodule.subset_span ⟨k + l, by ext; simp [exp_add]⟩) hu) hv
  obtain ⟨g, hg, h⟩ := ContinuousMap.exists_mem_subalgebra_near_continuous_of_isCompact_of_separatesPoints
    (A := A.comap (ContinuousMap.coeFnAlgHom ℝ)) (fun x y h => by
      --> x y : Cfg;  h : x ≠ y
      --> ⊢ ∃ f ∈ (fun f => ⇑f) '' ↑(Subalgebra.comap (ContinuousMap.coeFnAlgHom ℝ) A), f x ≠ f y
      obtain ⟨l, hl⟩ := SeparatingDual.exists_separating_of_ne (R := ℝ) h
      --> l : StrongDual ℝ Cfg;  hl : l x ≠ l y
      exact ⟨_, ⟨⟨fun x => exp (l x), by fun_prop⟩, (Submodule.subset_span ⟨l, rfl⟩ : _ ∈ ES), rfl⟩, by simpa using hl⟩)
    ⟨f, hf⟩ (isCompact_closedBall 0 R) hε
  --> g : C(Cfg, ℝ);  hg : g ∈ Subalgebra.comap (ContinuousMap.coeFnAlgHom ℝ) A
  --> h : ∀ x ∈ Metric.closedBall 0 R, ‖g x - { toFun := f, continuous_toFun := hf } x‖ < ε
  exact ⟨g, hg, fun x hx => (h x (by simpa using hx)).le⟩
lemma conv_int {F : Type} [NormedAddCommGroup F] [NormedSpace ℝ F] {g : Cfg → F} (hg : Continuous g) (hs : HasCompactSupport g) {P : Cfg → ℝ}
    (hP : Continuous P) (x) : Integrable fun z => P (x - z) • g z :=
  Continuous.integrable_of_hasCompactSupport (by fun_prop) (hs.smul_left (f := fun z => P (x - z)))
lemma ES_conv {F : Type} [NormedAddCommGroup F] [NormedSpace ℝ F] [CompleteSpace F] {g : Cfg → F} (hg : Continuous g) (hs : HasCompactSupport g)
    (R) {ε : ℝ} (hε : 0 < ε) : ∃ P ∈ ES, ∀ x, ‖x‖ ≤ R → ‖(∫ z, P (x - z) • g z) - g x‖ ≤ ε := by
  obtain ⟨δ, hδ, hd⟩ := Metric.uniformContinuous_iff.1 (hs.uniformContinuous_of_continuous hg) _ (half_pos hε)
  --> δ : ℝ;  hδ : δ > 0;  hd : ∀ ⦃a b : Cfg⦄, dist a b < δ → dist (g a) (g b) < ε / 2
  let b : ContDiffBump (0 : Cfg) := ⟨δ / 2, δ, half_pos hδ, half_lt_self hδ⟩
  obtain ⟨r, hr⟩ := hs.isBounded.exists_norm_le
  --> r : ℝ;  hr : ∀ x ∈ tsupport g, ‖x‖ ≤ r
  obtain ⟨η, hη, hη2⟩ := exists_pos_mul_lt (half_pos hε) (∫ z, ‖g z‖)
  --> η : ℝ;  hη : 0 < η;  hη2 : (∫ (z : Cfg), ‖g z‖) * η < ε / 2
  obtain ⟨P, hP, h⟩ := ES_dense (b.continuous_normed (μ := volume)) (R + r) hη
  --> P : Cfg → ℝ;  hP : P ∈ ES;  h : ∀ (x : Cfg), ‖x‖ ≤ R + r → |P x - b.normed volume x| ≤ η
  refine ⟨P, hP, fun x hx => ?_⟩
  --> x : Cfg;  hx : ‖x‖ ≤ R
  have h1 := b.dist_normed_convolution_le (μ := volume) (x₀ := x) hg.aestronglyMeasurable fun y hy => (hd hy).le
  --> h1 : dist (MeasureTheory.convolution (b.normed volume) g (ContinuousLinearMap.lsmul ℝ ℝ) volume x) (g x) ≤ ε / 2
  rw [convolution_lsmul_swap, dist_eq_norm] at h1
  --> h1 : ‖(∫ (t : Cfg), b.normed volume (x - t) • g t) - g x‖ ≤ ε / 2
  have h2 : ‖(∫ z, P (x - z) • g z) - ∫ z, b.normed volume (x - z) • g z‖ ≤ (∫ z, ‖g z‖) * η := by
    rw [← integral_sub (conv_int hg hs (ES_sm hP).continuous x) (conv_int hg hs b.continuous_normed x), ← integral_mul_const]
    --> ⊢ ‖∫ (a : Cfg), P (x - a) • g a - b.normed volume (x - a) • g a‖ ≤ ∫ (a : Cfg), ‖g a‖ * η
    refine norm_integral_le_of_norm_le ((hg.integrable_of_hasCompactSupport hs).norm.mul_const _) (ae_of_all _ fun z => ?_)
    --> z : Cfg  ⊢ ‖P (x - z) • g z - b.normed volume (x - z) • g z‖ ≤ ‖g z‖ * η
    by_cases hz : g z = 0
    --> hz : g z = 0
    · simp [hz]
    --> hz : ¬g z = 0
    rw [← sub_smul, norm_smul, mul_comm]; gcongr
    --> ⊢ ‖P (x - z) - b.normed volume (x - z)‖ ≤ η
    exact h _ ((norm_sub_le _ _).trans (add_le_add hx (hr z (subset_tsupport _ hz))))
  exact (norm_sub_le_norm_sub_add_norm_sub _ _ _).trans ((add_le_add h2 h1).trans (by linarith))
lemma ES_C1 {ψ : Cfg → ℝ} (h : ContDiff ℝ (⊤ : ℕ∞) ψ) (hs : HasCompactSupport ψ) (R) {ε : ℝ} (hε : 0 < ε) :
    ∃ u ∈ ES, ∀ x, ‖x‖ ≤ R → ‖u x - ψ x‖ ≤ ε ∧ ‖fderiv ℝ u x - fderiv ℝ ψ x‖ ≤ ε := by
  have c1 := h.continuous_fderiv (by simp)
  --> c1 : Continuous (fderiv ℝ ψ)
  obtain ⟨P, hP, k⟩ := ES_conv (h.continuous.prodMk c1) (hs.comp₂_left (m := Prod.mk) (hs.fderiv ℝ) rfl) R hε
  --> P : Cfg → ℝ;  hP : P ∈ ES
  --> k : ∀ (x : Cfg), ‖x‖ ≤ R → ‖(∫ (z : Cfg), P (x - z) • (ψ z, fderiv ℝ ψ z)) - (ψ x, fderiv ℝ ψ x)‖ ≤ ε
  have hc := (ES_sm hP).continuous
  --> hc : Continuous P
  refine ⟨fun x => ∫ z, P (x - z) • ψ z, ?_, fun x hx => ?_⟩
  --> ⊢ (fun x => ∫ (z : Cfg), P (x - z) • ψ z) ∈ ES
  · clear k hc
    induction hP using Submodule.span_induction with
    | mem _ k =>
      --> k : x✝ ∈ Set.range fun l x => rexp (l x)  ⊢ (fun x => ∫ (z : Cfg), x✝ (x - z) • ψ z) ∈ ES
      obtain ⟨l, rfl⟩ := k
      --> l : Cfg →L[ℝ] ℝ  ⊢ (fun x => ∫ (z : Cfg), (fun l x => rexp (l x)) l (x - z) • ψ z) ∈ ES
      convert ES.smul_mem (∫ z, exp (-l z) * ψ z) (Submodule.subset_span ⟨l, rfl⟩) using 1
      --> ⊢ … = (∫ (z : Cfg), rexp (-l z) * ψ z) • (fun l x => rexp (l x)) l
      ext x; simp only [Pi.smul_apply, smul_eq_mul, ← integral_mul_const, map_sub]; simp only [sub_eq_add_neg, exp_add]; congr 1; ext; /-> x x✝ : Cfg  ⊢ rexp (l x) * rexp (-l x✝) * ψ x✝ = rexp (-l x✝) * ψ x✝ * rexp (l x) -/ ring
    --> ⊢ (fun x => ∫ (z : Cfg), 0 (x - z) • ψ z) ∈ ES
    | zero => convert ES.zero_mem; /-> x✝ : Cfg  ⊢ ∫ (z : Cfg), 0 (x✝ - z) • ψ z = 0 x✝ -/ simp
    | add P Q hP hQ a b =>
      --> Q : Cfg → ℝ;  hP : P ∈ Submodule.span ℝ (Set.range fun l x => rexp (l x))
      --> hQ : Q ∈ Submodule.span ℝ (Set.range fun l x => rexp (l x))
      --> a : (fun x => ∫ (z : Cfg), P (x - z) • ψ z) ∈ ES;  b : (fun x => ∫ (z : Cfg), Q (x - z) • ψ z) ∈ ES
      --> ⊢ (fun x => ∫ (z : Cfg), (P + Q) (x - z) • ψ z) ∈ ES
      convert ES.add_mem a b using 1; ext x
      --> x : Cfg
      --> ⊢ ∫ (z : Cfg), (P + Q) (x - z) • ψ z = ((fun x => ∫ (z : Cfg), P (x - z) • ψ z) + fun x => ∫ (z : Cfg), Q (x - z) • ψ z) x
      simp only [Pi.add_apply, add_smul]
      --> ⊢ ∫ (z : Cfg), P (x - z) • ψ z + Q (x - z) • ψ z = (∫ (z : Cfg), P (x - z) • ψ z) + ∫ (z : Cfg), Q (x - z) • ψ z
      exact integral_add (conv_int h.continuous hs (ES_sm hP).continuous x) (conv_int h.continuous hs (ES_sm hQ).continuous x)
    --> c : ℝ;  hx✝ : x✝ ∈ Submodule.span ℝ (Set.range fun l x => rexp (l x))
    --> a : (fun x => ∫ (z : Cfg), x✝ (x - z) • ψ z) ∈ ES
    --> ⊢ (fun x => ∫ (z : Cfg), (c • x✝) (x - z) • ψ z) ∈ ES
    | smul c _ _ a => convert ES.smul_mem c a using 1; ext x; /-> x : Cfg  ⊢ ∫ (z : Cfg), (c • x✝) (x - z) • ψ z = (c • fun x => ∫ (z : Cfg), x✝ (x - z) • ψ z) x -/ simp [mul_assoc, integral_const_mul]
  --> x : Cfg;  hx : ‖x‖ ≤ R
  --> ⊢ ‖(fun x => ∫ (z : Cfg), P (x - z) • ψ z) x - ψ x‖ ≤ ε ∧ ‖fderiv ℝ (fun x => ∫ (z : Cfg), P (x - z) • ψ z) x - fderiv ℝ ψ x‖ ≤ ε
  · have d := (hs.hasFDerivAt_convolution_right (ContinuousLinearMap.lsmul ℝ ℝ) (hc.locallyIntegrable (μ := volume)) (h.of_le (by simp)) x).fderiv
    --> d : fderiv ℝ (MeasureTheory.convolution P ψ (ContinuousLinearMap.lsmul ℝ ℝ) volume) x = MeasureTheory.convolution P (fderiv ℝ ψ) (ContinuousLinearMap.precompR Cfg (ContinuousLinearMap.lsmul ℝ ℝ)) volume x
    rw [show MeasureTheory.convolution P ψ (ContinuousLinearMap.lsmul ℝ ℝ) volume = fun x => ∫ z, P (x - z) • ψ z from funext fun x => convolution_lsmul_swap, convolution_eq_swap] at d
    --> d : fderiv ℝ (fun x => ∫ (z : Cfg), P (x - z) • ψ z) x = ∫ (t : Cfg), (… (P (x - t))) (fderiv ℝ ψ t)
    have := k x hx
    --> this : ‖(∫ (z : Cfg), P (x - z) • (ψ z, fderiv ℝ ψ z)) - (ψ x, fderiv ℝ ψ x)‖ ≤ ε
    simp only [Prod.smul_mk] at this
    --> this : ‖(∫ (z : Cfg), (P (x - z) • ψ z, P (x - z) • fderiv ℝ ψ z)) - (ψ x, fderiv ℝ ψ x)‖ ≤ ε
    rw [integral_pair (conv_int h.continuous hs hc x) (conv_int c1 (hs.fderiv ℝ) hc x), norm_prod_le_iff] at this
    --> this : ‖((∫ (x_1 : Cfg), P (x - x_1) • ψ x_1, ∫ (x_1 : Cfg), P (x - x_1) • fderiv ℝ ψ x_1) - (ψ x, fderiv ℝ ψ x)).1‖ ≤ ε ∧ ‖((∫ (x_1 : Cfg), P (x - x_1) • ψ x_1, ∫ (x_1 : Cfg), P (x - x_1) • fderiv ℝ ψ x_1) - (ψ x, fderiv ℝ ψ x)).2‖ ≤ ε
    rw [d]; /-> ⊢ … ∧ ‖(∫ (t : Cfg), ((ContinuousLinearMap.precompR Cfg (ContinuousLinearMap.lsmul ℝ ℝ)) (P (x - t))) (fderiv ℝ ψ t)) - fderiv ℝ ψ x‖ ≤ ε -/ exact this
lemma ES_pau {ψ : Cfg → ℝ} (h : ContDiff ℝ (⊤ : ℕ∞) ψ) (hs : HasCompactSupport ψ) (hp : Pau ψ) (R) {ε : ℝ} (hε : 0 < ε) :
    ∃ u ∈ ES, Pau u ∧ ∀ x, ‖x‖ ≤ R → ‖u x - ψ x‖ ≤ ε ∧ ‖fderiv ℝ u x - fderiv ℝ ψ x‖ ≤ ε := by
  obtain ⟨u, hu, k⟩ := ES_C1 h hs R hε
  --> u : Cfg → ℝ;  hu : u ∈ ES
  --> k : ∀ (x : Cfg), ‖x‖ ≤ R → ‖u x - ψ x‖ ≤ ε ∧ ‖fderiv ℝ u x - fderiv ℝ ψ x‖ ≤ ε
  let L (σ : Equiv.Perm (Fin 12)) : Cfg →L[ℝ] Cfg := ContinuousLinearMap.pi fun i => ContinuousLinearMap.proj (σ i)
  have hL (σ) (x : Cfg) : ‖L σ x‖ ≤ ‖x‖ := (pi_norm_le_iff_of_nonneg (norm_nonneg _)).2 fun i => norm_le_pi_norm x _
  let c (σ : Equiv.Perm (Fin 12)) : ℝ := kap⁻¹ * (Equiv.Perm.sign σ : ℤ)
  have hA (f : Cfg → ℝ) (x) : ∑ σ ∈ SG, c σ • f (L σ x) = kap⁻¹ * asym f x := by simp only [asym, mul_sum, c, smul_eq_mul, mul_assoc]; /-> ⊢ ∑ x_1 ∈ SG, kap⁻¹ * (↑↑(Equiv.Perm.sign x_1) * f ((L x_1) x)) = ∑ i ∈ SG, kap⁻¹ * (↑↑(Equiv.Perm.sign i) * f (x ∘ ⇑i)) -/ rfl
  have hψ (x) : ψ x = ∑ σ ∈ SG, c σ • ψ (L σ x) := by rw [hA, hp.asym_eq, inv_mul_cancel_left₀ kap_pos.ne']
  have av {F : Type} [NormedAddCommGroup F] [NormedSpace ℝ F] (a b : _ → F) (h : ∀ σ, ‖a σ - b σ‖ ≤ ε) : ‖∑ σ ∈ SG, c σ • a σ - ∑ σ ∈ SG, c σ • b σ‖ ≤ ε := by
    rw [← sum_sub_distrib]
    --> ⊢ ‖∑ x ∈ SG, (c x • a x - c x • b x)‖ ≤ ε
    refine (norm_sum_le_of_le (n := fun _ => kap⁻¹ * ε) _ fun σ _ => ?_).trans ?_
    --> σ : Equiv.Perm (Fin 12);  x✝ : σ ∈ SG  ⊢ ‖c σ • a σ - c σ • b σ‖ ≤ kap⁻¹ * ε
    · have : ‖c σ‖ = kap⁻¹ := by rcases Int.units_eq_one_or (Equiv.Perm.sign σ) with h | h <;> simp [c, h, kap_pos.le]
      rw [← smul_sub, norm_smul, this]; /-> ⊢ kap⁻¹ * ‖a σ - b σ‖ ≤ kap⁻¹ * ε -/ exact mul_le_mul_of_nonneg_left (h σ) (inv_pos.2 kap_pos).le
    --> ⊢ ∑ b ∈ SG, kap⁻¹ * ε ≤ ε
    · rw [sum_const, nsmul_eq_mul, ← kap, mul_inv_cancel_left₀ kap_pos.ne']
  have hd {f : Cfg → ℝ} (hf : ContDiff ℝ (⊤ : ℕ∞) f) (x) : fderiv ℝ (fun x => ∑ σ ∈ SG, c σ • f (L σ x)) x = ∑ σ ∈ SG, c σ • (fderiv ℝ f (L σ x)).comp (L σ) :=
    (HasFDerivAt.fun_sum fun σ _ => ((hf.differentiable (by simp) _).hasFDerivAt.comp x (L σ).hasFDerivAt).const_smul (c σ)).fderiv
  refine ⟨fun x => ∑ σ ∈ SG, c σ • u (L σ x), ?_, fun i j a b x => by simp only [hA, pau_asym u i j a b x, mul_neg], fun x hx => ⟨?_, ?_⟩⟩
  --> ⊢ (fun x => ∑ σ ∈ SG, c σ • u ((L σ) x)) ∈ ES
  · rw [← Finset.sum_fn]
    --> ⊢ (∑ c_1 ∈ SG, fun x => c c_1 • u ((L c_1) x)) ∈ ES
    exact ES.sum_mem fun σ _ => ES.smul_mem (c σ) (ES_map (S := ES) (LinearMap.funLeft ℝ ℝ (L σ)) (fun l => Submodule.subset_span ⟨l.comp (L σ), rfl⟩) hu)
  --> x : Cfg;  hx : ‖x‖ ≤ R  ⊢ ‖(fun x => ∑ σ ∈ SG, c σ • u ((L σ) x)) x - ψ x‖ ≤ ε
  · rw [hψ x]; /-> ⊢ ‖(fun x => ∑ σ ∈ SG, c σ • u ((L σ) x)) x - ∑ σ ∈ SG, c σ • ψ ((L σ) x)‖ ≤ ε -/ exact av _ _ fun σ => (k _ ((hL σ x).trans hx)).1
  --> x : Cfg;  hx : ‖x‖ ≤ R  ⊢ ‖fderiv ℝ (fun x => ∑ σ ∈ SG, c σ • u ((L σ) x)) x - fderiv ℝ ψ x‖ ≤ ε
  · rw [funext hψ, hd h, hd (ES_sm hu)]
    --> ⊢ ‖∑ σ ∈ SG, c σ • fderiv ℝ u ((L σ) x) ∘SL L σ - ∑ σ ∈ SG, c σ • fderiv ℝ ψ ((L σ) x) ∘SL L σ‖ ≤ ε
    refine av _ _ fun σ => ContinuousLinearMap.opNorm_le_bound _ hε.le fun v => ?_
    --> σ : Equiv.Perm (Fin 12);  v : Cfg
    --> ⊢ ‖(fderiv ℝ u ((L σ) x) ∘SL L σ - fderiv ℝ ψ ((L σ) x) ∘SL L σ) v‖ ≤ ε * ‖v‖
    exact (fderiv ℝ u (L σ x) - fderiv ℝ ψ (L σ x)).le_of_opNorm_le_of_le (k _ ((hL σ x).trans hx)).2 (hL σ v)
lemma density {U ψ : Cfg → ℝ} (hU : AdmN U) (H : ∀ u ∈ TS, Pau u → 0 ≤ ∫ x, edens U u x)
    (h : ContDiff ℝ (⊤ : ℕ∞) ψ) (hs : HasCompactSupport ψ) (hp : Pau ψ) : 0 ≤ ∫ x, edens U ψ x := by
  obtain ⟨r, r0, hr⟩ := hs.isBounded.exists_pos_norm_le
  --> r : ℝ;  r0 : r > 0;  hr : ∀ x ∈ tsupport ψ, ‖x‖ ≤ r
  obtain ⟨b, hbc, hbs, hb1⟩ := exists_cut r r0
  --> b : ↥DD;  hbc : HasCompactSupport ↑b;  hbs : HasCompactSupport (pr fun x => b)
  --> hb1 : ∀ (x : Cfg), ‖x‖ ≤ r → pr (fun x => b) x = 1
  set χ := pr fun _ => b
  have hχ : ContDiff ℝ (⊤ : ℕ∞) χ := pr_sm _
  obtain ⟨R, hR⟩ := hbs.isBounded.exists_norm_le
  --> R : ℝ;  hR : ∀ x ∈ tsupport χ, ‖x‖ ≤ R
  have hout (x) (hx : ¬‖x‖ ≤ R) : χ x = 0 ∧ fderiv ℝ χ x = 0 := ⟨image_eq_zero_of_notMem_tsupport (mt (hR x) hx), fderiv_of_notMem_tsupport _ (mt (hR x) hx)⟩
  obtain ⟨t, -, ht, tt⟩ := exists_seq_strictAnti_tendsto' (zero_lt_one' ℝ)
  --> t : ℕ → ℝ;  ht : ∀ (n : ℕ), t n ∈ Set.Ioo 0 1;  tt : Tendsto t atTop (𝓝 0)
  choose u hu hup k using fun n => ES_pau h hs hp R (ht n).1
  --> u : ℕ → Cfg → ℝ;  hu : ∀ (n : ℕ), u n ∈ ES;  hup : ∀ (n : ℕ), Pau (u n)
  --> k : ∀ (n : ℕ) (x : Cfg), ‖x‖ ≤ R → ‖u n x - ψ x‖ ≤ t n ∧ ‖fderiv ℝ (u n) x - fderiv ℝ ψ x‖ ≤ t n
  have hψ : ψ = fun x => χ x * ψ x := funext fun x => by
    --> x : Cfg  ⊢ ψ x = χ x * ψ x
    by_cases hx : ψ x = 0
    --> hx : ψ x = 0
    · simp [hx]
    --> hx : ¬ψ x = 0
    · rw [hb1 x (hr x (subset_tsupport _ hx)), one_mul]
  have hd {f : Cfg → ℝ} (hf : ContDiff ℝ (⊤ : ℕ∞) f) (x) := fderiv_fun_mul (hχ.differentiable (by simp) x) (hf.differentiable (by simp) x)
  --> hd : ∀ {f : Cfg → ℝ}, ContDiff ℝ (↑⊤) f → ∀ (x : Cfg), fderiv ℝ (fun y => χ y * f y) x = χ x • fderiv ℝ f x + f x • fderiv ℝ χ x
  obtain ⟨C, hC⟩ := hs.exists_bound_of_continuous h.continuous
  --> C : ℝ;  hC : ∀ (x : Cfg), ‖ψ x‖ ≤ C
  obtain ⟨D, hD⟩ := (hs.fderiv ℝ).exists_bound_of_continuous (h.continuous_fderiv (by simp))
  --> D : ℝ;  hD : ∀ (x : Cfg), ‖fderiv ℝ ψ x‖ ≤ D
  have t0 (x) (hx : ‖x‖ ≤ R) := tendsto_iff_norm_sub_tendsto_zero.2 (squeeze_zero (fun _ => norm_nonneg _) (fun n => (k n x hx).1) tt)
  --> t0 : ∀ (x : Cfg), ‖x‖ ≤ R → Tendsto (fun n => u n x) atTop (𝓝 (ψ x))
  have t1 (x) (hx : ‖x‖ ≤ R) := tendsto_iff_norm_sub_tendsto_zero.2 (squeeze_zero (fun _ => norm_nonneg _) (fun n => (k n x hx).2) tt)
  --> t1 : ∀ (x : Cfg), ‖x‖ ≤ R → Tendsto (fun n => fderiv ℝ (u n) x) atTop (𝓝 (fderiv ℝ ψ x))
  rw [hψ]
  --> ⊢ 0 ≤ ∫ (x : Cfg), edens U (fun x => χ x * ψ x) x
  refine ge_of_tendsto' (tend_energy hU (fun n => hχ.mul (ES_sm (hu n)))
    (((((admN_one.cs hχ.continuous hbs).const_mul 2).mul_const (18 * (D + 1) ^ 2)).add ((kq_int hχ hbs).const_mul (2 * (C + 1) ^ 2))).add
      ((hU.cs hχ.continuous hbs).abs.mul_const ((C + 1) ^ 2))) (fun n x => ?_) (fun x => ?_) (fun x => ?_)) fun n => H _ ?_ ?_
  --> n : ℕ;  x : Cfg
  --> ⊢ kq (fderiv ℝ (fun x => χ x * u n x) x) + |U x| * (χ x * u n x) ^ 2 ≤ (((fun x => 2 * (1 * χ x ^ 2) * (18 * (D + 1) ^ 2)) + fun x => 2 * (C + 1) ^ 2 * kq (fderiv ℝ χ x)) + fun x => |U x * χ x ^ 2| * (C + 1) ^ 2) x
  · simp only [hd (ES_sm (hu n)), Pi.add_apply, one_mul, abs_mul, abs_sq]
    --> ⊢ kq (χ x • fderiv ℝ (u n) x + u n x • fderiv ℝ χ x) + |U x| * (χ x * u n x) ^ 2 ≤ 2 * χ x ^ 2 * (18 * (D + 1) ^ 2) + 2 * (C + 1) ^ 2 * kq (fderiv ℝ χ x) + |U x| * χ x ^ 2 * (C + 1) ^ 2
    by_cases hx : ‖x‖ ≤ R
    --> hx : ‖x‖ ≤ R
    · have k1 : u n x ^ 2 ≤ (C + 1) ^ 2 := by
        rw [← sq_abs, ← norm_eq_abs]; gcongr; /-> ⊢ ‖u n x‖ ≤ C + 1 -/ linarith [hC x, (k n x hx).1, (ht n).2, norm_sub_norm_le (u n x) (ψ x)]
      have k2 : kq (fderiv ℝ (u n) x) ≤ 18 * (D + 1) ^ 2 := (kq_le _).trans (by
        --> ⊢ 18 * ‖fderiv ℝ (u n) x‖ ^ 2 ≤ 18 * (D + 1) ^ 2
        gcongr; /-> ⊢ ‖fderiv ℝ (u n) x‖ ≤ D + 1 -/ linarith [hD x, (k n x hx).2, (ht n).2, norm_sub_norm_le (fderiv ℝ (u n) x) (fderiv ℝ ψ x)])
      have := kq_nonneg (fderiv ℝ χ x)
      --> this : 0 ≤ kq (fderiv ℝ χ x)
      refine add_le_add ((kq_comb ..).trans (by gcongr _ * ?_ + 2 * ?_ * _)) ?_
      --> ⊢ |U x| * (χ x * u n x) ^ 2 ≤ |U x| * χ x ^ 2 * (C + 1) ^ 2
      rw [mul_pow, ← mul_assoc]; /-> ⊢ |U x| * χ x ^ 2 * u n x ^ 2 ≤ |U x| * χ x ^ 2 * (C + 1) ^ 2 -/ gcongr _ * ?_
    --> hx : ¬‖x‖ ≤ R
    · simp [hout x hx, kq]
  --> x : Cfg  ⊢ Tendsto (fun n => χ x * u n x) atTop (𝓝 (χ x * ψ x))
  · by_cases hx : ‖x‖ ≤ R
    --> hx : ‖x‖ ≤ R
    · exact (t0 x hx).const_mul _
    --> hx : ¬‖x‖ ≤ R
    · simp [hout x hx]
  --> x : Cfg
  --> ⊢ Tendsto (fun n => fderiv ℝ (fun x => χ x * u n x) x) atTop (𝓝 (fderiv ℝ (fun x => χ x * ψ x) x))
  · simp only [hd (ES_sm (hu _)), hd h]
    --> ⊢ Tendsto (fun n => χ x • fderiv ℝ (u n) x + u n x • fderiv ℝ χ x) atTop (𝓝 (χ x • fderiv ℝ ψ x + ψ x • fderiv ℝ χ x))
    by_cases hx : ‖x‖ ≤ R
    --> hx : ‖x‖ ≤ R
    · exact ((t1 x hx).const_smul _).add ((t0 x hx).smul_const _)
    --> hx : ¬‖x‖ ≤ R
    · simp [hout x hx]
  --> n : ℕ  ⊢ (fun x => χ x * u n x) ∈ TS
  · refine ES_map (LinearMap.mulLeft ℝ χ) (fun l => Submodule.subset_span ?_) (hu n)
    --> l : Cfg →L[ℝ] ℝ  ⊢ ((LinearMap.mulLeft ℝ χ) fun x => rexp (l x)) ∈ Set.range pr
    refine ⟨fun i => ⟨fun y => b.1 y * exp (l (Pi.single i y)), cs_DD ((dsm b).mul (l.comp (ContinuousLinearMap.single ℝ _ i)).contDiff.exp) hbc.mul_right⟩, funext fun x => ?_⟩
    --> x : Cfg
    --> ⊢ pr (fun i => ⟨fun y => ↑b y * rexp (l (Pi.single i y)), ⋯⟩) x = (LinearMap.mulLeft ℝ χ) (fun x => rexp (l x)) x
    simp only [pr, χ, prod_mul_distrib, ← exp_sum, ← map_sum, univ_sum_single, LinearMap.mulLeft_apply, Pi.mul_apply]
  --> n : ℕ  ⊢ Pau fun x => χ x * u n x
  · intro i j a c x; /-> i j : Fin 12;  a : i ≠ j;  c : sp i = sp j;  x : Fin 12 → Space  ⊢ (fun x => χ x * u n x) (x ∘ ⇑(Equiv.swap i j)) = -(fun x => χ x * u n x) x -/ simp only [χ, pr_perm, hup n i j a c x, mul_neg]

def SYS := molecule 12 6 nuclei
lemma energy_eq {ψ} (h : SYS.IsState ψ) (E : ℝ) (hU : AdmN fun x => SYS.potential x - E) :
    SYS.energy ψ = (∫ x, edens (fun x => SYS.potential x - E) ψ x) + E := by
  have i1 : HasInt (edens (fun x => SYS.potential x - E) ψ) _ := ⟨(kq_int h.1 h.2.1).add (hU.cs h.1.continuous h.2.1), rfl⟩
  --> i1 : HasInt (edens (fun x => SYS.potential x - E) ψ) (∫ (x : Cfg), edens (fun x => SYS.potential x - E) ψ x)
  have i2 : HasInt (fun x => ψ x ^ 2) 1 := ⟨by simpa using admN_one.cs h.1.continuous h.2.1, h.2.2.2⟩
  refine ((i1.add (i2.cmul E)).congr (fun x => ?_) (by rw [mul_one])).2
  --> x : Cfg
  --> ⊢ kinetic SYS.mass ψ x + SYS.potential x * ψ x ^ 2 = edens (fun x => SYS.potential x - E) ψ x + E * ψ x ^ 2
  show kq _ + _ = _
  --> ⊢ kq (fderiv ℝ ψ x) + SYS.potential x * ψ x ^ 2 = edens (fun x => SYS.potential x - E) ψ x + E * ψ x ^ 2
  simp only [edens]; /-> ⊢ … = kq (fderiv ℝ ψ x) + (SYS.potential x - E) * ψ x ^ 2 + E * ψ x ^ 2 -/ ring
lemma two_bounds {lo hi : ℝ} (hU : ∀ E, AdmN fun x => SYS.potential x - E)
    (H : ∀ u ∈ TS, Pau u → 0 ≤ ∫ x, edens (fun x => SYS.potential x - lo) u x)
    (K : ∃ u, ContDiff ℝ (⊤ : ℕ∞) u ∧ HasCompactSupport u ∧ Pau u ∧ ∫ x, edens (fun x => SYS.potential x - hi) u x < 0) : Claim lo ∧ ¬Claim hi := by
  have lb : lo ∈ lowerBounds (SYS.energy '' {ψ | SYS.IsState ψ}) := by
    rintro _ ⟨ψ, h, rfl⟩
    --> ψ : (Fin 12 → Space) → ℝ;  h : ψ ∈ {ψ | SYS.IsState ψ}  ⊢ lo ≤ SYS.energy ψ
    rw [energy_eq h lo (hU _)]; /-> ⊢ lo ≤ (∫ (x : Cfg), edens (fun x => SYS.potential x - lo) ψ x) + lo -/ linarith [density (hU _) H h.1 h.2.1 (pau_iff.1 h.2.2.1)]
  obtain ⟨u, h1, h2, h3, h4⟩ := K
  --> u : (Fin 12 → Space) → ℝ;  h1 : ContDiff ℝ (↑⊤) u;  h2 : HasCompactSupport u;  h3 : Pau u
  --> h4 : ∫ (x : Cfg), edens (fun x => SYS.potential x - hi) u x < 0
  have hn : 0 < ∫ x, u x ^ 2 := by
    obtain ⟨x, hx⟩ : ∃ x, u x ≠ 0 := by
      by_contra! h; rw [funext h] at h4; /-> h4 : ∫ (x : Cfg), edens (fun x => SYS.potential x - hi) (fun x => 0) x < 0;  h : ∀ (x : Fin 12 → Space), u x = 0  ⊢ False -/ simp [edens, kq] at h4
    have i : Integrable fun x => u x ^ 2 := by simpa using admN_one.cs h1.continuous h2
    have c : Continuous fun x => u x ^ 2 := by have := h1.continuous; /-> this : Continuous u -/ fun_prop
    exact integral_pos_of_integrable_nonneg_nonzero (x := x) c i (fun y => sq_nonneg (u y)) (pow_ne_zero 2 hx)
  obtain ⟨c, hc⟩ : ∃ c : ℝ, c ^ 2 = (∫ x, u x ^ 2)⁻¹ := ⟨_, sq_sqrt (by positivity)⟩
  have st : SYS.IsState (c • u) := ⟨h1.const_smul c, h2.mul_left, pau_iff.2 fun i j a b x => by simp [h3 i j a b x],
    by simp [mul_pow, integral_const_mul, hc, hn.ne']⟩
  have q : quantity = sInf (SYS.energy '' {ψ | SYS.IsState ψ}) := rfl
  have mem := Set.mem_image_of_mem SYS.energy (show c • u ∈ {ψ | SYS.IsState ψ} from st)
  --> mem : SYS.energy (c • u) ∈ SYS.energy '' {ψ | SYS.IsState ψ}
  rw [Claim, Claim, q]
  --> ⊢ lo ≤ sInf (SYS.energy '' {ψ | SYS.IsState ψ}) ∧ ¬hi ≤ sInf (SYS.energy '' {ψ | SYS.IsState ψ})
  refine ⟨le_csInf ⟨_, mem⟩ lb, not_le.2 ((csInf_le ⟨lo, lb⟩ mem).trans_lt ?_)⟩
  --> ⊢ SYS.energy (c • u) < hi
  have (U : Cfg → ℝ) (x) : edens U (c • u) x = c ^ 2 * edens U u x := by
    simp only [edens, fderiv_const_smul (h1.differentiable (by simp) x), kq, _root_.smul_apply, Pi.smul_apply, smul_eq_mul, mul_pow, mul_div_assoc, ← mul_sum]; /-> ⊢ c ^ 2 * ∑ i, ∑ i_1, (fderiv ℝ u x) (Pi.single i (EuclideanSpace.single i_1 1)) ^ 2 / (2 * 1) + U x * (c ^ 2 * u x ^ 2) = c ^ 2 * (∑ i, ∑ k, (fderiv ℝ u x) (Pi.single i (EuclideanSpace.single k 1)) ^ 2 / (2 * 1) + U x * u x ^ 2) -/ ring
  rw [energy_eq st hi (hU _)]; simp only [this, integral_const_mul, hc]
  --> ⊢ ((∫ (x : Fin 12 → Space), u x ^ 2)⁻¹ * ∫ (a : Cfg), edens (fun x => SYS.potential x - hi) u a) + hi < hi
  linarith [mul_neg_of_pos_of_neg (inv_pos.2 hn) h4]
end partB3

section partA2
open Numerics (p32 Kt dst sel5 ndr kinr)
def pt (d : ℕ → ℝ) : Space := !₂[d 2, d 3, d 4]
def nd (s : ℝ) (P x : Space) : ℝ := ndr s (‖x - P‖ ^ 2)
def den (d : ℕ → ℝ) (x : Space) : ℝ := d 0 * nd (d 1) (pt d) x
def gau (k : ℕ → ℝ) (x : Space) : ℝ := k 0 * exp (-(k 1 * ‖x - pt k‖ ^ 2))
def DM (d k : ℕ → ℝ) : ℕ → ℝ := Numerics.dmul (d 0) (d 1) (d 2) (d 3) (d 4) (k 0) (k 1) (k 2) (k 3) (k 4)
def DS (k : ℕ → ℝ) : ℕ → ℝ := Numerics.dens (k 0) (k 1) (k 2) (k 3) (k 4)
def CV (d : ℕ → ℝ) (g : ℝ) : ℕ → ℝ := Numerics.conv (d 0) (d 1) (d 2) (d 3) (d 4) g
def DT (d e : ℕ → ℝ) : ℝ := dst (d 2) (d 3) (d 4) (e 2) (e 3) (e 4)
lemma DT_eq (d e) : DT d e = ‖pt d - pt e‖ ^ 2 := by rw [nsq]; /-> ⊢ DT d e = (pt d - pt e).ofLp 0 ^ 2 + (pt d - pt e).ofLp 1 ^ 2 + (pt d - pt e).ofLp 2 ^ 2 -/ simp [DT, dst, pt, sq]
lemma p32_pos {q} (h : 0 < q) : 0 < p32 q := by unfold p32; positivity
lemma p32_mul {q} (h : 0 ≤ q) (r) : p32 (q * r) = p32 q * p32 r := by unfold p32; rw [sqrt_mul h]; ring
lemma ndr_pos {s} (h : 0 < s) (r) : 0 < ndr s r := div_pos (exp_pos _) (p32_pos (by positivity))
lemma nd_eq (s P x) : nd s P x = (p32 (π * s))⁻¹ * exp (-(s⁻¹ * ‖x - P‖ ^ 2)) := by simp only [nd, ndr, div_eq_inv_mul]
lemma nd_dec {s} (h : 0 < s) (P) : Dec (nd s P) := by rw [funext (nd_eq s P)]; /-> ⊢ Dec fun x => (p32 (π * s))⁻¹ * rexp (-(s⁻¹ * ‖x - P‖ ^ 2)) -/ exact (dec_gauss (inv_pos.2 h) P).cmul _
lemma int_nd {s} (h : 0 < s) (P) : ∫ x, nd s P x = 1 := by
  simp only [nd_eq, integral_const_mul, ← neg_mul]
  --> ⊢ (p32 (π * s))⁻¹ * ∫ (a : Space), rexp (-s⁻¹ * ‖a - P‖ ^ 2) = 1
  rw [integral_sub_right_eq_self (fun x : Space => exp (-s⁻¹ * ‖x‖ ^ 2)), GaussianFourier.integral_rexp_neg_mul_sq_norm (inv_pos.2 h),
    show (Module.finrank ℝ Space / 2 : ℝ) = 1 + 1 / 2 by simp; norm_num, div_inv_eq_mul, rpow_add (by positivity), rpow_one, ← sqrt_eq_rpow]
  --> ⊢ (p32 (π * s))⁻¹ * (π * s * √(π * s)) = 1
  exact inv_mul_cancel₀ (p32_pos (by positivity)).ne'
lemma mulG {s g : ℝ} (hs : 0 < s) (hg : 0 ≤ g) (P B x : Space) : nd s P x * exp (-(g * ‖x - B‖ ^ 2)) =
    Kt g s (‖P - B‖ ^ 2) * nd (s / (1 + g * s)) ((1 + g * s)⁻¹ • (P + (g * s) • B)) x := by
  have h : 0 < 1 + g * s := by positivity
  have h1 := p32_pos (one_div_pos.2 h)
  --> h1 : 0 < p32 (1 / (1 + g * s))
  have h2 : 0 < p32 (π * s) := p32_pos (by positivity)
  simp only [nd, ndr, Kt]
  --> ⊢ rexp (-(‖x - P‖ ^ 2 / s)) / p32 (π * s) * rexp (-(g * ‖x - B‖ ^ 2)) = p32 (1 / (1 + g * s)) * rexp (-(g * (1 / (1 + g * s)) * ‖P - B‖ ^ 2)) * (rexp (-(‖x - (1 + g * s)⁻¹ • (P + (g * s) • B)‖ ^ 2 / (s / (1 + g * s)))) / p32 (π * (s / (1 + g * s))))
  rw [show π * (s / (1 + g * s)) = 1 / (1 + g * s) * (π * s) by ring, p32_mul (one_div_pos.2 h).le, div_mul_eq_mul_div,
    ← mul_div_assoc, mul_assoc (p32 _), mul_div_mul_left _ _ h1.ne', ← exp_add, ← exp_add]
  --> ⊢ rexp (-(‖x - P‖ ^ 2 / s) + -(g * ‖x - B‖ ^ 2)) / p32 (π * s) = rexp (-… + -…) / p32 (π * s)
  congr 2
  --> ⊢ -(‖x - P‖ ^ 2 / s) + -(g * ‖x - B‖ ^ 2) = … + …
  simp only [nsq, PiLp.sub_apply, PiLp.add_apply, PiLp.smul_apply, smul_eq_mul]; field_simp; ring
lemma int_nd_exp {s g : ℝ} (hs : 0 < s) (hg : 0 ≤ g) (P B : Space) : ∫ x, nd s P x * exp (-(g * ‖x - B‖ ^ 2)) = Kt g s (‖P - B‖ ^ 2) := by
  simp only [mulG hs hg, integral_const_mul]; /-> ⊢ Kt g s (‖P - B‖ ^ 2) * ∫ (a : Space), nd (s / (1 + g * s)) ((1 + g * s)⁻¹ • (P + (g * s) • B)) a = Kt g s (‖P - B‖ ^ 2) -/ rw [int_nd (by positivity), mul_one]
lemma DM0 (d k) : DM d k 0 = d 0 * k 0 * Kt (k 1) (d 1) (DT d k) := rfl
lemma DM1 (d k) : DM d k 1 = d 1 / (1 + k 1 * d 1) := rfl
lemma DM_pos {d k : ℕ → ℝ} (h : 0 < d 1) (l : 0 ≤ k 1) : 0 < DM d k 1 := by rw [DM1]; /-> ⊢ 0 < d 1 / (1 + k 1 * d 1) -/ positivity
lemma DS_pos {k : ℕ → ℝ} (h : 0 < k 1) : 0 < DS k 1 := one_div_pos.2 h
lemma CV_pos {d : ℕ → ℝ} {g} (h : 0 < d 1) (l : 0 ≤ g) : 0 ≤ CV d g 1 := by show 0 ≤ g / (1 + g * d 1); positivity
lemma den_mul {d k : ℕ → ℝ} (h : 0 < d 1) (l : 0 ≤ k 1) (x) : den (DM d k) x = den d x * gau k x := by
  have : pt (DM d k) = (1 + k 1 * d 1)⁻¹ • (pt d + (k 1 * d 1) • pt k) := by
    ext i; /-> i : Fin 3  ⊢ (pt (DM d k)).ofLp i = ((1 + k 1 * d 1)⁻¹ • (pt d + (k 1 * d 1) • pt k)).ofLp i -/ fin_cases i <;> simp [pt, DM, Numerics.dmul] <;> ring
  rw [den, den, gau, mul_mul_mul_comm, mulG h l, DM0, DM1, this, DT_eq]; /-> ⊢ d 0 * k 0 * Kt (k 1) (d 1) (‖pt d - pt k‖ ^ 2) * nd (d 1 / (1 + k 1 * d 1)) ((1 + k 1 * d 1)⁻¹ • (pt d + (k 1 * d 1) • pt k)) x = d 0 * k 0 * (Kt (k 1) (d 1) (‖pt d - pt k‖ ^ 2) * nd (d 1 / (1 + k 1 * d 1)) ((1 + k 1 * d 1)⁻¹ • (pt d + (k 1 * d 1) • pt k)) x) -/ ring
lemma den_DS {k : ℕ → ℝ} (h : 0 < k 1) (x) : den (DS k) x = gau k x := by
  show k 0 * p32 (π / k 1) * nd (1 / k 1) (pt k) x = _
  --> ⊢ k 0 * p32 (π / k 1) * nd (1 / k 1) (pt k) x = gau k x
  have : 0 < p32 (π / k 1) := p32_pos (by positivity)
  rw [nd_eq, gau, mul_one_div, one_div, inv_inv]; /-> ⊢ k 0 * p32 (π / k 1) * ((p32 (π / k 1))⁻¹ * rexp (-(k 1 * ‖x - pt k‖ ^ 2))) = k 0 * rexp (-(k 1 * ‖x - pt k‖ ^ 2)) -/ field_simp
lemma int_den {d : ℕ → ℝ} (h : 0 < d 1) : ∫ x, den d x = d 0 := by simp [den, integral_const_mul, int_nd h]
lemma den_dec {d : ℕ → ℝ} (h : 0 < d 1) : Dec (den d) := (nd_dec h _).cmul _
lemma gau_tmp {k : ℕ → ℝ} (h : 0 ≤ k 1) : Tmp (gau k) := (Tmp.const _).mul (tmp_gauss h (by fun_prop))
lemma int_den_gau {d k : ℕ → ℝ} (h : 0 < d 1) (l : 0 ≤ k 1) : ∫ x, den d x * gau k x = DM d k 0 := by
  simp only [← den_mul h l]; /-> ⊢ ∫ (x : Space), den (DM d k) x = DM d k 0 -/ exact int_den (DM_pos h l)
lemma gau_CV (d g y) : gau (CV d g) y = d 0 * Kt g (d 1) (‖y - pt d‖ ^ 2) := by
  show d 0 * p32 (1 / (1 + g * d 1)) * exp (-(g / (1 + g * d 1) * ‖y - pt d‖ ^ 2)) = _
  --> ⊢ d 0 * p32 (1 / (1 + g * d 1)) * rexp (-(g / (1 + g * d 1) * ‖y - pt d‖ ^ 2)) = d 0 * Kt g (d 1) (‖y - pt d‖ ^ 2)
  simp only [Kt, mul_one_div, mul_assoc]
lemma int_conv {d : ℕ → ℝ} {g} (h : 0 < d 1) (l : 0 ≤ g) (y) : ∫ x, den d x * exp (-(g * ‖x - y‖ ^ 2)) = gau (CV d g) y := by
  simp only [den, mul_assoc, integral_const_mul, int_nd_exp h l, gau_CV, norm_sub_rev y]
lemma Kt_conv {g s t : ℝ} (hg : 0 ≤ g) (hs : 0 ≤ s) (ht : 0 ≤ t) (r) : p32 (1 / (1 + g * s)) * Kt (g / (1 + g * s)) t r = Kt g (s + t) r := by
  simp only [Kt]; rw [← mul_assoc, ← p32_mul (by positivity)]
  --> ⊢ p32 (1 / (1 + g * s) * (1 / (1 + g / (1 + g * s) * t))) * rexp (-(g / (1 + g * s) * (1 / (1 + g / (1 + g * s) * t)) * r)) = p32 (1 / (1 + g * (s + t))) * rexp (-(g * (1 / (1 + g * (s + t))) * r))
  congr 2 <;> field_simp <;> ring
lemma int2_gauss {d e : ℕ → ℝ} {g} (h : 0 < d 1) (k : 0 < e 1) (l : 0 ≤ g) :
    HasInt (fun z : Space × Space => den d z.1 * den e z.2 * exp (-(g * ‖z.1 - z.2‖ ^ 2))) (d 0 * e 0 * Kt g (d 1 + e 1) (DT d e)) := by
  have i := (((den_dec h).tens (den_dec k)).mul (tmp_gauss l (u := fun z : Space × Space => z.1 - z.2) (by fun_prop))).int2
  --> i : Integrable (fun x => den d x.1 * den e x.2 * rexp (-(g * ‖x.1 - x.2‖ ^ 2))) volume
  refine ⟨i, (integral_prod_symm _ i).trans ?_⟩
  --> ⊢ ∫ (y : Space) (x : Space), den d (x, y).1 * den e (x, y).2 * rexp (-(g * ‖(x, y).1 - (x, y).2‖ ^ 2)) = d 0 * e 0 * Kt g (d 1 + e 1) (DT d e)
  simp only [mul_comm (den d _) (den e _), mul_assoc (den e _), integral_const_mul, int_conv h l]
  --> ⊢ ∫ (y : Space), den e y * gau (CV d g) y = d 0 * e 0 * Kt g (d 1 + e 1) (DT d e)
  rw [int_den_gau k (CV_pos h l), DM0, ← Kt_conv l h.le k.le, DT_eq, DT_eq, norm_sub_rev]
  --> ⊢ e 0 * CV d g 0 * Kt (CV d g 1) (e 1) (‖pt (CV d g) - pt e‖ ^ 2) = d 0 * e 0 * (p32 (1 / (1 + g * d 1)) * Kt (g / (1 + g * d 1)) (e 1) (‖pt d - pt e‖ ^ 2))
  show e 0 * (d 0 * p32 (1 / (1 + g * d 1))) * Kt (g / (1 + g * d 1)) _ (‖pt d - pt e‖ ^ 2) = _
  --> ⊢ e 0 * (d 0 * p32 (1 / (1 + g * d 1))) * … = d 0 * e 0 * (p32 (1 / (1 + g * d 1)) * Kt (g / (1 + g * d 1)) (e 1) (‖pt d - pt e‖ ^ 2))
  ring
lemma ndr_Kt {t a : ℝ} (ht : 0 < t) (ha : 0 ≤ a) {s} (hs : 0 ≤ s) (r) : (p32 (π * t))⁻¹ * Kt (a / t) s r = ndr (t + a * s) (a * r) := by
  have h1 : 0 < p32 (1 / (1 + a / t * s)) := p32_pos (by positivity)
  simp only [Kt, ndr]
  --> ⊢ (p32 (π * t))⁻¹ * (p32 (1 / (1 + a / t * s)) * rexp (-(a / t * (1 / (1 + a / t * s)) * r))) = rexp (-(a * r / (t + a * s))) / p32 (π * (t + a * s))
  rw [show π * t = 1 / (1 + a / t * s) * (π * (t + a * s)) by field_simp, p32_mul (by positivity), ← div_eq_inv_mul, mul_div_mul_left _ _ h1.ne']
  --> ⊢ … / p32 (π * (t + a * s)) = …
  congr 3; /-> ⊢ a / t * (1 / (1 + a / t * s)) * r = a * r / (t + a * s) -/ field_simp
lemma conv_nd {s t : ℝ} (hs : 0 < s) (ht : 0 < t) (κ : ℝ) (P C : Space) :
    HasInt (fun x => nd s P x * ndr t (‖κ • x - C‖ ^ 2)) (ndr (t + κ ^ 2 * s) (‖κ • P - C‖ ^ 2)) := by
  suffices h : ∫ x, nd s P x * ndr t (‖κ • x - C‖ ^ 2) = _ from ⟨.of_integral_ne_zero (h.trans_ne (ndr_pos (by positivity : 0 < t + κ ^ 2 * s) (‖κ • P - C‖ ^ 2)).ne'), h⟩
  --> ⊢ ∫ (x : Space), nd s P x * ndr t (‖κ • x - C‖ ^ 2) = ndr (t + κ ^ 2 * s) (‖κ • P - C‖ ^ 2)
  by_cases h : κ = 0
  --> h : κ = 0
  · simp [h, integral_mul_const, int_nd hs]
  --> h : ¬κ = 0
  have k (x : Space) : ‖κ • x - C‖ ^ 2 = κ ^ 2 * ‖x - κ⁻¹ • C‖ ^ 2 := by
    rw [← sq_abs κ, ← mul_pow, ← norm_eq_abs, ← norm_smul, smul_sub, smul_inv_smul₀ h]
  simp only [k]
  --> ⊢ ∫ (x : Space), nd s P x * ndr t (κ ^ 2 * ‖x - κ⁻¹ • C‖ ^ 2) = ndr (t + κ ^ 2 * s) (κ ^ 2 * ‖P - κ⁻¹ • C‖ ^ 2)
  rw [← ndr_Kt ht (sq_nonneg κ) hs.le, ← int_nd_exp hs (by positivity), ← integral_const_mul]
  --> ⊢ … = ∫ (a : Space), (p32 (π * t))⁻¹ * (nd s P a * rexp (-(κ ^ 2 / t * ‖a - κ⁻¹ • C‖ ^ 2)))
  congr 1; ext x; rw [ndr, mul_div_right_comm]; /-> x : Space  ⊢ nd s P x * (rexp (-(κ ^ 2 / t * ‖x - κ⁻¹ • C‖ ^ 2)) / p32 (π * t)) = (p32 (π * t))⁻¹ * (nd s P x * rexp (-(κ ^ 2 / t * ‖x - κ⁻¹ • C‖ ^ 2))) -/ ring

lemma pd_rad {H : ℝ → ℝ} {H' : ℝ} {P x : Space} (h : HasDerivAt H H' (‖x - P‖ ^ 2)) (k) :
    DifferentiableAt ℝ (fun x : Space => H (‖x - P‖ ^ 2)) x ∧ pd k (fun x => H (‖x - P‖ ^ 2)) x = H' * (2 * (x k - P k)) := by
  have := h.comp_hasFDerivAt x ((hasFDerivAt_id x).sub_const P).norm_sq
  --> this : HasFDerivAt (H ∘ fun x => ‖id x - P‖ ^ 2) (H' • 2 • (innerSL ℝ) (id x - P) ∘SL ContinuousLinearMap.id ℝ Space) x
  refine ⟨this.differentiableAt, (congrArg (fun L => L (EuclideanSpace.single k 1)) this.fderiv).trans ?_⟩
  --> ⊢ (H' • 2 • (innerSL ℝ) (id x - P) ∘SL ContinuousLinearMap.id ℝ Space) (EuclideanSpace.single k 1) = H' * (2 * (x.ofLp k - P.ofLp k))
  simp [EuclideanSpace.inner_single_right]
lemma pd_mul {f g : Space → ℝ} {x} (hf : DifferentiableAt ℝ f x) (hg : DifferentiableAt ℝ g x) (k) :
    pd k (fun x => f x * g x) x = f x * pd k g x + g x * pd k f x := by simp [pd, fderiv_fun_mul hf hg]
lemma ibp_rad {H H' : ℝ → ℝ} (P : Space) (h : ∀ u, 0 ≤ u → HasDerivAt H (H' u) u) (t : Tmp fun x : Space => H (‖x - P‖ ^ 2))
    (t' : Tmp fun x : Space => H' (‖x - P‖ ^ 2)) (f : DD) :
    HasInt (fun x => ∑ k, pd k f.1 x * (H (‖x - P‖ ^ 2) * (x k - P k)) + f.1 x * (3 * H (‖x - P‖ ^ 2) + 2 * ‖x - P‖ ^ 2 * H' (‖x - P‖ ^ 2))) 0 := by
  have key (k : Fin 3) : HasInt (fun x => pd k f.1 x * (H (‖x - P‖ ^ 2) * (x k - P k)) + f.1 x * (H (‖x - P‖ ^ 2) + (x k - P k) * (H' (‖x - P‖ ^ 2) * (2 * (x k - P k))))) 0 := by
    have c (x : Space) : HasFDerivAt (fun x : Space => x k - P k) (EuclideanSpace.proj k : Space →L[ℝ] ℝ) x := (EuclideanSpace.proj k : Space →L[ℝ] ℝ).hasFDerivAt.sub_const _
    have r (x : Space) := pd_rad (P := P) (x := x) (h _ (sq_nonneg _)) k
    --> r : ∀ (x : Space), DifferentiableAt ℝ (fun x => H (‖x - P‖ ^ 2)) x ∧ pd k (fun x => H (‖x - P‖ ^ 2)) x = H' (‖x - P‖ ^ 2) * (2 * (x.ofLp k - P.ofLp k))
    have e : pd k (fun x => H (‖x - P‖ ^ 2) * (x k - P k)) = fun x => H (‖x - P‖ ^ 2) + (x k - P k) * (H' (‖x - P‖ ^ 2) * (2 * (x k - P k))) := by
      ext x; rw [pd_mul (r x).1 (c x).differentiableAt, (r x).2, pd, (c x).fderiv]; /-> x : Space  ⊢ H (‖x - P‖ ^ 2) * (EuclideanSpace.proj k) (EuclideanSpace.single k 1) + … = H (‖x - P‖ ^ 2) + (x.ofLp k - P.ofLp k) * (H' (‖x - P‖ ^ 2) * (2 * (x.ofLp k - P.ofLp k))) -/ simp
    have t1 := t.mul (tmp_coord k (P k))
    --> t1 : Tmp fun x => H (‖x - P‖ ^ 2) * (x.ofLp k - P.ofLp k)
    have t2 := t.add ((tmp_coord k (P k)).mul (t'.mul ((Tmp.const 2).mul (tmp_coord k (P k)))))
    --> t2 : Tmp fun x => H (‖x - P‖ ^ 2) + (x.ofLp k - P.ofLp k) * (H' (‖x - P‖ ^ 2) * (2 * (x.ofLp k - P.ofLp k)))
    have := ibp (g := fun x => H (‖x - P‖ ^ 2) * (x k - P k)) k (ddiff f) (fun x => (r x).1.mul (c x).differentiableAt) (ddec f) (dpd f k) t1 (e ▸ t2)
    --> this : ∫ (x : Space), ↑f x * pd k (fun x => H (‖x - P‖ ^ 2) * (x.ofLp k - P.ofLp k)) x = -∫ (x : Space), pd k (↑f) x * (H (‖x - P‖ ^ 2) * (x.ofLp k - P.ofLp k))
    rw [e] at this
    --> this : ∫ (x : Space), ↑f x * (fun x => H (‖x - P‖ ^ 2) + (x.ofLp k - P.ofLp k) * (H' (‖x - P‖ ^ 2) * (2 * (x.ofLp k - P.ofLp k)))) x = …
    exact (HasInt.add ⟨((dpd f k).mul t1).int, rfl⟩ ⟨((ddec f).mul t2).int, this⟩).congr (fun _ => rfl) (by ring)
  refine (HasInt.sum univ fun k _ => key k).congr (fun x => ?_) (by simp)
  --> x : Space
  --> ⊢ … = ∑ i, (pd i (↑f) x * (H (‖x - P‖ ^ 2) * (x.ofLp i - P.ofLp i)) + ↑f x * (H (‖x - P‖ ^ 2) + (x.ofLp i - P.ofLp i) * (H' (‖x - P‖ ^ 2) * (2 * (x.ofLp i - P.ofLp i)))))
  simp only [Fin.sum_univ_three, nsq, PiLp.sub_apply]; ring
lemma ndr_deriv (s u : ℝ) : HasDerivAt (ndr s) (ndr s u * -(1 / s)) u := by
  refine ((((hasDerivAt_id u).div_const s).neg.exp).div_const (p32 (π * s))).congr_deriv ?_
  --> ⊢ rexp ((-fun x => id x / s) u) * -(1 / s) / p32 (π * s) = ndr s u * -(1 / s)
  simp [ndr]; /-> ⊢ -(rexp (-(u / s)) * s⁻¹) / p32 (π * s) = -(rexp (-(u / s)) / p32 (π * s) * s⁻¹) -/ ring
lemma nd_mem {s} (h : 0 < s) (P) : nd s P ∈ DD := by
  refine ⟨?_, nd_dec h P, fun k => ?_⟩
  --> ⊢ ContDiff ℝ (↑⊤) (nd s P)
  · exact (((contDiff_id.sub contDiff_const).norm_sq ℝ).div_const s).neg.exp.div_const _
  --> k : Fin 3  ⊢ Dec (pd k (nd s P))
  · unfold nd; rw [funext fun x => (pd_rad (P := P) (x := x) (ndr_deriv s _) k).2]
    --> ⊢ Dec fun x => ndr s (‖x - P‖ ^ 2) * -(1 / s) * (2 * (x.ofLp k - P.ofLp k))
    exact ((nd_dec h P).mul (Tmp.const _)).mul ((Tmp.const 2).mul (tmp_coord _ _))
def ndD (s : ℝ) (P : Space) : DD := if h : 0 < s then ⟨nd s P, nd_mem h P⟩ else 0
lemma ndD_val {s} (h : 0 < s) (P) : (ndD s P).1 = nd s P := by simp [ndD, h]
def dn (d : ℕ → ℝ) : DD := d 0 • ndD (d 1) (pt d)
lemma dn_val {d : ℕ → ℝ} (h : 0 < d 1) (x) : (dn d).1 x = den d x := by simp [dn, den, ndD_val h]
def gn (k : ℕ → ℝ) : DD := dn (DS k)
lemma gn_val {k : ℕ → ℝ} (h : 0 < k 1) (x) : (gn k).1 x = gau k x := by rw [gn, dn_val (DS_pos h), den_DS h]
lemma ndr_ds {s} (h : 0 < s) (r) : HasDerivAt (fun s => ndr s r) (-kinr s r / 2) s := by
  have h1 : 0 < π * s := by positivity
  have a := (hasDerivAt_id' s).const_mul π
  --> a : HasDerivAt (fun y => π * y) (π * 1) s
  refine ((((hasDerivAt_const s r).fun_div (hasDerivAt_id' s) h.ne').fun_neg.exp).fun_div (a.fun_mul (a.sqrt h1.ne')) (p32_pos h1).ne').congr_deriv ?_
  --> ⊢ (rexp (-(r / s)) * -((0 * s - r * 1) / s ^ 2) * (π * s * √(π * s)) - rexp (-(r / s)) * (π * 1 * √(π * s) + π * s * (π * 1 / (2 * √(π * s))))) / (π * s * √(π * s)) ^ 2 = -kinr s r / 2
  simp only [kinr, ndr, p32]
  --> ⊢ … = -(rexp (-(r / s)) / (π * s * √(π * s)) * (3 / s - 2 * r / s ^ 2)) / 2
  have h2 := sqrt_pos.2 h1
  --> h2 : 0 < √(π * s)
  have h3 : π = √(π * s) ^ 2 / s := by rw [sq_sqrt h1.le]; /-> ⊢ π = π * s / s -/ field_simp
  generalize √(π * s) = w at *; rw [h3]; field_simp; /-> w : ℝ;  h2 : 0 < w;  h3 : π = w ^ 2 / s  ⊢ -((s * 0 - r) * 2) - s * (2 + 1) = -(s * 3 - r * 2) -/ ring
lemma heat {s} (h : 0 < s) (P) (f : DD) : HasDerivAt (fun s => ip (ndD s P) f) (-kin (ndD s P) f / 2) s := by
  have b (t r : ℝ) (ht : s / 2 < t) (hr : 0 ≤ r) : |kinr t r| ≤ 3 / (p32 (π * (s / 2)) * (s / 2)) := by
    have t0 : 0 < t := by linarith
    have e : kinr t r = (3 - 2 * (r / t)) / exp (r / t) / (p32 (π * t) * t) := by simp only [kinr, ndr, exp_neg]; /-> ⊢ (rexp (r / t))⁻¹ / p32 (π * t) * (3 / t - 2 * r / t ^ 2) = … -/ field_simp
    have := div_nonneg hr t0.le
    --> this : 0 ≤ r / t
    rw [e, abs_div, abs_of_pos (mul_pos (p32_pos (by positivity)) t0)]; unfold p32; gcongr
    --> ⊢ |(3 - 2 * (r / t)) / rexp (r / t)| ≤ 3
    rw [abs_div, abs_exp, div_le_iff₀ (exp_pos _), abs_le]; /-> ⊢ -(3 * rexp (r / t)) ≤ 3 - 2 * (r / t) ∧ 3 - 2 * (r / t) ≤ 3 * rexp (r / t) -/ constructor <;> linarith [add_one_le_exp (r / t)]
  have hc := (ddec f).1
  --> hc : Continuous ↑f
  have d := (hasDerivAt_integral_of_dominated_loc_of_deriv_le (μ := volume) (F := fun s x => nd s P x * f.1 x) (F' := fun s x => -kinr s (‖x - P‖ ^ 2) / 2 * f.1 x)
    (bound := fun x => 3 / (p32 (π * (s / 2)) * (s / 2)) / 2 * |f.1 x|) (Ioi_mem_nhds (half_lt_self h))
    (.of_forall fun _ => Continuous.aestronglyMeasurable (by unfold nd ndr; fun_prop)) ((nd_dec h P).mul2 (ddec f)).int
    (Continuous.aestronglyMeasurable (by unfold kinr ndr; /-> ⊢ Continuous fun x => -(rexp (-(‖x - P‖ ^ 2 / s)) / p32 (π * s) * (3 / s - 2 * ‖x - P‖ ^ 2 / s ^ 2)) / 2 * ↑f x -/ fun_prop))
    (ae_of_all _ fun x t ht => by rw [norm_eq_abs, abs_mul, abs_div, abs_neg, abs_two]; gcongr ?_ / _ * _; /-> x : Space;  t : ℝ;  ht : t ∈ Set.Ioi (s / 2)  ⊢ |kinr t (‖x - P‖ ^ 2)| ≤ 3 / (p32 (π * (s / 2)) * (s / 2)) -/ exact b _ _ ht (sq_nonneg _))
    ((ddec f).abs.int.const_mul _) (ae_of_all _ fun x t ht => (ndr_ds ((half_pos h).trans ht) _).mul_const _))
  --> d : Integrable (fun x => -kinr s (‖x - P‖ ^ 2) / 2 * ↑f x) volume ∧ HasDerivAt (fun n => ∫ (a : Space), nd n P a * ↑f a) (∫ (a : Space), -kinr s (‖a - P‖ ^ 2) / 2 * ↑f a) s
  refine (d.2.congr_of_eventuallyEq ((lt_mem_nhds h).mono fun t ht => by simp only [ip_apply, ndD_val ht])).congr_deriv ?_
  --> ⊢ ∫ (a : Space), -kinr s (‖a - P‖ ^ 2) / 2 * ↑f a = -(kin (ndD s P)) f / 2
  have i := ibp_rad P (fun u _ => ndr_deriv s u) (nd_dec h P).tmp ((nd_dec h P).tmp.mul (Tmp.const _)) f
  --> i : HasInt (fun x => ∑ k, pd k (↑f) x * (ndr s (‖x - P‖ ^ 2) * (x.ofLp k - P.ofLp k)) + ↑f x * (3 * ndr s (‖x - P‖ ^ 2) + 2 * ‖x - P‖ ^ 2 * (ndr s (‖x - P‖ ^ 2) * -(1 / s)))) 0
  have k := HasInt.sum univ fun k _ => (⟨((dpd (ndD s P) k).mul2 (dpd f k)).int, rfl⟩ : HasInt _ _)
  --> k : HasInt (fun x => ∑ i, pd i (↑(ndD s P)) x * pd i (↑f) x) (∑ i, ∫ (x : Space), pd i (↑(ndD s P)) x * pd i (↑f) x)
  refine (((i.cmul (-1 / (2 * s))).add (k.cmul (-1 / 4))).congr (fun x => ?_) (by rw [kin_apply]; ring)).2
  --> x : Space
  --> ⊢ -kinr s (‖x - P‖ ^ 2) / 2 * ↑f x = -1 / (2 * s) * (∑ k, pd k (↑f) x * (ndr s (‖x - P‖ ^ 2) * (x.ofLp k - P.ofLp k)) + ↑f x * (3 * ndr s (‖x - P‖ ^ 2) + 2 * ‖x - P‖ ^ 2 * (ndr s (‖x - P‖ ^ 2) * -(1 / s)))) + -1 / 4 * ∑ i, pd i (↑(ndD s P)) x * pd i (↑f) x
  have (k : Fin 3) : pd k (nd s P) x = _ := (pd_rad (P := P) (x := x) (ndr_deriv s _) k).2
  --> this : ∀ (k : Fin 3), pd k (nd s P) x = ndr s (‖x - P‖ ^ 2) * -(1 / s) * (2 * (x.ofLp k - P.ofLp k))
  simp only [ndD_val h, this, Fin.sum_univ_three, kinr]; field_simp; /-> ⊢ -(ndr s (‖x - P‖ ^ 2) * (3 * s - ‖x - P‖ ^ 2 * 2) * ↑f x * 4) = ndr s (‖x - P‖ ^ 2) * (-((s * (pd 0 (↑f) x * (x.ofLp 0 - P.ofLp 0) + pd 1 (↑f) x * (x.ofLp 1 - P.ofLp 1) + pd 2 (↑f) x * (x.ofLp 2 - P.ofLp 2)) + ↑f x * (3 * s + -(‖x - P‖ ^ 2 * 2))) * 4) + -(s * 2 ^ 2 * (-(pd 0 (↑f) x * (x.ofLp 0 - P.ofLp 0)) + -(pd 1 (↑f) x * (x.ofLp 1 - P.ofLp 1)) + -(pd 2 (↑f) x * (x.ofLp 2 - P.ofLp 2))))) -/ ring
lemma ip_nd {s t} (hs : 0 < s) (ht : 0 < t) (P Q) : ip (ndD s P) (ndD t Q) = ndr (s + t) (‖P - Q‖ ^ 2) := by
  simpa [ip_apply, ndD_val, hs, ht, add_comm, nd] using (conv_nd hs ht 1 P Q).2
lemma kin_nd {s t} (hs : 0 < s) (ht : 0 < t) (P Q) : kin (ndD s P) (ndD t Q) = kinr (s + t) (‖P - Q‖ ^ 2) := by
  have := (heat hs P (ndD t Q)).unique (((ndr_ds (add_pos hs ht) (‖P - Q‖ ^ 2)).comp_add_const s t).congr_of_eventuallyEq ((lt_mem_nhds hs).mono fun u hu => ip_nd hu ht P Q))
  --> this : -(kin (ndD s P)) (ndD t Q) / 2 = -kinr (s + t) (‖P - Q‖ ^ 2) / 2
  linarith
lemma ip_dn {d e : ℕ → ℝ} (h : 0 < d 1) (k : 0 < e 1) : ip (dn d) (dn e) = d 0 * e 0 * ndr (d 1 + e 1) (DT d e) := by
  simp [dn, ip_nd h k, DT_eq]; /-> ⊢ e 0 * (d 0 * ndr (d 1 + e 1) (‖pt d - pt e‖ ^ 2)) = d 0 * e 0 * ndr (d 1 + e 1) (‖pt d - pt e‖ ^ 2) -/ ring
lemma kin_dn {d e : ℕ → ℝ} (h : 0 < d 1) (k : 0 < e 1) : kin (dn d) (dn e) = d 0 * e 0 * kinr (d 1 + e 1) (DT d e) := by
  simp [dn, kin_nd h k, DT_eq]; /-> ⊢ e 0 * (d 0 * kinr (d 1 + e 1) (‖pt d - pt e‖ ^ 2)) = d 0 * e 0 * kinr (d 1 + e 1) (‖pt d - pt e‖ ^ 2) -/ ring

def Cl (s r : ℝ) : ℝ := 2 / √π * ∫ v in (0:ℝ)..(√s)⁻¹, exp (-r * v ^ 2)
lemma Cl_ds {s} (h : 0 < s) (r) : HasDerivAt (fun s => Cl s r) (-(π * ndr s r)) s := by
  have h2 := sqrt_pos.2 h
  --> h2 : 0 < √s
  have c : Continuous fun v : ℝ => exp (-r * v ^ 2) := by fun_prop
  refine (((c.integral_hasStrictDerivAt 0 _).hasDerivAt.comp s ((hasDerivAt_sqrt h.ne').inv h2.ne')).const_mul (2 / √π)).congr_deriv ?_
  --> ⊢ 2 / √π * (rexp (-r * (fun x => √x)⁻¹ s ^ 2) * (-(1 / (2 * √s)) / √s ^ 2)) = -(π * ndr s r)
  simp only [ndr, p32, Pi.inv_apply, inv_pow, sq_sqrt h.le, sqrt_mul pi_pos.le, neg_mul, ← div_eq_mul_inv]; /-> ⊢ 2 / √π * (rexp (-r / s) * (-(1 / (2 * √s)) / s)) = -(π * (rexp (-(r / s)) / (π * s * (√π * √s)))) -/ field_simp
lemma Cl_top (r) : Tendsto (fun s => Cl s r) atTop (𝓝 0) := by
  have c : Continuous fun v : ℝ => exp (-r * v ^ 2) := by fun_prop
  simpa [Cl] using ((c.integral_hasStrictDerivAt 0 0).hasDerivAt.continuousAt.tendsto.comp tendsto_sqrt_atTop.inv_tendsto_atTop).const_mul (2 / √π)
lemma Cl_int {s} (h : 0 < s) (r) : IntegrableOn (fun t => π * ndr (t + s) r) (Set.Ioi 0) ∧ ∫ t in Set.Ioi 0, π * ndr (t + s) r = Cl s r := by
  have d (t : ℝ) (ht : t ∈ Set.Ici 0) : HasDerivAt (fun t => -Cl (t + s) r) (π * ndr (t + s) r) t :=
    ((Cl_ds (add_pos_of_nonneg_of_pos ht h) r).comp_add_const t s).neg.congr_deriv (neg_neg _)
  have p (t : ℝ) (ht : t ∈ Set.Ioi 0) := (mul_pos pi_pos (ndr_pos (add_pos ht h) r)).le
  --> p : ∀ t ∈ Set.Ioi 0, 0 ≤ π * ndr (t + s) r
  have l := ((Cl_top r).comp (tendsto_atTop_add_const_right _ s tendsto_id)).neg
  --> l : Tendsto (fun x => -((fun s => Cl s r) ∘ fun x => id x + s) x) atTop (𝓝 (-0))
  exact ⟨integrableOn_Ioi_deriv_of_nonneg' d p l, (integral_Ioi_of_hasDerivAt_of_nonneg' d p l).trans (by simp)⟩
lemma Cl_nonneg (s r) : 0 ≤ Cl s r := mul_nonneg (by positivity) (intervalIntegral.integral_nonneg (by positivity) fun _ _ => (exp_pos _).le)
lemma conv_Cl {s t : ℝ} (hs : 0 < s) (ht : 0 < t) (κ : ℝ) (P C : Space) :
    HasInt (fun x => nd s P x * Cl t (‖κ • x - C‖ ^ 2)) (Cl (t + κ ^ 2 * s) (‖κ • P - C‖ ^ 2)) := by
  have k (u : ℝ) (hu : u ∈ Set.Ioi 0) : HasInt (fun x => nd s P x * (π * ndr (u + t) (‖κ • x - C‖ ^ 2))) (π * ndr (u + (t + κ ^ 2 * s)) (‖κ • P - C‖ ^ 2)) :=
    ((conv_nd hs (add_pos hu ht) κ P C).cmul π).congr (fun _ => by ring) (by rw [add_assoc])
  have c := Cl_int (by positivity : 0 < t + κ ^ 2 * s) (‖κ • P - C‖ ^ 2)
  --> c : IntegrableOn (fun t_1 => π * ndr (t_1 + (t + κ ^ 2 * s)) (‖κ • P - C‖ ^ 2)) (Set.Ioi 0) volume ∧ ∫ (t_1 : ℝ) in Set.Ioi 0, π * ndr (t_1 + (t + κ ^ 2 * s)) (‖κ • P - C‖ ^ 2) = Cl (t + κ ^ 2 * s) (‖κ • P - C‖ ^ 2)
  have i : Integrable (Function.uncurry fun (u : ℝ) (x : Space) => nd s P x * (π * ndr (u + t) (‖κ • x - C‖ ^ 2))) ((volume.restrict (Set.Ioi 0)).prod volume) := by
    refine (integrable_prod_iff (Measurable.aestronglyMeasurable (by unfold nd ndr p32; fun_prop))).2 ⟨ae_restrict_of_forall_mem measurableSet_Ioi fun u hu => (k u hu).1, c.1.congr_fun (fun u hu => ?_) measurableSet_Ioi⟩
    --> u : ℝ;  hu : u ∈ Set.Ioi 0
    --> ⊢ (fun t_1 => π * ndr (t_1 + (t + κ ^ 2 * s)) (‖κ • P - C‖ ^ 2)) u = ∫ (y : Space), ‖Function.uncurry (fun u x => …) (u, y)‖
    refine (k u hu).2.symm.trans (integral_congr_ae (ae_of_all _ fun x => (norm_of_nonneg ?_).symm))
    --> x : Space  ⊢ 0 ≤ (fun x => nd s P x * (π * ndr (u + t) (‖κ • x - C‖ ^ 2))) x
    exact (mul_pos (ndr_pos hs _) (mul_pos pi_pos (ndr_pos (add_pos hu ht) _))).le
  refine HasInt.congr ⟨i.integral_prod_right, (integral_integral_swap i).symm⟩ (fun x => ?_) ?_
  --> x : Space
  --> ⊢ nd s P x * Cl t (‖κ • x - C‖ ^ 2) = ∫ (x_1 : ℝ) in Set.Ioi 0, Function.uncurry (fun u x => nd s P x * (π * ndr (u + t) (‖κ • x - C‖ ^ 2))) (x_1, x)
  · rw [← (Cl_int ht _).2, ← integral_const_mul]; /-> ⊢ ∫ (a : ℝ) in Set.Ioi 0, nd s P x * (π * ndr (a + t) (‖κ • x - C‖ ^ 2)) = … -/ rfl
  --> ⊢ Cl (t + κ ^ 2 * s) (‖κ • P - C‖ ^ 2) = ∫ (x : ℝ) in Set.Ioi 0, ∫ (y : Space), nd s P y * (π * ndr (x + t) (‖κ • y - C‖ ^ 2))
  · rw [← c.2]; /-> ⊢ ∫ (t_1 : ℝ) in Set.Ioi 0, π * ndr (t_1 + (t + κ ^ 2 * s)) (‖κ • P - C‖ ^ 2) = … -/ exact setIntegral_congr_fun measurableSet_Ioi fun u hu => (k u hu).2.symm
lemma Cl_tail {r} (hr : 0 < r) (s) : 1 / √r - Cl s r = 2 / √π * ∫ v in Set.Ioi (√s)⁻¹, exp (-r * v ^ 2) := by
  have i := integrable_exp_neg_mul_sq hr
  --> i : Integrable (fun x => rexp (-r * x ^ 2)) volume
  have := intervalIntegral.integral_interval_add_Ioi (a := 0) (b := (√s)⁻¹) i.integrableOn i.integrableOn
  --> this : (∫ (x : ℝ) in 0..(√s)⁻¹, rexp (-r * x ^ 2)) + ∫ (x : ℝ) in Set.Ioi (√s)⁻¹, rexp (-r * x ^ 2) ∂volume = ∫ (x : ℝ) in Set.Ioi 0, rexp (-r * x ^ 2) ∂volume
  rw [sub_eq_iff_eq_add', Cl, ← mul_add, this, integral_gaussian_Ioi, sqrt_div pi_pos.le]; /-> ⊢ 1 / √r = 2 / √π * (√π / √r / 2) -/ field_simp
lemma Cl_far {s r} (hs : 0 < s) (hr : 0 < r) : Cl s r ≤ 1 / √r ∧ 1 / √r - Cl s r ≤ 2 / √π * (exp (-(r / s)) * √s / r) := by
  have h2 := sqrt_pos.2 hs
  --> h2 : 0 < √s
  rw [← sub_nonneg (b := Cl s r), Cl_tail hr]
  --> ⊢ 0 ≤ 2 / √π * ∫ (v : ℝ) in Set.Ioi (√s)⁻¹, rexp (-r * v ^ 2) ∧ 2 / √π * ∫ (v : ℝ) in Set.Ioi (√s)⁻¹, rexp (-r * v ^ 2) ≤ 2 / √π * (rexp (-(r / s)) * √s / r)
  refine ⟨by positivity, mul_le_mul_of_nonneg_left ?_ (by positivity)⟩
  --> ⊢ ∫ (v : ℝ) in Set.Ioi (√s)⁻¹, rexp (-r * v ^ 2) ≤ rexp (-(r / s)) * √s / r
  have n : -(r * (√s)⁻¹) < 0 := neg_neg_of_pos (by positivity)
  refine (setIntegral_mono_on (integrable_exp_neg_mul_sq hr).integrableOn (integrableOn_exp_mul_Ioi n _) measurableSet_Ioi fun v hv => ?_).trans ?_
  --> v : ℝ;  hv : v ∈ Set.Ioi (√s)⁻¹  ⊢ rexp (-r * v ^ 2) ≤ rexp (-(r * (√s)⁻¹) * v)
  · have := (inv_pos.2 h2).trans hv
    --> this : 0 < v
    rw [exp_le_exp]; /-> ⊢ -r * v ^ 2 ≤ -(r * (√s)⁻¹) * v -/ nlinarith [mul_pos (mul_pos hr this) (sub_pos.2 (Set.mem_Ioi.1 hv))]
  --> ⊢ ∫ (x : ℝ) in Set.Ioi (√s)⁻¹, rexp (-(r * (√s)⁻¹) * x) ≤ rexp (-(r / s)) * √s / r
  · rw [integral_exp_mul_Ioi n, neg_mul, mul_assoc, ← mul_inv, mul_self_sqrt hs.le, ← div_eq_mul_inv r s]; apply le_of_eq; /-> ⊢ -rexp (-(r / s)) / -(r * (√s)⁻¹) = rexp (-(r / s)) * √s / r -/ field_simp
def coul (d e : ℕ → ℝ) : ℝ := d 0 * e 0 * Cl (d 1 + e 1) (DT d e)
lemma coul_comm (d e) : coul d e = coul e d := by rw [coul, coul, DT_eq, DT_eq, norm_sub_rev, add_comm, mul_comm (d 0)]
lemma Cl_cont (s) : Continuous (Cl s) := continuous_const.mul (intervalIntegral.continuous_parametric_intervalIntegral_of_continuous' (by fun_prop) _ _)
lemma int2_coul {d e : ℕ → ℝ} (h : 0 < d 1) (k : 0 < e 1) :
    HasInt (fun z : Space × Space => den d z.1 * den e z.2 * (1 / ‖z.1 - z.2‖)) (coul d e) := by
  have D := (den_dec h).tens (den_dec k)
  --> D : Dec fun z => den d z.1 * den e z.2
  have i := adm2_coul _ D
  --> i : Integrable (fun x => den d x.1 * den e x.2 * (fun z => 1 / ‖z.1 - z.2‖) x) volume
  refine ⟨i, ?_⟩
  --> ⊢ ∫ (x : Space × Space), (fun z => den d z.1 * den e z.2 * (1 / ‖z.1 - z.2‖)) x = coul d e
  obtain ⟨t, -, ht, tt⟩ := exists_seq_strictAnti_tendsto (0:ℝ)
  --> t : ℕ → ℝ;  ht : ∀ (n : ℕ), 0 < t n;  tt : Tendsto t atTop (𝓝 0)
  have far (n) {z : Space × Space} (hz : z.1 ≠ z.2) := Cl_far (ht n) (pow_pos (norm_pos_iff.2 (sub_ne_zero.2 hz)) 2)
  --> far : ∀ (n : ℕ) {z : Space × Space}, z.1 ≠ z.2 → Cl (t n) (‖z.1 - z.2‖ ^ 2) ≤ 1 / √(‖z.1 - z.2‖ ^ 2) ∧ 1 / √(‖z.1 - z.2‖ ^ 2) - Cl (t n) (‖z.1 - z.2‖ ^ 2) ≤ 2 / √π * (rexp (-(‖z.1 - z.2‖ ^ 2 / t n)) * √(t n) / ‖z.1 - z.2‖ ^ 2)
  simp only [sqrt_sq (norm_nonneg _)] at far
  --> far : ∀ (n : ℕ) {z : Space × Space}, z.1 ≠ z.2 → Cl (t n) (‖z.1 - z.2‖ ^ 2) ≤ 1 / ‖z.1 - z.2‖ ∧ 1 / ‖z.1 - z.2‖ - Cl (t n) (‖z.1 - z.2‖ ^ 2) ≤ …
  have m (n) : AEStronglyMeasurable (fun z : Space × Space => den d z.1 * den e z.2 * Cl (t n) (‖z.1 - z.2‖ ^ 2)) :=
    (D.1.mul ((Cl_cont _).comp (by fun_prop))).aestronglyMeasurable
  have b (n) : ∀ᵐ z : Space × Space, ‖den d z.1 * den e z.2 * Cl (t n) (‖z.1 - z.2‖ ^ 2)‖ ≤ ‖den d z.1 * den e z.2 * (1 / ‖z.1 - z.2‖)‖ :=
    ae_ne2.mono fun z hz => by
      --> n : ℕ;  z : Space × Space;  hz : z.1 ≠ z.2
      --> ⊢ ‖den d z.1 * den e z.2 * Cl (t n) (‖z.1 - z.2‖ ^ 2)‖ ≤ ‖den d z.1 * den e z.2 * (1 / ‖z.1 - z.2‖)‖
      rw [norm_mul, norm_mul _ (1 / _)]; gcongr _ * ?_; /-> ⊢ ‖Cl (t n) (‖z.1 - z.2‖ ^ 2)‖ ≤ ‖1 / ‖z.1 - z.2‖‖ -/ exact abs_le_abs_of_nonneg (Cl_nonneg _ _) (far n hz).1
  refine tendsto_nhds_unique (tendsto_integral_of_dominated_convergence _ m i.norm b (ae_ne2.mono fun z hz => Tendsto.const_mul _ ?_)) ?_
  --> z : Space × Space;  hz : z.1 ≠ z.2
  --> ⊢ Tendsto (fun n => Cl (t n) (‖z.1 - z.2‖ ^ 2)) atTop (𝓝 (1 / ‖z.1 - z.2‖))
  · have : Tendsto (fun n => 1 / ‖z.1 - z.2‖ - 2 / √π * (1 * √(t n) / ‖z.1 - z.2‖ ^ 2)) atTop (𝓝 (1 / ‖z.1 - z.2‖)) := by
      simpa using ((tt.sqrt.div_const (‖z.1 - z.2‖ ^ 2)).const_mul (2 / √π)).const_sub (1 / ‖z.1 - z.2‖)
    refine tendsto_of_tendsto_of_tendsto_of_le_of_le this tendsto_const_nhds (fun n => sub_le_comm.1 ((far n hz).2.trans ?_)) fun n => (far n hz).1
    --> n : ℕ
    --> ⊢ 2 / √π * (rexp (-(‖z.1 - z.2‖ ^ 2 / t n)) * √(t n) / ‖z.1 - z.2‖ ^ 2) ≤ 2 / √π * (1 * √(t n) / ‖z.1 - z.2‖ ^ 2)
    have := ht n
    --> this : 0 < t n
    gcongr; rw [exp_le_one_iff, neg_nonpos]; /-> ⊢ 0 ≤ ‖z.1 - z.2‖ ^ 2 / t n -/ positivity
  --> ⊢ Tendsto (fun n => ∫ (a : Space × Space), den d a.1 * den e a.2 * Cl (t n) (‖a.1 - a.2‖ ^ 2)) atTop (𝓝 (coul d e))
  · have := ((Cl_ds (add_pos h k) (DT d e)).continuousAt.tendsto.comp (by simpa using tt.add_const (d 1 + e 1))).const_mul (d 0 * e 0)
    --> this : Tendsto (fun x => d 0 * e 0 * ((fun s => Cl s (DT d e)) ∘ fun x => t x + (d 1 + e 1)) x) atTop (𝓝 (d 0 * e 0 * Cl (d 1 + e 1) (DT d e)))
    refine this.congr fun n => Eq.symm ((integral_prod_symm _ (i.mono (m n) (b n))).trans ?_)
    --> n : ℕ
    --> ⊢ ∫ (y : Space) (x : Space), den d (x, y).1 * den e (x, y).2 * Cl (t n) (‖(x, y).1 - (x, y).2‖ ^ 2) = d 0 * e 0 * ((fun s => Cl s (DT d e)) ∘ fun x => t x + (d 1 + e 1)) n
    have a (y) := (conv_Cl h (ht n) 1 (pt d) y).cmul (d 0 * den e y)
    --> a : ∀ (y : Space), HasInt (fun x => d 0 * den e y * (nd (d 1) (pt d) x * Cl (t n) (‖1 • x - y‖ ^ 2))) (d 0 * den e y * Cl (t n + 1 ^ 2 * d 1) (‖1 • pt d - y‖ ^ 2))
    refine (((conv_Cl k (add_pos (ht n) h) 1 (pt e) (pt d)).cmul (d 0 * e 0)).congr (fun y => ((a y).congr (fun x => ?_) ?_).2) ?_).2
    --> y x : Space  ⊢ … = d 0 * den e y * (nd (d 1) (pt d) x * Cl (t n) (‖1 • x - y‖ ^ 2))
    · simp only [den, one_smul]; /-> ⊢ d 0 * nd (d 1) (pt d) x * (e 0 * nd (e 1) (pt e) y) * Cl (t n) (‖x - y‖ ^ 2) = d 0 * (e 0 * nd (e 1) (pt e) y) * (nd (d 1) (pt d) x * Cl (t n) (‖x - y‖ ^ 2)) -/ ring
    --> y : Space
    --> ⊢ d 0 * e 0 * (nd (e 1) (pt e) y * Cl (t n + d 1) (‖1 • y - pt d‖ ^ 2)) = d 0 * den e y * Cl (t n + 1 ^ 2 * d 1) (‖1 • pt d - y‖ ^ 2)
    · simp only [den, one_smul, one_pow, one_mul, norm_sub_rev y]; /-> ⊢ d 0 * e 0 * (nd (e 1) (pt e) y * Cl (t n + d 1) (‖pt d - y‖ ^ 2)) = d 0 * (e 0 * nd (e 1) (pt e) y) * Cl (t n + d 1) (‖pt d - y‖ ^ 2) -/ ring
    --> ⊢ … = d 0 * e 0 * Cl (t n + d 1 + 1 ^ 2 * e 1) (‖1 • pt e - pt d‖ ^ 2)
    · simp [DT_eq, add_assoc, norm_sub_rev (pt d)]

lemma Cl_boys {s} (h : 0 < s) (r) : Cl s r = 2 / √π * Numerics.boys 0 (r / s) / √s := by
  have := intervalIntegral.smul_integral_comp_mul_left (a := 0) (b := 1) (fun v => exp (-r * v ^ 2)) (√s)⁻¹
  rw [mul_zero, mul_one] at this
  rw [Cl, ← this, Numerics.boys, smul_eq_mul, mul_div_assoc, inv_mul_eq_div]; congr 3; ext v
  rw [pow_zero, one_mul, mul_pow, inv_pow, sq_sqrt h.le]; congr 1; ring
def CN (d : ℕ → ℝ) : ℝ := Numerics.cnorm (d 0) (d 1)
def FC (d e : ℕ → ℝ) : ℝ := Numerics.fcoul (d 0) (d 1) (d 2) (d 3) (d 4) (e 0) (e 1) (e 2) (e 3) (e 4)
lemma CN_nonneg (d) : 0 ≤ CN d := by unfold CN Numerics.cnorm; /-> ⊢ 0 ≤ |d 0| / √√(d 1) -/ positivity
lemma CN_ge {d e : ℕ → ℝ} (h : 0 < d 1) (k : 0 < e 1) : |d 0 * e 0| * (2 / √π / √(d 1 + e 1)) ≤ CN d * CN e := by
  simp only [CN, Numerics.cnorm]
  --> ⊢ |d 0 * e 0| * (2 / √π / √(d 1 + e 1)) ≤ |d 0| / √√(d 1) * (|e 0| / √√(e 1))
  rw [div_mul_div_comm, ← abs_mul, div_eq_mul_one_div |_|]; gcongr _ * ?_
  --> ⊢ 2 / √π / √(d 1 + e 1) ≤ 1 / (√√(d 1) * √√(e 1))
  rw [div_div, div_le_div_iff₀ (by positivity) (by positivity)]
  --> ⊢ 2 * (√√(d 1) * √√(e 1)) ≤ 1 * (√π * √(d 1 + e 1))
  apply le_of_pow_le_pow_left₀ two_ne_zero (by positivity)
  --> ⊢ (2 * (√√(d 1) * √√(e 1))) ^ 2 ≤ (1 * (√π * √(d 1 + e 1))) ^ 2
  simp only [mul_pow, sq_sqrt (sqrt_nonneg _), sq_sqrt pi_pos.le, sq_sqrt (add_pos h k).le]
  --> ⊢ 2 ^ 2 * (√(d 1) * √(e 1)) ≤ 1 ^ 2 * (π * (d 1 + e 1))
  nlinarith [sq_nonneg (√(d 1) - √(e 1)), sq_sqrt h.le, sq_sqrt k.le, two_le_pi]
lemma coul_le {d e : ℕ → ℝ} (h : 0 < d 1) (k : 0 < e 1) : |coul d e| ≤ CN d * CN e := by
  refine le_trans ?_ (CN_ge h k)
  --> ⊢ |coul d e| ≤ |d 0 * e 0| * (2 / √π / √(d 1 + e 1))
  rw [coul, abs_mul, abs_of_nonneg (Cl_nonneg _ _), Cl, div_eq_mul_inv _ (√(d 1 + e 1))]; gcongr _ * (_ * ?_)
  --> ⊢ ∫ (v : ℝ) in 0..(√(d 1 + e 1))⁻¹, rexp (-DT d e * v ^ 2) ≤ (√(d 1 + e 1))⁻¹
  refine (intervalIntegral.integral_mono_on (g := fun _ => 1) (by positivity) (Continuous.intervalIntegrable (by fun_prop) _ _) (by simp) fun v _ => ?_).trans (by simp)
  --> v : ℝ;  x✝ : v ∈ Set.Icc 0 (√(d 1 + e 1))⁻¹  ⊢ rexp (-DT d e * v ^ 2) ≤ 1
  rw [exp_le_one_iff, neg_mul, neg_nonpos, DT_eq]; /-> ⊢ 0 ≤ ‖pt d - pt e‖ ^ 2 * v ^ 2 -/ positivity
lemma find_ok (x : ℝ) : ∀ d lo, Numerics.node lo ≤ x → x < Numerics.node (lo + 2 ^ d) →
    Numerics.node (Numerics.find x d lo) ≤ x ∧ x < Numerics.node (Numerics.find x d lo + 1)
  | 0, lo, a, b => by rw [Numerics.find]; /-> ⊢ Numerics.node (if 0 = 0 then lo else Numerics.find x (0 - 1) (if x < Numerics.node (lo + Numerics.pw2 (0 - 1)) then lo else lo + Numerics.pw2 (0 - 1))) ≤ x ∧ x < Numerics.node ((if 0 = 0 then lo else Numerics.find x (0 - 1) (if x < Numerics.node (lo + Numerics.pw2 (0 - 1)) then lo else lo + Numerics.pw2 (0 - 1))) + 1) -/ exact ⟨a, b⟩
  | d + 1, lo, a, b => by
    --> ⊢ Numerics.node (Numerics.find x (d + 1) lo) ≤ x ∧ x < Numerics.node (Numerics.find x (d + 1) lo + 1)
    rw [Numerics.find, if_neg d.succ_ne_zero, Nat.add_sub_cancel]
    --> ⊢ Numerics.node (Numerics.find x d (if x < Numerics.node (lo + Numerics.pw2 d) then lo else lo + Numerics.pw2 d)) ≤ x ∧ x < Numerics.node (Numerics.find x d (if x < Numerics.node (lo + Numerics.pw2 d) then lo else lo + Numerics.pw2 d) + 1)
    split_ifs with h
    --> h : x < Numerics.node (lo + Numerics.pw2 d)
    --> ⊢ Numerics.node (Numerics.find x d lo) ≤ x ∧ x < Numerics.node (Numerics.find x d lo + 1)
    · exact find_ok x d _ a h
    --> h : ¬x < Numerics.node (lo + Numerics.pw2 d)
    --> ⊢ Numerics.node (Numerics.find x d (lo + Numerics.pw2 d)) ≤ x ∧ x < Numerics.node (Numerics.find x d (lo + Numerics.pw2 d) + 1)
    · exact find_ok x d _ (not_lt.1 h) (by convert b using 2; simp only [Numerics.pw2]; /-> ⊢ lo + 2 ^ d + 2 ^ d = lo + 2 ^ (d + 1) -/ ring)
lemma fboys_ok {x} (a : 0 ≤ x) (b : x < Numerics.node 4096) : |Numerics.fboys x - 2 / √π * Numerics.boys 0 x| ≤ 2 / √π * 1e-14 := by
  obtain ⟨h1, h2⟩ := find_ok x 12 0 (by simpa [Numerics.node]) b
  --> h1 : Numerics.node (Numerics.find x 12 0) ≤ x;  h2 : x < Numerics.node (Numerics.find x 12 0 + 1)
  simp only [Numerics.fboys]; generalize Numerics.find x 12 0 = i at *
  --> i : ℕ;  h1 : Numerics.node i ≤ x;  h2 : x < Numerics.node (i + 1)
  --> ⊢ |Numerics.tay i 0 + (Numerics.node i - x) * (Numerics.tay i 1 + (Numerics.node i - x) * (Numerics.tay i 2 + (Numerics.node i - x) * (Numerics.tay i 3 + (Numerics.node i - x) * (Numerics.tay i 4 + (Numerics.node i - x) * Numerics.tay i 5)))) - 2 / √π * Numerics.boys 0 x| ≤ 2 / √π * 1e-14
  have h0 : 0 ≤ Numerics.node i := by unfold Numerics.node; /-> ⊢ 0 ≤ ↑i / 128 -/ positivity
  have hd : |Numerics.node i - x| ≤ 1 / 128 := by simp only [Numerics.node] at *; push_cast at h2; rw [abs_le]; /-> b : x < ↑4096 / 128;  h1 : ↑i / 128 ≤ x;  h0 : 0 ≤ ↑i / 128;  h2 : x < (↑i + 1) / 128  ⊢ -(1 / 128) ≤ ↑i / 128 - x ∧ ↑i / 128 - x ≤ 1 / 128 -/ constructor <;> linarith
  have : |Numerics.boys 0 x - ∑ k ∈ range 6, (Numerics.node i - x) ^ k / k.factorial * Numerics.boys k (Numerics.node i)| ≤ 1e-14 * |1 - 0| := by
    simp only [Numerics.boys, ← intervalIntegral.integral_const_mul]
    rw [← intervalIntegral.integral_finsetSum fun _ _ => Continuous.intervalIntegrable (by fun_prop) _ _,
      ← intervalIntegral.integral_sub (Continuous.intervalIntegrable (by fun_prop) _ _) (Continuous.intervalIntegrable (by fun_prop) _ _), ← norm_eq_abs]
    refine intervalIntegral.norm_integral_le_of_norm_le_const fun t ht => ?_
    --> t : ℝ;  ht : t ∈ Set.uIoc 0 1
    --> ⊢ ‖t ^ (2 * 0) * rexp (-x * t ^ 2) - ∑ i_1 ∈ range 6, … * (t ^ (2 * i_1) * rexp (-Numerics.node i * t ^ 2))‖ ≤ 1e-14
    rw [Set.uIoc_of_le zero_le_one] at ht
    --> ht : t ∈ Set.Ioc 0 1
    have hy : |(Numerics.node i - x) * t ^ 2| ≤ 1 / 128 := by
      rw [abs_mul, abs_sq]; /-> ⊢ |Numerics.node i - x| * t ^ 2 ≤ 1 / 128 -/ exact (mul_le_of_le_one_right (abs_nonneg _) (pow_le_one₀ ht.1.le ht.2)).trans hd
    have e := Real.exp_bound (hy.trans (by norm_num)) (n := 6) (by norm_num)
    --> e : |rexp ((Numerics.node i - x) * t ^ 2) - ∑ m ∈ range 6, ((Numerics.node i - x) * t ^ 2) ^ m / ↑m.factorial| ≤ |(Numerics.node i - x) * t ^ 2| ^ 6 * (↑(Nat.succ 6) / (↑(Nat.factorial 6) * ↑6))
    have e1 : |exp (-Numerics.node i * t ^ 2)| ≤ 1 := by rw [abs_exp, exp_le_one_iff, neg_mul, neg_nonpos]; /-> ⊢ 0 ≤ Numerics.node i * t ^ 2 -/ positivity
    refine le_trans (le_of_eq ?_) ((mul_le_of_le_one_left (abs_nonneg _) e1).trans (e.trans ?_))
    --> ⊢ … = |rexp (-Numerics.node i * t ^ 2)| * |rexp ((Numerics.node i - x) * t ^ 2) - ∑ m ∈ range 6, ((Numerics.node i - x) * t ^ 2) ^ m / ↑m.factorial|
    · rw [← abs_mul, mul_sub, mul_sum, ← exp_add, norm_eq_abs]; congr 2
      --> ⊢ t ^ (2 * 0) * rexp (-x * t ^ 2) = rexp (-Numerics.node i * t ^ 2 + (Numerics.node i - x) * t ^ 2)
      · rw [pow_zero, one_mul]; congr 1; /-> ⊢ -x * t ^ 2 = -Numerics.node i * t ^ 2 + (Numerics.node i - x) * t ^ 2 -/ ring
      --> ⊢ … = ∑ i_1 ∈ range 6, rexp (-Numerics.node i * t ^ 2) * (((Numerics.node i - x) * t ^ 2) ^ i_1 / ↑i_1.factorial)
      · exact sum_congr rfl fun k _ => by rw [mul_pow, pow_mul]; /-> k : ℕ;  x✝ : k ∈ range 6  ⊢ (Numerics.node i - x) ^ k / ↑k.factorial * ((t ^ 2) ^ k * rexp (-Numerics.node i * t ^ 2)) = rexp (-Numerics.node i * t ^ 2) * ((Numerics.node i - x) ^ k * (t ^ 2) ^ k / ↑k.factorial) -/ ring
    --> ⊢ |(Numerics.node i - x) * t ^ 2| ^ 6 * (↑(Nat.succ 6) / (↑(Nat.factorial 6) * ↑6)) ≤ 1e-14
    · grw [hy]; /-> ⊢ (1 / 128) ^ 6 * (↑(Nat.succ 6) / (↑(Nat.factorial 6) * ↑6)) ≤ 1e-14 -/ norm_num [Nat.factorial]
  rw [sub_zero, abs_one, mul_one, abs_sub_comm] at this
  --> this : |… - Numerics.boys 0 x| ≤ 1e-14
  refine le_trans (le_of_eq ?_) (mul_le_mul_of_nonneg_left this (by positivity))
  --> ⊢ … = 2 / √π * |∑ k ∈ range 6, (Numerics.node i - x) ^ k / ↑k.factorial * Numerics.boys k (Numerics.node i) - Numerics.boys 0 x|
  rw [← abs_of_pos (by positivity : 0 < 2 / √π), ← abs_mul, abs_of_pos (by positivity : 0 < 2 / √π)]; congr 1
  --> ⊢ … = 2 / √π * (… - Numerics.boys 0 x)
  simp only [Numerics.tay, sum_range_succ, sum_range_zero]; ring
lemma FC_ok {d e : ℕ → ℝ} (h : 0 < d 1) (k : 0 < e 1) : |FC d e - coul d e| ≤ 1e-14 * (CN d * CN e) := by
  refine le_trans ?_ (mul_le_mul_of_nonneg_left (CN_ge h k) (by norm_num))
  --> ⊢ |FC d e - coul d e| ≤ 1e-14 * (|d 0 * e 0| * (2 / √π / √(d 1 + e 1)))
  have hs := add_pos h k
  --> hs : 0 < d 1 + e 1
  have hr : 0 ≤ DT d e := by rw [DT_eq]; /-> ⊢ 0 ≤ ‖pt d - pt e‖ ^ 2 -/ positivity
  show |Numerics.fcl (d 0 * e 0) (d 1 + e 1) (DT d e) - d 0 * e 0 * _| ≤ _
  --> ⊢ |Numerics.fcl (d 0 * e 0) (d 1 + e 1) (DT d e) - d 0 * e 0 * Cl (d 1 + e 1) (DT d e)| ≤ …
  generalize d 1 + e 1 = s at *; generalize DT d e = r at *; generalize d 0 * e 0 = m
  --> s : ℝ;  hs : 0 < s;  r : ℝ;  hr : 0 ≤ r;  m : ℝ
  --> ⊢ |Numerics.fcl m s r - m * Cl s r| ≤ 1e-14 * (|m| * (2 / √π / √s))
  have h2 := sqrt_pos.2 hs
  --> h2 : 0 < √s
  simp only [Numerics.fcl]; split_ifs with c
  --> c : r / s < Numerics.node 4096
  --> ⊢ |m * Numerics.fboys (r / s) / √s - m * Cl s r| ≤ 1e-14 * (|m| * (2 / √π / √s))
  · rw [Cl_boys hs, mul_div_assoc m, ← mul_sub, ← sub_div, abs_mul, abs_div, abs_of_pos h2]
    --> ⊢ |m| * (|Numerics.fboys (r / s) - 2 / √π * Numerics.boys 0 (r / s)| / √s) ≤ 1e-14 * (|m| * (2 / √π / √s))
    grw [fboys_ok (by positivity) c]; apply le_of_eq; /-> ⊢ |m| * (2 / √π * 1e-14 / √s) = 1e-14 * (|m| * (2 / √π / √s)) -/ ring
  --> c : ¬r / s < Numerics.node 4096  ⊢ |m / √r - m * Cl s r| ≤ 1e-14 * (|m| * (2 / √π / √s))
  · have c : 32 ≤ r / s := by norm_num [Numerics.node] at c; /-> c : 32 ≤ r / s -/ exact c
    have c' := (le_div_iff₀ hs).1 c
    --> c' : 32 * s ≤ r
    obtain ⟨a, b⟩ := Cl_far hs (by linarith : 0 < r)
    --> a : Cl s r ≤ 1 / √r;  b : 1 / √r - Cl s r ≤ 2 / √π * (rexp (-(r / s)) * √s / r)
    have e : exp (-(r / s)) ≤ 32e-14 := by
      have : 2.7 ^ 32 ≤ exp (r / s) := (pow_le_pow_left₀ (by norm_num) (by linarith [exp_one_gt_d9] : 2.7 ≤ exp 1) 32).trans (by simpa using c)
      rw [exp_neg]; /-> ⊢ (rexp (r / s))⁻¹ ≤ 32e-14 -/ exact (inv_anti₀ (by positivity) this).trans (by norm_num)
    rw [div_eq_mul_one_div m, ← mul_sub, abs_mul, abs_of_nonneg (sub_nonneg.2 a)]
    --> ⊢ |m| * (1 / √r - Cl s r) ≤ 1e-14 * (|m| * (2 / √π / √s))
    calc _ ≤ |m| * (2 / √π * (32e-14 * √s / (32 * √s ^ 2))) := by rw [sq_sqrt hs.le]; grw [b]; /-> ⊢ |m| * (2 / √π * (rexp (-(r / s)) * √s / r)) ≤ |m| * (2 / √π * (32e-14 * √s / (32 * s))) -/ gcongr
      _ = _ := by field_simp; /-> ⊢ |m| * 32e-14 = |m| * 32 * 1e-14 -/ ring
end partA2

section partA3
open Numerics (p32 Kt dst sel5 ndr kinr)
open scoped RealInnerProductSpace in
lemma kin_hilb : ∃ J : DD → PiLp 2 (fun _ : Fin 3 => Lp ℝ 2 (volume : Measure Space)), ∀ f g, ⟪J f, J g⟫ = 2 * kin f g := by
  have m (f : DD) (k) : MemLp (pd k f.1) 2 := (memLp_two_iff_integrable_sq (dpd f k).1.aestronglyMeasurable).2 (by simpa only [sq] using ((dpd f k).mul2 (dpd f k)).int)
  refine ⟨fun f => WithLp.toLp 2 fun k => (m f k).toLp, fun f g => ?_⟩
  --> f g : ↥DD
  --> ⊢ ⟪(fun f => WithLp.toLp 2 fun k => MemLp.toLp (pd k ↑f) ⋯) f, (fun f => WithLp.toLp 2 fun k => MemLp.toLp (pd k ↑f) ⋯) g⟫ = 2 * (kin f) g
  rw [kin_apply, mul_div_cancel₀ _ two_ne_zero, PiLp.inner_apply]
  --> ⊢ ∑ i, ⟪(… f).ofLp i, (… g).ofLp i⟫ = ∑ k, ∫ (x : Space), pd k (↑f) x * pd k (↑g) x
  refine sum_congr rfl fun k _ => integral_congr_ae ?_
  --> k : Fin 3;  x✝ : k ∈ univ
  --> ⊢ (fun a => ⟪↑↑(… k) a, ↑↑(… k) a⟫) =ᵐ[volume] fun x => pd k (↑f) x * pd k (↑g) x
  filter_upwards [(m f k).coeFn_toLp, (m g k).coeFn_toLp] with x a b
  --> x : Space;  a : ↑↑(MemLp.toLp (pd k ↑f) ⋯) x = pd k (↑f) x
  --> b : ↑↑(MemLp.toLp (pd k ↑g) ⋯) x = pd k (↑g) x
  --> ⊢ ⟪↑↑(MemLp.toLp (pd k ↑f) ⋯) x, ↑↑(MemLp.toLp (pd k ↑g) ⋯) x⟫ = pd k (↑f) x * pd k (↑g) x
  simp [a, b, mul_comm]
open scoped RealInnerProductSpace in
lemma sob_aux {H : Type} [NormedAddCommGroup H] [InnerProductSpace ℝ H] [CompleteSpace H] (J : DD → H) (hJ : ∀ f g, ⟪J f, J g⟫ = 2 * kin f g)
    {ι} (S : Finset ι) (c s : ι → ℝ) (P : ι → Space) (hs : ∀ n ∈ S, 0 < s n) (f : DD) :
    2 * ∑ n ∈ S, c n * ip (ndD (s n) (P n)) f ≤ kin f f + ∑ n ∈ S, c n * ∑ m ∈ S, c m * (Cl (s n + s m) (‖P n - P m‖ ^ 2) / (2 * π)) := by
  have kc {s} (h : 0 < s) : ContinuousAt (fun s => kinr s 0) s :=
    (ndr_ds h 0).continuousAt.mul (by fun_prop (disch := positivity))
  have co {s} (h : 0 < s) (P) : ContinuousAt (fun s => J (ndD s P)) s := by
    have a := (kc (add_pos h h)).tendsto
    --> a : Tendsto (fun s => kinr s 0) (𝓝 (s + s)) (𝓝 (kinr (s + s) 0))
    have := (((a.comp (tendsto_id.add tendsto_id)).const_mul 2).sub (((a.comp (tendsto_id.add_const s)).const_mul 2).const_mul 2)).add_const (2 * kinr (s + s) 0) |>.sqrt
    --> this : Tendsto (fun x => √(2 * ((fun s => kinr s 0) ∘ fun x => id x + id x) x - 2 * (2 * ((fun s => kinr s 0) ∘ fun x => id x + s) x) + 2 * kinr (s + s) 0)) (𝓝 s) (𝓝 √(2 * kinr (s + s) 0 - 2 * (2 * kinr (s + s) 0) + 2 * kinr (s + s) 0))
    rw [show ∀ x : ℝ, 2 * x - 2 * (2 * x) + 2 * x = 0 from fun x => by ring, sqrt_zero] at this
    --> this : Tendsto … (𝓝 s) (𝓝 0)
    refine tendsto_iff_norm_sub_tendsto_zero.2 (this.congr' ((lt_mem_nhds h).mono fun t ht => ?_))
    --> t : ℝ;  ht : 0 < t
    --> ⊢ √(2 * ((fun s => kinr s 0) ∘ fun x => id x + id x) t - 2 * (2 * ((fun s => kinr s 0) ∘ fun x => id x + s) t) + 2 * kinr (s + s) 0) = (fun e => ‖J (ndD e P) - (fun s => J (ndD s P)) s‖) t
    dsimp only
    --> ⊢ … = ‖J (ndD t P) - J (ndD s P)‖
    rw [norm_eq_sqrt_real_inner, real_inner_sub_sub_self, hJ, hJ, hJ]; /-> ⊢ … = √(2 * (kin (ndD t P)) (ndD t P) - 2 * (2 * (kin (ndD t P)) (ndD s P)) + 2 * (kin (ndD s P)) (ndD s P)) -/ simp [kin_nd, h, ht]
  have pos {s T t : ℝ} (h : 0 < s) (hT : 0 < T) (ht : t ∈ Set.uIcc s (s + T)) : 0 < t := (lt_min h (add_pos h hT)).trans_le ht.1
  let I (s : ℝ) (P : Space) (T : ℝ) : H := ∫ t in s..s + T, J (ndD t P)
  have ftc {s T} (h : 0 < s) (hT : 0 < T) (P) (v : H) (F : ℝ → ℝ) (hF : ∀ t, 0 < t → HasDerivAt F ⟪v, J (ndD t P)⟫ t) : ⟪v, I s P T⟫ = F (s + T) - F s := by
    have k : ContinuousOn (fun t => J (ndD t P)) (Set.uIcc s (s + T)) := fun t ht => (co (pos h hT ht) P).continuousWithinAt
    refine ((innerSL ℝ v).intervalIntegral_comp_comm k.intervalIntegrable).symm.trans ?_
    --> ⊢ ∫ (x : ℝ) in s..s + T, ((innerSL ℝ) v) (J (ndD x P)) = F (s + T) - F s
    exact intervalIntegral.integral_eq_sub_of_hasDerivAt (fun t ht => hF t (pos h hT ht)) (continuousOn_const.inner k).intervalIntegrable
  have i1 {s T} (h : 0 < s) (hT : 0 < T) (P) (g : DD) : ⟪I s P T, J g⟫ = 4 * (ip (ndD s P) g - ip (ndD (s + T) P) g) := by
    rw [real_inner_comm, ftc h hT P _ (fun t => -4 * ip (ndD t P) g) fun t ht => ((heat ht P g).const_mul (-4)).congr_deriv (by rw [hJ, kin_comm]; ring)]; /-> ⊢ -4 * (ip (ndD (s + T) P)) g - -4 * (ip (ndD s P)) g = 4 * ((ip (ndD s P)) g - (ip (ndD (s + T) P)) g) -/ ring
  have i2 {s u T} (h : 0 < s) (hu : 0 < u) (hT : 0 < T) (P Q) : ⟪I s P T, I u Q T⟫ =
      4 / π * (Cl (s + u) (‖P - Q‖ ^ 2) - 2 * Cl (s + u + T) (‖P - Q‖ ^ 2) + Cl (s + u + T + T) (‖P - Q‖ ^ 2)) := by
    rw [ftc hu hT Q _ (fun t => 4 / π * (Cl (s + T + t) (‖P - Q‖ ^ 2) - Cl (s + t) (‖P - Q‖ ^ 2))) fun t ht =>
      ((((Cl_ds (by positivity) _).comp_const_add (s + T) t).sub ((Cl_ds (by positivity) _).comp_const_add s t)).const_mul (4 / π)).congr_deriv
        (by rw [i1 h hT, ip_nd h ht, ip_nd (add_pos h hT) ht]; field_simp; /-> t : ℝ;  ht : 0 < t  ⊢ -ndr (s + T + t) (‖P - Q‖ ^ 2) - -ndr (s + t) (‖P - Q‖ ^ 2) = ndr (s + t) (‖P - Q‖ ^ 2) - ndr (s + T + t) (‖P - Q‖ ^ 2) -/ ring)]
    --> ⊢ 4 / π * (Cl (s + T + (u + T)) (‖P - Q‖ ^ 2) - Cl (s + (u + T)) (‖P - Q‖ ^ 2)) - 4 / π * (Cl (s + T + u) (‖P - Q‖ ^ 2) - Cl (s + u) (‖P - Q‖ ^ 2)) = …
    ring_nf
  have l0 (P) : Tendsto (fun t => ip (ndD t P) f) atTop (𝓝 0) := by
    have a : Tendsto (fun t => π * t) atTop atTop := tendsto_id.const_mul_atTop pi_pos
    refine squeeze_zero_norm' ((eventually_gt_atTop 0).mono fun t ht => ?_) ((a.atTop_mul_atTop₀ (tendsto_sqrt_atTop.comp a)).const_div_atTop (∫ x, |f.1 x|))
    --> t : ℝ;  ht : 0 < t
    --> ⊢ ‖(ip (ndD t P)) f‖ ≤ (∫ (x : Space), |↑f x|) / (π * t * ((fun x => √x) ∘ fun t => π * t) t)
    rw [ip_apply, ndD_val ht, ← integral_div]
    --> ⊢ ‖∫ (x : Space), nd t P x * ↑f x‖ ≤ ∫ (a : Space), |↑f a| / (π * t * ((fun x => √x) ∘ fun t => π * t) t)
    refine norm_integral_le_of_norm_le ((ddec f).abs.int.div_const _) (ae_of_all _ fun x => ?_)
    --> x : Space  ⊢ ‖nd t P x * ↑f x‖ ≤ |↑f x| / (π * t * ((fun x => √x) ∘ fun t => π * t) t)
    rw [norm_mul, nd, norm_of_nonneg (ndr_pos ht _).le, ndr, div_mul_eq_mul_div]
    --> ⊢ rexp (-(‖x - P‖ ^ 2 / t)) * ‖↑f x‖ / p32 (π * t) ≤ |↑f x| / (π * t * ((fun x => √x) ∘ fun t => π * t) t)
    exact div_le_div_of_nonneg_right (mul_le_of_le_one_left (norm_nonneg _) (by rw [exp_le_one_iff, neg_nonpos]; positivity)) (p32_pos (by positivity)).le
  have ta (a : ℝ) : Tendsto (fun T => a + T) atTop atTop := tendsto_atTop_add_const_left _ a tendsto_id
  have := le_of_tendsto_of_tendsto
    ((tendsto_finsetSum S fun n _ => (((l0 (P n)).comp (ta (s n))).const_sub (ip (ndD (s n) (P n)) f)).const_mul (c n)).const_mul 2)
    ((tendsto_finsetSum S fun n _ => (tendsto_finsetSum S fun m _ => ((((((Cl_top (‖P n - P m‖ ^ 2)).comp (ta (s n + s m))).const_mul 2).const_sub (Cl (s n + s m) (‖P n - P m‖ ^ 2))).add
      ((Cl_top (‖P n - P m‖ ^ 2)).comp ((ta (s n + s m)).atTop_add_atTop tendsto_id))).div_const (2 * π)).const_mul (c m)).const_mul (c n)).const_add (kin f f))
    ((eventually_gt_atTop 0).mono fun T hT => ?_)
  --> this : 2 * ∑ c_1 ∈ S, c c_1 * ((ip (ndD (s c_1) (P c_1))) f - 0) ≤ (kin f) f + ∑ c_1 ∈ S, c c_1 * ∑ c_2 ∈ S, c c_2 * ((Cl (s c_1 + s c_2) (‖P c_1 - P c_2‖ ^ 2) - 2 * 0 + 0) / (2 * π))
  · simpa using this
  --> T : ℝ;  hT : 0 < T
  --> ⊢ (fun x => 2 * ∑ c_1 ∈ S, c c_1 * ((ip (ndD (s c_1) (P c_1))) f - ((fun t => (ip (ndD t (P c_1))) f) ∘ fun T => s c_1 + T) x)) T ≤ (fun x => (kin f) f + ∑ c_1 ∈ S, c c_1 * ∑ c_2 ∈ S, c c_2 * ((Cl (s c_1 + s c_2) (‖P c_1 - P c_2‖ ^ 2) - 2 * ((fun s => Cl s (‖P c_1 - P c_2‖ ^ 2)) ∘ fun T => s c_1 + s c_2 + T) x + ((fun s => Cl s (‖P c_1 - P c_2‖ ^ 2)) ∘ fun x => s c_1 + s c_2 + x + id x) x) / (2 * π))) T
  set v := ∑ n ∈ S, c n • I (s n) (P n) T
  have q := real_inner_self_nonneg (x := (2⁻¹ : ℝ) • v - J f)
  --> q : 0 ≤ ⟪2⁻¹ • v - J f, 2⁻¹ • v - J f⟫
  rw [real_inner_sub_sub_self, hJ, real_inner_smul_left, real_inner_smul_left, real_inner_smul_right] at q
  --> q : 0 ≤ 2⁻¹ * (2⁻¹ * ⟪v, v⟫) - 2 * (2⁻¹ * ⟪v, J f⟫) + 2 * (kin f) f
  have q' : 2 * (⟪v, J f⟫ / 4) ≤ kin f f + ⟪v, v⟫ / 8 := by linarith
  beta_reduce
  --> ⊢ 2 * ∑ c_1 ∈ S, c c_1 * ((ip (ndD (s c_1) (P c_1))) f - … T) ≤ (kin f) f + ∑ c_1 ∈ S, c c_1 * ∑ c_2 ∈ S, c c_2 * ((… - 2 * … T + … T) / (2 * π))
  refine le_trans (le_of_eq ?_) (q'.trans_eq ?_) <;> congr 1
  --> ⊢ … = ⟪v, J f⟫ / 4
  · rw [sum_inner, sum_div]; /-> ⊢ … = ∑ i ∈ S, ⟪c i • I (s i) (P i) T, J f⟫ / 4 -/ exact sum_congr rfl fun n hn => by rw [real_inner_smul_left, i1 (hs n hn) hT, Function.comp_apply]; /-> n : ι;  hn : n ∈ S  ⊢ c n * ((ip (ndD (s n) (P n))) f - (ip (ndD (s n + T) (P n))) f) = c n * (4 * ((ip (ndD (s n) (P n))) f - (ip (ndD (s n + T) (P n))) f)) / 4 -/ ring
  --> ⊢ ⟪v, v⟫ / 8 = …
  · rw [sum_inner, sum_div]; refine sum_congr rfl fun n hn => ?_
    --> n : ι;  hn : n ∈ S
    --> ⊢ ⟪c n • I (s n) (P n) T, v⟫ / 8 = c n * ∑ c_1 ∈ S, c c_1 * ((Cl (s n + s c_1) (‖P n - P c_1‖ ^ 2) - 2 * ((fun s => Cl s (‖P n - P c_1‖ ^ 2)) ∘ fun T => s n + s c_1 + T) T + ((fun s => Cl s (‖P n - P c_1‖ ^ 2)) ∘ fun x => s n + s c_1 + x + id x) T) / (2 * π))
    rw [inner_sum, sum_div, mul_sum]; refine sum_congr rfl fun m hm => ?_
    --> m : ι;  hm : m ∈ S
    --> ⊢ ⟪c n • I (s n) (P n) T, c m • I (s m) (P m) T⟫ / 8 = c n * (c m * ((Cl (s n + s m) (‖P n - P m‖ ^ 2) - 2 * ((fun s => Cl s (‖P n - P m‖ ^ 2)) ∘ fun T => s n + s m + T) T + ((fun s => Cl s (‖P n - P m‖ ^ 2)) ∘ fun x => s n + s m + x + id x) T) / (2 * π)))
    rw [real_inner_smul_left, real_inner_smul_right, i2 (hs n hn) (hs m hm) hT]; simp only [Function.comp_apply, id]; /-> ⊢ c n * (c m * (4 / π * (Cl (s n + s m) (‖P n - P m‖ ^ 2) - 2 * Cl (s n + s m + T) (‖P n - P m‖ ^ 2) + Cl (s n + s m + T + T) (‖P n - P m‖ ^ 2)))) / 8 = c n * (c m * ((Cl (s n + s m) (‖P n - P m‖ ^ 2) - 2 * Cl (s n + s m + T) (‖P n - P m‖ ^ 2) + Cl (s n + s m + T + T) (‖P n - P m‖ ^ 2)) / (2 * π))) -/ ring
lemma sobolev {ι} (S : Finset ι) (c : ι → ℝ) (d : ι → ℕ → ℝ) (hs : ∀ n ∈ S, 0 < d n 1) (f : DD) :
    2 * ip (∑ n ∈ S, c n • dn (d n)) f ≤ kin f f + (∑ n ∈ S, c n * ∑ m ∈ S, c m * coul (d n) (d m)) / (2 * π) := by
  obtain ⟨J, hJ⟩ := kin_hilb
  --> J : ↥DD → PiLp 2 fun x => ↥(Lp ℝ 2 volume);  hJ : ∀ (f g : ↥DD), inner ℝ (J f) (J g) = 2 * (kin f) g
  refine le_trans (le_of_eq ?_) ((sob_aux J hJ S (fun n => c n * d n 0) (d · 1) (fun n => pt (d n)) hs f).trans_eq ?_)
  --> ⊢ 2 * (ip (∑ n ∈ S, c n • dn (d n))) f = 2 * ∑ n ∈ S, c n * d n 0 * (ip (ndD (d n 1) (pt (d n)))) f
  · simp [dn, mul_assoc]
  --> ⊢ (kin f) f + ∑ n ∈ S, c n * d n 0 * ∑ m ∈ S, c m * d m 0 * (Cl (d n 1 + d m 1) (‖pt (d n) - pt (d m)‖ ^ 2) / (2 * π)) = …
  · simp only [coul, DT_eq, mul_sum, sum_div]; congr 1; /-> ⊢ ∑ x ∈ S, ∑ i ∈ S, c x * d x 0 * (c i * d i 0 * (Cl (d x 1 + d i 1) (‖pt (d x) - pt (d i)‖ ^ 2) / (2 * π))) = ∑ x ∈ S, ∑ i ∈ S, c x * (c i * (d x 0 * d i 0 * Cl (d x 1 + d i 1) (‖pt (d x) - pt (d i)‖ ^ 2))) / (2 * π) -/ exact sum_congr rfl fun _ _ => sum_congr rfl fun _ _ => by ring

def gsq (f : DD) (x : Space) : ℝ := (∑ k, pd k f.1 x * pd k f.1 x) / 2
lemma gsq_nonneg (f x) : 0 ≤ gsq f x := div_nonneg (sum_nonneg fun _ _ => mul_self_nonneg _) zero_le_two
lemma gsq_dec (f) : Dec (gsq f) := (Dec.sum _ fun k _ => (dpd f k).mul2 (dpd f k)).mul (Tmp.const _)
lemma has_kin (f) : HasInt (gsq f) (kin f f) :=
  ⟨(gsq_dec f).int, by rw [kin_apply, ← integral_finsetSum _ fun k _ => ((dpd f k).mul2 (dpd f k)).int, ← integral_div]; /-> ⊢ ∫ (x : Space), gsq f x = ∫ (a : Space), (∑ i, pd i (↑f) a * pd i (↑f) a) / 2 -/ rfl⟩
lemma has_pot {v} (h : Adm v) (f g : DD) : HasInt (fun x => f.1 x * g.1 x * v x) (pot h f g) := ⟨h _ ((ddec f).mul2 (ddec g)), rfl⟩
lemma Dec.has {f : Space → ℝ} (h : Dec f) : HasInt f (∫ x, f x) := ⟨h.int, rfl⟩
lemma gsr {H H' : ℝ → ℝ} {g V : Space → ℝ} (P : Space) (h : ∀ u, 0 ≤ u → HasDerivAt H (H' u) u) (t : Tmp fun x : Space => H (‖x - P‖ ^ 2))
    (t' : Tmp fun x : Space => H' (‖x - P‖ ^ 2)) (hg : Tmp g) (g0 : ∀ x, 0 < g x) (hV : Tmp V)
    (k : ∀ x, 2 * V x ≤ 3 * H (‖x - P‖ ^ 2) + 2 * ‖x - P‖ ^ 2 * H' (‖x - P‖ ^ 2) - ‖x - P‖ ^ 2 * H (‖x - P‖ ^ 2) ^ 2 / g x) (f : DD) :
    ∫ x, f.1 x * f.1 x * V x ≤ ∫ x, gsq f x * g x := by
  have e (k) : pd k (fun x => f.1 x * f.1 x) = fun x => f.1 x * pd k f.1 x + f.1 x * pd k f.1 x := funext fun x => pd_mul (ddiff f x) (ddiff f x) k
  have i := ibp_rad P h t t' ⟨fun x => f.1 x * f.1 x, (dsm f).mul (dsm f), (ddec f).mul2 (ddec f), fun k => by
    --> k : Fin 3  ⊢ Dec (pd k fun x => ↑f x * ↑f x)
    rw [e]; /-> ⊢ Dec fun x => ↑f x * pd k (↑f) x + ↑f x * pd k (↑f) x -/ exact ((ddec f).mul2 (dpd f k)).add ((ddec f).mul2 (dpd f k))⟩
  --> i : HasInt (fun x => ∑ k, pd k (↑⟨fun x => ↑f x * ↑f x, ⋯⟩) x * (H (‖x - P‖ ^ 2) * (x.ofLp k - P.ofLp k)) + ↑⟨fun x => ↑f x * ↑f x, ⋯⟩ x * (3 * H (‖x - P‖ ^ 2) + 2 * ‖x - P‖ ^ 2 * H' (‖x - P‖ ^ 2))) 0
  refine ((((ddec f).mul2 (ddec f)).mul hV).has.le (((gsq_dec f).mul hg).has.add (i.cmul 2⁻¹)) fun x => ?_).trans (by simp)
  --> x : Space
  --> ⊢ ↑f x * ↑f x * V x ≤ gsq f x * g x + 2⁻¹ * (∑ k, pd k (↑⟨fun x => ↑f x * ↑f x, ⋯⟩) x * (H (‖x - P‖ ^ 2) * (x.ofLp k - P.ofLp k)) + ↑⟨fun x => ↑f x * ↑f x, ⋯⟩ x * (3 * H (‖x - P‖ ^ 2) + 2 * ‖x - P‖ ^ 2 * H' (‖x - P‖ ^ 2)))
  have a := mul_le_mul_of_nonneg_left (k x) (mul_self_nonneg (f.1 x))
  --> a : ↑f x * ↑f x * (2 * V x) ≤ ↑f x * ↑f x * (3 * H (‖x - P‖ ^ 2) + 2 * ‖x - P‖ ^ 2 * H' (‖x - P‖ ^ 2) - ‖x - P‖ ^ 2 * H (‖x - P‖ ^ 2) ^ 2 / g x)
  have g0 := g0 x
  --> g0 : 0 < g x
  obtain ⟨w, hw⟩ : ∃ w, H (‖x - P‖ ^ 2) = g x * w := ⟨_, (mul_div_cancel₀ _ g0.ne').symm⟩
  have b : 0 ≤ g x * ∑ k, (pd k f.1 x + f.1 x * w * (x k - P k)) ^ 2 := by positivity
  rw [hw, show ‖x - P‖ ^ 2 * (g x * w) ^ 2 / g x = ‖x - P‖ ^ 2 * g x * w ^ 2 by field_simp] at a
  --> a : ↑f x * ↑f x * (2 * V x) ≤ ↑f x * ↑f x * (3 * (g x * w) + 2 * ‖x - P‖ ^ 2 * H' (‖x - P‖ ^ 2) - ‖x - P‖ ^ 2 * g x * w ^ 2)
  simp only [hw, e, gsq]; generalize H' _ = z at a ⊢
  --> z : ℝ
  --> a : ↑f x * ↑f x * (2 * V x) ≤ ↑f x * ↑f x * (3 * (g x * w) + 2 * ‖x - P‖ ^ 2 * z - ‖x - P‖ ^ 2 * g x * w ^ 2)
  --> ⊢ ↑f x * ↑f x * V x ≤ (∑ k, pd k (↑f) x * pd k (↑f) x) / 2 * g x + 2⁻¹ * (∑ x_1, (↑f x * pd x_1 (↑f) x + ↑f x * pd x_1 (↑f) x) * (g x * w * (x.ofLp x_1 - P.ofLp x_1)) + ↑f x * ↑f x * (3 * (g x * w) + 2 * ‖x - P‖ ^ 2 * z))
  simp only [Fin.sum_univ_three, nsq, PiLp.sub_apply] at a b ⊢; linarith
def rinv (ε u : ℝ) : ℝ := (√(u + ε))⁻¹
lemma rinv_tmp {ε} (h : 0 < ε) (P : Space) : Tmp fun x : Space => rinv ε (‖x - P‖ ^ 2) :=
  Tmp.of_bd (Continuous.inv₀ (by fun_prop) fun x => by positivity) (√ε)⁻¹ fun x => by
    --> ⊢ |rinv ε (‖x - P‖ ^ 2)| ≤ (√ε)⁻¹
    rw [rinv, abs_of_pos (by positivity)]; gcongr; /-> ⊢ ε ≤ ‖x - P‖ ^ 2 + ε -/ simp
lemma rinv_deriv {ε u} (h : 0 < ε) (hu : 0 ≤ u) : HasDerivAt (rinv ε) (-2⁻¹ * rinv ε u * rinv ε u * rinv ε u) u :=
  ((((hasDerivAt_id' u).add_const ε).sqrt (by positivity)).fun_inv (by positivity)).congr_deriv (by unfold rinv; /-> ⊢ -(1 / (2 * √(u + ε))) / √(u + ε) ^ 2 = -2⁻¹ * (√(u + ε))⁻¹ * (√(u + ε))⁻¹ * (√(u + ε))⁻¹ -/ ring)
lemma rinv_le {ε u} (h : 0 < ε) (hu : 0 ≤ u) : 0 ≤ rinv ε u ∧ u * rinv ε u ^ 2 ≤ 1 := by
  unfold rinv; refine ⟨by positivity, ?_⟩
  --> ⊢ u * (√(u + ε))⁻¹ ^ 2 ≤ 1
  rw [inv_pow, sq_sqrt (by positivity), mul_inv_le_iff₀ (by positivity)]; /-> ⊢ u ≤ 1 * (u + ε) -/ linarith
lemma sing_lim (n) (hn : n < 3) (P : Space) {F : Space → ℝ} (hF : Dec F) {b : ℝ} (h : ∀ ε, 0 < ε → ∫ x, F x * rinv ε (‖x - P‖ ^ 2) ^ n ≤ b) :
    ∫ x, F x * (1 / ‖x - P‖ ^ n) ≤ b := by
  obtain ⟨t, -, ht, tt⟩ := exists_seq_strictAnti_tendsto (0:ℝ)
  --> t : ℕ → ℝ;  ht : ∀ (n : ℕ), 0 < t n;  tt : Tendsto t atTop (𝓝 0)
  refine le_of_tendsto' ((tendsto_integral_of_dominated_convergence (F := fun k x => F x * rinv (t k) (‖x - P‖ ^ 2) ^ n) _
    (fun k => (hF.1.mul ((rinv_tmp (ht k) P).1.pow n)).aestronglyMeasurable) (adm_sing n hn P _ hF.abs)
    (fun k => (Measure.ae_ne volume P).mono fun x hx => ?_) ((Measure.ae_ne volume P).mono fun x hx => Tendsto.const_mul _ ?_))) fun k => h _ (ht k)
  --> k : ℕ;  x : Space;  hx : x ≠ P
  --> ⊢ ‖F x * rinv (t k) (‖x - P‖ ^ 2) ^ n‖ ≤ |F x| * (fun x => 1 / ‖x - P‖ ^ n) x
  all_goals have r0 := norm_pos_iff.2 (sub_ne_zero.2 hx)
  --> r0 : 0 < ‖x - P‖
  · beta_reduce; rw [norm_mul, rinv, norm_of_nonneg (r := _ ^ n) (by positivity), norm_eq_abs, one_div, ← inv_pow]; gcongr
    --> ⊢ ‖x - P‖ ≤ √(‖x - P‖ ^ 2 + t k)
    exact le_sqrt_of_sq_le (by linarith [ht k])
  --> r0 : 0 < ‖x - P‖  ⊢ Tendsto (fun n_1 => rinv (t n_1) (‖x - P‖ ^ 2) ^ n) atTop (𝓝 (1 / ‖x - P‖ ^ n))
  · have := (tt.const_add (‖x - P‖ ^ 2)).sqrt
    --> this : Tendsto (fun x_1 => √(‖x - P‖ ^ 2 + t x_1)) atTop (𝓝 √(‖x - P‖ ^ 2 + 0))
    rw [add_zero, sqrt_sq r0.le] at this
    --> this : Tendsto (fun x_1 => √(‖x - P‖ ^ 2 + t x_1)) atTop (𝓝 ‖x - P‖)
    simpa only [rinv, one_div, inv_pow] using (this.inv₀ r0.ne').pow n
lemma hardy (P : Space) (f : DD) : pot (adm_sing 2 (by norm_num) P) f f ≤ 8 * kin f f := sing_lim 2 (by norm_num) P ((ddec f).mul2 (ddec f)) fun ε h => by
  --> ⊢ ∫ (x : Space), ↑f x * ↑f x * rinv ε (‖x - P‖ ^ 2) ^ 2 ≤ 8 * (kin f) f
  have t := rinv_tmp h P
  --> t : Tmp fun x => rinv ε (‖x - P‖ ^ 2)
  have := gsr (H := fun u => 2⁻¹ * rinv ε u * rinv ε u) (H' := fun u => -2⁻¹ * rinv ε u * rinv ε u * rinv ε u * rinv ε u) P
    (fun u hu => (((rinv_deriv h hu).const_mul _).fun_mul (rinv_deriv h hu)).congr_deriv (by ring)) (((Tmp.const _).mul t).mul t)
    (((((Tmp.const _).mul t).mul t).mul t).mul t) (Tmp.const 1) (fun _ => one_pos) (((Tmp.const 8⁻¹).mul t).mul t)
    (fun x => by linarith [mul_le_mul_of_nonneg_left (rinv_le h (sq_nonneg ‖x - P‖)).2 (sq_nonneg (rinv ε (‖x - P‖ ^ 2)))]) f
  --> this : ∫ (x : Space), ↑f x * ↑f x * (8⁻¹ * rinv ε (‖x - P‖ ^ 2) * rinv ε (‖x - P‖ ^ 2)) ≤ ∫ (x : Space), gsq f x * 1
  simp only [mul_one, (has_kin f).2] at this
  --> this : ∫ (x : Space), ↑f x * ↑f x * (8⁻¹ * rinv ε (‖x - P‖ ^ 2) * rinv ε (‖x - P‖ ^ 2)) ≤ (kin f) f
  rw [← inv_mul_le_iff₀ (by norm_num), ← integral_const_mul]; refine le_trans (le_of_eq ?_) this; congr 1; ext; /-> ⊢ 8⁻¹ * (↑f x✝ * ↑f x✝ * rinv ε (‖x✝ - P‖ ^ 2) ^ 2) = ↑f x✝ * ↑f x✝ * (8⁻¹ * rinv ε (‖x✝ - P‖ ^ 2) * rinv ε (‖x✝ - P‖ ^ 2)) -/ ring
lemma hydro {a c : ℝ} (ha : 0 ≤ a) (hc : 0 ≤ c) (P : Space) (f : DD) :
    ∫ x, f.1 x * f.1 x * (c * exp (-(a * ‖x - P‖ ^ 2))) * (1 / ‖x - P‖ ^ 1) ≤ (∫ x, gsq f x * exp (-(a * ‖x - P‖ ^ 2))) +
      ∫ x, f.1 x * f.1 x * (c ^ 2 / 2 * exp (-(a * ‖x - P‖ ^ 2)) + c * √a * exp (-(a / 2 * ‖x - P‖ ^ 2))) := by
  have g := tmp_gauss ha (u := fun x : Space => x - P) (by fun_prop)
  --> g : Tmp fun x => rexp (-(a * ‖x - P‖ ^ 2))
  have w := ((Tmp.const (c ^ 2 / 2)).mul g).add ((Tmp.const (c * √a)).mul (tmp_gauss (by positivity : 0 ≤ a / 2) (u := fun x : Space => x - P) (by fun_prop)))
  --> w : Tmp fun x => c ^ 2 / 2 * rexp (-(a * ‖x - P‖ ^ 2)) + c * √a * rexp (-(a / 2 * ‖x - P‖ ^ 2))
  have ff := (ddec f).mul2 (ddec f)
  --> ff : Dec fun x => ↑f x * ↑f x
  refine sing_lim 1 (by norm_num) _ (ff.mul ((Tmp.const c).mul g)) fun ε h => ?_
  --> ε : ℝ;  h : 0 < ε  ⊢ ∫ (x : Space), … * rinv ε (‖x - P‖ ^ 2) ^ 1 ≤ …
  have t := rinv_tmp h P
  --> t : Tmp fun x => rinv ε (‖x - P‖ ^ 2)
  have v := ((Tmp.const c).mul g).mul t
  --> v : Tmp fun x => c * rexp (-(a * ‖x - P‖ ^ 2)) * rinv ε (‖x - P‖ ^ 2)
  have := gsr (H := fun u => c * exp (-(a * u)) * rinv ε u) (H' := fun u => c * exp (-(a * u)) * rinv ε u * (-a - 2⁻¹ * rinv ε u * rinv ε u)) P
    (fun u hu => ((((hasDerivAt_id' u).const_mul a).fun_neg.exp.const_mul c).fun_mul (rinv_deriv h hu)).congr_deriv (by ring)) v
    (v.mul ((Tmp.const _).sub (((Tmp.const _).mul t).mul t))) g (fun _ => exp_pos _) (v.sub w) (fun x => ?_) f
  --> this : ∫ (x : Space), ↑f x * ↑f x * (c * rexp (-(a * ‖x - P‖ ^ 2)) * rinv ε (‖x - P‖ ^ 2) - (c ^ 2 / 2 * rexp (-(a * ‖x - P‖ ^ 2)) + c * √a * rexp (-(a / 2 * ‖x - P‖ ^ 2)))) ≤ ∫ (x : Space), gsq f x * rexp (-(a * ‖x - P‖ ^ 2))
  · refine ((((ff.mul (v.sub w)).has.add (ff.mul w).has).congr (fun x => by ring) rfl).2).trans_le (by linarith)
  --> x : Space
  --> ⊢ 2 * (c * rexp (-(a * ‖x - P‖ ^ 2)) * rinv ε (‖x - P‖ ^ 2) - …) ≤ 3 * (c * rexp (-(a * ‖x - P‖ ^ 2)) * rinv ε (‖x - P‖ ^ 2)) + 2 * ‖x - P‖ ^ 2 * (c * rexp (-(a * ‖x - P‖ ^ 2)) * rinv ε (‖x - P‖ ^ 2) * (-a - 2⁻¹ * rinv ε (‖x - P‖ ^ 2) * rinv ε (‖x - P‖ ^ 2))) - ‖x - P‖ ^ 2 * (c * rexp (-(a * ‖x - P‖ ^ 2)) * rinv ε (‖x - P‖ ^ 2)) ^ 2 / rexp (-(a * ‖x - P‖ ^ 2))
  have hu := sq_nonneg ‖x - P‖
  --> hu : 0 ≤ ‖x - P‖ ^ 2
  generalize ‖x - P‖ ^ 2 = u at hu
  --> u : ℝ;  hu : 0 ≤ u
  --> ⊢ 2 * (c * rexp (-(a * u)) * rinv ε u - (c ^ 2 / 2 * rexp (-(a * u)) + c * √a * rexp (-(a / 2 * u)))) ≤ 3 * (c * rexp (-(a * u)) * rinv ε u) + 2 * u * (c * rexp (-(a * u)) * rinv ε u * (-a - 2⁻¹ * rinv ε u * rinv ε u)) - u * (c * rexp (-(a * u)) * rinv ε u) ^ 2 / rexp (-(a * u))
  obtain ⟨r0, r1⟩ := rinv_le h hu
  --> r0 : 0 ≤ rinv ε u;  r1 : u * rinv ε u ^ 2 ≤ 1
  generalize rinv ε u = r at r0 r1
  --> r : ℝ;  r0 : 0 ≤ r;  r1 : u * r ^ 2 ≤ 1
  --> ⊢ 2 * (c * rexp (-(a * u)) * r - …) ≤ 3 * (c * rexp (-(a * u)) * r) + 2 * u * (c * rexp (-(a * u)) * r * (-a - 2⁻¹ * r * r)) - u * (c * rexp (-(a * u)) * r) ^ 2 / rexp (-(a * u))
  have e0 := exp_pos (-(a * u))
  --> e0 : 0 < rexp (-(a * u))
  have e1 : a * u * r * exp (-(a * u)) ≤ √a * exp (-(a / 2 * u)) := by
    have k : √a * u * r ≤ exp (a / 2 * u) := by nlinarith [add_one_le_exp (a / 2 * u), mul_nonneg hu (sq_nonneg (√a - r)), congrArg (· * u) (sq_sqrt ha)]
    calc _ = √a * (√a * u * r * exp (-(a * u))) := by simp only [← mul_assoc, mul_self_sqrt ha]
      _ ≤ _ := by grw [k]; rw [← exp_add]; apply le_of_eq; congr 2; /-> ⊢ a / 2 * u + -(a * u) = -(a / 2 * u) -/ ring
  generalize exp (-(a * u)) = e at e0 e1
  --> e : ℝ;  e0 : 0 < e;  e1 : a * u * r * e ≤ √a * rexp (-(a / 2 * u))
  --> ⊢ 2 * (c * e * r - (c ^ 2 / 2 * e + c * √a * rexp (-(a / 2 * u)))) ≤ 3 * (c * e * r) + 2 * u * (c * e * r * (-a - 2⁻¹ * r * r)) - u * (c * e * r) ^ 2 / e
  rw [show u * (c * e * r) ^ 2 / e = u * c ^ 2 * e * r ^ 2 by field_simp]
  --> ⊢ … ≤ … - u * c ^ 2 * e * r ^ 2
  linarith [mul_le_mul_of_nonneg_left e1 hc, mul_le_mul_of_nonneg_left r1 (by positivity : 0 ≤ c * e * r + c ^ 2 * e)]

def BM {α} [MeasurableSpace α] (f : α → ℝ) : Prop := Measurable f ∧ ∃ C, ∀ x, |f x| ≤ C
section bm
variable {α β : Type} [MeasurableSpace α] [MeasurableSpace β] {μ : Measure α} {ν : Measure β} [IsProbabilityMeasure μ] [IsProbabilityMeasure ν]
lemma BM.int {f : α → ℝ} (h : BM f) : Integrable f μ := h.2.elim fun C hC => .of_bound h.1.aestronglyMeasurable C (ae_of_all _ hC)
lemma BM.comp {f : α → ℝ} (h : BM f) {u : β → α} (hu : Measurable u) : BM fun x => f (u x) := ⟨h.1.comp hu, h.2.imp fun _ k _ => k _⟩
lemma BM.const (c : ℝ) : BM fun _ : α => c := ⟨measurable_const, _, fun _ => le_rfl⟩
lemma BM.add {f g : α → ℝ} (h : BM f) (k : BM g) : BM fun x => f x + g x := …  -- left out, as it's much like another proof
lemma BM.mul {f g : α → ℝ} (h : BM f) (k : BM g) : BM fun x => f x * g x := …  -- left out, as it's much like another proof
lemma BM.sub {f g : α → ℝ} (h : BM f) (k : BM g) : BM fun x => f x - g x := by simpa [sub_eq_add_neg] using h.add ((BM.const (-1)).mul k)
lemma BM.sq {f : α → ℝ} (h : BM f) : BM fun x => f x ^ 2 := by simpa only [pow_two] using h.mul h
lemma BM.avg {f : α × β → ℝ} (h : BM f) : BM fun a => ∫ b, f (a, b) ∂ν :=
  ⟨h.1.stronglyMeasurable.integral_prod_right'.measurable, h.2.imp fun C k a => by
    simpa using norm_integral_le_of_norm_le_const (μ := ν) (f := fun b => f (a, b)) (ae_of_all _ fun b => k (a, b))⟩
lemma BM.shift {f : α → ℝ} (h : BM f) (c : ℝ) : ∫ x, (f x - c) ^ 2 ∂μ = (∫ x, f x ^ 2 ∂μ) - (∫ x, f x ∂μ) ^ 2 + ((∫ x, f x ∂μ) - c) ^ 2 := by
  simp only [sub_sq]
  rw [integral_add (h.sq.sub (((BM.const 2).mul h).mul (BM.const c))).int (integrable_const _), integral_sub h.sq.int (((BM.const 2).mul h).mul (BM.const c)).int]
  simp [integral_mul_const, integral_const_mul]; ring
def Poi (μ : Measure α) (f A : α → ℝ) : Prop := (∫ x, f x ^ 2 ∂μ) - (∫ x, f x ∂μ) ^ 2 ≤ ∫ x, A x ∂μ
lemma Poi.tens {f A B : α × β → ℝ} (hf : BM f) (hA : BM A) (hB : BM B) (h : ∀ b, Poi μ (fun a => f (a, b)) fun a => A (a, b))
    (k : ∀ a, Poi ν (fun b => f (a, b)) fun b => B (a, b)) : Poi (μ.prod ν) f fun z => A z + B z := by
  have hg := hf.avg (ν := ν)
  --> hg : BM fun a => ∫ (b : β), f (a, b) ∂ν
  have hm : BM fun b => ∫ a, f (a, b) ∂μ := (hf.comp measurable_swap).avg
  have hd := hf.sub (hm.comp measurable_snd)
  --> hd : BM fun x => f x - ∫ (a : α), f (a, x.2) ∂μ
  have a := integral_mono (μ := μ) ((hf.sq.avg (ν := ν)).sub hg.sq).int (hB.avg (ν := ν)).int k
  --> a : ∫ (x : α), ∫ (b : β), f (x, b) ^ 2 ∂ν - (∫ (b : β), f (x, b) ∂ν) ^ 2 ∂μ ≤ ∫ (x : α), ∫ (b : β), B (x, b) ∂ν ∂μ
  rw [integral_sub (hf.sq.avg (ν := ν)).int hg.sq.int] at a
  --> a : ∫ (a : α), ∫ (b : β), f (a, b) ^ 2 ∂ν ∂μ - ∫ (a : α), (∫ (b : β), f (a, b) ∂ν) ^ 2 ∂μ ≤ …
  have b := integral_mono (μ := μ) (hg.sub (BM.const (∫ b, ∫ a, f (a, b) ∂μ ∂ν))).sq.int (hd.sq.avg (ν := ν)).int fun a => by
    --> a : α
    --> ⊢ (∫ (b : β), f (a, b) ∂ν - ∫ (b : β), ∫ (a : α), f (a, b) ∂μ ∂ν) ^ 2 ≤ ∫ (b : β), (f (a, b) - ∫ (a_1 : α), f (a_1, (a, b).2) ∂μ) ^ 2 ∂ν
    have s := (hd.comp (measurable_prodMk_left (x := a))).shift (μ := ν) (∫ b, f (a, b) - ∫ a, f (a, b) ∂μ ∂ν)
    --> s : ∫ (x : β), (f (a, x) - ∫ (a_1 : α), f (a_1, (a, x).2) ∂μ - ∫ (b : β), f (a, b) - ∫ (a : α), f (a, b) ∂μ ∂ν) ^ 2 ∂ν = ∫ (x : β), (f (a, x) - ∫ (a_1 : α), f (a_1, (a, x).2) ∂μ) ^ 2 ∂ν - (∫ (x : β), f (a, x) - ∫ (a_1 : α), f (a_1, (a, x).2) ∂μ ∂ν) ^ 2 + (∫ (x : β), f (a, x) - ∫ (a_1 : α), f (a_1, (a, x).2) ∂μ ∂ν - ∫ (b : β), f (a, b) - ∫ (a : α), f (a, b) ∂μ ∂ν) ^ 2
    have := s ▸ integral_nonneg fun _ => sq_nonneg _
    --> this : 0 ≤ ∫ (x : β), (f (a, x) - ∫ (a_1 : α), f (a_1, (a, x).2) ∂μ) ^ 2 ∂ν - (∫ (x : β), f (a, x) - ∫ (a_1 : α), f (a_1, (a, x).2) ∂μ ∂ν) ^ 2 + (∫ (x : β), f (a, x) - ∫ (a_1 : α), f (a_1, (a, x).2) ∂μ ∂ν - ∫ (b : β), f (a, b) - ∫ (a : α), f (a, b) ∂μ ∂ν) ^ 2
    dsimp only at this ⊢
    --> this : 0 ≤ ∫ (x : β), (f (a, x) - ∫ (a : α), f (a, x) ∂μ) ^ 2 ∂ν - (∫ (x : β), f (a, x) - ∫ (a : α), f (a, x) ∂μ ∂ν) ^ 2 + (∫ (x : β), f (a, x) - ∫ (a : α), f (a, x) ∂μ ∂ν - …) ^ 2
    --> ⊢ … ≤ ∫ (b : β), (f (a, b) - ∫ (a : α), f (a, b) ∂μ) ^ 2 ∂ν
    rw [integral_sub (hf.comp measurable_prodMk_left).int hm.int] at this; /-> this : 0 ≤ … - (∫ (a_1 : β), f (a, a_1) ∂ν - ∫ (a : β), ∫ (a_1 : α), f (a_1, a) ∂μ ∂ν) ^ 2 + (∫ (a_1 : β), f (a, a_1) ∂ν - ∫ (a : β), ∫ (a_1 : α), f (a_1, a) ∂μ ∂ν - (∫ (a_1 : β), f (a, a_1) ∂ν - ∫ (a : β), ∫ (a_1 : α), f (a_1, a) ∂μ ∂ν)) ^ 2 -/ linarith
  --> b : ∫ (x : α), (∫ (b : β), f (x, b) ∂ν - ∫ (b : β), ∫ (a : α), f (a, b) ∂μ ∂ν) ^ 2 ∂μ ≤ ∫ (x : α), ∫ (b : β), (f (x, b) - ∫ (a : α), f (a, (x, b).2) ∂μ) ^ 2 ∂ν ∂μ
  have c := integral_mono (μ := ν) ((hd.sq.comp measurable_swap).avg (ν := μ)).int ((hA.comp measurable_swap).avg (ν := μ)).int fun b =>
    ((hf.comp (measurable_prodMk_right (y := b))).shift (μ := μ) (∫ a, f (a, b) ∂μ)).trans_le (by simpa [Poi] using h b)
  --> c : ∫ (x : β), ∫ (b : α), (f (x, b).swap - ∫ (a : α), f (a, (x, b).swap.2) ∂μ) ^ 2 ∂μ ∂ν ≤ ∫ (x : β), ∫ (b : α), A (x, b).swap ∂μ ∂ν
  simp only [Prod.swap_prod_mk] at b c
  --> b : … ≤ ∫ (x : α), ∫ (b : β), (f (x, b) - ∫ (a : α), f (a, b) ∂μ) ^ 2 ∂ν ∂μ
  --> c : ∫ (x : β), ∫ (b : α), (f (b, x) - ∫ (a : α), f (a, x) ∂μ) ^ 2 ∂μ ∂ν ≤ ∫ (x : β), ∫ (b : α), A (b, x) ∂μ ∂ν
  rw [hg.shift, integral_integral_swap (f := fun a b => (f (a, b) - ∫ a, f (a, b) ∂μ) ^ 2) hd.sq.int] at b
  --> b : ∫ (x : α), (∫ (b : β), f (x, b) ∂ν) ^ 2 ∂μ - (∫ (x : α), ∫ (b : β), f (x, b) ∂ν ∂μ) ^ 2 + (∫ (x : α), ∫ (b : β), f (x, b) ∂ν ∂μ - …) ^ 2 ≤ ∫ (y : β), ∫ (x : α), (f (x, y) - ∫ (a : α), f (a, y) ∂μ) ^ 2 ∂μ ∂ν
  rw [Poi, integral_add hA.int hB.int, integral_prod _ hf.sq.int, integral_prod _ hf.int, integral_prod _ hB.int, integral_prod_symm _ hA.int]
  --> ⊢ ∫ (x : α), ∫ (y : β), f (x, y) ^ 2 ∂ν ∂μ - (∫ (x : α), ∫ (y : β), f (x, y) ∂ν ∂μ) ^ 2 ≤ ∫ (y : β), ∫ (x : α), A (x, y) ∂μ ∂ν + ∫ (x : α), ∫ (y : β), B (x, y) ∂ν ∂μ
  linarith [le_of_add_le_of_nonneg_left b (sq_nonneg _)]
end bm
open ProbabilityTheory in
lemma poi1 {v : NNReal} (hv : v ≠ 0) (m : ℝ) {f f' : ℝ → ℝ} (h : ∀ x, HasDerivAt f (f' x) x) (hf : BM f) (hf' : BM f') :
    Poi (gaussianReal m v) f fun x => v * f' x ^ 2 := by
  have v0 : (0:ℝ) < v := by positivity
  have b1 := (BM.const (v:ℝ)).mul hf'.sq
  --> b1 : BM fun x => ↑v * f' x ^ 2
  have b2 := (hf.sub (BM.const (f m))).sq
  --> b2 : BM fun x => (f x - f m) ^ 2
  suffices k : 0 ≤ ∫ x, v * f' x ^ 2 - (f x - f m) ^ 2 ∂gaussianReal m v by
    --> k : 0 ≤ ∫ (x : ℝ), ↑v * f' x ^ 2 - (f x - f m) ^ 2 ∂gaussianReal m v
    rw [integral_sub b1.int b2.int, hf.shift] at k; unfold Poi; /-> k : 0 ≤ ∫ (a : ℝ), ↑v * f' a ^ 2 ∂gaussianReal m v - (∫ (x : ℝ), f x ^ 2 ∂gaussianReal m v - (∫ (x : ℝ), f x ∂gaussianReal m v) ^ 2 + (∫ (x : ℝ), f x ∂gaussianReal m v - f m) ^ 2)  ⊢ ∫ (x : ℝ), f x ^ 2 ∂gaussianReal m v - (∫ (x : ℝ), f x ∂gaussianReal m v) ^ 2 ≤ ∫ (x : ℝ), (fun x => ↑v * f' x ^ 2) x ∂gaussianReal m v -/ linarith [sq_nonneg ((∫ x, f x ∂gaussianReal m v) - f m)]
  simp only [integral_gaussianReal_eq_integral_smul hv, smul_eq_mul]
  --> ⊢ 0 ≤ ∫ (x : ℝ), gaussianPDFReal m v x * (↑v * f' x ^ 2 - (f x - f m) ^ 2)
  obtain ⟨C, hC⟩ := (b1.sub b2).2
  --> C : ℝ;  hC : ∀ (x : ℝ), |(fun x => ↑v * f' x ^ 2 - (f x - f m) ^ 2) x| ≤ C
  have i := (integrable_gaussianPDFReal m v).mul_bdd (b1.sub b2).1.aestronglyMeasurable (ae_of_all _ hC)
  --> i : Integrable (fun x => gaussianPDFReal m v x * (↑v * f' x ^ 2 - (f x - f m) ^ 2)) ℙ
  have g0 := gaussianPDFReal_nonneg m v
  --> g0 : ∀ (x : ℝ), 0 ≤ gaussianPDFReal m v x
  have dg (x) : HasDerivAt (gaussianPDFReal m v) (gaussianPDFReal m v x * (-(x - m) / v)) x :=
    (((((hasDerivAt_id' x).sub_const m).fun_pow 2).fun_neg.div_const (2 * (v:ℝ))).exp.const_mul _).congr_deriv (by simp only [gaussianPDFReal]; push_cast; /-> x : ℝ  ⊢ (√(2 * π * ↑v))⁻¹ * (rexp (-(x - m) ^ 2 / (2 * ↑v)) * (-(2 * (x - m) ^ 1 * 1) / (2 * ↑v))) = (√(2 * π * ↑v))⁻¹ * rexp (-(x - m) ^ 2 / (2 * ↑v)) * (-(x - m) / ↑v) -/ ring)
  generalize gaussianPDFReal m v = g at *
  --> g : ℝ → ℝ;  i : Integrable (fun x => g x * (↑v * f' x ^ 2 - (f x - f m) ^ 2)) ℙ
  --> g0 : ∀ (x : ℝ), 0 ≤ g x;  dg : ∀ (x : ℝ), HasDerivAt g (g x * (-(x - m) / ↑v)) x
  --> ⊢ 0 ≤ ∫ (x : ℝ), g x * (↑v * f' x ^ 2 - (f x - f m) ^ 2)
  let G x := v * g x * (f x - f m) * dslope f m x
  have cf : Continuous f := continuous_iff_continuousAt.2 fun x => (h x).continuousAt
  have cg : Continuous g := continuous_iff_continuousAt.2 fun x => (dg x).continuousAt
  have cs : Continuous (dslope f m) := continuousOn_univ.1 ((continuousOn_dslope univ_mem).2 ⟨cf.continuousOn, (h m).differentiableAt⟩)
  have cG : Continuous G := by fun_prop
  have eG : G = fun x => v * g x * (f x - f m) ^ 2 / (x - m) := funext fun x => by
    --> x : ℝ  ⊢ G x = ↑v * g x * (f x - f m) ^ 2 / (x - m)
    by_cases k : x = m
    --> k : x = m
    · simp [G, k]
    --> k : ¬x = m
    · simp only [G, dslope_of_ne _ k, slope_def_field]; /-> ⊢ ↑v * g x * (f x - f m) * ((f x - f m) / (x - m)) = ↑v * g x * (f x - f m) ^ 2 / (x - m) -/ ring
  have key {a b} (hab : a ≤ b) (hm : ∀ x ∈ Set.Ioo a b, x ≠ m) : G b - G a ≤ ∫ x in a..b, g x * (v * f' x ^ 2 - (f x - f m) ^ 2) := by
    refine intervalIntegral.sub_le_integral_of_hasDeriv_right_of_le (g' := fun x => g x * (v * f' x ^ 2 - (f x - f m) ^ 2) - v * g x * (f' x - (f x - f m) / (x - m)) ^ 2)
      hab cG.continuousOn (fun x hx => HasDerivAt.hasDerivWithinAt ?_) i.integrableOn fun x _ => sub_le_self _ (by have := g0 x; /-> x : ℝ;  x✝ : x ∈ Set.Ioo a b;  this : 0 ≤ g x  ⊢ 0 ≤ ↑v * g x * (f' x - (f x - f m) / (x - m)) ^ 2 -/ positivity)
    --> x : ℝ;  hx : x ∈ Set.Ioo a b
    --> ⊢ HasDerivAt G (g x * (↑v * f' x ^ 2 - (f x - f m) ^ 2) - ↑v * g x * (f' x - (f x - f m) / (x - m)) ^ 2) x
    have := sub_ne_zero.2 (hm x hx)
    --> this : x - m ≠ 0
    rw [eG]; /-> ⊢ HasDerivAt (fun x => ↑v * g x * (f x - f m) ^ 2 / (x - m)) … x -/ exact ((((dg x).const_mul _).fun_mul (((h x).sub_const _).fun_pow 2)).fun_div ((hasDerivAt_id' x).sub_const m) this).congr_deriv (by push_cast; field_simp; /-> ⊢ g x * (f x - f m) * ((x - m) * (-((x - m) * (f x - f m)) + ↑v * 2 * f' x) - ↑v * (f x - f m)) = g x * ((x - m) ^ 2 * (↑v * f' x ^ 2 - (f x - f m) ^ 2) - ↑v * ((x - m) * f' x - (f x - f m)) ^ 2) -/ ring)
  refine ge_of_tendsto (intervalIntegral_tendsto_integral i tendsto_neg_atTop_atBot tendsto_id) ?_
  --> ⊢ ∀ᶠ (c : ℝ) in atTop, 0 ≤ ∫ (x : ℝ) in -c..id c, g x * (↑v * f' x ^ 2 - (f x - f m) ^ 2)
  filter_upwards [eventually_ge_atTop m, tendsto_neg_atTop_atBot.eventually_le_atBot m] with T a b
  --> T : ℝ;  a : m ≤ T;  b : -T ≤ m  ⊢ 0 ≤ ∫ (x : ℝ) in -T..id T, g x * (↑v * f' x ^ 2 - (f x - f m) ^ 2)
  rw [← intervalIntegral.integral_add_adjacent_intervals (b := m) i.intervalIntegrable i.intervalIntegrable]
  --> ⊢ 0 ≤ (∫ (x : ℝ) in -T..m, …) + ∫ (x : ℝ) in m..id T, g x * (↑v * f' x ^ 2 - (f x - f m) ^ 2)
  have p (x) : 0 ≤ v * g x * (f x - f m) ^ 2 := by have := g0 x; /-> this : 0 ≤ g x -/ positivity
  have p1 : 0 ≤ G T := eG ▸ div_nonneg (p _) (sub_nonneg.2 a)
  have p2 : G (-T) ≤ 0 := eG ▸ div_nonpos_of_nonneg_of_nonpos (p _) (sub_nonpos.2 b)
  rw [id]; /-> ⊢ 0 ≤ … + ∫ (x : ℝ) in m..T, … -/ linarith [key a fun x hx => hx.1.ne', key b fun x hx => hx.2.ne]
lemma Dec.bm {f : Space → ℝ} (h : Dec f) : BM f := ⟨h.1.measurable, h.bd⟩
open ProbabilityTheory in
lemma poincare_nd {s} (hs : 0 < s) (P : Space) (f : DD) :
    (∫ x, nd s P x * f.1 x ^ 2) - (∫ x, nd s P x * f.1 x) ^ 2 ≤ ∫ x, nd s P x * (s * gsq f x) := by
  obtain ⟨v, rfl⟩ : ∃ v : NNReal, s = 2 * v := ⟨⟨s / 2, by positivity⟩, by show s = 2 * (s / 2); ring⟩
  --> ⊢ (∫ (x : Space), nd (2 * ↑v) P x * ↑f x ^ 2) - (∫ (x : Space), nd (2 * ↑v) P x * ↑f x) ^ 2 ≤ ∫ (x : Space), nd (2 * ↑v) P x * (2 * ↑v * gsq f x)
  have hv : v ≠ 0 := by rintro rfl; /-> hs : 0 < 2 * ↑0  ⊢ False -/ simp at hs
  let X (z : ℝ × ℝ × ℝ) : Space := !₂[z.1, z.2.1, z.2.2]
  have mX : Measurable X := by fun_prop
  let e : Space ≃ᵐ ℝ × ℝ × ℝ := ((MeasurableEquiv.toLp 2 _).symm.trans (MeasurableEquiv.piFinSuccAbove _ 0)).trans ((MeasurableEquiv.refl ℝ).prodCongr MeasurableEquiv.finTwoArrow)
  have mp : MeasurePreserving e := ((MeasurePreserving.id volume).prod (volume_preserving_finTwoArrow ℝ)).comp
    ((volume_preserving_piFinSuccAbove (fun _ : Fin 3 => ℝ) 0).comp (PiLp.volume_preserving_ofLp _))
  have tr (F : Space → ℝ) : ∫ x, nd (2 * v) P x * F x = ∫ z, F (X z) ∂(gaussianReal (P 0) v).prod ((gaussianReal (P 1) v).prod (gaussianReal (P 2) v)) := by
    simp only [gaussianReal_of_var_ne_zero _ hv]
    --> ⊢ … = ∫ (z : ℝ × ℝ × ℝ), F (X z) ∂(ℙ.withDensity (gaussianPDF (P.ofLp 0) v)).prod ((ℙ.withDensity (gaussianPDF (P.ofLp 1) v)).prod (ℙ.withDensity (gaussianPDF (P.ofLp 2) v)))
    rw [prod_withDensity (by fun_prop) (by fun_prop), prod_withDensity (by fun_prop) (by fun_prop),
      integral_withDensity_eq_integral_toReal_smul (by fun_prop) (ae_of_all _ fun _ => ENNReal.mul_lt_top gaussianPDF_lt_top (ENNReal.mul_lt_top gaussianPDF_lt_top gaussianPDF_lt_top))]
    --> ⊢ … = ∫ (x : ℝ × ℝ × ℝ), (gaussianPDF (P.ofLp 0) v x.1 * (gaussianPDF (P.ofLp 1) v x.2.1 * gaussianPDF (P.ofLp 2) v x.2.2)).toReal • F (X x) ∂ℙ.prod (ℙ.prod ℙ)
    refine Eq.trans ?_ (mp.integral_comp' _); congr 1; ext x
    --> x : Space
    --> ⊢ nd (2 * ↑v) P x * F x = (gaussianPDF (P.ofLp 0) v (e x).1 * (gaussianPDF (P.ofLp 1) v (e x).2.1 * gaussianPDF (P.ofLp 2) v (e x).2.2)).toReal • F (X (e x))
    have : X (e x) = x := by ext i; /-> i : Fin 3  ⊢ (X (e x)).ofLp i = x.ofLp i -/ fin_cases i <;> rfl
    rw [this, show e x = (x 0, x 1, x 2) from rfl]; congr 1
    --> ⊢ nd (2 * ↑v) P x = (gaussianPDF (P.ofLp 0) v (x.ofLp 0, x.ofLp 1, x.ofLp 2).1 * (gaussianPDF (P.ofLp 1) v (x.ofLp 0, x.ofLp 1, x.ofLp 2).2.1 * gaussianPDF (P.ofLp 2) v (x.ofLp 0, x.ofLp 1, x.ofLp 2).2.2)).toReal
    simp only [ENNReal.toReal_mul, toReal_gaussianPDF, gaussianPDFReal, nd, ndr, p32, nsq, PiLp.sub_apply, add_div, neg_add, exp_add, neg_div]
    --> ⊢ rexp (-((x.ofLp 0 - P.ofLp 0) ^ 2 / (2 * ↑v))) * rexp (-((x.ofLp 1 - P.ofLp 1) ^ 2 / (2 * ↑v))) * rexp (-((x.ofLp 2 - P.ofLp 2) ^ 2 / (2 * ↑v))) / (π * (2 * ↑v) * √(π * (2 * ↑v))) = (√(2 * π * ↑v))⁻¹ * rexp (-((x.ofLp 0 - P.ofLp 0) ^ 2 / (2 * ↑v))) * ((√(2 * π * ↑v))⁻¹ * rexp (-((x.ofLp 1 - P.ofLp 1) ^ 2 / (2 * ↑v))) * ((√(2 * π * ↑v))⁻¹ * rexp (-((x.ofLp 2 - P.ofLp 2) ^ 2 / (2 * ↑v)))))
    rw [show π * (2 * v) = 2 * π * v by ring]; nth_rw 1 [← mul_self_sqrt (by positivity : 0 ≤ 2 * π * v)]; /-> ⊢ … / (√(2 * π * ↑v) * √(2 * π * ↑v) * √(2 * π * ↑v)) = … -/ ring
  have bf := (ddec f).bm.comp mX
  --> bf : BM fun x => ↑f (X x)
  have bd (k) := (dpd f k).bm.comp mX
  --> bd : ∀ (k : Fin 3), BM fun x => pd k (↑f) (X x)
  have bA (k) := (BM.const (v:ℝ)).mul (bd k).sq
  --> bA : ∀ (k : Fin 3), BM fun x => ↑v * pd k (↑f) (X x) ^ 2
  have p1 (k : Fin 3) (m) (u : ℝ → ℝ × ℝ × ℝ) (mu : Measurable u) (hu : ∀ t, X (u t) = X (u 0) + t • EuclideanSpace.single k 1) :=
    poi1 hv m (f := fun t => f.1 (X (u t))) (f' := fun t => pd k f.1 (X (u t))) (fun t => (ddiff f _).hasFDerivAt.comp_hasDerivAt (f := fun t => X (u t)) t (by
      --> k : Fin 3;  m : ℝ;  u : ℝ → ℝ × ℝ × ℝ;  mu : Measurable u
      --> hu : ∀ (t : ℝ), X (u t) = X (u 0) + t • EuclideanSpace.single k 1;  t : ℝ
      --> ⊢ HasDerivAt (fun t => X (u t)) (EuclideanSpace.single k 1) t
      rw [funext hu]; simpa using ((hasDerivAt_id' t).smul_const (EuclideanSpace.single k (1:ℝ))))) (bf.comp mu) ((bd k).comp mu)
  --> p1 : ∀ (k : Fin 3) (m : ℝ) (u : ℝ → ℝ × ℝ × ℝ), Measurable u → (∀ (t : ℝ), X (u t) = X (u 0) + t • EuclideanSpace.single k 1) → Poi (gaussianReal m v) (fun t => ↑f (X (u t))) fun x => ↑v * pd k (↑f) (X (u x)) ^ 2
  have := Poi.tens bf (bA 0) ((bA 1).add (bA 2)) (fun b => p1 0 (P 0) (fun t => (t, b)) (by fun_prop) fun t => by ext i; /-> b : ℝ × ℝ;  t : ℝ;  i : Fin 3  ⊢ (X (t, b)).ofLp i = (X (0, b) + t • EuclideanSpace.single 0 1).ofLp i -/ fin_cases i <;> simp [X])
    fun a => Poi.tens (bf.comp measurable_prodMk_left) ((bA 1).comp measurable_prodMk_left) ((bA 2).comp measurable_prodMk_left)
      (fun c => p1 1 (P 1) (fun t => (a, t, c)) (by fun_prop) fun t => by ext i; /-> a c t : ℝ;  i : Fin 3  ⊢ (X (a, t, c)).ofLp i = (X (a, 0, c) + t • EuclideanSpace.single 1 1).ofLp i -/ fin_cases i <;> simp [X])
      (fun b => p1 2 (P 2) (fun t => (a, b, t)) (by fun_prop) fun t => by ext i; /-> a b t : ℝ;  i : Fin 3  ⊢ (X (a, b, t)).ofLp i = (X (a, b, 0) + t • EuclideanSpace.single 2 1).ofLp i -/ fin_cases i <;> simp [X])
  --> this : Poi ((gaussianReal (P.ofLp 0) v).prod ((gaussianReal (P.ofLp 1) v).prod (gaussianReal (P.ofLp 2) v))) (fun x => ↑f (X x)) fun z => ↑v * pd 0 (↑f) (X z) ^ 2 + (↑v * pd 1 (↑f) (X z) ^ 2 + ↑v * pd 2 (↑f) (X z) ^ 2)
  rw [tr, tr, tr]; refine le_trans this (le_of_eq ?_); congr 1; ext z; simp only [gsq, Fin.sum_univ_three]; /-> z : ℝ × ℝ × ℝ  ⊢ ↑v * pd 0 (↑f) (X z) ^ 2 + (↑v * pd 1 (↑f) (X z) ^ 2 + ↑v * pd 2 (↑f) (X z) ^ 2) = 2 * ↑v * ((pd 0 (↑f) (X z) * pd 0 (↑f) (X z) + pd 1 (↑f) (X z) * pd 1 (↑f) (X z) + pd 2 (↑f) (X z) * pd 2 (↑f) (X z)) / 2) -/ ring
lemma poincare {k : ℕ → ℝ} (h0 : 0 < k 0) (h : 0 < k 1) (f : DD) :
    k 1 * ∫ x, f.1 x * f.1 x * gau k x ≤ k 1 / DS k 0 * ip (gn k) f ^ 2 + ∫ x, gsq f x * gau k x := by
  have m0 : 0 < DS k 0 := mul_pos h0 (p32_pos (by positivity))
  have := mul_le_mul_of_nonneg_left (poincare_nd (DS_pos h) (pt (DS k)) f) (mul_pos h m0).le
  --> this : k 1 * DS k 0 * ((∫ (x : Space), nd (DS k 1) (pt (DS k)) x * ↑f x ^ 2) - (∫ (x : Space), nd (DS k 1) (pt (DS k)) x * ↑f x) ^ 2) ≤ k 1 * DS k 0 * ∫ (x : Space), nd (DS k 1) (pt (DS k)) x * (DS k 1 * gsq f x)
  simp only [mul_left_comm _ (DS k 1), integral_const_mul] at this
  --> this : … ≤ DS k 1 * (k 1 * DS k 0 * ∫ (a : Space), nd (DS k 1) (pt (DS k)) a * gsq f a)
  simp only [ip_apply, gn_val h, mul_comm _ (gau k _), ← sq]
  --> ⊢ k 1 * ∫ (x : Space), gau k x * ↑f x ^ 2 ≤ k 1 / DS k 0 * (∫ (x : Space), gau k x * ↑f x) ^ 2 + ∫ (x : Space), gau k x * gsq f x
  simp only [← den_DS h, den, mul_assoc (DS k 0), integral_const_mul]
  --> ⊢ k 1 * (DS k 0 * ∫ (a : Space), nd (DS k 1) (pt (DS k)) a * ↑f a ^ 2) ≤ k 1 / DS k 0 * (DS k 0 * ∫ (a : Space), nd (DS k 1) (pt (DS k)) a * ↑f a) ^ 2 + DS k 0 * ∫ (a : Space), nd (DS k 1) (pt (DS k)) a * gsq f a
  generalize nd (DS k 1) _ = n at this; rw [show DS k 1 = 1 / k 1 from rfl] at this
  --> n : Space → ℝ
  --> this : k 1 * DS k 0 * ((∫ (x : Space), n x * ↑f x ^ 2) - (∫ (x : Space), n x * ↑f x) ^ 2) ≤ 1 / k 1 * (k 1 * DS k 0 * ∫ (a : Space), n a * gsq f a)
  --> ⊢ k 1 * (DS k 0 * ∫ (a : Space), n a * ↑f a ^ 2) ≤ k 1 / DS k 0 * (DS k 0 * ∫ (a : Space), n a * ↑f a) ^ 2 + DS k 0 * ∫ (a : Space), n a * gsq f a
  refine sub_nonneg.1 ((sub_nonneg.2 this).trans_eq ?_); field_simp; /-> ⊢ (∫ (a : Space), n a * gsq f a) - k 1 * ((∫ (x : Space), n x * ↑f x ^ 2) - (∫ (x : Space), n x * ↑f x) ^ 2) = (k 1 * (∫ (x : Space), n x * ↑f x) ^ 2 + ∫ (a : Space), n a * gsq f a) - k 1 * ∫ (x : Space), n x * ↑f x ^ 2 -/ ring
end partA3

section partA4
open Numerics
def tv (a : ℝ) (k : ℕ) (r : ℝ) : ℝ := exp (-(a * r ^ 2)) / r ^ k
lemma tv_tan (a : ℝ) (k : ℕ) {r R : ℝ} (hr : 0 < r) (hR : 0 < R) : tv a k r * (1 - (a + k / (2 * r ^ 2)) * (R ^ 2 - r ^ 2)) ≤ tv a k R := by
  have e {r : ℝ} (hr : 0 < r) : tv a k r = exp (-(a * r ^ 2) - k * Real.log r) := by rw [exp_sub, exp_nat_mul, exp_log hr, tv]
  have l := log_le_sub_one_of_pos (by positivity : 0 < (R / r) ^ 2)
  --> l : log ((R / r) ^ 2) ≤ (R / r) ^ 2 - 1
  rw [Real.log_pow, log_div hR.ne' hr.ne'] at l
  --> l : ↑2 * (log R - log r) ≤ (R / r) ^ 2 - 1
  rw [e hr, e hR]; grw [one_sub_le_exp_neg]; rw [← exp_add, exp_le_exp]
  --> ⊢ -(a * r ^ 2) - ↑k * log r + -((a + ↑k / (2 * r ^ 2)) * (R ^ 2 - r ^ 2)) ≤ -(a * R ^ 2) - ↑k * log R
  have : k / (2 * r ^ 2) * (R ^ 2 - r ^ 2) = k * ((R / r) ^ 2 - 1) / 2 := by field_simp
  push_cast at l; /-> l : 2 * (log R - log r) ≤ (R / r) ^ 2 - 1 -/ linarith [mul_le_mul_of_nonneg_left l k.cast_nonneg]
lemma rlow_le (c a : ℝ) (k : ℕ) {r R x s t : ℝ} (hr : 0 < r) (hR : 0 < R) (hx : 0 < x) (hs : 0 ≤ s) (ht : 0 ≤ t) (h1 : s + t = 1) (h2 : s * r ^ 2 + t * R ^ 2 = x ^ 2) :
    s * rlow c a k r r + t * rlow c a k r R ≤ c * tv a k x := by
  obtain rfl := eq_sub_of_add_eq h1
  --> hs : 0 ≤ 1 - t;  h1 : 1 - t + t = 1;  h2 : (1 - t) * r ^ 2 + t * R ^ 2 = x ^ 2
  --> ⊢ (1 - t) * rlow c a k r r + t * rlow c a k r R ≤ c * tv a k x
  simp only [rlow, ← tv.eq_1]; split_ifs with h
  --> h : c < 0  ⊢ (1 - t) * (c * tv a k r) + t * (c * tv a k R) ≤ c * tv a k x
  · refine le_trans (le_of_eq (by ring)) ((mul_le_mul_of_nonpos_left (add_le_add (mul_le_mul_of_nonneg_left (tv_tan a k hx hr) hs) (mul_le_mul_of_nonneg_left (tv_tan a k hx hR) ht)) h.le).trans_eq ?_)
    --> ⊢ c * ((1 - t) * (tv a k x * (1 - (a + ↑k / (2 * x ^ 2)) * (r ^ 2 - x ^ 2))) + t * (tv a k x * (1 - (a + ↑k / (2 * x ^ 2)) * (R ^ 2 - x ^ 2)))) = c * tv a k x
    generalize a + k / (2 * x ^ 2) = z; rw [← h2]; /-> z : ℝ  ⊢ c * ((1 - t) * (tv a k x * (1 - z * (r ^ 2 - ((1 - t) * r ^ 2 + t * R ^ 2)))) + t * (tv a k x * (1 - z * (R ^ 2 - ((1 - t) * r ^ 2 + t * R ^ 2))))) = c * tv a k x -/ ring
  --> h : ¬c < 0
  --> ⊢ (1 - t) * (c * (tv a k r * (1 - (a + ↑k / (2 * r ^ 2)) * (r ^ 2 - r ^ 2)))) + t * (c * (tv a k r * (1 - (a + ↑k / (2 * r ^ 2)) * (R ^ 2 - r ^ 2)))) ≤ c * tv a k x
  · exact le_trans (le_of_eq (by rw [← h2]; ring)) (mul_le_mul_of_nonneg_left (tv_tan a k hr hx) (not_lt.1 h))
lemma radial (F : Facts1) {q} (hq : q < 8) {r : ℝ} (hr : 0 < r) : 0 ≤ ∑ p ∈ range 4, ∑ n ∈ range (rsize q p), rterm q p n 0 * tv (rterm q p n 1) (p / 3) r := by
  obtain ⟨-, -, -, ha, hn, h0, h1, h2, -⟩ := F
  --> ha : ∀ q < 8, ∀ p < 4, ∀ n < rsize q p, 0 ≤ rterm q p n 1
  --> hn : ∀ q < 8, ∀ i < rlen q + 1, 0 < rnode q i
  --> h0 : ∀ q < 8, 0 ≤ rnear q 3 ∧ 0 ≤ ∑ p ∈ range 4, rnear q p / rnode q 0 ^ (p / 3)
  --> h1 : ∀ q < 8, 0 ≤ ∑ p ∈ range 4, ∑ n ∈ range (rsize q p), rfar (rterm q p n 0) (rterm q p n 1) (p / 3) (rnode q (rlen q))
  --> h2 : ∀ q < 8, ∀ i < rlen q, ∀ e < 2, 0 ≤ ∑ p ∈ range 4, ∑ n ∈ range (rsize q p), rlow (rterm q p n 0) (rterm q p n 1) (p / 3) (rnode q i) (rnode q (i + e))
  replace ha := ha q hq; replace hn := hn q hq
  --> ha : ∀ p < 4, ∀ n < rsize q p, 0 ≤ rterm q p n 1;  hn : ∀ i < rlen q + 1, 0 < rnode q i
  by_cases far : rnode q (rlen q) ≤ r
  --> far : rnode q (rlen q) ≤ r
  · refine (h1 q hq).trans (sum_le_sum fun p hp => sum_le_sum fun n hn' => ?_)
    --> p : ℕ;  hp : p ∈ range 4;  n : ℕ;  hn' : n ∈ range (rsize q p)
    --> ⊢ rfar (rterm q p n 0) (rterm q p n 1) (p / 3) (rnode q (rlen q)) ≤ rterm q p n 0 * tv (rterm q p n 1) (p / 3) r
    have := ha p (mem_range.1 hp) n (mem_range.1 hn'); have := hn (rlen q) (by omega)
    --> this✝ : 0 ≤ rterm q p n 1;  this : 0 < rnode q (rlen q)
    unfold rfar tv; split_ifs with h
    --> h : p / 3 = 0 ∧ rterm q p n 1 = 0
    --> ⊢ rterm q p n 0 ≤ rterm q p n 0 * (rexp (-(rterm q p n 1 * r ^ 2)) / r ^ (p / 3))
    · simp [h.1, h.2]
    --> h : ¬(p / 3 = 0 ∧ rterm q p n 1 = 0)
    --> ⊢ min (rterm q p n 0) 0 * (rexp (-(rterm q p n 1 * rnode q (rlen q) ^ 2)) / rnode q (rlen q) ^ (p / 3)) ≤ rterm q p n 0 * (rexp (-(rterm q p n 1 * r ^ 2)) / r ^ (p / 3))
    · exact (mul_le_mul_of_nonpos_left (by gcongr) (min_le_right _ _)).trans (mul_le_mul_of_nonneg_right (min_le_left _ _) (by positivity))
  --> far : ¬rnode q (rlen q) ≤ r
  suffices k : ∀ i ≤ rlen q, r ≤ rnode q i → 0 ≤ ∑ p ∈ range 4, ∑ n ∈ range (rsize q p), rterm q p n 0 * tv (rterm q p n 1) (p / 3) r from k _ le_rfl (not_le.1 far).le
  --> ⊢ ∀ i ≤ rlen q, r ≤ rnode q i → …
  intro i; induction i with
  | zero =>
    --> ⊢ 0 ≤ rlen q → r ≤ rnode q 0 → …
    intro _ h
    --> a✝ : 0 ≤ rlen q;  h : r ≤ rnode q 0
    refine (h0 q hq).2.trans (sum_le_sum fun p hp => le_trans (b := rnear q p / r ^ (p / 3)) ?_ ?_)
    --> p : ℕ;  hp : p ∈ range 4  ⊢ rnear q p / rnode q 0 ^ (p / 3) ≤ rnear q p / r ^ (p / 3)
    · have := (h0 q hq).1; have := mem_range.1 hp; interval_cases p <;> simp; /-> this✝ : 0 ≤ rnear q 3;  hp : 3 ∈ range 4;  this : 3 < 4  ⊢ rnear q 3 / rnode q 0 ≤ rnear q 3 / r -/ gcongr
    --> p : ℕ;  hp : p ∈ range 4
    --> ⊢ rnear q p / r ^ (p / 3) ≤ ∑ n ∈ range (rsize q p), rterm q p n 0 * tv (rterm q p n 1) (p / 3) r
    simp only [tv, ← mul_div_assoc, ← sum_div, rnear]; gcongr with n hn'
    --> n : ℕ;  hn' : n ∈ range (rsize q p)
    --> ⊢ min (rterm q p n 0) (rterm q p n 0 * rexp (-(rterm q p n 1 * rnode q 0 ^ 2))) ≤ rterm q p n 0 * rexp (-(rterm q p n 1 * r ^ 2))
    have := ha p (mem_range.1 hp) n (mem_range.1 hn')
    --> this : 0 ≤ rterm q p n 1
    rcases le_total 0 (rterm q p n 0) with k | k
    --> k : 0 ≤ rterm q p n 0
    · exact (min_le_right _ _).trans (by gcongr)
    --> k : rterm q p n 0 ≤ 0
    · exact (min_le_left _ _).trans (le_mul_of_le_one_right k (by rw [exp_le_one_iff, neg_nonpos]; /-> ⊢ 0 ≤ rterm q p n 1 * r ^ 2 -/ positivity))
  | succ i ih =>
    --> i : ℕ
    --> ih : i ≤ rlen q → r ≤ rnode q i → 0 ≤ ∑ p ∈ range 4, ∑ n ∈ range (rsize q p), rterm q p n 0 * tv (rterm q p n 1) (p / 3) r
    --> ⊢ i + 1 ≤ rlen q → r ≤ rnode q (i + 1) → …
    intro hi h
    --> hi : i + 1 ≤ rlen q;  h : r ≤ rnode q (i + 1)
    rcases le_total r (rnode q i) with k | k
    --> k : r ≤ rnode q i
    · exact ih (by omega) k
    --> k : rnode q i ≤ r
    have p0 := hn i (by omega)
    --> p0 : 0 < rnode q i
    obtain ⟨s, t, hs, ht, e1, e2⟩ := Icc_subset_segment (𝕜 := ℝ) (show r ^ 2 ∈ Set.Icc (rnode q i ^ 2) (rnode q (i + 1) ^ 2) from ⟨by gcongr, by gcongr⟩)
    --> s t : ℝ;  hs : 0 ≤ s;  ht : 0 ≤ t;  e1 : s + t = 1
    --> e2 : s • rnode q i ^ 2 + t • rnode q (i + 1) ^ 2 = r ^ 2
    refine (add_nonneg (mul_nonneg hs (h2 q hq i hi 0 (by omega))) (mul_nonneg ht (h2 q hq i hi 1 (by omega)))).trans ?_
    --> ⊢ s * ∑ p ∈ range 4, ∑ n ∈ range (rsize q p), rlow (rterm q p n 0) (rterm q p n 1) (p / 3) (rnode q i) (rnode q (i + 0)) + t * ∑ p ∈ range 4, ∑ n ∈ range (rsize q p), rlow (rterm q p n 0) (rterm q p n 1) (p / 3) (rnode q i) (rnode q (i + 1)) ≤ …
    simp only [mul_sum, ← sum_add_distrib]
    --> ⊢ ∑ x ∈ range 4, ∑ x_1 ∈ range (rsize q x), (s * rlow (rterm q x x_1 0) (rterm q x x_1 1) (x / 3) (rnode q i) (rnode q (i + 0)) + t * rlow (rterm q x x_1 0) (rterm q x x_1 1) (x / 3) (rnode q i) (rnode q (i + 1))) ≤ …
    exact sum_le_sum fun p _ => sum_le_sum fun n _ => rlow_le _ _ _ p0 (hn _ (by omega)) hr hs ht e1 e2

lemma gside_nonneg (c a d h) : 0 ≤ gside c a d h := by simp only [gside]; /-> ⊢ 0 ≤ if c < 0 then rexp (a * (h * h / 4 - d * d)) else if 1.125 < a * h * (2 * |d| + h) then 0 else rexp (-(a * d * d)) * max 0 (1 - a * h * (2 * |d| + h) * (a * h * (2 * |d| + h)) * rexp (a * h * (2 * |d| + h)) / 4) -/ split_ifs <;> positivity
lemma geo_low {p q s t : ℝ} (hs : 0 ≤ s) (ht : 0 ≤ t) (h1 : s + t = 1) : (s * exp p + t * exp q) * (1 - |q - p| * |q - p| * exp |q - p| / 4) ≤ exp (s * p + t * q) := by
  wlog h : p ≤ q generalizing p q s t
  --> this : ∀ {p q s t : ℝ}, 0 ≤ s → 0 ≤ t → s + t = 1 → p ≤ q → (s * rexp p + t * rexp q) * (1 - |q - p| * |q - p| * rexp |q - p| / 4) ≤ rexp (s * p + t * q)
  --> h : ¬p ≤ q
  · simpa only [abs_sub_comm p, add_comm] using this (p := q) (q := p) ht hs (by linarith) (not_le.1 h).le
  --> h : p ≤ q
  obtain ⟨d, d0, rfl⟩ := exists_nonneg_add_of_le h
  --> d : ℝ;  d0 : 0 ≤ d;  h : p ≤ p + d
  --> ⊢ (s * rexp p + t * rexp (p + d)) * (1 - |p + d - p| * |p + d - p| * rexp |p + d - p| / 4) ≤ rexp (s * p + t * (p + d))
  obtain rfl := eq_sub_of_add_eq h1
  --> hs : 0 ≤ 1 - t;  h1 : 1 - t + t = 1
  --> ⊢ ((1 - t) * rexp p + t * rexp (p + d)) * … ≤ rexp ((1 - t) * p + t * (p + d))
  rw [add_sub_cancel_left, abs_of_nonneg d0, show (1 - t) * p + t * (p + d) = p + t * d by ring, exp_add, exp_add]
  --> ⊢ ((1 - t) * rexp p + t * (rexp p * rexp d)) * (1 - d * d * rexp d / 4) ≤ rexp p * rexp (t * d)
  have e1 := one_le_exp d0
  --> e1 : 1 ≤ rexp d
  have a := mul_le_mul_of_nonneg_left (add_one_le_exp (t * d)) hs
  --> a : (1 - t) * (t * d + 1) ≤ (1 - t) * rexp (t * d)
  have b : exp d * (t * d - d + 1) ≤ exp (t * d) := by grw [add_one_le_exp (t * d - d)]; /-> ⊢ rexp d * rexp (t * d - d) ≤ rexp (t * d) -/ rw [← exp_add, add_sub_cancel]
  have c : exp d * (-d + 1) ≤ 1 := by grw [add_one_le_exp (-d)]; /-> ⊢ rexp d * rexp (-d) ≤ 1 -/ simp [← exp_add]
  have k : (1 - t + t * exp d) * (1 - d * d * exp d / 4) ≤ exp (t * d) := by
    linarith [mul_le_mul_of_nonneg_left b ht, mul_le_mul_of_nonneg_left c (by positivity : 0 ≤ t * (1 - t) * d),
      (by positivity : 0 ≤ (2 * t - 1) ^ 2 * (d * d * exp d)), mul_le_mul_of_nonneg_left e1 (by positivity : 0 ≤ t * (d * d * exp d))]
  linarith [mul_le_mul_of_nonneg_left k (exp_pos p).le]
lemma gside_ok {c a h w : ℝ} (d : ℝ) {s t : ℝ} (ha : 0 ≤ a) (hh : 0 < h) (hs : 0 ≤ s) (ht : 0 ≤ t) (h1 : s + t = 1) (hw : 0 ≤ w) :
    s * (c * w * gside c a d h) + t * (c * w * gside c a (d + h) h) ≤ c * w * exp (-(a * (d + t * h) ^ 2)) := by
  rw [mul_left_comm s, mul_left_comm t (c * w), ← mul_add]
  --> ⊢ c * w * (s * gside c a d h + t * gside c a (d + h) h) ≤ c * w * rexp (-(a * (d + t * h) ^ 2))
  have es := eq_sub_of_add_eq h1
  --> es : s = 1 - t
  by_cases hc : c < 0
  --> hc : c < 0
  · refine mul_le_mul_of_nonpos_left ?_ (mul_nonpos_of_nonpos_of_nonneg hc.le hw)
    --> ⊢ rexp (-(a * (d + t * h) ^ 2)) ≤ s * gside c a d h + t * gside c a (d + h) h
    simp only [gside, if_pos hc]
    --> ⊢ rexp (-(a * (d + t * h) ^ 2)) ≤ s * rexp (a * (h * h / 4 - d * d)) + t * rexp (a * (h * h / 4 - (d + h) * (d + h)))
    refine le_trans (exp_le_exp.2 ?_) (convexOn_exp.2 (Set.mem_univ _) (Set.mem_univ _) hs ht h1)
    --> ⊢ -(a * (d + t * h) ^ 2) ≤ s • (a * (h * h / 4 - d * d)) + t • (a * (h * h / 4 - (d + h) * (d + h)))
    simp only [smul_eq_mul, es]; /-> ⊢ -(a * (d + t * h) ^ 2) ≤ (1 - t) * (a * (h * h / 4 - d * d)) + t * (a * (h * h / 4 - (d + h) * (d + h))) -/ linarith [(by positivity : 0 ≤ a * (h * (2 * t - 1)) ^ 2)]
  --> hc : ¬c < 0
  refine mul_le_mul_of_nonneg_left ?_ (mul_nonneg (not_lt.1 hc) hw)
  --> ⊢ s * gside c a d h + t * gside c a (d + h) h ≤ rexp (-(a * (d + t * h) ^ 2))
  have g := geo_low (p := -(a * d * d)) (q := -(a * (d + h) * (d + h))) hs ht h1
  --> g : (s * rexp (-(a * d * d)) + t * rexp (-(a * (d + h) * (d + h)))) * (1 - |-(a * (d + h) * (d + h)) - -(a * d * d)| * |-(a * (d + h) * (d + h)) - -(a * d * d)| * rexp |-(a * (d + h) * (d + h)) - -(a * d * d)| / 4) ≤ rexp (s * -(a * d * d) + t * -(a * (d + h) * (d + h)))
  rw [show -(a * (d + h) * (d + h)) - -(a * d * d) = -(a * h * (2 * d + h)) by ring, abs_neg, abs_mul, abs_of_nonneg (by positivity : 0 ≤ a * h)] at g
  --> g : … * (1 - a * h * |2 * d + h| * (a * h * |2 * d + h|) * rexp (a * h * |2 * d + h|) / 4) ≤ …
  have k (x : ℝ) (hx : |2 * d + h| ≤ 2 * |x| + h) : gside c a x h ≤ exp (-(a * x * x)) * max 0 (1 - a * h * |2 * d + h| * (a * h * |2 * d + h|) * exp (a * h * |2 * d + h|) / 4) := by
    simp only [gside, if_neg hc]; split_ifs; positivity; /-> h✝ : ¬1.125 < a * h * (2 * |x| + h)  ⊢ rexp (-(a * x * x)) * max 0 (1 - a * h * (2 * |x| + h) * (a * h * (2 * |x| + h)) * rexp (a * h * (2 * |x| + h)) / 4) ≤ … -/ gcongr
  grw [k d (by grind), k (d + h) (by grind)]
  --> ⊢ s * (rexp (-(a * d * d)) * max 0 (1 - a * h * |2 * d + h| * (a * h * |2 * d + h|) * rexp (a * h * |2 * d + h|) / 4)) + t * (rexp (-(a * (d + h) * (d + h))) * max 0 (1 - a * h * |2 * d + h| * (a * h * |2 * d + h|) * rexp (a * h * |2 * d + h|) / 4)) ≤ rexp (-(a * (d + t * h) ^ 2))
  rw [← mul_assoc, ← mul_assoc t, ← add_mul, mul_max_of_nonneg _ _ (by positivity), mul_zero]
  --> ⊢ max 0 ((s * rexp (-(a * d * d)) + t * rexp (-(a * (d + h) * (d + h)))) * …) ≤ rexp (-(a * (d + t * h) ^ 2))
  refine max_le (exp_pos _).le (g.trans (exp_le_exp.2 ?_))
  --> ⊢ s * -(a * d * d) + t * -(a * (d + h) * (d + h)) ≤ -(a * (d + t * h) ^ 2)
  have : 0 ≤ a * s * t * h ^ 2 := by positivity
  rw [es] at this ⊢; /-> this : 0 ≤ a * (1 - t) * t * h ^ 2  ⊢ (1 - t) * -(a * d * d) + t * -(a * (d + h) * (d + h)) ≤ -(a * (d + t * h) ^ 2) -/ linarith
lemma grid_step {N : ℕ} {c a A w : ℕ → ℝ} {x0 h x C : ℝ} (ha : ∀ n < N, 0 ≤ a n) (hw : ∀ n, 0 ≤ w n) (hh : 0 < h) (hx : x ∈ Set.Ico x0 (x0 + 8 * h))
    (H : ∀ i < 9, 0 ≤ ∑ n ∈ range N, c n * w n * gside (c n) (a n) (x0 + (i:ℕ) * h - A n) h + C) : 0 ≤ ∑ n ∈ range N, c n * w n * exp (-(a n * (x - A n) ^ 2)) + C := by
  obtain ⟨u, rfl⟩ : ∃ u, x = x0 + u * h := ⟨(x - x0) / h, by field_simp; /-> ⊢ x = x0 + (x - x0) -/ ring⟩
  --> ⊢ 0 ≤ ∑ n ∈ range N, c n * w n * rexp (-(a n * (x0 + u * h - A n) ^ 2)) + C
  have u0 : 0 ≤ u := by nlinarith [hx.1]
  have u8 : ⌊u⌋₊ < 8 := (Nat.floor_lt u0).2 (by push_cast; /-> ⊢ u < 8 -/ nlinarith [hx.2])
  have ht := sub_nonneg.2 (Nat.floor_le u0)
  --> ht : 0 ≤ u - ↑⌊u⌋₊
  have hs := sub_nonneg.2 (Nat.lt_floor_add_one u).le
  --> hs : 0 ≤ ↑⌊u⌋₊ + 1 - u
  generalize ⌊u⌋₊ = i at *
  --> i : ℕ;  u8 : i < 8;  ht : 0 ≤ u - ↑i;  hs : 0 ≤ ↑i + 1 - u
  have := sum_le_sum (s := range N) fun n hn => gside_ok (c := c n) (x0 + i * h - A n) (ha n (mem_range.1 hn)) hh hs ht (by ring) (hw n)
  --> this : ∑ i_1 ∈ range N, ((↑i + 1 - u) * (c i_1 * w i_1 * gside (c i_1) (a i_1) (x0 + ↑i * h - A i_1) h) + (u - ↑i) * (c i_1 * w i_1 * gside (c i_1) (a i_1) (x0 + ↑i * h - A i_1 + h) h)) ≤ ∑ i_1 ∈ range N, c i_1 * w i_1 * rexp (-(a i_1 * (x0 + ↑i * h - A i_1 + (u - ↑i) * h) ^ 2))
  have e1 (A : ℝ) : x0 + i * h - A + h = x0 + (i + 1 : ℕ) * h - A := by push_cast; /-> ⊢ x0 + ↑i * h - A + h = x0 + (↑i + 1) * h - A -/ ring
  have e2 (A : ℝ) : x0 + i * h - A + (u - i) * h = x0 + u * h - A := by ring
  simp only [e1, e2, sum_add_distrib, ← mul_sum] at this
  --> this : (↑i + 1 - u) * ∑ i_1 ∈ range N, c i_1 * w i_1 * … + (u - ↑i) * ∑ i_1 ∈ range N, c i_1 * w i_1 * gside (c i_1) (a i_1) (x0 + ↑(i + 1) * h - A i_1) h ≤ ∑ x ∈ range N, c x * w x * rexp (-(a x * (x0 + u * h - A x) ^ 2))
  linarith [mul_nonneg hs (H i (by omega)), mul_nonneg ht (H (i + 1) (by omega))]
def SOK (q j : ℕ) (P : Space) : Prop := 0 ≤ ∑ n ∈ range (sizea q + sizeb q), swt q j n * gau (sterm q n) P + sconst q j
lemma cell_gen {N : ℕ} {S : ℕ → ℕ → ℝ} {w : ℕ → ℝ} {x y z h C : ℝ} (hw : ∀ n, 0 ≤ w n) (ha : ∀ n < N, 0 ≤ S n 1) (hh : 0 < h) {P : Space}
    (hx : P 0 ∈ Set.Ico x (x + 8 * h)) (hy : P 1 ∈ Set.Ico y (y + 8 * h)) (hz : P 2 ∈ Set.Ico z (z + 8 * h))
    (H : ∀ i < 9, ∀ k < 9, ∀ l < 9, 0 ≤ ∑ n ∈ range N, S n 0 * (w n * gside (S n 0) (S n 1) (x + (i:ℕ) * h - S n 2) h * gside (S n 0) (S n 1) (y + (k:ℕ) * h - S n 3) h)
      * gside (S n 0) (S n 1) (z + (l:ℕ) * h - S n 4) h + C) : 0 ≤ ∑ n ∈ range N, w n * gau (S n) P + C := by
  let G (x : ℝ) (k i n : ℕ) := gside (S n 0) (S n 1) (x + i * h - S n k) h
  let E (x : ℝ) (k n : ℕ) := exp (-(S n 1 * (x - S n k) ^ 2))
  have G0 (x : ℝ) (k i n : ℕ) : 0 ≤ G x k i n := gside_nonneg ..
  have E0 (x : ℝ) (k n : ℕ) : 0 ≤ E x k n := (exp_pos _).le
  have cg {f g : ℕ → ℝ} (k : 0 ≤ ∑ n ∈ range N, f n + C) (e : ∀ n, f n = g n) : 0 ≤ ∑ n ∈ range N, g n + C := by rwa [← funext e]
  refine cg (grid_step (c := (S · 0)) (A := (S · 2)) ha (fun n => mul_nonneg (mul_nonneg (hw n) (E0 (P 1) 3 n)) (E0 (P 2) 4 n)) hh hx fun i hi => ?_) fun n => by
    --> n : ℕ
    --> ⊢ S n 0 * (w n * E (P.ofLp 1) 3 n * E (P.ofLp 2) 4 n) * rexp (-(S n 1 * (P.ofLp 0 - S n 2) ^ 2)) = w n * gau (S n) P
    simp [gau, nsq, pt, E, mul_add, exp_add]; /-> ⊢ S n 0 * (w n * rexp (-(S n 1 * (P.ofLp 1 - S n 3) ^ 2)) * rexp (-(S n 1 * (P.ofLp 2 - S n 4) ^ 2))) * … = w n * (S n 0 * (rexp (-(S n 1 * (P.ofLp 2 - S n 4) ^ 2)) * (rexp (-(S n 1 * (P.ofLp 1 - S n 3) ^ 2)) * rexp (-(S n 1 * (P.ofLp 0 - S n 2) ^ 2))))) -/ ring
  --> i : ℕ;  hi : i < 9
  --> ⊢ 0 ≤ ∑ n ∈ range N, S n 0 * (w n * E (P.ofLp 1) 3 n * E (P.ofLp 2) 4 n) * gside (S n 0) (S n 1) (x + ↑i * h - S n 2) h + C
  refine cg (grid_step (c := (S · 0)) (A := (S · 3)) ha (fun n => mul_nonneg (mul_nonneg (hw n) (G0 x 2 i n)) (E0 (P 2) 4 n)) hh hy fun k hk => ?_) fun n => by simp only [G, E]; /-> n : ℕ  ⊢ S n 0 * (w n * … * rexp (-(S n 1 * (P.ofLp 2 - S n 4) ^ 2))) * rexp (-(S n 1 * (P.ofLp 1 - S n 3) ^ 2)) = S n 0 * (w n * rexp (-(S n 1 * (P.ofLp 1 - S n 3) ^ 2)) * rexp (-(S n 1 * (P.ofLp 2 - S n 4) ^ 2))) * gside (S n 0) (S n 1) (x + ↑i * h - S n 2) h -/ ring
  --> k : ℕ;  hk : k < 9
  --> ⊢ 0 ≤ ∑ n ∈ range N, S n 0 * (w n * G x 2 i n * E (P.ofLp 2) 4 n) * gside (S n 0) (S n 1) (y + ↑k * h - S n 3) h + C
  exact cg (grid_step (c := (S · 0)) (A := (S · 4)) ha (fun n => mul_nonneg (mul_nonneg (hw n) (G0 x 2 i n)) (G0 y 3 k n)) hh hz (H i hi k hk)) fun n => by simp only [G, E]; /-> n : ℕ  ⊢ S n 0 * (w n * gside (S n 0) (S n 1) (x + ↑i * h - S n 2) h * …) * rexp (-(S n 1 * (P.ofLp 2 - S n 4) ^ 2)) = S n 0 * (w n * gside (S n 0) (S n 1) (x + ↑i * h - S n 2) h * rexp (-(S n 1 * (P.ofLp 2 - S n 4) ^ 2))) * gside (S n 0) (S n 1) (y + ↑k * h - S n 3) h -/ ring
lemma cell_sel {N m : ℕ} {ix : ℕ → ℕ} {S : ℕ → ℕ → ℝ} {w : ℕ → ℝ} {x y z h C : ℝ} (hw : ∀ n, 0 ≤ w n) (ha : ∀ n < N, 0 ≤ S n 1) (hh : 0 < h) {P : Space}
    (hx : P 0 ∈ Set.Ico x (x + 8 * h)) (hy : P 1 ∈ Set.Ico y (y + 8 * h)) (hz : P 2 ∈ Set.Ico z (z + 8 * h)) (H0 : (∑ t ∈ range m, if ix t < N then 0 else 1) = 0)
    (H : (∑ i ∈ range 9, ∑ k ∈ range 9, ∑ l ∈ range 9, if ∑ t ∈ range m, S (ix t) 0 * (w (ix t) * gside (S (ix t) 0) (S (ix t) 1) (x + (i:ℕ) * h - S (ix t) 2) h * gside (S (ix t) 0) (S (ix t) 1) (y + (k:ℕ) * h - S (ix t) 3) h)
      * gside (S (ix t) 0) (S (ix t) 1) (z + (l:ℕ) * h - S (ix t) 4) h + (∑ n ∈ range N, min ((1 - ((∑ t ∈ range m, if ix t = n then 1 else 0 : ℕ) : ℝ)) * (w n * S n 0)) 0
        * exp (-(S n 1 * (gapsq x h (S n 2) + gapsq y h (S n 3) + gapsq z h (S n 4)))) + C) < 0 then 1 else 0) = 0) : 0 ≤ ∑ n ∈ range N, w n * gau (S n) P + C := by
  simp only [sum_eq_zero_iff, mem_range, ite_eq_left_iff, ite_eq_right_iff, one_ne_zero, imp_false, not_not] at H0 H
  --> H0 : ∀ i < m, ix i < N
  --> H : ∀ i < 9, ∀ i_1 < 9, ∀ i_2 < 9, ¬∑ t ∈ range m, S (ix t) 0 * (… * gside (S (ix t) 0) (S (ix t) 1) (y + ↑i_1 * h - S (ix t) 3) h) * gside (S (ix t) 0) (S (ix t) 1) (z + ↑i_2 * h - S (ix t) 4) h + … < 0
  refine (cell_gen (S := fun t => S (ix t)) (fun t => hw (ix t)) (fun t ht => ha _ (H0 t ht)) hh hx hy hz fun i hi k hk l hl => not_lt.1 (H i hi k hk l hl)).trans ?_
  --> ⊢ ∑ n ∈ range m, w (ix n) * gau (S (ix n)) P + (∑ n ∈ range N, min ((1 - ↑(∑ t ∈ range m, if ix t = n then 1 else 0)) * (w n * S n 0)) 0 * rexp (-(S n 1 * (gapsq x h (S n 2) + gapsq y h (S n 3) + gapsq z h (S n 4)))) + C) ≤ …
  have e : ∑ t ∈ range m, w (ix t) * gau (S (ix t)) P = ∑ n ∈ range N, ((∑ t ∈ range m, if ix t = n then 1 else 0 : ℕ) : ℝ) * (w n * gau (S n) P) := by
    simp only [Nat.cast_sum, sum_mul]; rw [sum_comm]; /-> ⊢ … = ∑ y ∈ range m, ∑ x ∈ range N, ↑(if ix y = x then 1 else 0) * (w x * gau (S x) P) -/ exact sum_congr rfl fun t ht => by simp [H0 t (mem_range.1 ht)]
  rw [← add_assoc, e, ← sum_add_distrib]; refine add_le_add (sum_le_sum fun n hn => ?_) le_rfl
  --> n : ℕ;  hn : n ∈ range N
  --> ⊢ … * (w n * gau (S n) P) + min ((1 - ↑(∑ t ∈ range m, if ix t = n then 1 else 0)) * (w n * S n 0)) 0 * … ≤ w n * gau (S n) P
  generalize ((∑ t ∈ range m, if ix t = n then 1 else 0 : ℕ) : ℝ) = u
  --> u : ℝ  ⊢ u * (w n * gau (S n) P) + min ((1 - u) * (w n * S n 0)) 0 * … ≤ w n * gau (S n) P
  have g {p x : ℝ} (k : p ∈ Set.Ico x (x + 8 * h)) (X : ℝ) : gapsq x h X ≤ (p - X) ^ 2 := by
    rw [gapsq, ← sq_abs (p - X)]; gcongr; obtain ⟨a, b⟩ := k; /-> a : x ≤ p;  b : p < x + 8 * h  ⊢ max 0 (max (x - X) (X - (x + 8 * h))) ≤ |p - X| -/ grind
  have a := ha n (mem_range.1 hn)
  --> a : 0 ≤ S n 1
  have b : exp (-(S n 1 * ‖P - pt (S n)‖ ^ 2)) ≤ exp (-(S n 1 * (gapsq x h (S n 2) + gapsq y h (S n 3) + gapsq z h (S n 4)))) := by
    gcongr exp (-(_ * ?_)); rw [nsq]; /-> ⊢ … + gapsq z h (S n 4) ≤ (P - pt (S n)).ofLp 0 ^ 2 + (P - pt (S n)).ofLp 1 ^ 2 + (P - pt (S n)).ofLp 2 ^ 2 -/ exact add_le_add (add_le_add (g hx _) (g hy _)) (g hz _)
  have := (mul_le_mul_of_nonpos_left b (min_le_right ((1 - u) * (w n * S n 0)) 0)).trans (mul_le_mul_of_nonneg_right (min_le_left _ _) (exp_pos _).le)
  --> this : min ((1 - u) * (w n * S n 0)) 0 * rexp (-(S n 1 * (gapsq x h (S n 2) + gapsq y h (S n 3) + gapsq z h (S n 4)))) ≤ (1 - u) * (w n * S n 0) * rexp (-(S n 1 * ‖P - pt (S n)‖ ^ 2))
  rw [gau]; /-> ⊢ u * (w n * (S n 0 * rexp (-(S n 1 * ‖P - pt (S n)‖ ^ 2)))) + … ≤ w n * (S n 0 * rexp (-(S n 1 * ‖P - pt (S n)‖ ^ 2))) -/ linarith
lemma cell_ok {q j} (hw : ∀ n, 0 ≤ swt q j n) (ha : ∀ n < sizea q + sizeb q, 0 ≤ sterm q n 1) {x y z h : ℝ} (hh : 0 < h) (H : cellbad q j x y z h = 0) {P : Space}
    (hx : P 0 ∈ Set.Ico x (x + 8 * h)) (hy : P 1 ∈ Set.Ico y (y + 8 * h)) (hz : P 2 ∈ Set.Ico z (z + 8 * h)) : SOK q j P := by
  unfold cellbad at H
  obtain ⟨a, b⟩ := Nat.add_eq_zero_iff.1 H
  exact cell_sel hw ha hh hx hy hz a b
lemma space_ok (F : Facts1) {q j} (hq : q < 4) (hj : j < 2) (hqj : q = 3 ∨ j = 1) (P : Space) :
    0 ≤ vert j 2 * ∑ n ∈ range (sizea q), gau (terma q n) P + ∑ n ∈ range (sizeb q), gau (termb q n) P + sconst q j := by
  obtain ⟨-, -, -, -, -, -, -, -, -, -, hv, hs, hf, ht, -⟩ := F
  --> hv : ∀ j < 2, 0 < vert j 2
  --> hs : ∀ q < 4, ∀ n < sizea q + sizeb q, 0 ≤ sterm q n 1 ∧ dst (sterm q n 2) (sterm q n 3) (sterm q n 4) 0 0 0 ≤ ↑(20 ^ 2)
  --> hf : ∀ q < 4, ∀ j < 2, 0 ≤ ∑ n ∈ range (sizea q + sizeb q), (if n < sizea q then vert j 2 else 1) * sfar q n + sconst q j
  --> ht : (∀ q < 4, treebad q 1 30 (-40) (-40) (-40) 10 = 0) ∧ treebad 3 0 30 (-40) (-40) (-40) 10 = 0 ∧ vert 1 2 ≤ vert 0 2
  have hw (n : ℕ) : 0 ≤ swt q j n := by unfold swt; split_ifs; /-> h✝ : n < sizea q  ⊢ 0 ≤ vert j 2 -/ exacts [(hv j hj).le, zero_le_one]
  suffices k : SOK q j P by
    --> k : SOK q j P
    refine le_trans k (le_of_eq ?_)
    --> ⊢ ∑ n ∈ range (sizea q + sizeb q), swt q j n * gau (sterm q n) P + sconst q j = …
    rw [sum_range_add, mul_sum]; /-> ⊢ ∑ x ∈ range (sizea q), swt q j x * gau (sterm q x) P + ∑ x ∈ range (sizeb q), swt q j (sizea q + x) * gau (sterm q (sizea q + x)) P + sconst q j = ∑ i ∈ range (sizea q), vert j 2 * gau (terma q i) P + … + sconst q j -/ congr 2 <;> refine sum_congr rfl fun n hn => ?_ <;> unfold sterm <;> simp [swt, mem_range.1 hn]
  by_cases far : 40 ≤ ‖P‖
  --> far : 40 ≤ ‖P‖
  · refine (hf q hq j hj).trans (add_le_add (sum_le_sum fun n hn => mul_le_mul_of_nonneg_left ?_ (hw n)) le_rfl)
    --> n : ℕ;  hn : n ∈ range (sizea q + sizeb q)  ⊢ sfar q n ≤ gau (sterm q n) P
    obtain ⟨a, b⟩ := hs q hq n (mem_range.1 hn)
    --> a : 0 ≤ sterm q n 1;  b : dst (sterm q n 2) (sterm q n 3) (sterm q n 4) 0 0 0 ≤ ↑(20 ^ 2)
    have c : ‖pt (sterm q n)‖ ≤ 20 := le_of_pow_le_pow_left₀ two_ne_zero (by norm_num) (by rw [nsq]; norm_num [dst] at b; simp [pt]; /-> b : sterm q n 2 * sterm q n 2 + sterm q n 3 * sterm q n 3 + sterm q n 4 * sterm q n 4 ≤ 400  ⊢ sterm q n 2 ^ 2 + sterm q n 3 ^ 2 + sterm q n 4 ^ 2 ≤ 20 ^ 2 -/ linarith)
    have d : ((20 ^ 2 : ℕ) : ℝ) ≤ ‖P - pt (sterm q n)‖ ^ 2 := by rw [Nat.cast_pow]; gcongr; push_cast; /-> ⊢ 20 ≤ ‖P - pt (sterm q n)‖ -/ linarith [norm_sub_norm_le P (pt (sterm q n))]
    exact (mul_le_mul_of_nonpos_left (by gcongr exp (-(_ * ?_))) (min_le_right _ _)).trans (mul_le_mul_of_nonneg_right (min_le_left _ _) (exp_pos _).le)
  --> far : ¬40 ≤ ‖P‖
  have tree (d : ℕ) : ∀ x y z h : ℝ, 0 < h → treebad q j d x y z h = 0 → P 0 ∈ Set.Ico x (x + 8 * h) → P 1 ∈ Set.Ico y (y + 8 * h) → P 2 ∈ Set.Ico z (z + 8 * h) → SOK q j P := by
    induction d with
    --> ⊢ ∀ (x y z h : ℝ), 0 < h → treebad q j 0 x y z h = 0 → …
    | zero => intro x y z h _ k; rw [treebad] at k; /-> x y z h : ℝ;  a✝ : 0 < h;  k : (if 0 = 0 then 1 else if 0 < 28 ∧ cellbad q j x y z h = 0 then 0 else ∑ e ∈ range 8, treebad q j (0 - 1) (x + ↑(e / 4) * (4 * h)) (y + ↑(e / 2 % 2) * (4 * h)) (z + ↑(e % 2) * (4 * h)) (h / 2)) = 0 -/ simp at k
    | succ d ih =>
      --> ih : ∀ (x y z h : ℝ), 0 < h → treebad q j d x y z h = 0 → P.ofLp 0 ∈ Set.Ico x (x + 8 * h) → P.ofLp 1 ∈ Set.Ico y (y + 8 * h) → P.ofLp 2 ∈ Set.Ico z (z + 8 * h) → SOK q j P
      --> ⊢ ∀ (x y z h : ℝ), 0 < h → treebad q j (d + 1) x y z h = 0 → …
      intro x y z h hh k hx hy hz
      --> x y z h : ℝ;  hh : 0 < h;  k : treebad q j (d + 1) x y z h = 0;  hx : P.ofLp 0 ∈ Set.Ico x (x + 8 * h)
      --> hy : P.ofLp 1 ∈ Set.Ico y (y + 8 * h);  hz : P.ofLp 2 ∈ Set.Ico z (z + 8 * h)
      rw [treebad, if_neg d.succ_ne_zero] at k; split_ifs at k with c
      --> c : d + 1 < 28 ∧ cellbad q j x y z h = 0;  k : 0 = 0
      · exact cell_ok hw (fun n hn => (hs q hq n hn).1) hh c.2 hx hy hz
      --> c : ¬(d + 1 < 28 ∧ cellbad q j x y z h = 0)
      --> k : ∑ e ∈ range 8, treebad q j (d + 1 - 1) (x + ↑(e / 4) * (4 * h)) (y + ↑(e / 2 % 2) * (4 * h)) (z + ↑(e % 2) * (4 * h)) (h / 2) = 0
      have half {p x : ℝ} (k : p ∈ Set.Ico x (x + 8 * h)) : ∃ e < 2, p ∈ Set.Ico (x + (e:ℕ) * (4 * h)) (x + e * (4 * h) + 8 * (h / 2)) := by
        by_cases l : p < x + 4 * h
        --> l : p < x + 4 * h
        exacts [⟨0, by omega, by push_cast; linarith [k.1], by push_cast; linarith⟩, ⟨1, by omega, by push_cast; linarith, by push_cast; /-> l : ¬p < x + 4 * h  ⊢ p < x + 1 * (4 * h) + 8 * (h / 2) -/ linarith [k.2]⟩]
      obtain ⟨a, a2, ha⟩ := half hx; obtain ⟨b, b2, hb⟩ := half hy; obtain ⟨c, c2, hc⟩ := half hz
      --> a : ℕ;  a2 : a < 2;  ha : P.ofLp 0 ∈ Set.Ico (x + ↑a * (4 * h)) (x + ↑a * (4 * h) + 8 * (h / 2))
      --> b : ℕ;  b2 : b < 2;  hb : P.ofLp 1 ∈ Set.Ico (y + ↑b * (4 * h)) (y + ↑b * (4 * h) + 8 * (h / 2))
      --> c : ℕ;  c2 : c < 2;  hc : P.ofLp 2 ∈ Set.Ico (z + ↑c * (4 * h)) (z + ↑c * (4 * h) + 8 * (h / 2))
      refine ih _ _ _ _ (half_pos hh) ?_ ha hb hc
      --> ⊢ treebad q j d (x + ↑a * (4 * h)) (y + ↑b * (4 * h)) (z + ↑c * (4 * h)) (h / 2) = 0
      have := sum_eq_zero_iff.1 k (4 * a + 2 * b + c) (mem_range.2 (by omega))
      --> this : treebad q j (d + 1 - 1) (x + ↑((4 * a + 2 * b + c) / 4) * (4 * h)) (y + ↑((4 * a + 2 * b + c) / 2 % 2) * (4 * h)) (z + ↑((4 * a + 2 * b + c) % 2) * (4 * h)) (h / 2) = 0
      rwa [show (4 * a + 2 * b + c) / 4 = a by omega, show (4 * a + 2 * b + c) / 2 % 2 = b by omega, show (4 * a + 2 * b + c) % 2 = c by omega] at this
  have b (k : Fin 3) : P k ∈ Set.Ico (-40 : ℝ) (-40 + 8 * 10) := by
    have := abs_lt.1 ((PiLp.norm_apply_le P k).trans_lt (not_le.1 far)); /-> this : -40 < P.ofLp k ∧ P.ofLp k < 40 -/ constructor <;> linarith [this.1, this.2]
  have t : treebad q j 30 (-40) (-40) (-40) 10 = 0 := by
    obtain rfl | ⟨rfl, rfl⟩ : j = 1 ∨ q = 3 ∧ j = 0 := by omega
    --> ⊢ treebad q 1 30 (-40) (-40) (-40) 10 = 0
    exacts [ht.1 q hq, ht.2.1]
  exact tree _ _ _ _ _ (by norm_num) t (b 0) (b 1) (b 2)

def RI (f : DD) (P : Space) (a : ℝ) (k : ℕ) : ℝ := ∫ x, f.1 x * f.1 x * tv a k ‖x - P‖
def GI (f : DD) (P : Space) (a : ℝ) : ℝ := ∫ x, gsq f x * exp (-(a * ‖x - P‖ ^ 2))
lemma has_RI (f : DD) (P : Space) {a k} (ha : 0 ≤ a) (hk : k < 3) : HasInt (fun x => f.1 x * f.1 x * tv a k ‖x - P‖) (RI f P a k) :=
  ⟨(adm_sing k hk P _ (((ddec f).mul2 (ddec f)).mul (tmp_gauss ha (u := fun x : Space => x - P) (by fun_prop)))).congr (ae_of_all _ fun x => by simp only [tv]; ring), rfl⟩
lemma has_GI (f : DD) (P : Space) {a} (ha : 0 ≤ a) : HasInt (fun x => gsq f x * exp (-(a * ‖x - P‖ ^ 2))) (GI f P a) :=
  ((gsq_dec f).mul (tmp_gauss ha (u := fun x : Space => x - P) (by fun_prop))).has
lemma hydro' {a c : ℝ} (ha : 0 ≤ a) (hc : 0 ≤ c) (P f) : c * RI f P a 1 ≤ GI f P a + (c ^ 2 / 2 * RI f P a 0 + c * √a * RI f P (a / 2) 0) := by
  refine le_trans (le_of_eq (((has_RI f P ha (by omega : 1 < 3)).cmul c).congr (fun x => ?_) rfl).2.symm) ((hydro ha hc P f).trans_eq (congrArg _
    ((((has_RI f P ha (by omega : 0 < 3)).cmul _).add ((has_RI f P (by positivity) (by omega : 0 < 3)).cmul _)).congr (fun x => ?_) rfl).2)) <;> simp only [tv] <;> ring
lemma sum_six (L : ℕ) (f : ℕ → ℕ → ℝ) {m} (hm : 0 < m) : ∑ t ∈ range (L * m), f (t % m) (t / m) = ∑ A ∈ range m, ∑ n ∈ range L, f A n := by
  induction L with
  --> ⊢ ∑ t ∈ range (0 * m), f (t % m) (t / m) = ∑ A ∈ range m, ∑ n ∈ range 0, f A n
  | zero => simp
  | succ L ih =>
    --> ih : ∑ t ∈ range (L * m), f (t % m) (t / m) = ∑ A ∈ range m, ∑ n ∈ range L, f A n
    --> ⊢ ∑ t ∈ range ((L + 1) * m), f (t % m) (t / m) = ∑ A ∈ range m, ∑ n ∈ range (L + 1), f A n
    rw [Nat.succ_mul, sum_range_add, ih, ← sum_add_distrib]; refine sum_congr rfl fun A h => ?_
    --> A : ℕ;  h : A ∈ range m
    --> ⊢ ∑ n ∈ range L, f A n + f ((L * m + A) % m) ((L * m + A) / m) = ∑ n ∈ range (L + 1), f A n
    rw [sum_range_succ, Nat.mul_add_mod_of_lt (mem_range.1 h), mul_comm, Nat.mul_add_div hm, Nat.div_eq_of_lt (mem_range.1 h), add_zero]
def VG (l : ℕ) (x : Space) : ℝ := ∑ t ∈ range (klens (l + 2) * 6), gau (vlist l t) x
lemma ntype_lt {A} (h : A < 6) : ntype A < 2 := by unfold ntype; /-> ⊢ A / 4 < 2 -/ omega
lemma klen_eq (l) {t} (h : t < 2) : klen (2 * l + t + 2) = klens (l + 2) := by rw [klen, if_neg (by omega)]; congr 1; /-> ⊢ (2 * l + t + 2) / 2 + 1 = l + 2 -/ omega
lemma vlist_pos (F : Facts1) {l t} (hl : l < 3) (h : t < klens (l + 2) * 6) : 0 ≤ vlist l t 1 := by
  have := ntype_lt (Nat.mod_lt t (by omega : 0 < 6))
  --> this : ntype (t % 6) < 2
  exact F.1 (2 * l + ntype (t % 6) + 2) (by omega) (t / 6) (by rw [klen_eq l this]; /-> ⊢ t / 6 < klens (l + 2) -/ omega)
lemma VG_tmp (F : Facts1) {l} (hl : l < 3) : Tmp (VG l) := Tmp.sum _ fun _ h => gau_tmp (vlist_pos F hl (mem_range.1 h))
def VI (v : Space → ℝ) (f : DD) : ℝ := ∫ x, f.1 x * f.1 x * v x
lemma VI_VG (F : Facts1) {l} (hl : l < 3) (f) : VI (VG l) f = ∑ A ∈ range 6, ∑ n ∈ range (klen (2 * l + ntype A + 2)), ktab (2 * l + ntype A + 2) n 0 * RI f (pt (nuc A)) (ktab (2 * l + ntype A + 2) n 1) 0 := by
  refine ((HasInt.sum _ fun A hA => HasInt.sum _ fun n hn => (has_RI f _ (F.1 _ (by have := ntype_lt (mem_range.1 hA); omega) n (mem_range.1 hn)) (by omega)).cmul _).congr (fun x => ?_) rfl).2
  --> x : Space
  --> ⊢ ↑f x * ↑f x * VG l x = ∑ i ∈ range 6, ∑ i_1 ∈ range (klen (2 * l + ntype i + 2)), ktab (2 * l + ntype i + 2) i_1 0 * (↑f x * ↑f x * tv (ktab (2 * l + ntype i + 2) i_1 1) 0 ‖x - pt (nuc i)‖)
  rw [show VG l x = _ from sum_six _ (fun A n => ktab (2 * l + ntype A + 2) n 0 * exp (-(ktab (2 * l + ntype A + 2) n 1 * ‖x - pt (nuc A)‖ ^ 2))) (by omega : 0 < 6), mul_sum]
  --> ⊢ ∑ i ∈ range 6, ↑f x * ↑f x * ∑ n ∈ range (klens (l + 2)), ktab (2 * l + ntype i + 2) n 0 * rexp (-(ktab (2 * l + ntype i + 2) n 1 * ‖x - pt (nuc i)‖ ^ 2)) = …
  refine sum_congr rfl fun A hA => ?_
  --> A : ℕ;  hA : A ∈ range 6
  --> ⊢ ↑f x * ↑f x * ∑ n ∈ range (klens (l + 2)), ktab (2 * l + ntype A + 2) n 0 * rexp (-(ktab (2 * l + ntype A + 2) n 1 * ‖x - pt (nuc A)‖ ^ 2)) = ∑ i ∈ range (klen (2 * l + ntype A + 2)), ktab (2 * l + ntype A + 2) i 0 * (↑f x * ↑f x * tv (ktab (2 * l + ntype A + 2) i 1) 0 ‖x - pt (nuc A)‖)
  rw [klen_eq l (ntype_lt (mem_range.1 hA)), mul_sum]; /-> ⊢ ∑ i ∈ range (klens (l + 2)), ↑f x * ↑f x * (ktab (2 * l + ntype A + 2) i 0 * rexp (-(ktab (2 * l + ntype A + 2) i 1 * ‖x - pt (nuc A)‖ ^ 2))) = ∑ i ∈ range (klens (l + 2)), … -/ exact sum_congr rfl fun n _ => by simp only [tv]; /-> n : ℕ;  x✝ : n ∈ range (klens (l + 2))  ⊢ ↑f x * ↑f x * (ktab (2 * l + ntype A + 2) n 0 * rexp (-(ktab (2 * l + ntype A + 2) n 1 * ‖x - pt (nuc A)‖ ^ 2))) = ktab (2 * l + ntype A + 2) n 0 * (↑f x * ↑f x * (rexp (-(ktab (2 * l + ntype A + 2) n 1 * ‖x - pt (nuc A)‖ ^ 2)) / ‖x - pt (nuc A)‖ ^ 0)) -/ ring
def vT (x : Space) : ℝ := ∑ A ∈ range 6, -charge (ntype A) * (1 / ‖x - pt (nuc A)‖)
def vO (x : Space) : ℝ := ∑ A ∈ range 6, ∑ n ∈ range (klen 0), ktab 0 n 0 * gau (CV (nuc A) (ktab 0 n 1)) x
def KS (q : ℕ) (z : Space × Space) : ℝ := ∑ n ∈ range (klen q), ktab q n 0 * exp (-(ktab q n 1 * ‖z.1 - z.2‖ ^ 2))
lemma nuc_pos (A) : 0 < nuc A 1 := by show 0 < smear _; unfold smear; /-> ⊢ 0 < if ntype A = 0 then 0.3 else 2.8 -/ split_ifs <;> norm_num
lemma vT_adm : Adm vT := Adm.sum _ fun _ _ => (adm_coul _).cmul _
lemma vM_adm (F : Facts1) : Adm fun x => vT x + vO x := vT_adm.add (Adm.sum _ fun A _ => Adm.sum _ fun n hn => (gau_tmp (CV_pos (nuc_pos A) (F.1 0 (by omega) n (mem_range.1 hn)))).adm.cmul _)
lemma KS_tmp (F : Facts1) {q} (h : q < 8) : Tmp (KS q) := Tmp.sum _ fun n hn => (Tmp.const _).mul (tmp_gauss (F.1 q h n (mem_range.1 hn)) (by fun_prop))
lemma wM_adm (F : Facts1) : Adm2 fun z => 1 / ‖z.1 - z.2‖ + -KS 0 z := adm2_coul.add (KS_tmp F (by omega)).neg.adm2
def HY (l : ℕ) (f : DD) : ℝ := ∑ A ∈ range 6, hyd l (ntype A) 0 * GI f (pt (nuc A)) (hyd l (ntype A) 2)
lemma level (F : Facts1) {l} (hl : l < 3) (f) : VI (VG l) f ≤ HY l f + ∑ A ∈ range 6, (∑ n ∈ range (rsize (2 * l + ntype A) 1),
    rterm (2 * l + ntype A) 1 n 0 * RI f (pt (nuc A)) (rterm (2 * l + ntype A) 1 n 1) 0 + (if 2 * l + ntype A < 2 then -charge (ntype A) else 0) * RI f (pt (nuc A)) 0 1) := by
  rw [VI_VG F hl, HY, ← sum_add_distrib]; refine sum_le_sum fun A hA => ?_
  --> A : ℕ;  hA : A ∈ range 6
  --> ⊢ ∑ n ∈ range (klen (2 * l + ntype A + 2)), ktab (2 * l + ntype A + 2) n 0 * RI f (pt (nuc A)) (ktab (2 * l + ntype A + 2) n 1) 0 ≤ hyd l (ntype A) 0 * GI f (pt (nuc A)) (hyd l (ntype A) 2) + …
  have ht := ntype_lt (mem_range.1 hA)
  --> ht : ntype A < 2
  generalize ntype A = t at *; generalize pt (nuc A) = P
  --> t : ℕ;  ht : t < 2;  P : Space
  --> ⊢ ∑ n ∈ range (klen (2 * l + t + 2)), ktab (2 * l + t + 2) n 0 * RI f P (ktab (2 * l + t + 2) n 1) 0 ≤ hyd l t 0 * GI f P (hyd l t 2) + (∑ n ∈ range (rsize (2 * l + t) 1), rterm (2 * l + t) 1 n 0 * RI f P (rterm (2 * l + t) 1 n 1) 0 + (if 2 * l + t < 2 then -charge t else 0) * RI f P 0 1)
  have hy := F.2.2.1 l hl t ht
  --> hy : ∀ k < 3, 0 ≤ hyd l t k
  have h := mul_le_mul_of_nonneg_left (hydro' (hy 2 (by omega)) (hy 1 (by omega)) P f) (hy 0 (by omega))
  --> h : hyd l t 0 * (hyd l t 1 * RI f P (hyd l t 2) 1) ≤ hyd l t 0 * (GI f P (hyd l t 2) + (hyd l t 1 ^ 2 / 2 * RI f P (hyd l t 2) 0 + hyd l t 1 * √(hyd l t 2) * RI f P (hyd l t 2 / 2) 0))
  obtain ⟨q, hq⟩ : ∃ q, 2 * l + t = q := ⟨_, rfl⟩
  have q6 : q < 6 := by omega
  have i := HasInt.sum (range 4) fun p hp => HasInt.sum (range (rsize q p)) fun n hn =>
    (has_RI f P (k := p / 3) (F.2.2.2.1 q (by omega) p (mem_range.1 hp) n (mem_range.1 hn)) (by have := mem_range.1 hp; omega)).cmul (rterm q p n 0)
  --> i : HasInt (fun x => ∑ i ∈ range 4, ∑ i_1 ∈ range (rsize q i), rterm q i i_1 0 * (↑f x * ↑f x * tv (rterm q i i_1 1) (i / 3) ‖x - P‖)) (∑ i ∈ range 4, ∑ i_1 ∈ range (rsize q i), rterm q i i_1 0 * RI f P (rterm q i i_1 1) (i / 3))
  have k := (integral_nonneg_of_ae ((Measure.ae_ne volume P).mono fun x hx => by
    --> x : Space;  hx : x ≠ P
    --> ⊢ 0 x ≤ ∑ i ∈ range 4, ∑ i_1 ∈ range (rsize q i), rterm q i i_1 0 * (↑f x * ↑f x * tv (rterm q i i_1 1) (i / 3) ‖x - P‖)
    simp only [mul_left_comm _ (f.1 x * f.1 x), ← mul_sum]
    --> ⊢ 0 x ≤ ↑f x * ↑f x * ∑ i ∈ range 4, ∑ i_1 ∈ range (rsize q i), rterm q i i_1 0 * …
    exact mul_nonneg (mul_self_nonneg _) (radial F (by omega) (norm_pos_iff.2 (sub_ne_zero.2 hx))))).trans_eq i.2
  --> k : 0 ≤ ∑ i ∈ range 4, ∑ i_1 ∈ range (rsize q i), rterm q i i_1 0 * RI f P (rterm q i i_1 1) (i / 3)
  simp only [sum_range_succ, sum_range_zero, Nat.reduceDiv] at k
  --> k : 0 ≤ 0 + ∑ x ∈ range (rsize q 0), rterm q 0 x 0 * RI f P (rterm q 0 x 1) 0 + ∑ x ∈ range (rsize q 1), rterm q 1 x 0 * RI f P (rterm q 1 x 1) 0 + ∑ x ∈ range (rsize q 2), rterm q 2 x 0 * RI f P (rterm q 2 x 1) 0 + ∑ x ∈ range (rsize q 3), rterm q 3 x 0 * RI f P (rterm q 3 x 1) 1
  rw [hq]; generalize ∑ n ∈ range (rsize q 1), rterm q 1 n 0 * RI f P (rterm q 1 n 1) 0 = z at k ⊢
  --> z : ℝ;  k : 0 ≤ … + z + … + …
  --> ⊢ ∑ n ∈ range (klen (q + 2)), ktab (q + 2) n 0 * RI f P (ktab (q + 2) n 1) 0 ≤ hyd l t 0 * GI f P (hyd l t 2) + (z + (if q < 2 then -charge t else 0) * RI f P 0 1)
  simp [-ite_mul, rsize, rterm, q6, sel5, sum_range_succ, show q % 2 = t by omega, show q / 2 = l by omega] at k ⊢; /-> k : 0 ≤ -∑ x ∈ range (klen (q + 2)), ktab (q + 2) x 0 * RI f P (ktab (q + 2) x 1) 0 + z + (-(hyd l t 0 * (hyd l t 1 ^ 2 / 2) * RI f P (hyd l t 2) 0) + -(hyd l t 0 * (hyd l t 1 * √(hyd l t 2)) * RI f P (hyd l t 2 / 2) 0)) + (hyd l t 0 * hyd l t 1 * RI f P (hyd l t 2) 1 + (if q ≤ 1 then -charge t else 0) * RI f P 0 1)  ⊢ … ≤ hyd l t 0 * GI f P (hyd l t 2) + (z + (if q ≤ 1 then -charge t else 0) * RI f P 0 1) -/ linarith
lemma level0 (F : Facts1) (f) : VI (VG 0) f ≤ HY 0 f + VI (fun x => vT x + vO x) f := by
  refine (level F (by omega) f).trans_eq (congrArg _ (Eq.symm ?_))
  --> ⊢ VI (fun x => vT x + vO x) f = ∑ A ∈ range 6, (∑ n ∈ range (rsize (2 * 0 + ntype A) 1), rterm (2 * 0 + ntype A) 1 n 0 * RI f (pt (nuc A)) (rterm (2 * 0 + ntype A) 1 n 1) 0 + (if 2 * 0 + ntype A < 2 then -charge (ntype A) else 0) * RI f (pt (nuc A)) 0 1)
  refine ((HasInt.sum _ fun A hA => (HasInt.sum _ fun n hn => (has_RI f _ (F.2.2.2.1 _ (by have := ntype_lt (mem_range.1 hA); omega) 1 (by omega) n (mem_range.1 hn)) (by omega)).cmul _).add
    ((has_RI f _ le_rfl (by omega)).cmul _)).congr (fun x => ?_) rfl).2
  --> x : Space
  --> ⊢ ↑f x * ↑f x * (fun x => vT x + vO x) x = ∑ i ∈ range 6, (∑ i_1 ∈ range (rsize (2 * 0 + ntype i) 1), rterm (2 * 0 + ntype i) 1 i_1 0 * (↑f x * ↑f x * tv (rterm (2 * 0 + ntype i) 1 i_1 1) 0 ‖x - pt (nuc i)‖) + (if 2 * 0 + ntype i < 2 then -charge (ntype i) else 0) * (↑f x * ↑f x * tv 0 1 ‖x - pt (nuc i)‖))
  simp only [vT, vO, ← sum_add_distrib, mul_sum]; refine sum_congr rfl fun A hA => ?_
  --> A : ℕ;  hA : A ∈ range 6
  --> ⊢ ↑f x * ↑f x * (-charge (ntype A) * (1 / ‖x - pt (nuc A)‖) + ∑ n ∈ range (klen 0), ktab 0 n 0 * gau (CV (nuc A) (ktab 0 n 1)) x) = ∑ i ∈ range (rsize (2 * 0 + ntype A) 1), rterm (2 * 0 + ntype A) 1 i 0 * (↑f x * ↑f x * tv (rterm (2 * 0 + ntype A) 1 i 1) 0 ‖x - pt (nuc A)‖) + (if 2 * 0 + ntype A < 2 then -charge (ntype A) else 0) * (↑f x * ↑f x * tv 0 1 ‖x - pt (nuc A)‖)
  have ht := ntype_lt (mem_range.1 hA)
  --> ht : ntype A < 2
  simp only [mul_zero, zero_add, rsize, rterm, ht, show ntype A < 6 by omega, if_true, one_ne_zero, if_false, Nat.mod_eq_of_lt ht]
  --> ⊢ … = ∑ x_1 ∈ range (klen 0), conv (2 * ktab 0 x_1 0) (smear (ntype A)) 0 0 0 (ktab 0 x_1 1) 0 * (↑f x * ↑f x * tv (conv (2 * ktab 0 x_1 0) (smear (ntype A)) 0 0 0 (ktab 0 x_1 1) 1) 0 ‖x - pt (nuc A)‖) + -charge (ntype A) * …
  rw [add_comm, mul_add, mul_sum]; congr 1
  --> ⊢ ∑ i ∈ range (klen 0), ↑f x * ↑f x * (ktab 0 i 0 * gau (CV (nuc A) (ktab 0 i 1)) x) = …
  · refine sum_congr rfl fun n _ => ?_
    --> n : ℕ;  x✝ : n ∈ range (klen 0)
    --> ⊢ ↑f x * ↑f x * (ktab 0 n 0 * gau (CV (nuc A) (ktab 0 n 1)) x) = conv (2 * ktab 0 n 0) (smear (ntype A)) 0 0 0 (ktab 0 n 1) 0 * (↑f x * ↑f x * tv (conv (2 * ktab 0 n 0) (smear (ntype A)) 0 0 0 (ktab 0 n 1) 1) 0 ‖x - pt (nuc A)‖)
    rw [gau_CV, show nuc A 0 = 2 from rfl, show nuc A 1 = smear (ntype A) from rfl]; simp [Numerics.conv, sel5, Kt, tv]; /-> ⊢ ↑f x * ↑f x * (ktab 0 n 0 * (2 * (p32 (1 + ktab 0 n 1 * smear (ntype A))⁻¹ * rexp (-(ktab 0 n 1 * (1 + ktab 0 n 1 * smear (ntype A))⁻¹ * ‖x - pt (nuc A)‖ ^ 2))))) = 2 * ktab 0 n 0 * p32 (1 + ktab 0 n 1 * smear (ntype A))⁻¹ * (↑f x * ↑f x * rexp (-(ktab 0 n 1 / (1 + ktab 0 n 1 * smear (ntype A)) * ‖x - pt (nuc A)‖ ^ 2))) -/ ring_nf
  --> ⊢ ↑f x * ↑f x * (-charge (ntype A) * (1 / ‖x - pt (nuc A)‖)) = …
  · simp [tv]; /-> ⊢ ↑f x * ↑f x * (charge (ntype A) * ‖x - pt (nuc A)‖⁻¹) = charge (ntype A) * (↑f x * ↑f x * ‖x - pt (nuc A)‖⁻¹) -/ ring
lemma levelS (F : Facts1) {l} (hl : l < 2) (f) : VI (VG (l + 1)) f ≤ HY (l + 1) f + VI (VG l) f := by
  refine (level F (by omega) f).trans_eq (congrArg _ ?_)
  --> ⊢ ∑ A ∈ range 6, (∑ n ∈ range (rsize (2 * (l + 1) + ntype A) 1), rterm (2 * (l + 1) + ntype A) 1 n 0 * RI f (pt (nuc A)) (rterm (2 * (l + 1) + ntype A) 1 n 1) 0 + (if 2 * (l + 1) + ntype A < 2 then -charge (ntype A) else 0) * RI f (pt (nuc A)) 0 1) = VI (VG l) f
  rw [VI_VG F (by omega)]; refine sum_congr rfl fun A hA => ?_
  --> A : ℕ;  hA : A ∈ range 6
  --> ⊢ … + … = ∑ n ∈ range (klen (2 * l + ntype A + 2)), ktab (2 * l + ntype A + 2) n 0 * RI f (pt (nuc A)) (ktab (2 * l + ntype A + 2) n 1) 0
  have ht := ntype_lt (mem_range.1 hA)
  --> ht : ntype A < 2
  rw [show 2 * (l + 1) + ntype A = 2 * l + ntype A + 2 by ring]
  --> ⊢ ∑ n ∈ range (rsize (2 * l + ntype A + 2) 1), rterm (2 * l + ntype A + 2) 1 n 0 * RI f (pt (nuc A)) (rterm (2 * l + ntype A + 2) 1 n 1) 0 + (if 2 * l + ntype A + 2 < 2 then -charge (ntype A) else 0) * RI f (pt (nuc A)) 0 1 = …
  simp only [rsize, rterm, show 2 * l + ntype A + 2 < 6 by omega, show ¬2 * l + ntype A + 2 < 2 by omega, if_true, if_false, one_ne_zero, zero_mul, add_zero]
lemma gau_terma (q n x) : gau (terma q n) x = (if q = 3 then pweight n * prim (nu + n) 1 else -pweight n) * gau (prim (nu + n)) x := mul_assoc _ _ _
lemma prim_pos (F : Facts1) {m} (h : m < nu + nc + no) : 0 < prim m 1 := (F.2.2.2.2.2.2.2.2.1 m h).2
lemma budget (F : Facts1) {q} (hq : q < 3) (f) :
    vert 1 2 * ∑ n ∈ range (sizea q), pweight n * (∫ x, gsq f x * gau (prim (nu + n)) x) + HY q f ≤ sconst q 1 * kin f f := by
  refine (((HasInt.sum _ fun n hn => ((gsq_dec f).mul (gau_tmp (prim_pos F (by have := mem_range.1 hn; unfold sizea at this; split_ifs at this <;> omega)).le)).has.cmul _).cmul _).add
    (HasInt.sum _ fun A hA => (has_GI f _ (F.2.2.1 q hq _ (ntype_lt (mem_range.1 hA)) 2 (by omega))).cmul _)).le ((has_kin f).cmul _) fun x => ?_
  --> x : Space
  --> ⊢ vert 1 2 * ∑ i ∈ range (sizea q), pweight i * (gsq f x * gau (prim (nu + i)) x) + ∑ i ∈ range 6, hyd q (ntype i) 0 * (gsq f x * rexp (-(hyd q (ntype i) 2 * ‖x - pt (nuc i)‖ ^ 2))) ≤ sconst q 1 * gsq f x
  have := mul_nonneg (gsq_nonneg f x) (space_ok F (by omega : q < 4) one_lt_two (.inr rfl) x)
  --> this : 0 ≤ gsq f x * (vert 1 2 * ∑ n ∈ range (sizea q), gau (terma q n) x + ∑ n ∈ range (sizeb q), gau (termb q n) x + sconst q 1)
  have e (A : ℕ) : gau (termb q A) x = -hyd q (ntype A) 0 * exp (-(hyd q (ntype A) 2 * ‖x - pt (nuc A)‖ ^ 2)) := by unfold termb; simp only [if_neg hq.ne]; /-> ⊢ gau (fun k => sel5 (-hyd q (ntype A) 0) (hyd q (ntype A) 2) (nuc A 2) (nuc A 3) (nuc A 4) k) x = … -/ rfl
  simp only [e, gau_terma, sizeb, if_neg hq.ne, neg_mul, sum_neg_distrib] at this
  --> this : 0 ≤ gsq f x * (vert 1 2 * -∑ x_1 ∈ range (sizea q), pweight x_1 * gau (prim (nu + x_1)) x + -∑ x_1 ∈ range 6, hyd q (ntype x_1) 0 * rexp (-(hyd q (ntype x_1) 2 * ‖x - pt (nuc x_1)‖ ^ 2)) + sconst q 1)
  simp only [mul_left_comm _ (gsq f x), ← mul_sum]; /-> ⊢ gsq f x * (vert 1 2 * ∑ i ∈ range (sizea q), pweight i * gau (prim (nu + i)) x) + gsq f x * ∑ i ∈ range 6, hyd q (ntype i) 0 * … ≤ sconst q 1 * gsq f x -/ linarith
lemma HY_le (F : Facts1) {q} (hq : q < 2) (f) : HY q f ≤ hmax q * kin f f := by
  simpa only [sizea, sconst, if_pos hq, sum_range_zero, mul_zero, zero_add] using budget F (by omega : q < 3) f
lemma crude (F : Facts1) {j} (hj : j < 2) (f) : vert j 0 * ip f f ≤ vert j 2 * kin f f + VI (VG 1) f +
    vert j 2 * ∑ n ∈ range nc, pweight n * (prim (nu + n) 1 / DS (prim (nu + n)) 0 * ip (gn (prim (nu + n))) f ^ 2) := by
  obtain ⟨-, -, -, -, -, -, -, -, hp, hw, hv, -, -, ⟨-, -, h01⟩, -⟩ := id F
  --> hp : ∀ m < nu + nc + no, 0 < prim m 0 ∧ 0 < prim m 1;  hw : ∀ n < nc, 0 < pweight n
  --> hv : ∀ j < 2, 0 < vert j 2;  h01 : vert 1 2 ≤ vert 0 2
  have a : vert j 2 * ∑ n ∈ range nc, pweight n * (∫ x, gsq f x * gau (prim (nu + n)) x) + HY 2 f ≤ vert j 2 * kin f f := by
    have a := budget F (by omega : 2 < 3) f
    --> a : (vert 1 2 * ∑ n ∈ range (sizea 2), pweight n * ∫ (x : Space), gsq f x * gau (prim (nu + n)) x) + HY 2 f ≤ sconst 2 1 * (kin f) f
    rw [show sizea 2 = nc from rfl, show sconst 2 1 = vert 1 2 from rfl] at a
    --> a : (vert 1 2 * ∑ n ∈ range nc, …) + HY 2 f ≤ vert 1 2 * (kin f) f
    have p : 0 ≤ HY 2 f := sum_nonneg fun A hA => mul_nonneg (F.2.2.1 2 (by omega) _ (ntype_lt (mem_range.1 hA)) 0 (by omega)) (integral_nonneg fun x => mul_nonneg (gsq_nonneg f x) (exp_pos _).le)
    have := mul_le_mul_of_nonneg_left (le_of_mul_le_mul_left (le_of_add_le_of_nonneg_left a p) (hv 1 one_lt_two)) (sub_nonneg.2 h01)
    --> this : (vert 0 2 - vert 1 2) * ∑ n ∈ range nc, pweight n * ∫ (x : Space), gsq f x * gau (prim (nu + n)) x ≤ (vert 0 2 - vert 1 2) * (kin f) f
    interval_cases j <;> linarith
  have b := levelS F (by omega : 1 < 2) f
  --> b : VI (VG (1 + 1)) f ≤ HY (1 + 1) f + VI (VG 1) f
  have ff := (ddec f).mul2 (ddec f)
  --> ff : Dec fun x => ↑f x * ↑f x
  have c := ((ff.has.cmul (vert j 0))).le (((HasInt.sum (range nc) fun n hn => (((ff.mul (gau_tmp (prim_pos F (m := nu + n) (by have := mem_range.1 hn; omega)).le)).has.cmul
    (prim (nu + n) 1)).cmul (pweight n))).cmul (vert j 2)).add (ff.mul (VG_tmp F (by omega : 2 < 3))).has) fun x => by
      --> x : Space
      --> ⊢ vert j 0 * (↑f x * ↑f x) ≤ vert j 2 * ∑ i ∈ range nc, pweight i * (prim (nu + i) 1 * (↑f x * ↑f x * gau (prim (nu + i)) x)) + ↑f x * ↑f x * VG 2 x
      have := mul_nonneg (mul_self_nonneg (f.1 x)) (space_ok F (by omega : 3 < 4) hj (.inl rfl) x)
      --> this : 0 ≤ ↑f x * ↑f x * (vert j 2 * ∑ n ∈ range (sizea 3), gau (terma 3 n) x + ∑ n ∈ range (sizeb 3), gau (termb 3 n) x + sconst 3 j)
      rw [show ∑ n ∈ range (sizeb 3), gau (termb 3 n) x = VG 2 x from rfl, show sizea 3 = nc from rfl, show sconst 3 j = -vert j 0 from rfl] at this
      --> this : 0 ≤ ↑f x * ↑f x * (vert j 2 * ∑ n ∈ range nc, gau (terma 3 n) x + VG 2 x + -vert j 0)
      simp only [gau_terma, if_true, mul_assoc (pweight _)] at this
      --> this : 0 ≤ ↑f x * ↑f x * (vert j 2 * ∑ x_1 ∈ range nc, pweight x_1 * (prim (nu + x_1) 1 * gau (prim (nu + x_1)) x) + VG 2 x + -vert j 0)
      simp only [mul_left_comm _ (f.1 x * f.1 x), ← mul_sum]; /-> ⊢ vert j 0 * (↑f x * ↑f x) ≤ ↑f x * ↑f x * (vert j 2 * ∑ i ∈ range nc, pweight i * (prim (nu + i) 1 * gau (prim (nu + i)) x)) + ↑f x * ↑f x * VG 2 x -/ linarith
  --> c : vert j 0 * ∫ (x : Space), ↑f x * ↑f x ≤ vert j 2 * ∑ i ∈ range nc, pweight i * (prim (nu + i) 1 * ∫ (x : Space), ↑f x * ↑f x * gau (prim (nu + i)) x) + ∫ (x : Space), ↑f x * ↑f x * VG 2 x
  have d := mul_le_mul_of_nonneg_left (sum_le_sum (s := range nc) fun n hn => mul_le_mul_of_nonneg_left
    (poincare (hp (nu + n) (by have := mem_range.1 hn; omega)).1 (hp (nu + n) (by have := mem_range.1 hn; omega)).2 f) (hw n (mem_range.1 hn)).le) (hv j hj).le
  --> d : vert j 2 * ∑ i ∈ range nc, pweight i * (prim (nu + i) 1 * ∫ (x : Space), ↑f x * ↑f x * gau (prim (nu + i)) x) ≤ vert j 2 * ∑ i ∈ range nc, pweight i * (prim (nu + i) 1 / DS (prim (nu + i)) 0 * (ip (gn (prim (nu + i)))) f ^ 2 + ∫ (x : Space), gsq f x * gau (prim (nu + i)) x)
  simp only [mul_add, sum_add_distrib] at d
  --> d : … ≤ vert j 2 * ∑ x ∈ range nc, pweight x * (prim (nu + x) 1 / DS (prim (nu + x)) 0 * (ip (gn (prim (nu + x)))) f ^ 2) + vert j 2 * ∑ x ∈ range nc, pweight x * ∫ (x_1 : Space), gsq f x_1 * gau (prim (nu + x)) x_1
  rw [← ip_apply, ← VI] at c; /-> c : vert j 0 * (ip f) f ≤ … + VI (VG 2) f -/ linarith
lemma yform (F : Facts1) (Y Ψ : D2) : 2 * ip2 Y Ψ - pot2 (KS_tmp F (by omega : 1 < 8)).adm2 Y Y ≤ pot2 (wM_adm F) Ψ Ψ := by
  have i := (HasInt.cmul ⟨((d2dec Y).mul2 (d2dec Ψ)).int2, (ip2_apply Y Ψ).symm⟩ 2).add
    (HasInt.cmul ⟨(KS_tmp F (by omega : 1 < 8)).adm2 _ ((d2dec Y).mul2 (d2dec Y)), rfl⟩ (-1))
  --> i : HasInt (fun x => 2 * (↑Y x * ↑Ψ x) + -1 * (↑Y x * ↑Y x * KS 1 x)) (2 * (ip2 Y) Ψ + -1 * ∫ (x : Space × Space), ↑Y x * ↑Y x * KS 1 x)
  refine le_trans (le_of_eq (by rw [i.2, pot2_apply]; ring)) (integral_mono_ae i.1 (wM_adm F _ ((d2dec Ψ).mul2 (d2dec Ψ))) (ae_ne2.mono fun z hz => ?_))
  --> z : Space × Space;  hz : z.1 ≠ z.2
  --> ⊢ (fun x => 2 * (↑Y x * ↑Ψ x) + -1 * (↑Y x * ↑Y x * KS 1 x)) z ≤ (fun x => D2.subtype Ψ x * D2.subtype Ψ x * (fun z => 1 / ‖z.1 - z.2‖ + -KS 0 z) x) z
  have r0 := norm_pos_iff.2 (sub_ne_zero.2 hz)
  --> r0 : 0 < ‖z.1 - z.2‖
  have a : 0 ≤ KS 1 z := by simpa [sum_range_succ, rsize, rterm, tv, KS] using radial F (by omega : 7 < 8) r0
  have b : 1 ≤ KS 1 z * (1 / ‖z.1 - z.2‖ + -KS 0 z) := by
    have k := radial F (by omega : 6 < 8) r0
    --> k : 0 ≤ ∑ p ∈ range 4, ∑ n ∈ range (rsize 6 p), rterm 6 p n 0 * tv (rterm 6 p n 1) (p / 3) ‖z.1 - z.2‖
    have e : KS 1 z * KS 0 z = ∑ n ∈ range (klen 1 * klen 0), ktab 1 (n / klen 0) 0 * ktab 0 (n % klen 0) 0 * exp (-((ktab 1 (n / klen 0) 1 + ktab 0 (n % klen 0) 1) * ‖z.1 - z.2‖ ^ 2)) := by
      rcases Nat.eq_zero_or_pos (klen 0) with h | h
      --> h : klen 0 = 0
      · simp [KS, h]
      --> h : klen 0 > 0
      rw [sum_six _ (fun m n => ktab 1 n 0 * ktab 0 m 0 * exp (-((ktab 1 n 1 + ktab 0 m 1) * ‖z.1 - z.2‖ ^ 2))) h, sum_comm, KS, KS, sum_mul_sum]
      --> ⊢ ∑ i ∈ range (klen 1), ∑ j ∈ range (klen 0), ktab 1 i 0 * rexp (-(ktab 1 i 1 * ‖z.1 - z.2‖ ^ 2)) * (ktab 0 j 0 * rexp (-(ktab 0 j 1 * ‖z.1 - z.2‖ ^ 2))) = ∑ y ∈ range (klen 1), ∑ x ∈ range (klen 0), ktab 1 y 0 * ktab 0 x 0 * rexp (-((ktab 1 y 1 + ktab 0 x 1) * ‖z.1 - z.2‖ ^ 2))
      exact sum_congr rfl fun _ _ => sum_congr rfl fun _ _ => by rw [add_mul, neg_add, exp_add]; /-> x✝³ : ℕ;  x✝² : x✝³ ∈ range (klen 1);  x✝¹ : ℕ;  x✝ : x✝¹ ∈ range (klen 0)  ⊢ ktab 1 x✝³ 0 * rexp (-(ktab 1 x✝³ 1 * ‖z.1 - z.2‖ ^ 2)) * (ktab 0 x✝¹ 0 * rexp (-(ktab 0 x✝¹ 1 * ‖z.1 - z.2‖ ^ 2))) = ktab 1 x✝³ 0 * ktab 0 x✝¹ 0 * (rexp (-(ktab 1 x✝³ 1 * ‖z.1 - z.2‖ ^ 2)) * rexp (-(ktab 0 x✝¹ 1 * ‖z.1 - z.2‖ ^ 2))) -/ ring
    simp [sum_range_succ, rsize, rterm, tv, sel5, ← mul_div_assoc, ← sum_div] at k
    --> k : 0 ≤ -∑ x ∈ range (klen 1 * klen 0), ktab 1 (x / klen 0) 0 * ktab 0 (x % klen 0) 0 * rexp (-((ktab 1 (x / klen 0) 1 + ktab 0 (x % klen 0) 1) * ‖z.1 - z.2‖ ^ 2)) + -1 + (∑ x ∈ range (klen 1), ktab 1 x 0 * rexp (-(ktab 1 x 1 * ‖z.1 - z.2‖ ^ 2))) / ‖z.1 - z.2‖
    rw [mul_add, mul_neg, e, mul_one_div, KS]; /-> ⊢ 1 ≤ (∑ n ∈ range (klen 1), ktab 1 n 0 * rexp (-(ktab 1 n 1 * ‖z.1 - z.2‖ ^ 2))) / ‖z.1 - z.2‖ + -∑ n ∈ range (klen 1 * klen 0), ktab 1 (n / klen 0) 0 * ktab 0 (n % klen 0) 0 * rexp (-((ktab 1 (n / klen 0) 1 + ktab 0 (n % klen 0) 1) * ‖z.1 - z.2‖ ^ 2)) -/ linarith
  dsimp only [Submodule.subtype_apply]; generalize 1 / ‖z.1 - z.2‖ + -KS 0 z = w at b
  --> w : ℝ;  b : 1 ≤ KS 1 z * w  ⊢ 2 * (↑Y z * ↑Ψ z) + -1 * (↑Y z * ↑Y z * KS 1 z) ≤ ↑Ψ z * ↑Ψ z * w
  have p0 : 0 < KS 1 z := a.lt_of_ne (by rintro h; rw [← h] at b; /-> b : 1 ≤ 0 * w;  h : 0 = KS 1 z  ⊢ False -/ linarith)
  refine le_of_mul_le_mul_left ?_ p0
  --> ⊢ KS 1 z * (2 * (↑Y z * ↑Ψ z) + -1 * (↑Y z * ↑Y z * KS 1 z)) ≤ KS 1 z * (↑Ψ z * ↑Ψ z * w)
  linarith [sq_nonneg (KS 1 z * Y.1 z - Ψ.1 z), mul_le_mul_of_nonneg_left b (sq_nonneg (Ψ.1 z))]
lemma onsager (F : Facts1) (E : ℝ) (x : Cfg) : UU (fun x => vT x + vO x) (fun z => 1 / ‖z.1 - z.2‖ + -KS 0 z) (econst - E) x ≤ UU vT (fun z => 1 / ‖z.1 - z.2‖) (enuc - E) x := by
  have key (n : ℕ) (hn : n ∈ range (klen 0)) : 0 ≤ ktab 0 n 0 * (∑ j, ∑ i, exp (-(ktab 0 n 1 * ‖x i - x j‖ ^ 2)) - 2 * ∑ i, ∑ A ∈ range 6, gau (CV (nuc A) (ktab 0 n 1)) (x i)
      + 4 * ∑ A ∈ range 6, ∑ B ∈ range 6, Kt (ktab 0 n 1) (nuc A 1 + nuc B 1) (DT (nuc A) (nuc B))) := by
    have n2 (A : ℕ) : nuc A 0 = 2 := rfl
    by_cases h : ktab 0 n 1 = 0
    --> h : ktab 0 n 1 = 0
    · norm_num [h, gau_CV, Kt, p32, n2]
    --> h : ¬ktab 0 n 1 = 0
    refine mul_nonneg ((F.2.1 n (mem_range.1 hn)).resolve_left h) ?_
    --> ⊢ 0 ≤ ∑ j, ∑ i, rexp (-(ktab 0 n 1 * ‖x i - x j‖ ^ 2)) - 2 * ∑ i, ∑ A ∈ range 6, gau (CV (nuc A) (ktab 0 n 1)) (x i) + 4 * ∑ A ∈ range 6, ∑ B ∈ range 6, Kt (ktab 0 n 1) (nuc A 1 + nuc B 1) (DT (nuc A) (nuc B))
    have g0 := (F.1 0 (by omega) n (mem_range.1 hn)).lt_of_ne' h
    --> g0 : 0 < ktab 0 n 1
    generalize ktab 0 n 1 = g at g0
    --> g : ℝ;  g0 : 0 < g
    --> ⊢ 0 ≤ ∑ j, ∑ i, rexp (-(g * ‖x i - x j‖ ^ 2)) - 2 * ∑ i, ∑ A ∈ range 6, gau (CV (nuc A) g) (x i) + 4 * ∑ A ∈ range 6, ∑ B ∈ range 6, Kt g (nuc A 1 + nuc B 1) (DT (nuc A) (nuc B))
    obtain ⟨s, s0, rfl⟩ : ∃ s, 0 < s ∧ g = 1 / (s + s) := ⟨1 / (2 * g), by positivity, by field_simp; /-> ⊢ 1 + 1 = 2 -/ norm_num⟩
    --> ⊢ 0 ≤ ∑ j, ∑ i, rexp (-(1 / (s + s) * ‖x i - x j‖ ^ 2)) - 2 * ∑ i, ∑ A ∈ range 6, gau (CV (nuc A) (1 / (s + s))) (x i) + 4 * ∑ A ∈ range 6, ∑ B ∈ range 6, Kt (1 / (s + s)) (nuc A 1 + nuc B 1) (DT (nuc A) (nuc B))
    have k {a b : ℝ} (ha : 0 ≤ a) (hb : 0 ≤ b) (P Q : Space) : ip (ndD (s + a) P) (ndD (s + b) Q) = (p32 (π * (s + s)))⁻¹ * Kt (1 / (s + s)) (a + b) (‖P - Q‖ ^ 2) := by
      rw [ip_nd (by positivity) (by positivity), ndr_Kt (by positivity) zero_le_one (by positivity)]; /-> ⊢ ndr (s + a + (s + b)) (‖P - Q‖ ^ 2) = ndr (s + s + 1 * (a + b)) (1 * ‖P - Q‖ ^ 2) -/ congr 1 <;> ring
    have := quad_psd ip ip_comm ip_nonneg (∑ A ∈ range 6, (2:ℝ) • ndD (s + nuc A 1) (pt (nuc A))) (∑ i, (1:ℝ) • ndD (s + 0) (x i))
    --> this : 2 * (ip (∑ i, 1 • ndD (s + 0) (x i))) (∑ A ∈ range 6, 2 • ndD (s + nuc A 1) (pt (nuc A))) ≤ (ip (∑ A ∈ range 6, 2 • ndD (s + nuc A 1) (pt (nuc A)))) (∑ A ∈ range 6, 2 • ndD (s + nuc A 1) (pt (nuc A))) + (ip (∑ i, 1 • ndD (s + 0) (x i))) (∑ i, 1 • ndD (s + 0) (x i))
    have k0 (r : ℝ) : Kt (1 / (s + s)) 0 r = exp (-(1 / (s + s) * r)) := by simp [Kt, p32]
    simp only [bil_sum, k le_rfl le_rfl, k le_rfl (nuc_pos _).le, k (nuc_pos _).le (nuc_pos _).le, ← mul_sum, zero_add, k0] at this
    --> this : 2 * (1 * (2 * ((p32 (π * (s + s)))⁻¹ * ∑ i, ∑ i_1 ∈ range 6, Kt (1 / (s + s)) (nuc i_1 1) (‖x i - pt (nuc i_1)‖ ^ 2)))) ≤ 2 * (2 * ((p32 (π * (s + s)))⁻¹ * ∑ i ∈ range 6, ∑ i_1 ∈ range 6, Kt (1 / (s + s)) (nuc i 1 + nuc i_1 1) (‖pt (nuc i) - pt (nuc i_1)‖ ^ 2))) + 1 * (1 * ((p32 (π * (s + s)))⁻¹ * ∑ i, ∑ i_1, rexp (-(1 / (s + s) * ‖x i - x i_1‖ ^ 2))))
    rw [sum_comm]; simp only [gau_CV, n2, ← mul_sum, DT_eq]
    --> ⊢ 0 ≤ ∑ y, ∑ x_1, rexp (-(1 / (s + s) * ‖x y - x x_1‖ ^ 2)) - 2 * (2 * ∑ i, ∑ i_1 ∈ range 6, Kt (1 / (s + s)) (nuc i_1 1) (‖x i - pt (nuc i_1)‖ ^ 2)) + 4 * ∑ x ∈ range 6, ∑ x_1 ∈ range 6, Kt (1 / (s + s)) (nuc x 1 + nuc x_1 1) (‖pt (nuc x) - pt (nuc x_1)‖ ^ 2)
    refine le_of_mul_le_mul_left ?_ (inv_pos.2 (p32_pos (by positivity : 0 < π * (s + s)))); /-> ⊢ (p32 (π * (s + s)))⁻¹ * 0 ≤ (p32 (π * (s + s)))⁻¹ * (… + …) -/ linarith
  have k := sum_nonneg key
  --> k : 0 ≤ ∑ i ∈ range (klen 0), ktab 0 i 0 * (∑ j, ∑ i_1, rexp (-(ktab 0 i 1 * ‖x i_1 - x j‖ ^ 2)) - 2 * ∑ i_1, ∑ A ∈ range 6, gau (CV (nuc A) (ktab 0 i 1)) (x i_1) + 4 * ∑ A ∈ range 6, ∑ B ∈ range 6, Kt (ktab 0 i 1) (nuc A 1 + nuc B 1) (DT (nuc A) (nuc B)))
  have a : ∑ j, ∑ i, (if i = j then 0 else 1) * KS 0 (x i, x j) = ∑ n ∈ range (klen 0), ktab 0 n 0 * ∑ j, ∑ i, exp (-(ktab 0 n 1 * ‖x i - x j‖ ^ 2)) - 12 * ∑ n ∈ range (klen 0), ktab 0 n 0 := by
    have (i j : Fin 12) : (if i = j then 0 else 1) * KS 0 (x i, x j) = KS 0 (x i, x j) - if i = j then ∑ n ∈ range (klen 0), ktab 0 n 0 else 0 := by split_ifs with h <;> simp [KS, h]
    simp only [this, sum_sub_distrib]; congr 1
    --> ⊢ ∑ x_1, ∑ x_2, KS 0 (x x_2, x x_1) = …
    · simp only [KS, mul_sum]; /-> ⊢ ∑ x_1, ∑ x_2, ∑ x_3 ∈ range (klen 0), ktab 0 x_3 0 * rexp (-(ktab 0 x_3 1 * ‖x x_2 - x x_1‖ ^ 2)) = ∑ x_1 ∈ range (klen 0), ∑ x_2, ∑ i, ktab 0 x_1 0 * rexp (-(ktab 0 x_1 1 * ‖x i - x x_2‖ ^ 2)) -/ exact sum_comm_cycle
    --> ⊢ (∑ x, ∑ x_1, if x_1 = x then ∑ n ∈ range (klen 0), ktab 0 n 0 else 0) = 12 * ∑ n ∈ range (klen 0), ktab 0 n 0
    · simp
  have b : ∑ i, vO (x i) = ∑ n ∈ range (klen 0), ktab 0 n 0 * ∑ i, ∑ A ∈ range 6, gau (CV (nuc A) (ktab 0 n 1)) (x i) := by simp only [vO, mul_sum]; /-> ⊢ ∑ i, ∑ A ∈ range 6, ∑ n ∈ range (klen 0), ktab 0 n 0 * gau (CV (nuc A) (ktab 0 n 1)) (x i) = ∑ x_1 ∈ range (klen 0), ∑ x_2, ∑ i ∈ range 6, ktab 0 x_1 0 * gau (CV (nuc i) (ktab 0 x_1 1)) (x x_2) -/ exact sum_comm_cycle
  simp only [UU, econst, DT, mul_add, mul_sub, mul_neg, sum_add_distrib, sum_sub_distrib, sum_neg_distrib, a, b, mul_left_comm (ktab 0 _ 0), ← mul_sum, ← sum_mul] at k ⊢; /-> k : 0 ≤ ∑ x_1 ∈ range (klen 0), ktab 0 x_1 0 * ∑ j, ∑ i, rexp (-(ktab 0 x_1 1 * ‖x i - x j‖ ^ 2)) - 2 * ∑ i ∈ range (klen 0), ktab 0 i 0 * … + 4 * ∑ i ∈ range (klen 0), ktab 0 i 0 * ∑ A ∈ range 6, ∑ B ∈ range 6, Kt (ktab 0 i 1) (nuc A 1 + nuc B 1) (dst (nuc A 2) (nuc A 3) (nuc A 4) (nuc B 2) (nuc B 3) (nuc B 4))  ⊢ (long) -/ linarith
lemma pot_eq (E : ℝ) : (fun x => (molecule 12 6 nuclei).potential x - E) = UU vT (fun z => 1 / ‖z.1 - z.2‖) (enuc - E) := by
  ext x
  --> x : Fin 12 → Space
  --> ⊢ (molecule 12 6 nuclei).potential x - E = UU vT (fun z => 1 / ‖z.1 - z.2‖) (enuc - E) x
  have n : nuclei = [0, 1, 2, 3, 4, 5].map fun A => (charge (ntype A), pt (nuc A)) := by simp [nuclei, charge, ntype, pt, nuc, sel5]
  have a : nuclearRepulsion nuclei = enuc := by
    have (A B : ℕ) : √(dst (nuc B 2) (nuc B 3) (nuc B 4) (nuc A 2) (nuc A 3) (nuc A 4)) = ‖pt (nuc B) - pt (nuc A)‖ := by rw [← DT, DT_eq, sqrt_sq (norm_nonneg _)]
    simp only [n, enuc, this, List.map, nuclearRepulsion, List.sum_cons, List.sum_nil, sum_range_succ, sum_range_zero]; ring
  have b (y : Space) : (nuclei.map fun n => n.1 / ‖y - n.2‖).sum = -vT y := by
    simp only [n, vT, List.map, List.sum_cons, List.sum_nil, sum_range_succ, sum_range_zero]; ring
  have c (i j : Fin 12) : (if i = j then 0 else 1) * (1 / ‖x i - x j‖) = (if j ∈ Iio i then 1 / ‖x i - x j‖ else 0) + if i ∈ Iio j then 1 / ‖x j - x i‖ else 0 := by
    rcases lt_trichotomy i j with h | h | h
    --> h : i < j
    · simp [h, h.ne, h.not_gt, norm_sub_rev]
    --> h : i = j
    · simp [h]
    --> h : j < i
    · simp [h, h.ne', h.not_gt]
  simp only [molecule, coulomb, UU, a, b, c, sub_neg_eq_add, sum_add_distrib]
  --> ⊢ ∑ x_1, ∑ j < x_1, 1 / ‖x x_1 - x j‖ + ∑ x_1, vT (x x_1) + enuc - E = ∑ x_1, vT (x x_1) + 2⁻¹ * ((∑ x_1, ∑ x_2, if x_1 ∈ Iio x_2 then 1 / ‖x x_2 - x x_1‖ else 0) + ∑ x_1, ∑ x_2, if x_2 ∈ Iio x_1 then 1 / ‖x x_1 - x x_2‖ else 0) + (enuc - E)
  rw [sum_comm (f := fun j i => if j ∈ Iio i then 1 / ‖x i - x j‖ else 0)]; simp only [Fintype.sum_ite_mem]; /-> ⊢ … = ∑ x_1, vT (x x_1) + 2⁻¹ * (∑ x_1, ∑ j < x_1, 1 / ‖x x_1 - x j‖ + ∑ x_1, ∑ j < x_1, 1 / ‖x x_1 - x j‖) + (enuc - E) -/ ring
end partA4

section partC1
abbrev SO := Fin 6 × Bool
abbrev Pat := SO → Bool
def nn (I : SO) (σ : Pat) : ℝ := if σ I then 1 else 0
def hh (I : SO) (σ : Pat) : ℝ := 1 - nn I σ
def rm (I : SO) (σ : Pat) : Pat := Function.update σ I false
def ad (I : SO) (σ : Pat) : Pat := Function.update σ I true
def NH (σ : Pat) : ℝ := ∑ i, ∑ s, hh (i, s) σ
lemma nn_nonneg (I σ) : 0 ≤ nn I σ := by unfold nn; /-> ⊢ 0 ≤ if σ I = true then 1 else 0 -/ split_ifs <;> simp
lemma hh_nonneg (I σ) : 0 ≤ hh I σ := by unfold hh nn; /-> ⊢ 0 ≤ 1 - if σ I = true then 1 else 0 -/ split_ifs <;> simp
def gp (I J : SO) (σ : Pat) : ℝ := hh J σ * hh I (ad J σ)
def w2 (θ : Pat → ℝ) (I J : SO) (σ : Pat) : ℝ := nn I σ * (nn J (rm I σ) * (1 / θ (rm J (rm I σ))))
def w3 (θ : Pat → ℝ) (I J K : SO) (σ : Pat) : ℝ := hh K σ * w2 θ I J (ad K σ)
def w1 (θ : Pat → ℝ) (I : SO) (σ : Pat) : ℝ := nn I σ * (1 / θ (rm I σ))
def wx (I K : SO) (σ : Pat) : ℝ := nn I σ * hh K (rm I σ)
def cnt {M : Type} [Fintype M] (x : M → Bool) : ℝ := ∑ m, if x m then 1 else 0
def NumOp {M : Type} [Fintype M] (ψ : FS M) (n : ℝ) : Prop := ∀ x, cnt x ≠ n → ψ x = 0
lemma NumOp.lad {M : Type} [Fintype M] [DecidableEq M] {ψ : FS M} {n} (h : NumOp ψ n) (b m) : NumOp (lad b m ψ) (if b then n - 1 else n + 1) := fun x hx => by
  --> ⊢ (QC.lad b m) ψ x = 0
  rw [lad_apply]; split_ifs with k; /-> k : x m = b  ⊢ 0 = 0 -/ rfl
  --> k : ¬x m = b  ⊢ sg m x * ψ (Function.update x m b) = 0
  have : cnt (Function.update x m b) - cnt x = if b then 1 else -1 := by
    rw [cnt, cnt, ← sum_sub_distrib, sum_eq_single m]
    --> ⊢ ((if Function.update x m b m = true then 1 else 0) - if x m = true then 1 else 0) = if b = true then 1 else -1
    · cases b <;> simp_all
    --> ⊢ ∀ b_1 ∈ univ, b_1 ≠ m → ((if Function.update x m b b_1 = true then 1 else 0) - if x b_1 = true then 1 else 0) = 0
    · intro _ _ h; /-> a✝ : b✝ ∈ univ;  h : b✝ ≠ m  ⊢ ((if Function.update x m b b✝ = true then 1 else 0) - if x b✝ = true then 1 else 0) = 0 -/ simp [h]
    --> ⊢ m ∉ univ → ((if Function.update x m b m = true then 1 else 0) - if x m = true then 1 else 0) = 0
    · simp
  rw [h, mul_zero]; intro e; apply hx; /-> e : cnt (Function.update x m b) = n  ⊢ cnt x = if b = true then n - 1 else n + 1 -/ cases b <;> simp at this ⊢ <;> linarith
lemma num_ket {M : Type} [Fintype M] [DecidableEq M] : ∀ {n} (a : Fin n → M), NumOp (ket a) n
  | 0, _ => fun x hx => Pi.single_eq_of_ne (by rintro rfl; simp [cnt] at hx) _
  | n + 1, a => by simpa [ket, cr] using (num_ket fun i => a i.succ).lad false (a 0)
lemma num_AM {ι : Type} [Fintype ι] [DecidableEq ι] (C : (Fin 12 → ι) → ℝ) : NumOp (AM C) 12 := fun x hx => by
  --> ⊢ AM C x = 0
  rw [AM_apply, Finset.sum_apply]; /-> ⊢ ∑ c, (C c • kS c) x = 0 -/ exact sum_eq_zero fun a _ => by rw [Pi.smul_apply, kS, num_ket _ x hx, smul_zero]

section many
variable {κ : Type} [Fintype κ] [DecidableEq κ]
abbrev Md (κ : Type) := (Fin 6 ⊕ κ) × Bool
def pat (x : Md κ → Bool) : Pat := fun I => x (.inl I.1, I.2)
def cA (I : SO) : FS (Md κ) →ₗ[ℝ] FS (Md κ) := an (.inl I.1, I.2)
def cC (I : SO) : FS (Md κ) →ₗ[ℝ] FS (Md κ) := cr (.inl I.1, I.2)
def bA (v : κ → ℝ) (s : Bool) : FS (Md κ) →ₗ[ℝ] FS (Md κ) := ∑ p, v p • an (.inr p, s)
def bC (v : κ → ℝ) (s : Bool) : FS (Md κ) →ₗ[ℝ] FS (Md κ) := ∑ p, v p • cr (.inr p, s)
def qv (ψ : FS (Md κ)) (s : Bool) (x : Md κ → Bool) : κ → ℝ := fun p => an (.inr p, s) ψ x
def ev (ψ : FS (Md κ)) (s t : Bool) (x : Md κ → Bool) (p q : κ) : ℝ := an (.inr q, t) (an (.inr p, s) ψ) x
def WW (g : Pat → ℝ) (u v : FS (Md κ)) : ℝ := ∑ x, g (pat x) * (u x * v x)
def QQ (g : Pat → ℝ) (t : (κ → ℝ) → ℝ) (s : Bool) (ψ : FS (Md κ)) : ℝ := ∑ x, g (pat x) * t (qv ψ s x)
def dl (I J : SO) : ℝ := if I = J then 1 else 0
lemma bA_apply (v : κ → ℝ) (s ψ x) : bA v s ψ x = v ⬝ᵥ qv ψ s x := by simp [bA, qv, dotProduct]
lemma pat_l (x : Md κ → Bool) (I : SO) (b) : pat (Function.update x (.inl I.1, I.2) b) = Function.update (pat x) I b := by
  ext J; /-> J : SO  ⊢ pat (Function.update x (Sum.inl I.1, I.2) b) J = Function.update (pat x) I b J -/ simp [pat, Function.update_apply, Prod.ext_iff]
lemma pat_r (x : Md κ → Bool) (p s b) : pat (Function.update x (.inr p, s) b) = pat x := by ext J; /-> J : SO  ⊢ pat (Function.update x (Sum.inr p, s) b) J = pat x J -/ simp [pat]
lemma cA_cC (I J) (ψ : FS (Md κ)) : cA I (cC J ψ) = dl I J • ψ - cC J (cA I ψ) := by simp [cA, cC, an_cr, dl, Prod.ext_iff]
lemma cA_bC (I) (v : κ → ℝ) (s ψ) : cA I (bC v s ψ) = -bC v s (cA I ψ) := by simp [cA, bC, an_cr]
lemma bA_cA (I) (v : κ → ℝ) (s ψ) : bA v s (cA I ψ) = -cA I (bA v s ψ) := by simp [cA, bA, an_an (Sum.inr _, s)]
lemma bA_bA (v w : κ → ℝ) (s t ψ) : bA v s (bA w t ψ) = -bA w t (bA v s ψ) := by
  simp only [bA, LinearMap.sum_apply, LinearMap.smul_apply, map_sum, map_smul, smul_sum, ← sum_neg_distrib]
  --> ⊢ ∑ x, ∑ x_1, w x • v x_1 • (an (Sum.inr x_1, s)) ((an (Sum.inr x, t)) ψ) = ∑ x, ∑ x_1, -(v x • w x_1 • (an (Sum.inr x_1, t)) ((an (Sum.inr x, s)) ψ))
  rw [sum_comm]; /-> ⊢ ∑ y, ∑ x, w x • v y • (an (Sum.inr y, s)) ((an (Sum.inr x, t)) ψ) = … -/ exact sum_congr rfl fun p _ => sum_congr rfl fun q _ => by rw [an_an, smul_neg, smul_neg, smul_comm]
lemma bA_bC (v : κ → ℝ) (s ψ) : bA v s (bC v s ψ) = (v ⬝ᵥ v) • ψ - bC v s (bA v s ψ) := by
  simp only [bA, bC, LinearMap.sum_apply, LinearMap.smul_apply, map_sum, map_smul, smul_sum, an_cr, smul_sub, sum_sub_distrib]
  --> ⊢ (∑ x, ∑ x_1, v x • v x_1 • if (Sum.inr x_1, s) = (Sum.inr x, s) then ψ else 0) - ∑ x, ∑ x_1, v x • v x_1 • (cr (Sum.inr x, s)) ((an (Sum.inr x_1, s)) ψ) = (v ⬝ᵥ v) • ψ - ∑ x, ∑ x_1, v x • v x_1 • (cr (Sum.inr x_1, s)) ((an (Sum.inr x, s)) ψ)
  congr 1
  --> ⊢ (∑ x, ∑ x_1, v x • v x_1 • if (Sum.inr x_1, s) = (Sum.inr x, s) then ψ else 0) = (v ⬝ᵥ v) • ψ
  · simp [dotProduct, sum_smul, mul_smul]
  --> ⊢ ∑ x, ∑ x_1, v x • v x_1 • (cr (Sum.inr x, s)) ((an (Sum.inr x_1, s)) ψ) = ∑ x, ∑ x_1, v x • v x_1 • (cr (Sum.inr x_1, s)) ((an (Sum.inr x, s)) ψ)
  · rw [sum_comm]; /-> ⊢ ∑ y, ∑ x, v x • v y • (cr (Sum.inr x, s)) ((an (Sum.inr y, s)) ψ) = … -/ exact sum_congr rfl fun p _ => sum_congr rfl fun q _ => smul_comm _ _ _
lemma WW_comm (g) (u v : FS (Md κ)) : WW g u v = WW g v u := by simp only [WW, mul_comm (u _)]
lemma WW_one (u v : FS (Md κ)) : u ⬝ᵥ v = WW (fun _ => 1) u v := by simp [WW, dotProduct]
lemma WW_bC (g) (y : κ → ℝ) (s u v) : WW g (bC y s u) v = WW g u (bA y s v) := by
  simp only [WW, bA, bC, LinearMap.sum_apply, LinearMap.smul_apply, Finset.sum_apply, Pi.smul_apply, smul_eq_mul, sum_mul, mul_sum]
  --> ⊢ ∑ x, ∑ i, g (pat x) * (y i * (cr (Sum.inr i, s)) u x * v x) = ∑ x, ∑ i, g (pat x) * (u x * (y i * (an (Sum.inr i, s)) v x))
  rw [sum_comm, sum_comm (t := (univ : Finset κ))]; refine sum_congr rfl fun p _ => ?_
  --> p : κ;  x✝ : p ∈ univ
  --> ⊢ ∑ x, g (pat x) * (y p * (cr (Sum.inr p, s)) u x * v x) = ∑ x, g (pat x) * (u x * (y p * (an (Sum.inr p, s)) v x))
  have := adjw (Sum.inr p, s) (fun x => g (pat x) * y p) u v
  --> this : ∑ x, g (pat x) * y p * ((cr (Sum.inr p, s)) u x * v x) = ∑ x, g (pat (Function.update x (Sum.inr p, s) true)) * y p * (u x * (an (Sum.inr p, s)) v x)
  simp only [pat_r] at this
  --> this : … = ∑ x, g (pat x) * y p * (u x * (an (Sum.inr p, s)) v x)
  refine Eq.trans ?_ (this.trans ?_) <;> exact sum_congr rfl fun _ _ => by ring
lemma WW_cA (g I) (u v : FS (Md κ)) : WW g (cA I u) (cA I v) = WW (fun σ => nn I σ * g (rm I σ)) u v :=
  (ladw true _ (fun x => g (pat x)) u v).trans (sum_congr rfl fun x _ => by simp only [pat_l, nn, rm, ite_mul, one_mul, zero_mul]; /-> ⊢ (if x (Sum.inl I.1, I.2) = true then g (Function.update (pat x) I !true) * (u x * v x) else 0) = if pat x I = true then g (Function.update (pat x) I false) * (u x * v x) else 0 -/ rfl)
lemma WW_cC (g I) (u v : FS (Md κ)) : WW g (cC I u) (cC I v) = WW (fun σ => hh I σ * g (ad I σ)) u v :=
  (ladw false _ (fun x => g (pat x)) u v).trans (sum_congr rfl fun x _ => by
    --> ⊢ (if x (Sum.inl I.1, I.2) = false then g (pat (Function.update x (Sum.inl I.1, I.2) !false)) else 0) * (u x * v x) = (fun σ => hh I σ * g (ad I σ)) (pat x) * (u x * v x)
    simp only [pat_l, hh, nn, ad]; rw [show x (Sum.inl I.1, I.2) = pat x I from rfl]; /-> ⊢ (if pat x I = false then g (Function.update (pat x) I !false) else 0) * (u x * v x) = (1 - if pat x I = true then 1 else 0) * g (Function.update (pat x) I true) * (u x * v x) -/ cases pat x I <;> simp)
lemma cA_occ {I} {x : Md κ → Bool} (h : pat x I = true) (u) : cA I u x = 0 := if_pos h
lemma qv_occ {I} {x : Md κ → Bool} (h : pat x I = true) (u s) : qv (cA I u) s x = 0 := by
  ext p; rw [qv, cA, an_an]; /-> p : κ  ⊢ (-(an (Sum.inl I.1, I.2)) ((an (Sum.inr p, s)) u)) x = 0 p -/ exact neg_eq_zero.2 (cA_occ h _)
lemma sup1 (I) (u : FS (Md κ)) (x) (h : cA I u x ≠ 0) : hh I (pat x) = 1 := by
  have : ¬pat x I = true := fun k => h (cA_occ k u)
  simp [hh, nn, this]
lemma sup2 (I J) (u : FS (Md κ)) (x) (h : cA J (cA I u) x ≠ 0) : gp I J (pat x) = 1 := by
  rw [gp, sup1 _ _ _ h, ad, ← pat_l, sup1 I u, one_mul]
  --> ⊢ (cA I) u (Function.update x (Sum.inl J.1, J.2) true) ≠ 0
  intro k; apply h; rw [cA, an, lad_apply, k]; /-> k : (cA I) u (Function.update x (Sum.inl J.1, J.2) true) = 0  ⊢ (if x (Sum.inl J.1, J.2) = true then 0 else sg (Sum.inl J.1, J.2) x * 0) = 0 -/ simp
def Hom2 (t : (κ → ℝ) → ℝ) : Prop := ∀ (a : ℝ) w, t (a • w) = a * a * t w
lemma Hom2.zero {t : (κ → ℝ) → ℝ} (h : Hom2 t) : t 0 = 0 := by simpa using h 0 0
lemma QQ_cA (g I) {t : (κ → ℝ) → ℝ} (h : Hom2 t) (s ψ) : QQ g t s (cA I ψ) = QQ (fun σ => nn I σ * g (rm I σ)) t s ψ := by
  rw [QQ, sum_flip (Sum.inl I.1, I.2)]; refine sum_congr rfl fun x _ => ?_
  --> x : (Fin 6 ⊕ κ) × Bool → Bool;  x✝ : x ∈ univ
  --> ⊢ g (pat (Function.update x (Sum.inl I.1, I.2) !x (Sum.inl I.1, I.2))) * t (qv ((cA I) ψ) s (Function.update x (Sum.inl I.1, I.2) !x (Sum.inl I.1, I.2))) = (fun σ => nn I σ * g (rm I σ)) (pat x) * t (qv ψ s x)
  cases k : x (Sum.inl I.1, I.2)
  --> k : x (Sum.inl I.1, I.2) = false
  --> ⊢ g (pat (Function.update x (Sum.inl I.1, I.2) !false)) * t (qv ((cA I) ψ) s (Function.update x (Sum.inl I.1, I.2) !false)) = …
  · rw [qv_occ (by rw [pat_l]; simp), h.zero]; /-> ⊢ g (pat (Function.update x (Sum.inl I.1, I.2) !false)) * 0 = (fun σ => nn I σ * g (rm I σ)) (pat x) * t (qv ψ s x) -/ simp [nn, show pat x I = false from k]
  --> k : x (Sum.inl I.1, I.2) = true
  --> ⊢ g (pat (Function.update x (Sum.inl I.1, I.2) !true)) * t (qv ((cA I) ψ) s (Function.update x (Sum.inl I.1, I.2) !true)) = …
  · have : qv (cA I ψ) s (Function.update x (Sum.inl I.1, I.2) (!true)) = (-sg (Sum.inl I.1, I.2) x) • qv ψ s x := by
      ext p; rw [qv, cA, an_an, Pi.neg_apply, an, lad_apply]; /-> p : κ  ⊢ (-if Function.update x (Sum.inl I.1, I.2) (!true) (Sum.inl I.1, I.2) = true then 0 else sg (Sum.inl I.1, I.2) … * (an (Sum.inr p, s)) ψ (Function.update (Function.update x (Sum.inl I.1, I.2) !true) (Sum.inl I.1, I.2) true)) = (-sg (Sum.inl I.1, I.2) x • qv ψ s x) p -/ simp [sg_up, up_eq k, qv]
    rw [this, h, pat_l]; /-> ⊢ g (Function.update (pat x) I !true) * (-sg (Sum.inl I.1, I.2) x * -sg (Sum.inl I.1, I.2) x * t (qv ψ s x)) = … -/ simp [sg_sq, nn, rm, show pat x I = true from k]

variable (ψ : FS (Md κ))
def LB (a : ℝ) (D : Pat → ℝ) (P : Pat → Bool → (κ → ℝ) → ℝ) : Prop := 0 ≤ a + ∑ x, (D (pat x) * (ψ x * ψ x) + ∑ s, P (pat x) s (qv ψ s x))
variable {ψ}
lemma LB.add {a b D E P Q} (h : LB ψ a D P) (k : LB ψ b E Q) : LB ψ (a + b) (fun σ => D σ + E σ) fun σ s w => P σ s w + Q σ s w := by
  simp only [LB, add_mul, sum_add_distrib] at *; /-> h : 0 ≤ a + (∑ x, D (pat x) * (ψ x * ψ x) + ∑ x, ∑ s, P (pat x) s (qv ψ s x));  k : 0 ≤ b + (∑ x, E (pat x) * (ψ x * ψ x) + ∑ x, ∑ s, Q (pat x) s (qv ψ s x))  ⊢ 0 ≤ a + b + (∑ x, D (pat x) * (ψ x * ψ x) + ∑ x, E (pat x) * (ψ x * ψ x) + (∑ x, ∑ x_1, P (pat x) x_1 (qv ψ x_1 x) + ∑ x, ∑ x_1, Q (pat x) x_1 (qv ψ x_1 x))) -/ linarith
lemma LB.sum {ι} (S : Finset ι) {a : ι → ℝ} {D : ι → _} {P : ι → _} (h : ∀ i, LB ψ (a i) (D i) (P i)) :
    LB ψ (∑ i ∈ S, a i) (fun σ => ∑ i ∈ S, D i σ) fun σ s w => ∑ i ∈ S, P i σ s w := by
  induction S using Finset.cons_induction with
  --> ⊢ LB ψ (∑ i ∈ ∅, a i) (fun σ => ∑ i ∈ ∅, D i σ) fun σ s w => ∑ i ∈ ∅, P i σ s w
  | empty => simp [LB]
  --> i : ι;  h✝ : i ∉ S;  k : LB ψ (∑ i ∈ S, a i) (fun σ => ∑ i ∈ S, D i σ) fun σ s w => ∑ i ∈ S, P i σ s w
  --> ⊢ LB ψ (∑ i ∈ cons i S h✝, a i) (fun σ => ∑ i ∈ cons i S h✝, D i σ) fun σ s w => ∑ i ∈ cons i S h✝, P i σ s w
  | cons i S _ k => simp only [sum_cons]; /-> ⊢ LB ψ (a i + ∑ i ∈ S, a i) (fun σ => D i σ + ∑ i ∈ S, D i σ) fun σ s w => P i σ s w + ∑ i ∈ S, P i σ s w -/ exact (h i).add k
lemma LB.mono {a b D E P Q} (h : LB ψ a D P) (h1 : a ≤ b) (h2 : ∀ σ, D σ ≤ E σ) (h3 : ∀ σ s w, P σ s w ≤ Q σ s w) : LB ψ b E Q :=
  le_trans h (add_le_add h1 (sum_le_sum fun _ _ => add_le_add (mul_le_mul_of_nonneg_right (h2 _) (mul_self_nonneg _)) (sum_le_sum fun _ _ => h3 _ _ _)))
lemma LB.ww (c : ℝ) (g) : LB ψ (-(c * WW g ψ ψ)) (fun σ => g σ * c) fun _ _ _ => 0 := by
  simp only [LB, sum_const_zero, add_zero, mul_comm _ c, mul_assoc, ← mul_sum, WW, neg_add_cancel, le_refl]
lemma LB.qq (g t s) : LB ψ (-QQ g t s ψ) (fun _ => 0) fun σ r w => if r = s then g σ * t w else 0 := by
  simp only [LB, zero_mul, zero_add, sum_ite_eq', mem_univ, if_true, QQ, neg_add_cancel, le_refl]
def Fn (v : κ → ℝ) (t : (κ → ℝ) → ℝ) (c : ℝ) : Prop := ∀ w (a : ℝ), 2 * a * (v ⬝ᵥ w) ≤ t w + c * a ^ 2
lemma Fn.cs {v : κ → ℝ} {t c} (h : Fn v t c) (ψ) {g θ : Pat → ℝ} (hg : ∀ σ, 0 ≤ g σ) (hθ : ∀ σ, 0 < θ σ) {u : FS (Md κ)} (hu : ∀ x, u x ≠ 0 → g (pat x) = 1) (s) :
    2 * (u ⬝ᵥ bA v s ψ) ≤ QQ (fun σ => g σ * θ σ) t s ψ + c * WW (fun σ => 1 / θ σ) u u := by
  rw [dotProduct, QQ, WW, mul_sum, mul_sum, ← sum_add_distrib]; refine sum_le_sum fun x _ => ?_
  --> x : Md κ → Bool;  x✝ : x ∈ univ
  --> ⊢ 2 * (u x * (bA v s) ψ x) ≤ g (pat x) * θ (pat x) * t (qv ψ s x) + c * (1 / θ (pat x) * (u x * u x))
  have t0 := hθ (pat x)
  --> t0 : 0 < θ (pat x)
  by_cases k : u x = 0
  --> k : u x = 0
  · simpa [k] using mul_nonneg (mul_nonneg (hg (pat x)) t0.le) (by simpa using h (qv ψ s x) 0)
  --> k : ¬u x = 0
  rw [hu x k, bA_apply]
  --> ⊢ 2 * (u x * v ⬝ᵥ qv ψ s x) ≤ 1 * θ (pat x) * t (qv ψ s x) + c * (1 / θ (pat x) * (u x * u x))
  refine le_trans (le_of_eq ?_) ((mul_le_mul_of_nonneg_left (h (qv ψ s x) (u x / θ (pat x))) t0.le).trans_eq ?_) <;> field_simp
lemma lb_single {v : κ → ℝ} {t c} (h : Fn v t c) {θ : Pat → ℝ} (hθ : ∀ σ, 0 < θ σ) (i : Fin 6) :
    LB ψ (2 * ∑ s, cA (i, s) ψ ⬝ᵥ bA v s ψ) (fun σ => (∑ s, w1 θ (i, s) σ) * c) fun σ s w => hh (i, s) σ * θ σ * t w := by
  refine (LB.sum univ fun s => (LB.ww c (w1 θ (i, s))).add (LB.qq (fun σ => hh (i, s) σ * θ σ) t s)).mono ?_ (fun σ => by simp [add_mul]) (fun σ s w => by simp)
  --> ⊢ ∑ i_1, (-(c * WW (w1 θ (i, i_1)) ψ ψ) + -QQ (fun σ => hh (i, i_1) σ * θ σ) t i_1 ψ) ≤ 2 * ∑ s, (cA (i, s)) ψ ⬝ᵥ (bA v s) ψ
  rw [mul_sum]; refine sum_le_sum fun s _ => ?_
  --> s : Bool;  x✝ : s ∈ univ
  --> ⊢ -(c * WW (w1 θ (i, s)) ψ ψ) + -QQ (fun σ => hh (i, s) σ * θ σ) t s ψ ≤ 2 * (cA (i, s)) ψ ⬝ᵥ (bA v s) ψ
  have := Fn.cs (v := -v) (t := t) (c := c) (fun w a => by simpa using h w (-a)) ψ (hh_nonneg _) hθ (sup1 (i, s) ψ) s
  --> this : 2 * (cA (i, s)) ψ ⬝ᵥ (bA (-v) s) ψ ≤ QQ (fun σ => hh (i, s) σ * θ σ) t s ψ + c * WW (fun σ => 1 / θ σ) ((cA (i, s)) ψ) ((cA (i, s)) ψ)
  rw [WW_cA, show bA (-v) s ψ = -bA v s ψ by simp [bA], dotProduct_neg] at this; unfold w1; /-> this : 2 * -((cA (i, s)) ψ ⬝ᵥ (bA v s) ψ) ≤ … + c * WW (fun σ => nn (i, s) σ * (1 / θ (rm (i, s) σ))) ψ ψ  ⊢ -(c * WW (fun σ => nn (i, s) σ * (1 / θ (rm (i, s) σ))) ψ ψ) + … ≤ 2 * (cA (i, s)) ψ ⬝ᵥ (bA v s) ψ -/ linarith
def T3 (ψ : FS (Md κ)) (i j k : Fin 6) (v : κ → ℝ) (s t : Bool) : ℝ := cA (j, t) (cA (i, s) (cC (k, s) ψ)) ⬝ᵥ bA v t ψ
lemma lb_small {v : κ → ℝ} {t c} (h : Fn v t c) {θ : Pat → ℝ} (hθ : ∀ σ, 0 < θ σ) (i j k : Fin 6) :
    LB ψ (∑ s, ∑ r, -2 * T3 ψ i j k v s r) (fun σ => (∑ s, ∑ r, w3 θ (i, s) (j, r) (k, s) σ) * c) fun σ r w => (∑ s, gp (i, s) (j, r) σ) * θ σ * t w := by
  refine (LB.sum univ fun s => LB.sum univ fun r => (LB.ww c (w3 θ (i, s) (j, r) (k, s))).add (LB.qq (fun σ => gp (i, s) (j, r) σ * θ σ) t r)).mono
    (sum_le_sum fun s _ => sum_le_sum fun r _ => ?_) (fun σ => by simp [add_mul]) (fun σ s w => by simp [add_mul])
  --> s : Bool;  x✝¹ : s ∈ univ;  r : Bool;  x✝ : r ∈ univ
  --> ⊢ -(c * WW (w3 θ (i, s) (j, r) (k, s)) ψ ψ) + -QQ (fun σ => gp (i, s) (j, r) σ * θ σ) t r ψ ≤ -2 * T3 ψ i j k v s r
  have := h.cs ψ (g := gp (i, s) (j, r)) (fun _ => mul_nonneg (hh_nonneg _ _) (hh_nonneg _ _)) hθ (sup2 (i, s) (j, r) (cC (k, s) ψ)) r
  --> this : 2 * (cA (j, r)) ((cA (i, s)) ((cC (k, s)) ψ)) ⬝ᵥ (bA v r) ψ ≤ QQ (fun σ => gp (i, s) (j, r) σ * θ σ) t r ψ + c * WW (fun σ => 1 / θ σ) ((cA (j, r)) ((cA (i, s)) ((cC (k, s)) ψ))) ((cA (j, r)) ((cA (i, s)) ((cC (k, s)) ψ)))
  rw [WW_cA, WW_cA, WW_cC] at this; unfold w3 w2 T3; /-> this : … ≤ … + c * WW (fun σ => hh (k, s) σ * (nn (i, s) (ad (k, s) σ) * (nn (j, r) (rm (i, s) (ad (k, s) σ)) * (1 / θ (rm (j, r) (rm (i, s) (ad (k, s) σ))))))) ψ ψ  ⊢ -(c * WW (fun σ => hh (k, s) σ * (nn (i, s) (ad (k, s) σ) * (nn (j, r) (rm (i, s) (ad (k, s) σ)) * (1 / θ (rm (j, r) (rm (i, s) (ad (k, s) σ))))))) ψ ψ) + … ≤ -2 * (cA (j, r)) ((cA (i, s)) ((cC (k, s)) ψ)) ⬝ᵥ (bA v r) ψ -/ linarith
def T2 (ψ : FS (Md κ)) (i j : Fin 6) (s t : Bool) : (κ → κ → ℝ) →ₗ[ℝ] ℝ where
  toFun f := ∑ x, cA (j, t) (cA (i, s) ψ) x * ∑ p, ∑ q, f p q * ev ψ s t x p q
  map_add' f g := by simp only [Pi.add_apply, add_mul, mul_add, sum_add_distrib]
  map_smul' c f := by simp only [Pi.smul_apply, smul_eq_mul, mul_assoc, ← mul_sum, mul_left_comm _ c, RingHom.id_apply]
lemma T2_swap (i j s t) (f : κ → κ → ℝ) : T2 ψ i j s t (fun p q => f q p) = T2 ψ j i t s f := by
  refine sum_congr rfl fun x _ => ?_
  --> x : Md κ → Bool;  x✝ : x ∈ univ
  --> ⊢ (cA (j, t)) ((cA (i, s)) ψ) x * ∑ p, ∑ q, (fun p q => f q p) p q * ev ψ s t x p q = (cA (i, s)) ((cA (j, t)) ψ) x * ∑ p, ∑ q, f p q * ev ψ t s x p q
  have (p q : κ) : ev ψ s t x p q = -ev ψ t s x q p := by rw [ev, an_an]; /-> ⊢ (-(an (Sum.inr p, s)) ((an (Sum.inr q, t)) ψ)) x = -ev ψ t s x q p -/ rfl
  rw [sum_comm, cA, cA, an_an]; /-> ⊢ (-(an (Sum.inl (i, s).1, (i, s).2)) ((an (Sum.inl (j, t).1, (j, t).2)) ψ)) x * ∑ y, ∑ x_1, (fun p q => f q p) x_1 y * ev ψ s t x x_1 y = (an (Sum.inl (i, s).1, (i, s).2)) ((an (Sum.inl (j, t).1, (j, t).2)) ψ) x * ∑ p, ∑ q, f p q * ev ψ t s x p q -/ simp [this]
lemma T2_rank (i j s t) (y z : κ → ℝ) : T2 ψ i j s t (fun p q => y p * z q) = -(cA (j, t) (cA (i, s) (bC y s ψ)) ⬝ᵥ bA z t ψ) := by
  rw [cA_bC, map_neg, cA_bC, neg_neg, WW_one, WW_bC, ← WW_one, bA_bA, dotProduct_neg, neg_neg]
  --> ⊢ ((T2 ψ i j s t) fun p q => y p * z q) = (cA (j, t)) ((cA (i, s)) ψ) ⬝ᵥ (bA z t) ((bA y s) ψ)
  refine sum_congr rfl fun x _ => ?_
  --> x : Md κ → Bool;  x✝ : x ∈ univ
  --> ⊢ (cA (j, t)) ((cA (i, s)) ψ) x * ∑ p, ∑ q, (fun p q => y p * z q) p q * ev ψ s t x p q = (cA (j, t)) ((cA (i, s)) ψ) x * (bA z t) ((bA y s) ψ) x
  simp [bA, ev, mul_sum, mul_assoc]
lemma lb_pair {ι} (S : Finset ι) (y z : ι → κ → ℝ) (α : ι → ℝ) {tx cx} (hx : Fn (∑ m ∈ S, α m • y m) tx cx) {θ : Pat → ℝ} (hθ : ∀ σ, 0 < θ σ) (i j : Fin 6) :
    LB ψ (∑ s, ∑ r, (2 * T2 ψ i j s r (∑ m ∈ S, fun p q => y m p * z m q) - 2 * T3 ψ i j i (∑ m ∈ S, α m • z m) s r))
      (fun σ => (∑ s, ∑ r, w2 θ (i, s) (j, r) σ) * (∑ m ∈ S, y m ⬝ᵥ y m + cx) + (∑ s, ∑ r, w3 θ (i, s) (j, r) (i, s) σ) * ∑ m ∈ S, α m ^ 2)
      fun σ r w => (∑ s, gp (i, s) (j, r) σ) * θ σ * ∑ m ∈ S, (z m ⬝ᵥ w) ^ 2 + (∑ t, w3 θ (i, r) (j, t) (i, r) σ) * tx w := by
  refine (LB.sum univ fun s => LB.sum univ fun r => ((LB.ww (∑ m ∈ S, y m ⬝ᵥ y m + cx) (w2 θ (i, s) (j, r))).add (LB.ww (∑ m ∈ S, α m ^ 2) (w3 θ (i, s) (j, r) (i, s)))).add
    ((LB.qq (fun σ => gp (i, s) (j, r) σ * θ σ) (fun w => ∑ m ∈ S, (z m ⬝ᵥ w) ^ 2) r).add (LB.qq (w3 θ (i, s) (j, r) (i, s)) tx s))).mono
    (sum_le_sum fun s _ => sum_le_sum fun r _ => ?_) (fun σ => le_of_eq (by simp only [Fintype.sum_bool]; ring)) (fun σ s w => le_of_eq (by cases s <;> simp <;> ring))
  --> s : Bool;  x✝¹ : s ∈ univ;  r : Bool;  x✝ : r ∈ univ
  --> ⊢ -((∑ m ∈ S, y m ⬝ᵥ y m + cx) * WW (w2 θ (i, s) (j, r)) ψ ψ) + -((∑ m ∈ S, α m ^ 2) * WW (w3 θ (i, s) (j, r) (i, s)) ψ ψ) + (-QQ (fun σ => gp (i, s) (j, r) σ * θ σ) (fun w => ∑ m ∈ S, (z m ⬝ᵥ w) ^ 2) r ψ + -QQ (w3 θ (i, s) (j, r) (i, s)) tx s ψ) ≤ … - …
  set G := w2 θ (i, s) (j, r)
  --> ⊢ -((∑ m ∈ S, y m ⬝ᵥ y m + cx) * WW G ψ ψ) + … + … ≤ …
  have G0 (σ) : 0 ≤ G σ := mul_nonneg (nn_nonneg _ _) (mul_nonneg (nn_nonneg _ _) (one_div_pos.2 (hθ _)).le)
  have bs (y : ι → κ → ℝ) (r) : bA (∑ m ∈ S, α m • y m) r ψ = ∑ m ∈ S, α m • bA (y m) r ψ := by ext x; /-> x : Md κ → Bool  ⊢ (bA (∑ m ∈ S, α m • y m) r) ψ x = (∑ m ∈ S, α m • (bA (y m) r) ψ) x -/ simp [bA_apply, sum_dotProduct]
  have key (m : ι) : -2 * T2 ψ i j s r (fun p q => y m p * z m q) + 2 * (α m * T3 ψ i j i (z m) s r) ≤
      QQ (fun σ => gp (i, s) (j, r) σ * θ σ) (fun w => (z m ⬝ᵥ w) ^ 2) r ψ + (y m ⬝ᵥ y m) * WW G ψ ψ + α m ^ 2 * WW (w3 θ (i, s) (j, r) (i, s)) ψ ψ
        + -2 * (α m * WW (fun σ => G (ad (i, s) σ)) (cA (i, s) ψ) (bA (y m) s ψ)) := by
    have a := Fn.cs (v := z m) (t := fun w => (z m ⬝ᵥ w) ^ 2) (c := 1) (fun w a => by linarith [sq_nonneg (z m ⬝ᵥ w - a)]) ψ (g := gp (i, s) (j, r))
      (fun _ => mul_nonneg (hh_nonneg _ _) (hh_nonneg _ _)) hθ (sup2 (i, s) (j, r) (bC (y m) s ψ + α m • cC (i, s) ψ)) r
    --> a : 2 * (cA (j, r)) ((cA (i, s)) ((bC (y m) s) ψ + α m • (cC (i, s)) ψ)) ⬝ᵥ (bA (z m) r) ψ ≤ QQ (fun σ => gp (i, s) (j, r) σ * θ σ) (fun w => (z m ⬝ᵥ w) ^ 2) r ψ + 1 * WW (fun σ => 1 / θ σ) ((cA (j, r)) ((cA (i, s)) ((bC (y m) s) ψ + α m • (cC (i, s)) ψ))) ((cA (j, r)) ((cA (i, s)) ((bC (y m) s) ψ + α m • (cC (i, s)) ψ)))
    have e (u v : FS (Md κ)) : WW G (u + α m • v) (u + α m • v) = WW G u u + α m ^ 2 * WW G v v + 2 * α m * WW G v u := by
      simp only [WW, mul_sum, ← sum_add_distrib]; /-> ⊢ ∑ x, G (pat x) * ((u + α m • v) x * (u + α m • v) x) = ∑ x, (G (pat x) * (u x * u x) + α m ^ 2 * (G (pat x) * (v x * v x)) + 2 * α m * (G (pat x) * (v x * u x))) -/ exact sum_congr rfl fun _ _ => by simp; /-> x✝¹ : Md κ → Bool;  x✝ : x✝¹ ∈ univ  ⊢ G (pat x✝¹) * ((u x✝¹ + α m * v x✝¹) * (u x✝¹ + α m * v x✝¹)) = G (pat x✝¹) * (u x✝¹ * u x✝¹) + α m ^ 2 * (G (pat x✝¹) * (v x✝¹ * v x✝¹)) + 2 * α m * (G (pat x✝¹) * (v x✝¹ * u x✝¹)) -/ ring
    have b : WW G (bC (y m) s ψ) (bC (y m) s ψ) ≤ (y m ⬝ᵥ y m) * WW G ψ ψ := by
      have : 0 ≤ WW G ψ (bC (y m) s (bA (y m) s ψ)) := by rw [WW_comm, WW_bC]; /-> ⊢ 0 ≤ WW G ((bA (y m) s) ψ) ((bA (y m) s) ψ) -/ exact sum_nonneg fun _ _ => mul_nonneg (G0 _) (mul_self_nonneg _)
      rw [WW_bC, bA_bC]; refine le_trans (le_of_eq ?_) (sub_le_self _ this)
      --> ⊢ WW G ψ ((y m ⬝ᵥ y m) • ψ - (bC (y m) s) ((bA (y m) s) ψ)) = y m ⬝ᵥ y m * WW G ψ ψ - WW G ψ ((bC (y m) s) ((bA (y m) s) ψ))
      simp only [WW, mul_sum, ← sum_sub_distrib]; /-> ⊢ ∑ x, G (pat x) * (ψ x * … x) = ∑ x, (y m ⬝ᵥ y m * (G (pat x) * (ψ x * ψ x)) - G (pat x) * (ψ x * (bC (y m) s) ((bA (y m) s) ψ) x)) -/ exact sum_congr rfl fun _ _ => by simp; /-> x✝¹ : Md κ → Bool;  x✝ : x✝¹ ∈ univ  ⊢ G (pat x✝¹) * (ψ x✝¹ * (y m ⬝ᵥ y m * ψ x✝¹ - (bC (y m) s) ((bA (y m) s) ψ) x✝¹)) = y m ⬝ᵥ y m * (G (pat x✝¹) * (ψ x✝¹ * ψ x✝¹)) - G (pat x✝¹) * (ψ x✝¹ * (bC (y m) s) ((bA (y m) s) ψ) x✝¹) -/ ring
    have c : WW G (cC (i, s) ψ) (bC (y m) s ψ) = -WW (fun σ => G (ad (i, s) σ)) (cA (i, s) ψ) (bA (y m) s ψ) := by
      rw [← WW_bC]; refine (adjw _ (fun x => G (pat x)) _ _).trans ?_
      --> ⊢ ∑ x, G (pat (Function.update x (Sum.inl (i, s).1, (i, s).2) true)) * (ψ x * (an (Sum.inl (i, s).1, (i, s).2)) ((bC (y m) s) ψ) x) = -WW (fun σ => G (ad (i, s) σ)) ((bC (y m) s) ((cA (i, s)) ψ)) ψ
      rw [WW, ← sum_neg_distrib]; refine sum_congr rfl fun x _ => ?_
      --> x : Md κ → Bool;  x✝ : x ∈ univ
      --> ⊢ … = -(G (ad (i, s) (pat x)) * ((bC (y m) s) ((cA (i, s)) ψ) x * ψ x))
      rw [pat_l, ← cA, cA_bC, ad, Pi.neg_apply]; /-> ⊢ G (Function.update (pat x) (i, s) true) * (ψ x * -(bC (y m) s) ((cA (i, s)) ψ) x) = -(G (Function.update (pat x) (i, s) true) * …) -/ ring
    rw [WW_cA, WW_cA] at a; erw [e] at a; rw [WW_cC, c] at a
    --> a : … ≤ … + 1 * (WW G ((bC (y m) s) ψ) ((bC (y m) s) ψ) + α m ^ 2 * WW (fun σ => hh (i, s) σ * G (ad (i, s) σ)) ψ ψ + 2 * α m * -WW (fun σ => G (ad (i, s) σ)) ((cA (i, s)) ψ) ((bA (y m) s) ψ))
    simp only [map_add, map_smul, add_dotProduct, smul_dotProduct, smul_eq_mul] at a
    --> a : 2 * ((cA (j, r)) ((cA (i, s)) ((bC (y m) s) ψ)) ⬝ᵥ (bA (z m) r) ψ + α m * (cA (j, r)) ((cA (i, s)) ((cC (i, s)) ψ)) ⬝ᵥ (bA (z m) r) ψ) ≤ …
    rw [T2_rank, T3]; unfold w3; /-> ⊢ -2 * -((cA (j, r)) ((cA (i, s)) ((bC (y m) s) ψ)) ⬝ᵥ (bA (z m) r) ψ) + 2 * (α m * (cA (j, r)) ((cA (i, s)) ((cC (i, s)) ψ)) ⬝ᵥ (bA (z m) r) ψ) ≤ … + α m ^ 2 * WW (fun σ => hh (i, s) σ * w2 θ (i, s) (j, r) (ad (i, s) σ)) ψ ψ + … -/ linarith
  have k := sum_le_sum (s := S) fun m _ => key m
  --> k : ∑ i_1 ∈ S, ((-2 * (T2 ψ i j s r) fun p q => y i_1 p * z i_1 q) + 2 * (α i_1 * T3 ψ i j i (z i_1) s r)) ≤ ∑ i_1 ∈ S, (QQ (fun σ => gp (i, s) (j, r) σ * θ σ) (fun w => (z i_1 ⬝ᵥ w) ^ 2) r ψ + y i_1 ⬝ᵥ y i_1 * WW G ψ ψ + α i_1 ^ 2 * WW (w3 θ (i, s) (j, r) (i, s)) ψ ψ + -2 * (α i_1 * WW (fun σ => G (ad (i, s) σ)) ((cA (i, s)) ψ) ((bA (y i_1) s) ψ)))
  simp only [sum_add_distrib, ← mul_sum, ← sum_mul, ← map_sum] at k
  --> k : -2 * (T2 ψ i j s r) (∑ x ∈ S, fun p q => y x p * z x q) + 2 * ∑ i_1 ∈ S, α i_1 * T3 ψ i j i (z i_1) s r ≤ ∑ x ∈ S, QQ (fun σ => gp (i, s) (j, r) σ * θ σ) (fun w => (z x ⬝ᵥ w) ^ 2) r ψ + (∑ i ∈ S, y i ⬝ᵥ y i) * WW G ψ ψ + (∑ i ∈ S, α i ^ 2) * WW (w3 θ (i, s) (j, r) (i, s)) ψ ψ + -2 * ∑ i_1 ∈ S, α i_1 * …
  have e1 : ∑ m ∈ S, α m * T3 ψ i j i (z m) s r = T3 ψ i j i (∑ m ∈ S, α m • z m) s r := by simp [T3, bs, dotProduct_sum]
  have e2 (g) : ∑ m ∈ S, QQ g (fun w => (z m ⬝ᵥ w) ^ 2) r ψ = QQ g (fun w => ∑ m ∈ S, (z m ⬝ᵥ w) ^ 2) r ψ := by simp only [QQ, mul_sum]; /-> ⊢ ∑ m ∈ S, ∑ x, g (pat x) * (z m ⬝ᵥ qv ψ r x) ^ 2 = ∑ x, ∑ i ∈ S, g (pat x) * (z i ⬝ᵥ qv ψ r x) ^ 2 -/ exact sum_comm
  have e3 (g u) : ∑ m ∈ S, α m * WW g u (bA (y m) s ψ) = WW g u (bA (∑ m ∈ S, α m • y m) s ψ) := by
    simp only [bs, WW, Finset.sum_apply, mul_sum]; rw [sum_comm]; /-> ⊢ ∑ y_1, ∑ x ∈ S, α x * (g (pat y_1) * (u y_1 * (bA (y x) s) ψ y_1)) = ∑ x, ∑ i ∈ S, g (pat x) * (u x * (α i • (bA (y i) s) ψ) x) -/ exact sum_congr rfl fun _ _ => sum_congr rfl fun _ _ => by simp; /-> x✝³ : Md κ → Bool;  x✝² : x✝³ ∈ univ;  x✝¹ : ι;  x✝ : x✝¹ ∈ S  ⊢ α x✝¹ * (g (pat x✝³) * (u x✝³ * (bA (y x✝¹) s) ψ x✝³)) = g (pat x✝³) * (u x✝³ * (α x✝¹ * (bA (y x✝¹) s) ψ x✝³)) -/ ring
  rw [e1, e2, e3] at k
  --> k : … + 2 * T3 ψ i j i (∑ m ∈ S, α m • z m) s r ≤ QQ (fun σ => gp (i, s) (j, r) σ * θ σ) (fun w => ∑ m ∈ S, (z m ⬝ᵥ w) ^ 2) r ψ + (∑ i ∈ S, y i ⬝ᵥ y i) * WW G ψ ψ + … + -2 * WW (fun σ => G (ad (i, s) σ)) ((cA (i, s)) ψ) ((bA (∑ m ∈ S, α m • y m) s) ψ)
  generalize ∑ m ∈ S, α m • y m = v at k hx
  --> v : κ → ℝ;  k : … ≤ … + -2 * WW (fun σ => G (ad (i, s) σ)) ((cA (i, s)) ψ) ((bA v s) ψ)
  --> hx : Fn v tx cx
  have e4 : WW G ψ ψ = WW (fun σ => G (ad (i, s) σ)) (cA (i, s) ψ) (cA (i, s) ψ) := by
    rw [WW_cA]; congr 1; ext σ
    --> σ : Pat  ⊢ G σ = nn (i, s) σ * G (ad (i, s) (rm (i, s) σ))
    cases h : σ (i, s)
    --> h : σ (i, s) = false
    · simp [G, w2, nn, h]
    --> h : σ (i, s) = true
    · simp [nn, h, ad, rm, up_eq h]
  have : -2 * WW (fun σ => G (ad (i, s) σ)) (cA (i, s) ψ) (bA v s ψ) ≤ QQ (w3 θ (i, s) (j, r) (i, s)) tx s ψ + cx * WW G ψ ψ := by
    rw [e4]; simp only [WW, QQ, mul_sum, ← sum_add_distrib, bA_apply]; refine sum_le_sum fun x _ => ?_
    --> x : Md κ → Bool;  x✝ : x ∈ univ
    --> ⊢ -2 * (G (ad (i, s) (pat x)) * ((cA (i, s)) ψ x * v ⬝ᵥ qv ψ s x)) ≤ w3 θ (i, s) (j, r) (i, s) (pat x) * tx (qv ψ s x) + cx * (G (ad (i, s) (pat x)) * ((cA (i, s)) ψ x * (cA (i, s)) ψ x))
    have := mul_le_mul_of_nonneg_left (hx (qv ψ s x) (-cA (i, s) ψ x)) (mul_nonneg (hh_nonneg (i, s) (pat x)) (G0 (ad (i, s) (pat x))))
    --> this : hh (i, s) (pat x) * G (ad (i, s) (pat x)) * (2 * -(cA (i, s)) ψ x * v ⬝ᵥ qv ψ s x) ≤ hh (i, s) (pat x) * G (ad (i, s) (pat x)) * (tx (qv ψ s x) + cx * (-(cA (i, s)) ψ x) ^ 2)
    unfold w3
    --> ⊢ … ≤ hh (i, s) (pat x) * w2 θ (i, s) (j, r) (ad (i, s) (pat x)) * tx (qv ψ s x) + …
    by_cases k : cA (i, s) ψ x = 0
    --> k : (cA (i, s)) ψ x = 0
    · rw [k] at this ⊢; /-> this : … * (2 * -0 * v ⬝ᵥ qv ψ s x) ≤ … * (tx (qv ψ s x) + cx * (-0) ^ 2)  ⊢ -2 * (G (ad (i, s) (pat x)) * (0 * v ⬝ᵥ qv ψ s x)) ≤ … + cx * (G (ad (i, s) (pat x)) * (0 * 0)) -/ linarith
    --> k : ¬(cA (i, s)) ψ x = 0
    · rw [sup1 _ _ _ k] at this ⊢; /-> this : 1 * G (ad (i, s) (pat x)) * … ≤ 1 * G (ad (i, s) (pat x)) * …  ⊢ … ≤ 1 * … * tx (qv ψ s x) + … -/ linarith
  linarith
lemma cross_le {B B' : (κ → ℝ) → (κ → ℝ) → ℝ} {X X'} (hX : Hom2 X) (hX' : Hom2 X')
    (z : ∀ v, B v 0 = 0 ∧ B 0 v = 0) (z' : ∀ v, B' v 0 = 0 ∧ B' 0 v = 0) (I K s t)
    (h : ∀ v w, (I = K ∧ s = t → v = w) → 0 ≤ B v w + B' w v + X v + X' w) :
    0 ≤ (∑ x, B (qv (cA I ψ) s x) (qv (cA K ψ) t x) + QQ (wx I K) X s ψ) + (∑ x, B' (qv (cA K ψ) t x) (qv (cA I ψ) s x) + QQ (wx K I) X' t ψ) := by
  unfold wx; rw [← QQ_cA _ _ hX, ← QQ_cA _ _ hX']; simp only [QQ, ← sum_add_distrib]
  --> ⊢ 0 ≤ ∑ x, (… + hh K (pat x) * X (qv ((cA I) ψ) s x) + (… + hh I (pat x) * X' (qv ((cA K) ψ) t x)))
  refine sum_nonneg fun x _ => ?_
  --> x : Md κ → Bool;  x✝ : x ∈ univ
  --> ⊢ 0 ≤ B (qv ((cA I) ψ) s x) (qv ((cA K) ψ) t x) + hh K (pat x) * X (qv ((cA I) ψ) s x) + (B' (qv ((cA K) ψ) t x) (qv ((cA I) ψ) s x) + hh I (pat x) * X' (qv ((cA K) ψ) t x))
  by_cases a : pat x I = true
  --> a : pat x I = true
  · simp [qv_occ a, z, z', hX.zero, hh, nn, a]
  --> a : ¬pat x I = true
  by_cases b : pat x K = true
  --> b : pat x K = true
  · simp [qv_occ b, z, z', hX'.zero, hh, nn, b]
  --> b : ¬pat x K = true
  simp only [hh, nn, if_neg a, if_neg b]; /-> ⊢ 0 ≤ … + (1 - 0) * X (qv ((cA I) ψ) s x) + (… + (1 - 0) * X' (qv ((cA K) ψ) t x)) -/ linarith [h (qv (cA I ψ) s x) (qv (cA K ψ) t x) fun k => by rw [k.1, k.2]]
lemma sym_nonneg {a : Fin 6 → Fin 6 → ℝ} (h : ∀ i k, 0 ≤ a i k + a k i) : 0 ≤ ∑ i, ∑ k, a i k := by
  have := sum_nonneg (s := univ) fun i _ => sum_nonneg (s := univ) fun k _ => h i k
  --> this : 0 ≤ ∑ i, ∑ i_1, (a i i_1 + a i_1 i)
  simp only [sum_add_distrib] at this; rw [sum_comm (f := fun i k => a k i)] at this; /-> this : 0 ≤ ∑ x, ∑ x_1, a x x_1 + ∑ y, ∑ x, a y x -/ linarith
lemma lb_cross {B : Fin 6 → Fin 6 → (κ → ℝ) → (κ → ℝ) → ℝ} {X : Fin 6 → Fin 6 → _} (hX : ∀ i k, Hom2 (X i k)) (e : Bool) (h : ∀ i k v w, (e = false ∧ i = k → v = w) → 0 ≤ B i k v w + B k i w v + X i k v + X k i w)
    (z : ∀ i k v, B i k v 0 = 0 ∧ B i k 0 v = 0) :
    LB ψ (∑ i, ∑ k, ∑ s, ∑ t, ∑ x, B i k (qv (cA (i, s) ψ) t x) (qv (cA (k, cond e t s) ψ) (cond e s t) x)) (fun _ => 0)
      fun σ t w => ∑ i, ∑ k, (∑ s, wx (i, s) (k, cond e t s) σ) * X i k w := by
  refine (LB.sum univ fun i => LB.sum univ fun k => LB.sum univ fun s => LB.sum univ fun t => LB.qq (wx (i, s) (k, cond e t s)) (X i k) t).mono ?_ (by simp) (fun σ s w => by simp [add_mul])
  --> ⊢ ∑ i, ∑ i_1, ∑ i_2, ∑ i_3, -QQ (wx (i, i_2) (i_1, bif e then i_3 else i_2)) (X i i_1) i_3 ψ ≤ ∑ i, …
  rw [← sub_nonneg]; simp only [← sum_sub_distrib]
  --> ⊢ 0 ≤ ∑ x, ∑ x_1, ∑ x_2, ∑ x_3, (∑ x_4, B x x_1 (qv ((cA (x, x_2)) ψ) x_3 x_4) (qv ((cA (x_1, bif e then x_3 else x_2)) ψ) (bif e then x_2 else x_3) x_4) - -QQ (wx (x, x_2) (x_1, bif e then x_3 else x_2)) (X x x_1) x_3 ψ)
  refine sym_nonneg fun i k => ?_
  --> i k : Fin 6
  --> ⊢ 0 ≤ ∑ x, ∑ x_1, (∑ x_2, B i k (qv ((cA (i, x)) ψ) x_1 x_2) (qv ((cA (k, bif e then x_1 else x)) ψ) (bif e then x else x_1) x_2) - -QQ (wx (i, x) (k, bif e then x_1 else x)) (X i k) x_1 ψ) + ∑ x, ∑ x_1, (∑ x_2, B k i (qv ((cA (k, x)) ψ) x_1 x_2) (qv ((cA (i, bif e then x_1 else x)) ψ) (bif e then x else x_1) x_2) - -QQ (wx (k, x) (i, bif e then x_1 else x)) (X k i) x_1 ψ)
  have c (s t : Bool) := cross_le (ψ := ψ) (hX i k) (hX k i) (z i k) (z k i) (i, s) (k, cond e t s) t (cond e s t) fun v w a => h i k v w fun b => a (by simp [b.1, b.2])
  --> c : ∀ (s t : Bool), 0 ≤ ∑ x, B i k (qv ((cA (i, s)) ψ) t x) (qv ((cA (k, bif e then t else s)) ψ) (bif e then s else t) x) + QQ (wx (i, s) (k, bif e then t else s)) (X i k) t ψ + (∑ x, B k i (qv ((cA (k, bif e then t else s)) ψ) (bif e then s else t) x) (qv ((cA (i, s)) ψ) t x) + QQ (wx (k, bif e then t else s) (i, s)) (X k i) (bif e then s else t) ψ)
  cases e <;> simp only [Fintype.sum_bool, cond] at c ⊢ <;> linarith [c true true, c true false, c false true, c false false]
lemma num_Q {u : FS (Md κ)} {n} (h : NumOp u n) (g) : ∑ t, QQ g (fun w => w ⬝ᵥ w) t u = WW (fun σ => g σ * (NH σ + (n - 12))) u u := by
  have a (t) : QQ g (fun w => w ⬝ᵥ w) t u = ∑ x, g (pat x) * (∑ p, if x (.inr p, t) then 1 else 0) * (u x * u x) := by
    simp only [QQ, dotProduct, mul_sum, sum_mul]; rw [sum_comm, sum_comm (t := (univ : Finset κ))]
    --> ⊢ ∑ y, ∑ x, g (pat x) * (qv u t x y * qv u t x y) = ∑ y, ∑ x, (g (pat x) * if x (Sum.inr y, t) = true then 1 else 0) * (u x * u x)
    exact sum_congr rfl fun p _ => (ladw true _ (fun x => g (pat x)) u u).trans (by simp only [pat_r, mul_ite, mul_one, mul_zero])
  simp only [a]; rw [sum_comm]; refine sum_congr rfl fun x _ => ?_
  --> x : Md κ → Bool;  x✝ : x ∈ univ
  --> ⊢ ∑ x_1, (g (pat x) * ∑ p, if x (Sum.inr p, x_1) = true then 1 else 0) * (u x * u x) = (fun σ => g σ * (NH σ + (n - 12))) (pat x) * (u x * u x)
  by_cases k : cnt x = n
  --> k : cnt x = n
  · rw [← k, ← sum_mul, ← mul_sum]; congr 2
    --> ⊢ (∑ i, ∑ p, if x (Sum.inr p, i) = true then 1 else 0) = NH (pat x) + (cnt x - 12)
    have e (i : Fin 6) (s : Bool) : nn (i, s) (pat x) = if x (.inl i, s) then 1 else 0 := rfl
    simp only [cnt, NH, hh, e, Fintype.sum_prod_type, Fintype.sum_sum_type, Fintype.sum_bool, sum_add_distrib, sum_sub_distrib, sum_const, card_univ, Fintype.card_fin, Fintype.card_bool, nsmul_eq_mul]; push_cast; ring
  --> k : ¬cnt x = n
  · simp [h x k]
lemma lb_cubic (hN : NumOp ψ 12) (S T : Finset ℕ) (v : ℕ → ℕ → κ → ℝ) (p l : ℕ → κ → ℝ) (hl : ∀ w, ∑ a ∈ T, (l a ⬝ᵥ w) ^ 2 ≤ w ⬝ᵥ w) {θ : Pat → ℝ} (hθ : ∀ σ, 0 < θ σ) (i : Fin 6) :
    LB ψ (∑ m ∈ S, ∑ s, ∑ t, ∑ x, 2 * ∑ a ∈ T, (v m a ⬝ᵥ qv (cA (i, s) ψ) t x) * (l a ⬝ᵥ qv (bA (p m) s ψ) t x)) (fun _ => 0)
      fun σ t w => hh (i, t) σ * θ σ * (NH σ - 1) * ∑ m ∈ S, (p m ⬝ᵥ w) ^ 2 + (∑ s, w1 θ (i, s) σ) * ∑ m ∈ S, ∑ a ∈ T, (v m a ⬝ᵥ w) ^ 2 := by
  refine (LB.sum S fun m => LB.sum univ fun s => (LB.qq (fun σ => hh (i, s) σ * θ σ * (NH σ - 1)) (fun w => (p m ⬝ᵥ w) ^ 2) s).add
    (LB.sum univ fun t => LB.qq (w1 θ (i, s)) (fun w => ∑ a ∈ T, (v m a ⬝ᵥ w) ^ 2) t)).mono (sum_le_sum fun m _ => sum_le_sum fun s _ => ?_) (by simp)
    (fun σ s w => by rw [mul_sum, mul_sum, ← sum_add_distrib]; /-> σ : Pat;  s : Bool;  w : κ → ℝ  ⊢ ∑ i_1 ∈ S, ∑ i_2, ((if s = i_2 then hh (i, i_2) σ * θ σ * (NH σ - 1) * (p i_1 ⬝ᵥ w) ^ 2 else 0) + ∑ i_3, if s = i_3 then w1 θ (i, i_2) σ * ∑ a ∈ T, (v i_1 a ⬝ᵥ w) ^ 2 else 0) ≤ ∑ x ∈ S, (hh (i, s) σ * θ σ * (NH σ - 1) * (p x ⬝ᵥ w) ^ 2 + (∑ s, w1 θ (i, s) σ) * ∑ a ∈ T, (v x a ⬝ᵥ w) ^ 2) -/ exact sum_le_sum fun m _ => le_of_eq (by cases s <;> simp <;> ring))
  --> m : ℕ;  x✝¹ : m ∈ S;  s : Bool;  x✝ : s ∈ univ
  --> ⊢ -QQ (fun σ => hh (i, s) σ * θ σ * (NH σ - 1)) (fun w => (p m ⬝ᵥ w) ^ 2) s ψ + ∑ i_1, -QQ (w1 θ (i, s)) (fun w => ∑ a ∈ T, (v m a ⬝ᵥ w) ^ 2) i_1 ψ ≤ …
  have n : NumOp (bA (p m) s ψ) (12 - 1) := fun x hx => by
    --> x : Md κ → Bool;  hx : cnt x ≠ 12 - 1  ⊢ (bA (p m) s) ψ x = 0
    rw [bA_apply, show qv ψ s x = 0 from funext fun q => hN.lad true _ x hx, dotProduct_zero]
  have a : QQ (fun σ => hh (i, s) σ * θ σ * (NH σ - 1)) (fun w => (p m ⬝ᵥ w) ^ 2) s ψ = ∑ t, QQ (fun σ => hh (i, s) σ * θ σ) (fun w => w ⬝ᵥ w) t (bA (p m) s ψ) := by
    rw [num_Q n]; /-> ⊢ … = WW (fun σ => hh (i, s) σ * θ σ * (NH σ + (12 - 1 - 12))) ((bA (p m) s) ψ) ((bA (p m) s) ψ) -/ exact sum_congr rfl fun x _ => by rw [bA_apply]; /-> x : Md κ → Bool;  x✝ : x ∈ univ  ⊢ … (pat x) * (fun w => (p m ⬝ᵥ w) ^ 2) (qv ψ s x) = … (pat x) * (p m ⬝ᵥ qv ψ s x * p m ⬝ᵥ qv ψ s x) -/ ring
  rw [a, ← sum_neg_distrib, ← sum_add_distrib]; refine sum_le_sum fun t _ => ?_
  --> t : Bool;  x✝ : t ∈ univ
  --> ⊢ -QQ (fun σ => hh (i, s) σ * θ σ) (fun w => w ⬝ᵥ w) t ((bA (p m) s) ψ) + -QQ (w1 θ (i, s)) … t ψ ≤ …
  unfold w1; rw [← QQ_cA (fun σ => 1 / θ σ) _ fun a w => by simp only [dotProduct_smul, smul_eq_mul, mul_pow, mul_sum, ← sq]]
  --> ⊢ … + -QQ (fun σ => 1 / θ σ) … t ((cA (i, s)) ψ) ≤ …
  rw [QQ, QQ, ← neg_add, ← sum_add_distrib, ← sum_neg_distrib]; refine sum_le_sum fun x _ => ?_
  --> x : Md κ → Bool;  x✝ : x ∈ univ
  --> ⊢ -(hh (i, s) (pat x) * θ (pat x) * qv ((bA (p m) s) ψ) t x ⬝ᵥ qv ((bA (p m) s) ψ) t x + 1 / θ (pat x) * ∑ a ∈ T, (v m a ⬝ᵥ qv ((cA (i, s)) ψ) t x) ^ 2) ≤ …
  by_cases k : pat x (i, s) = true
  --> k : pat x (i, s) = true
  · simp [qv_occ k, hh, nn, k]
  --> k : ¬pat x (i, s) = true
  simp only [hh, nn, if_neg k, sub_zero, one_mul]
  --> ⊢ -(θ (pat x) * … + …) ≤ …
  have t0 := hθ (pat x)
  --> t0 : 0 < θ (pat x)
  grw [← hl]; simp only [mul_sum, ← sum_add_distrib, ← sum_neg_distrib]; refine sum_le_sum fun a _ => ?_
  --> a : ℕ;  x✝ : a ∈ T
  --> ⊢ -(θ (pat x) * (l a ⬝ᵥ qv ((bA (p m) s) ψ) t x) ^ 2 + 1 / θ (pat x) * …) ≤ 2 * (v m a ⬝ᵥ qv ((cA (i, s)) ψ) t x * l a ⬝ᵥ qv ((bA (p m) s) ψ) t x)
  generalize v m a ⬝ᵥ _ = A; generalize l a ⬝ᵥ _ = B
  --> A B : ℝ  ⊢ -(θ (pat x) * B ^ 2 + 1 / θ (pat x) * A ^ 2) ≤ 2 * (A * B)
  refine sub_nonneg.1 ((by positivity : 0 ≤ (θ (pat x) * B + A) ^ 2 / θ (pat x)).trans_eq ?_); field_simp; /-> ⊢ (θ (pat x) * B + A) ^ 2 = θ (pat x) * B * A * 2 - -(θ (pat x) ^ 2 * B ^ 2 + A ^ 2) -/ ring
lemma LB.final (hN : NumOp ψ 12) {a D P} (h : LB ψ a D P) {hq : (κ → ℝ) → ℝ}
    (k : ∀ σ, ∃ ν : ℝ, (∀ s w, P σ s w + ν * (w ⬝ᵥ w) ≤ hq w) ∧ D σ ≤ ν * NH σ) : 0 ≤ a + ∑ s, ∑ x, hq (qv ψ s x) := by
  choose ν k1 k2 using k
  --> ν : Pat → ℝ;  k1 : ∀ (σ : Pat) (s : Bool) (w : κ → ℝ), P σ s w + ν σ * w ⬝ᵥ w ≤ hq w
  --> k2 : ∀ (σ : Pat), D σ ≤ ν σ * NH σ
  have n := num_Q hN ν
  --> n : ∑ t, QQ ν (fun w => w ⬝ᵥ w) t ψ = WW (fun σ => ν σ * (NH σ + (12 - 12))) ψ ψ
  have b := sum_le_sum (s := univ) fun s _ => sum_le_sum (s := univ) fun x _ => k1 (pat x) s (qv ψ s x)
  --> b : ∑ i, ∑ i_1, (P (pat i_1) i (qv ψ i i_1) + ν (pat i_1) * qv ψ i i_1 ⬝ᵥ qv ψ i i_1) ≤ ∑ i, ∑ i_1, hq (qv ψ i i_1)
  have c := sum_le_sum (s := univ) fun x _ => mul_le_mul_of_nonneg_right (k2 (pat x)) (mul_self_nonneg (ψ x))
  --> c : ∑ i, D (pat i) * (ψ i * ψ i) ≤ ∑ i, ν (pat i) * NH (pat i) * (ψ i * ψ i)
  simp only [LB, QQ, WW, sub_self, add_zero, Fintype.sum_bool, sum_add_distrib] at n b h ⊢; linarith

lemma cA_adj (I) (u v : FS (Md κ)) : cA I u ⬝ᵥ v = u ⬝ᵥ cC I v := (adj' _ _ _).symm
lemma cC_adj (I) (u v : FS (Md κ)) : cC I u ⬝ᵥ v = u ⬝ᵥ cA I v := adj _ _ _
lemma dl_comm (I J) : dl I J = dl J I := by simp only [dl, eq_comm]
lemma ord1 (I K) (ψ : FS (Md κ)) : cA I ψ ⬝ᵥ cA K ψ = dl I K * (ψ ⬝ᵥ ψ) - cC I ψ ⬝ᵥ cC K ψ := by
  rw [dotProduct_comm (cC I ψ), cC_adj, cA_cC, cA_adj, dl_comm]; /-> ⊢ ψ ⬝ᵥ (cC I) ((cA K) ψ) = dl K I * ψ ⬝ᵥ ψ - ψ ⬝ᵥ (dl K I • ψ - (cC I) ((cA K) ψ)) -/ simp
lemma ord2 (I J K L) (ψ : FS (Md κ)) : cA J (cA I ψ) ⬝ᵥ cA L (cA K ψ) = (dl I K * dl J L - dl I L * dl J K) * (ψ ⬝ᵥ ψ)
    - dl I K * (cC J ψ ⬝ᵥ cC L ψ) - dl J L * (cC I ψ ⬝ᵥ cC K ψ) + dl I L * (cC J ψ ⬝ᵥ cC K ψ) + dl J K * (cC I ψ ⬝ᵥ cC L ψ) + cC J (cC I ψ) ⬝ᵥ cC L (cC K ψ) := by
  have : cC J (cC I (cA K (cA L ψ))) = cC I (cC J (cA L (cA K ψ))) := by simp only [cC, cA]; rw [cr_cr, an_an]; /-> ⊢ -(cr (Sum.inl I.1, I.2)) ((cr (Sum.inl J.1, J.2)) (-(an (Sum.inl L.1, L.2)) ((an (Sum.inl K.1, K.2)) ψ))) = (cr (Sum.inl I.1, I.2)) ((cr (Sum.inl J.1, J.2)) ((an (Sum.inl L.1, L.2)) ((an (Sum.inl K.1, K.2)) ψ))) -/ simp
  simp only [dotProduct_comm (cC I _), dotProduct_comm (cC J _)]
  --> ⊢ … = … - dl I K * (cC L) ψ ⬝ᵥ (cC J) ψ - dl J L * (cC K) ψ ⬝ᵥ (cC I) ψ + dl I L * (cC K) ψ ⬝ᵥ (cC J) ψ + dl J K * (cC L) ψ ⬝ᵥ (cC I) ψ + (cC L) ((cC K) ψ) ⬝ᵥ (cC J) ((cC I) ψ)
  simp only [cC_adj, cA_adj, cA_cC, map_sub, map_smul, dotProduct_sub, dotProduct_smul, smul_eq_mul, this, dl_comm L, dl_comm K]; ring
def Fock (h : Fin 6 → Fin 6 → ℝ) (g : Fin 6 → Fin 6 → Fin 6 → Fin 6 → ℝ) (i k : Fin 6) : ℝ := h i k + ∑ j, (2 * g j i j k + 2 * g i j k j - g j i k j - g i j j k)
lemma lb_pp (h : Fin 6 → Fin 6 → ℝ) (g : Fin 6 → Fin 6 → Fin 6 → Fin 6 → ℝ) (c : ℝ) {d1 : Fin 6 → ℝ} {d2 : Fin 6 → Fin 6 → ℝ}
    (h1 : ∀ u : Fin 6 → ℝ, ∑ i, ∑ k, Fock h g i k * (u i * u k) + ∑ i, d1 i * (u i * u i) ≤ 0)
    (h2 : ∀ u : Fin 6 → Fin 6 → ℝ, ∑ i, ∑ j, d2 i j * (u i j * u i j) ≤ ∑ i, ∑ j, ∑ k, ∑ l, g i j k l * (u i j * u k l)) :
    LB ψ (c * (ψ ⬝ᵥ ψ) + ∑ s, ∑ i, ∑ k, h i k * (cA (i, s) ψ ⬝ᵥ cA (k, s) ψ) + ∑ s, ∑ t, ∑ i, ∑ j, ∑ k, ∑ l, g i j k l * (cA (j, t) (cA (i, s) ψ) ⬝ᵥ cA (l, t) (cA (k, s) ψ)))
      (fun σ => -(c + 2 * ∑ i, h i i + 4 * ∑ i, ∑ j, g i j i j - 2 * ∑ i, ∑ j, g i j j i + ∑ s, ∑ i, hh (i, s) σ * d1 i + ∑ s, ∑ t, ∑ i, ∑ j, gp (j, t) (i, s) σ * d2 i j)) fun _ _ _ => 0 := by
  refine (((LB.ww (-(c + 2 * ∑ i, h i i + 4 * ∑ i, ∑ j, g i j i j - 2 * ∑ i, ∑ j, g i j j i)) fun _ => 1).add (LB.sum univ fun s => LB.sum univ fun i => LB.ww (-d1 i) (hh (i, s)))).add
    (LB.sum univ fun s => LB.sum univ fun t => LB.sum univ fun i => LB.sum univ fun j => LB.ww (-d2 i j) (gp (j, t) (i, s)))).mono ?_
    (fun σ => by simp only [mul_neg, sum_neg_distrib]; linarith) (by simp)
  --> ⊢ -(-(… - 2 * ∑ i, ∑ j, g i j j i) * WW (fun x => 1) ψ ψ) + ∑ i, ∑ i_1, -(-d1 i_1 * WW (hh (i_1, i)) ψ ψ) + ∑ i, ∑ i_1, ∑ i_2, ∑ i_3, -(-d2 i_2 i_3 * WW (gp (i_3, i_1) (i_2, i)) ψ ψ) ≤ c * ψ ⬝ᵥ ψ + ∑ s, ∑ i, ∑ k, h i k * (cA (i, s)) ψ ⬝ᵥ (cA (k, s)) ψ + ∑ s, ∑ t, ∑ i, ∑ j, ∑ k, ∑ l, g i j k l * (cA (j, t)) ((cA (i, s)) ψ) ⬝ᵥ (cA (l, t)) ((cA (k, s)) ψ)
  have e1 (I) : WW (hh I) ψ ψ = cC I ψ ⬝ᵥ cC I ψ := by simp only [WW_one, WW_cC, mul_one]
  have e2 (I J) : WW (gp J I) ψ ψ = cC J (cC I ψ) ⬝ᵥ cC J (cC I ψ) := by simp only [WW_one, WW_cC, mul_one]; /-> ⊢ WW (gp J I) ψ ψ = WW (fun σ => hh I σ * hh J (ad I σ)) ψ ψ -/ rfl
  have sc (f : (Md κ → Bool) → Fin 6 → ℝ) : ∑ x, ∑ i, f x i = ∑ i, ∑ x, f x i := sum_comm
  have a (s : Bool) := sum_nonpos (s := univ) fun x _ => h1 fun i => cC (i, s) ψ x
  --> a : ∀ (s : Bool), ∑ i, (∑ i_1, ∑ k, Fock h g i_1 k * ((cC (i_1, s)) ψ i * (cC (k, s)) ψ i) + ∑ i_1, d1 i_1 * ((cC (i_1, s)) ψ i * (cC (i_1, s)) ψ i)) ≤ 0
  have b (s t : Bool) := sum_le_sum (s := univ) fun x _ => h2 fun i j => cC (j, t) (cC (i, s) ψ) x
  --> b : ∀ (s t : Bool), ∑ i, ∑ i_1, ∑ j, d2 i_1 j * ((cC (j, t)) ((cC (i_1, s)) ψ) i * (cC (j, t)) ((cC (i_1, s)) ψ) i) ≤ ∑ i, ∑ i_1, ∑ j, ∑ k, ∑ l, g i_1 j k l * ((cC (j, t)) ((cC (i_1, s)) ψ) i * (cC (l, t)) ((cC (k, s)) ψ) i)
  have dp (u v : FS (Md κ)) : ∑ x, u x * v x = u ⬝ᵥ v := rfl
  simp only [sum_add_distrib, sc, ← mul_sum] at a b
  --> a : ∀ (s : Bool), ∑ x, ∑ x_1, Fock h g x x_1 * ∑ i, (cC (x, s)) ψ i * (cC (x_1, s)) ψ i + ∑ x, d1 x * ∑ i, (cC (x, s)) ψ i * (cC (x, s)) ψ i ≤ 0
  --> b : ∀ (s t : Bool), ∑ x, ∑ x_1, d2 x x_1 * ∑ i, (cC (x_1, t)) ((cC (x, s)) ψ) i * (cC (x_1, t)) ((cC (x, s)) ψ) i ≤ ∑ x, ∑ x_1, ∑ x_2, ∑ x_3, g x x_1 x_2 x_3 * ∑ i, (cC (x_1, t)) ((cC (x, s)) ψ) i * (cC (x_3, t)) ((cC (x_2, s)) ψ) i
  simp only [dp] at a b
  --> a : ∀ (s : Bool), ∑ x, ∑ x_1, Fock h g x x_1 * (cC (x, s)) ψ ⬝ᵥ (cC (x_1, s)) ψ + ∑ x, d1 x * (cC (x, s)) ψ ⬝ᵥ (cC (x, s)) ψ ≤ 0
  --> b : ∀ (s t : Bool), ∑ x, ∑ x_1, d2 x x_1 * (cC (x_1, t)) ((cC (x, s)) ψ) ⬝ᵥ (cC (x_1, t)) ((cC (x, s)) ψ) ≤ ∑ x, ∑ x_1, ∑ x_2, ∑ x_3, g x x_1 x_2 x_3 * (cC (x_1, t)) ((cC (x, s)) ψ) ⬝ᵥ (cC (x_3, t)) ((cC (x_2, s)) ψ)
  have f (R : Fin 6 → Fin 6 → ℝ) : ∑ i, ∑ k, Fock h g i k * R i k = ∑ i, ∑ k, h i k * R i k + 2 * ∑ i, ∑ j, ∑ l, g i j i l * R j l + 2 * ∑ i, ∑ j, ∑ k, g i j k j * R i k
      - ∑ i, ∑ j, ∑ k, g i j k i * R j k - ∑ i, ∑ j, ∑ l, g i j j l * R i l := by
    rw [← sum_comm_cycle (f := fun j l i => g i j i l * R j l), ← sum_comm_cycle (f := fun j k i => g i j k i * R j k),
      sum_congr rfl fun i _ => sum_comm (f := fun j k => g i j k j * R i k), sum_congr rfl fun i _ => sum_comm (f := fun j l => g i j j l * R i l)]
    --> ⊢ ∑ i, ∑ k, Fock h g i k * R i k = ∑ i, ∑ k, h i k * R i k + 2 * ∑ x, ∑ y, ∑ z, g z x z y * R x y + 2 * ∑ i, ∑ y, ∑ x, g i x y x * R i y - ∑ x, ∑ y, ∑ z, g z x y z * R x y - ∑ i, ∑ y, ∑ x, g i x x y * R i y
    simp only [Fock, add_mul, sub_mul, sum_mul, mul_assoc, sum_add_distrib, sum_sub_distrib, ← mul_sum]; /-> ⊢ ∑ x, ∑ x_1, h x x_1 * R x x_1 + (2 * ∑ i, ∑ i_1, ∑ i_2, g i_2 i i_2 i_1 * R i i_1 + 2 * ∑ i, ∑ i_1, ∑ i_2, g i i_2 i_1 i_2 * R i i_1 - ∑ x, ∑ x_1, ∑ i, g i x x_1 i * R x x_1 - ∑ x, ∑ x_1, ∑ i, g x i i x_1 * R x x_1) = ∑ x, ∑ x_1, h x x_1 * R x x_1 + … + … - ∑ x, ∑ y, ∑ z, g z x y z * R x y - ∑ i, ∑ y, ∑ x, g i x x y * R i y -/ ring
  simp only [f] at a
  --> a : ∀ (s : Bool), ∑ i, ∑ k, h i k * (cC (i, s)) ψ ⬝ᵥ (cC (k, s)) ψ + 2 * ∑ i, ∑ j, ∑ l, g i j i l * (cC (j, s)) ψ ⬝ᵥ (cC (l, s)) ψ + 2 * ∑ i, ∑ j, ∑ k, g i j k j * (cC (i, s)) ψ ⬝ᵥ (cC (k, s)) ψ - ∑ i, ∑ j, ∑ k, g i j k i * (cC (j, s)) ψ ⬝ᵥ (cC (k, s)) ψ - ∑ i, ∑ j, ∑ l, g i j j l * (cC (i, s)) ψ ⬝ᵥ (cC (l, s)) ψ + … ≤ 0
  have o1 (s : Bool) : ∑ i, ∑ k, h i k * (cA (i, s) ψ ⬝ᵥ cA (k, s) ψ) = (∑ i, h i i) * (ψ ⬝ᵥ ψ) - ∑ i, ∑ k, h i k * (cC (i, s) ψ ⬝ᵥ cC (k, s) ψ) := by
    simp [ord1, dl, mul_sub, sum_mul]
  have o2 (s t : Bool) : ∑ i, ∑ j, ∑ k, ∑ l, g i j k l * (cA (j, t) (cA (i, s) ψ) ⬝ᵥ cA (l, t) (cA (k, s) ψ)) =
      (∑ i, ∑ j, g i j i j) * (ψ ⬝ᵥ ψ) - ∑ i, ∑ j, ∑ l, g i j i l * (cC (j, t) ψ ⬝ᵥ cC (l, t) ψ) - ∑ i, ∑ j, ∑ k, g i j k j * (cC (i, s) ψ ⬝ᵥ cC (k, s) ψ)
      + (if s = t then 1 else 0) * (∑ i, ∑ j, ∑ k, g i j k i * (cC (j, t) ψ ⬝ᵥ cC (k, s) ψ) + ∑ i, ∑ j, ∑ l, g i j j l * (cC (i, s) ψ ⬝ᵥ cC (l, t) ψ) - (∑ i, ∑ j, g i j j i) * (ψ ⬝ᵥ ψ))
      + ∑ i, ∑ j, ∑ k, ∑ l, g i j k l * (cC (j, t) (cC (i, s) ψ) ⬝ᵥ cC (l, t) (cC (k, s) ψ)) := by
    simp only [ord2, mul_sub, sub_mul, mul_add, sum_add_distrib, sum_sub_distrib, sum_mul]
    by_cases k : s = t
    --> k : s = t  ⊢ (long)
    · simp [dl, k]; ring
    --> k : ¬s = t  ⊢ (long)
    · simp [dl, k, Ne.symm k]
  simp only [← WW_one, e1, e2, o1, o2, neg_mul, neg_neg, Fintype.sum_bool, if_true, Bool.true_eq_false, Bool.false_eq_true, if_false]
  linarith [a true, a false, b true true, b true false, b false true, b false false]
lemma ord3 (i j k : Fin 6) (v : κ → ℝ) (s t) : cA (j, t) (cA (i, s) ψ) ⬝ᵥ bA v t (cA (k, s) ψ) =
    dl (i, s) (k, s) * (cA (j, t) ψ ⬝ᵥ bA v t ψ) - dl (j, t) (k, s) * (cA (i, s) ψ ⬝ᵥ bA v t ψ) - T3 ψ i j k v s t := by
  rw [bA_cA, dotProduct_neg, ← cC_adj]
  --> ⊢ -((cC (k, s)) ((cA (j, t)) ((cA (i, s)) ψ)) ⬝ᵥ (bA v t) ψ) = …
  simp only [T3, cA_cC, map_sub, map_smul, sub_dotProduct, smul_dotProduct, smul_eq_mul]; /-> ⊢ … = … - (dl (i, s) (k, s) * (cA (j, t)) ψ ⬝ᵥ (bA v t) ψ - (dl (j, t) (k, s) * (cA (i, s)) ψ ⬝ᵥ (bA v t) ψ - (cC (k, s)) ((cA (j, t)) ((cA (i, s)) ψ)) ⬝ᵥ (bA v t) ψ)) -/ ring
lemma ord3_sum (h : Fin 6 → κ → ℝ) (v : Fin 6 → Fin 6 → Fin 6 → κ → ℝ) :
    ∑ j, ∑ s, cA (j, s) ψ ⬝ᵥ bA (h j) s ψ + ∑ i, ∑ j, ∑ k, ∑ s, ∑ t, cA (j, t) (cA (i, s) ψ) ⬝ᵥ bA (v i j k) t (cA (k, s) ψ) =
    ∑ j, ∑ s, cA (j, s) ψ ⬝ᵥ bA (h j + ∑ i, ((2:ℝ) • v i j i - v j i i)) s ψ - ∑ i, ∑ j, ∑ k, ∑ s, ∑ t, T3 ψ i j k (v i j k) s t := by
  have (j : Fin 6) (s : Bool) : bA (h j + ∑ i, ((2:ℝ) • v i j i - v j i i)) s ψ = bA (h j) s ψ + ∑ i, ((2:ℝ) • bA (v i j i) s ψ - bA (v j i i) s ψ) := by
    ext x; /-> x : Md κ → Bool  ⊢ … ψ x = ((bA (h j) s) ψ + …) x -/ simp [bA_apply, sum_dotProduct]
  simp only [this]
  --> ⊢ … = ∑ x, ∑ x_1, (cA (x, x_1)) ψ ⬝ᵥ ((bA (h x) x_1) ψ + ∑ i, (2 • (bA (v i x i) x_1) ψ - (bA (v x i i) x_1) ψ)) - …
  simp only [ord3, Fintype.sum_bool, dotProduct_add, dotProduct_sum, dotProduct_sub, dotProduct_smul, smul_eq_mul, sum_add_distrib, sum_sub_distrib, ← mul_sum]
  rw [sum_comm (f := fun j i => cA (j, true) ψ ⬝ᵥ bA (v i j i) true ψ), sum_comm (f := fun j i => cA (j, false) ψ ⬝ᵥ bA (v i j i) false ψ)]
  simp [dl, sum_add_distrib]; ring
lemma tail_split (B : (κ → ℝ) →ₗ[ℝ] (κ → ℝ) →ₗ[ℝ] ℝ) (hs : ∀ v w, B v w = B w v) (h0 : ∀ v, 0 ≤ B v v) (f : κ → κ → ℝ) {c : ℝ}
    (h : ∀ Ψ : κ → κ → ℝ, ∑ p, f p ⬝ᵥ Ψ p ≤ ∑ p, B (Ψ p) (Ψ p) + c) :
    ∃ (n : ℕ) (y z : Fin n → κ → ℝ), (f = (2:ℝ) • ∑ m, fun p q => y m p * z m q) ∧ (∀ w, ∑ m, (z m ⬝ᵥ w) ^ 2 = B w w) ∧ ∑ m, y m ⬝ᵥ y m ≤ c := by
  have : Invertible (2:ℝ) := invertibleOfNonzero two_ne_zero
  obtain ⟨b, hb⟩ := LinearMap.BilinForm.exists_orthogonal_basis (B := B) ⟨hs⟩
  --> b : Module.Basis (Fin (Module.finrank ℝ (κ → ℝ))) ℝ (κ → ℝ);  hb : B.IsOrthoᵢ ⇑b
  obtain ⟨t, ht⟩ : ∃ t : _ → ℝ, ∀ m, B (b m) (b m) = t m ^ 2 := ⟨_, fun m => (sq_sqrt (h0 _)).symm⟩
  --> t : Fin (Module.finrank ℝ (κ → ℝ)) → ℝ
  --> ht : ∀ (m : Fin (Module.finrank ℝ (κ → ℝ))), (B (b m)) (b m) = t m ^ 2
  have dg (a : _ → ℝ) : B (∑ m, a m • b m) (∑ m, a m • b m) = ∑ m, (t m * a m) ^ 2 := by
    rw [map_sum (B _)]; refine sum_congr rfl fun m _ => ?_
    --> m : Fin (Module.finrank ℝ (κ → ℝ));  x✝ : m ∈ univ
    --> ⊢ (B (∑ m, a m • b m)) (a m • b m) = (t m * a m) ^ 2
    rw [map_sum, LinearMap.sum_apply, sum_eq_single m]
    --> ⊢ (B (a m • b m)) (a m • b m) = (t m * a m) ^ 2
    · simp [ht]; /-> ⊢ a m * (a m * t m ^ 2) = (t m * a m) ^ 2 -/ ring
    --> ⊢ ∀ b_1 ∈ univ, b_1 ≠ m → (B (a b_1 • b b_1)) (a m • b m) = 0
    · intro n _ k; /-> n : Fin (Module.finrank ℝ (κ → ℝ));  a✝ : n ∈ univ;  k : n ≠ m  ⊢ (B (a n • b n)) (a m • b m) = 0 -/ simp [show B (b n) (b m) = 0 from hb k]
    --> ⊢ m ∉ univ → (B (a m • b m)) (a m • b m) = 0
    · simp
  have k (a : _ → ℝ) : ∑ m, (a m - (t m * a m) ^ 2) * ∑ p, (f p ⬝ᵥ b m) ^ 2 ≤ c := by
    refine le_trans (le_of_eq ?_) (sub_le_iff_le_add'.2 (h fun p => ∑ m, (a m * (f p ⬝ᵥ b m)) • b m))
    --> ⊢ … = ∑ p, f p ⬝ᵥ ∑ m, (a m * f p ⬝ᵥ b m) • b m - ∑ p, (B (∑ m, (a m * f p ⬝ᵥ b m) • b m)) (∑ m, (a m * f p ⬝ᵥ b m) • b m)
    simp only [dg, dotProduct_sum, dotProduct_smul, smul_eq_mul, ← sum_sub_distrib, mul_sum]
    --> ⊢ ∑ x, ∑ i, (a x - (t x * a x) ^ 2) * (f i ⬝ᵥ b x) ^ 2 = ∑ x, ∑ x_1, (a x_1 * f x ⬝ᵥ b x_1 * f x ⬝ᵥ b x_1 - (t x_1 * (a x_1 * f x ⬝ᵥ b x_1)) ^ 2)
    rw [sum_comm]; /-> ⊢ ∑ y, ∑ x, (a x - (t x * a x) ^ 2) * (f y ⬝ᵥ b x) ^ 2 = … -/ exact sum_congr rfl fun _ _ => sum_congr rfl fun _ _ => by ring
  have z (m) (hm : t m = 0) (p) : f p ⬝ᵥ b m = 0 := by
    by_contra n
    --> n : ¬f p ⬝ᵥ b m = 0  ⊢ False
    have p0 : 0 < ∑ p, (f p ⬝ᵥ b m) ^ 2 := sum_pos' (fun _ _ => sq_nonneg _) ⟨p, mem_univ _, by positivity⟩
    have := k fun n => if n = m then (c + 1) / ∑ p, (f p ⬝ᵥ b m) ^ 2 else 0
    --> this : ∑ m_1, ((if m_1 = m then (c + 1) / ∑ p, (f p ⬝ᵥ b m) ^ 2 else 0) - (t m_1 * if m_1 = m then (c + 1) / ∑ p, (f p ⬝ᵥ b m) ^ 2 else 0) ^ 2) * ∑ p, (f p ⬝ᵥ b m_1) ^ 2 ≤ c
    rw [sum_eq_single m (fun n _ h => by simp [h]) (by simp)] at this
    --> this : ((if m = m then (c + 1) / ∑ p, (f p ⬝ᵥ b m) ^ 2 else 0) - (t m * if m = m then (c + 1) / ∑ p, (f p ⬝ᵥ b m) ^ 2 else 0) ^ 2) * ∑ p, (f p ⬝ᵥ b m) ^ 2 ≤ c
    simp [hm, p0.ne'] at this; /-> this : 1 ≤ 0 -/ linarith
  refine ⟨_, fun m p => (f p ⬝ᵥ b m) / (2 * t m), fun m q => t m * b.repr (Pi.single q 1) m, ?_, fun w => ?_, le_trans (le_of_eq ?_) (k fun m => 1 / (2 * t m ^ 2))⟩
  --> ⊢ f = 2 • ∑ m, fun p q => (fun m p => f p ⬝ᵥ b m / (2 * t m)) m p * (fun m q => t m * (b.repr (Pi.single q 1)) m) m q
  · ext p q
    --> p q : κ  ⊢ f p q = (2 • …) p q
    rw [← dotProduct_single_one (f p) q]; conv_lhs => rw [← b.sum_repr (Pi.single q 1)]
    --> ⊢ f p ⬝ᵥ ∑ i, (b.repr (Pi.single q 1)) i • b i = …
    simp only [dotProduct_sum, dotProduct_smul, Pi.smul_apply, Finset.sum_apply, smul_eq_mul, mul_sum]
    --> ⊢ ∑ x, (b.repr (Pi.single q 1)) x * f p ⬝ᵥ b x = ∑ i, 2 * (f p ⬝ᵥ b i / (2 * t i) * (t i * (b.repr (Pi.single q 1)) i))
    refine sum_congr rfl fun m _ => ?_
    --> m : Fin (Module.finrank ℝ (κ → ℝ));  x✝ : m ∈ univ
    --> ⊢ (b.repr (Pi.single q 1)) m * f p ⬝ᵥ b m = 2 * (f p ⬝ᵥ b m / (2 * t m) * (t m * (b.repr (Pi.single q 1)) m))
    by_cases hm : t m = 0
    --> hm : t m = 0
    · simp [z m hm]
    --> hm : ¬t m = 0
    · field_simp
  --> w : κ → ℝ  ⊢ ∑ m, ((fun m q => t m * (b.repr (Pi.single q 1)) m) m ⬝ᵥ w) ^ 2 = (B w) w
  · conv_rhs => rw [← b.sum_repr w, dg]
    --> ⊢ ∑ m, ((fun m q => t m * (b.repr (Pi.single q 1)) m) m ⬝ᵥ w) ^ 2 = ∑ m, (t m * (b.repr w) m) ^ 2
    refine sum_congr rfl fun m _ => ?_
    --> m : Fin (Module.finrank ℝ (κ → ℝ));  x✝ : m ∈ univ
    --> ⊢ ((fun m q => t m * (b.repr (Pi.single q 1)) m) m ⬝ᵥ w) ^ 2 = (t m * (b.repr w) m) ^ 2
    congr 1; conv_rhs => rw [pi_eq_sum_univ' w]
    --> ⊢ (fun m q => t m * (b.repr (Pi.single q 1)) m) m ⬝ᵥ w = t m * (b.repr (∑ i, w i • Pi.single i 1)) m
    simp only [dotProduct, map_sum, map_smul, Finsupp.finsetSum_apply, Finsupp.smul_apply, smul_eq_mul, mul_sum]; /-> ⊢ ∑ x, t m * (b.repr (Pi.single x 1)) m * w x = ∑ i, t m * (w i * (b.repr (Pi.single i 1)) m) -/ exact sum_congr rfl fun _ _ => by ring
  --> ⊢ ∑ m, (fun m p => f p ⬝ᵥ b m / (2 * t m)) m ⬝ᵥ (fun m p => f p ⬝ᵥ b m / (2 * t m)) m = ∑ m, (1 / (2 * t m ^ 2) - (t m * (1 / (2 * t m ^ 2))) ^ 2) * ∑ p, (f p ⬝ᵥ b m) ^ 2
  · refine sum_congr rfl fun m _ => ?_
    --> m : Fin (Module.finrank ℝ (κ → ℝ));  x✝ : m ∈ univ
    --> ⊢ (fun m p => f p ⬝ᵥ b m / (2 * t m)) m ⬝ᵥ (fun m p => f p ⬝ᵥ b m / (2 * t m)) m = (1 / (2 * t m ^ 2) - (t m * (1 / (2 * t m ^ 2))) ^ 2) * ∑ p, (f p ⬝ᵥ b m) ^ 2
    rw [mul_sum]; refine sum_congr rfl fun p _ => ?_
    --> p : κ;  x✝ : p ∈ univ
    --> ⊢ (fun m p => f p ⬝ᵥ b m / (2 * t m)) m p * (fun m p => f p ⬝ᵥ b m / (2 * t m)) m p = … * (f p ⬝ᵥ b m) ^ 2
    by_cases hm : t m = 0
    --> hm : t m = 0
    · simp [hm]
    --> hm : ¬t m = 0
    · dsimp only; field_simp; /-> ⊢ (f p ⬝ᵥ b m) ^ 2 = (f p ⬝ᵥ b m) ^ 2 * (2 - 1) -/ ring
end many
end partC1

section partC2
def Perp (φ : Fin 6 → DD) (w : DD) : Prop := ∀ i, ip (φ i) w = 0
def FnD (φ : Fin 6 → DD) (l t : DD → ℝ) (c : ℝ) : Prop := ∀ w, Perp φ w → ∀ a : ℝ, 2 * a * l w ≤ t w + c * a ^ 2
def TailD (R : D2) (ε c : ℝ) : Prop := ∀ (M : ℕ) (e w : Fin M → DD), ON e → ∑ p, ip2 R (tens (e p) (w p)) ≤ ∑ p, ε * kin (w p) (w p) + c
def SZ (z : Bool) : D2 →ₗ[ℝ] D2 := cond z (-sw) LinearMap.id
lemma bessel {ι : Type} [Fintype ι] [DecidableEq ι] {e : ι → DD} (he : ON e) (f : DD) : ∑ p, ip f (e p) * ip f (e p) ≤ ip f f := by
  have := quad_psd ip ip_comm ip_nonneg f (∑ p, ip f (e p) • e p)
  --> this : 2 * (ip (∑ p, (ip f) (e p) • e p)) f ≤ (ip f) f + (ip (∑ p, (ip f) (e p) • e p)) (∑ p, (ip f) (e p) • e p)
  rw [bil_sum, ip_comm _ f, lin_sum] at this
  --> this : 2 * ∑ i, (ip f) (e i) * (ip f) (e i) ≤ (ip f) f + ∑ i, (ip f) (e i) * ∑ j, (ip f) (e j) * (ip (e i)) (e j)
  simp only [he _ _, mul_ite, mul_one, mul_zero, sum_ite_eq, mem_univ, if_true] at this; /-> this : 2 * ∑ i, (ip f) (e i) * (ip f) (e i) ≤ (ip f) f + ∑ x, (ip f) (e x) * (ip f) (e x) -/ linarith

structure Test where
  φ : Fin 6 → DD
  P : D2 →ₗ[ℝ] D2 →ₗ[ℝ] ℝ
  f : Fin 6 → Fin 6 → D2
  F : Fin 6 → ℕ → D2
  l : ℕ → DD
  mL : ℕ
def Test.g (T : Test) (i j k l : Fin 6) : ℝ := ip2 (T.f i j) (tens (T.φ k) (T.φ l)) - T.P (T.f i j) (T.f k l) / 2
def Test.sv (T : Test) (i j k : Fin 6) : DD →ₗ[ℝ] ℝ := (ip2 (T.f i j)).comp (tens (T.φ k)) +
  ∑ a ∈ range T.mL, (ip2 (T.F k a) (tens (T.φ i) (T.φ j)) - T.P (T.f i j) (T.F k a)) • ip (T.l a)
def Test.B (T : Test) (i : Fin 6) : DD →ₗ[ℝ] D2 := ∑ a ∈ range T.mL, (ip (T.l a)).smulRight (T.F i a)
lemma Test.B_apply (T : Test) (i v) : T.B i v = ∑ a ∈ range T.mL, ip (T.l a) v • T.F i a := by simp [Test.B]
def Test.BX (T : Test) (z : Bool) (i k : Fin 6) (v w : DD) : ℝ := 2 * ip2 (T.B i v) (SZ z (tens (T.φ k) w)) - T.P (T.B i v) (SZ z (T.B k w))
def Test.m (T : Test) (c : Fin 6 → Fin 6 → ℝ) (d d' : Fin 6 → DD) (e : D2) : ℝ :=
  ∑ i, ∑ j, ∑ k, ∑ l, T.g i j k l * (c i j * c k l) + 2 * ∑ i, ∑ j, ∑ k, c i j * T.sv i j k (d k) + ∑ i, ∑ j, c i j * ip2 (T.f i j) e
  + ∑ i, ∑ k, T.BX false i k (d i) (d k) + ∑ i, ∑ k, T.BX true i k (d i) (d' k) + ∑ i, 2 * ip2 (T.B i (d i)) e
lemma sumL {V W ι} [AddCommGroup V] [Module ℝ V] [AddCommGroup W] [Module ℝ W] (B : V →ₗ[ℝ] W →ₗ[ℝ] ℝ) (s : Finset ι) (f : ι → V) (g) :
    B (∑ i ∈ s, f i) g = ∑ i ∈ s, B (f i) g := by simp
lemma smulL {V W} [AddCommGroup V] [Module ℝ V] [AddCommGroup W] [Module ℝ W] (B : V →ₗ[ℝ] W →ₗ[ℝ] ℝ) (c : ℝ) (f : V) (g) : B (c • f) g = c * B f g := by simp
lemma nsm (c : ℝ) (f : D2) : -c • f = -(c • f) := by ext z; /-> z : Space × Space  ⊢ ↑(-c • f) z = ↑(-(c • f)) z -/ exact neg_mul _ _
lemma Test.ineq (T : Test) (hc : ∀ a b, T.P a b = T.P b a) (hs : ∀ a b, T.P (sw a) b = T.P a (sw b)) (hf : ∀ i j, sw (T.f i j) = T.f j i)
    {W : D2 → ℝ} (hW : ∀ Y Ψ, 2 * ip2 Y Ψ - T.P Y Y ≤ W Ψ) (c : Fin 6 → Fin 6 → ℝ) (d d' : Fin 6 → DD) (e : D2) :
    T.m c d d' e + T.m (fun i j => -c j i) d' d (-sw e) ≤ W (∑ i, ∑ j, c i j • tens (T.φ i) (T.φ j) + ∑ i, tens (T.φ i) (d i) - sw (∑ i, tens (T.φ i) (d' i)) + e) := by
  let Cf (c : Fin 6 → Fin 6 → ℝ) := ∑ i, ∑ j, c i j • T.f i j
  let Cp (c : Fin 6 → Fin 6 → ℝ) := ∑ i, ∑ j, c i j • tens (T.φ i) (T.φ j)
  let Bf (d : Fin 6 → DD) := ∑ i, T.B i (d i)
  let Bp (d : Fin 6 → DD) := ∑ i, tens (T.φ i) (d i)
  have key (c : Fin 6 → Fin 6 → ℝ) (d d' : Fin 6 → DD) (e : D2) : T.m c d d' e = (ip2 (Cf c) (Cp c) - T.P (Cf c) (Cf c) / 2) + 2 * (ip2 (Cf c) (Bp d) + ip2 (Cp c) (Bf d) - T.P (Cf c) (Bf d))
      + ip2 (Cf c) e + (2 * ip2 (Bf d) (SZ false (Bp d)) - T.P (Bf d) (SZ false (Bf d))) + (2 * ip2 (Bf d) (SZ true (Bp d')) - T.P (Bf d) (SZ true (Bf d'))) + 2 * ip2 (Bf d) e := by
    have sv (i j k : Fin 6) (w : DD) : T.sv i j k w = ip2 (T.f i j) (tens (T.φ k) w) + ip2 (tens (T.φ i) (T.φ j)) (T.B k w) - T.P (T.f i j) (T.B k w) := by
      rw [T.B_apply, lin_sum, lin_sum, add_sub_assoc, ← sum_sub_distrib, Test.sv, LinearMap.add_apply, LinearMap.sum_apply]
      --> ⊢ (ip2 (T.f i j) ∘ₗ tens (T.φ k)) w + ∑ d ∈ range T.mL, (((ip2 (T.F k d)) ((tens (T.φ i)) (T.φ j)) - (T.P (T.f i j)) (T.F k d)) • ip (T.l d)) w = (ip2 (T.f i j)) ((tens (T.φ k)) w) + ∑ x ∈ range T.mL, ((ip (T.l x)) w * (ip2 ((tens (T.φ i)) (T.φ j))) (T.F k x) - (ip (T.l x)) w * (T.P (T.f i j)) (T.F k x))
      congr 1; /-> ⊢ ∑ d ∈ range T.mL, (((ip2 (T.F k d)) ((tens (T.φ i)) (T.φ j)) - (T.P (T.f i j)) (T.F k d)) • ip (T.l d)) w = ∑ x ∈ range T.mL, ((ip (T.l x)) w * (ip2 ((tens (T.φ i)) (T.φ j))) (T.F k x) - (ip (T.l x)) w * (T.P (T.f i j)) (T.F k x)) -/ exact sum_congr rfl fun a _ => by rw [LinearMap.smul_apply, smul_eq_mul, show ip2 (T.F k a) _ = ip2 _ _ from pot2_comm _ _ _]; /-> a : ℕ;  x✝ : a ∈ range T.mL  ⊢ ((ip2 ((tens (T.φ i)) (T.φ j))) (T.F k a) - (T.P (T.f i j)) (T.F k a)) * (ip (T.l a)) w = (ip (T.l a)) w * (ip2 ((tens (T.φ i)) (T.φ j))) (T.F k a) - (ip (T.l a)) w * (T.P (T.f i j)) (T.F k a) -/ ring
    simp only [Cf, Cp, Bf, Bp, sumL, smulL]
    simp only [map_sum, map_smul, smul_eq_mul, Test.m, sv, mul_sum, sum_div, ← sum_sub_distrib]
    congr 5
    --> ⊢ ∑ i, ∑ j, ∑ k, ∑ l, T.g i j k l * (c i j * c k l) = ∑ x, ∑ x_1, ∑ x_2, ∑ x_3, (c x x_1 * (c x_2 x_3 * (ip2 (T.f x x_1)) ((tens (T.φ x_2)) (T.φ x_3))) - c x x_1 * (c x_2 x_3 * (T.P (T.f x x_1)) (T.f x_2 x_3)) / 2)
    · iterate 4 refine sum_congr rfl fun _ _ => ?_
      --> x✝⁷ : Fin 6;  x✝⁶ : x✝⁷ ∈ univ;  x✝⁵ : Fin 6;  x✝⁴ : x✝⁵ ∈ univ;  x✝³ : Fin 6;  x✝² : x✝³ ∈ univ
      --> x✝¹ : Fin 6;  x✝ : x✝¹ ∈ univ
      --> ⊢ T.g x✝⁷ x✝⁵ x✝³ x✝¹ * (c x✝⁷ x✝⁵ * c x✝³ x✝¹) = c x✝⁷ x✝⁵ * (c x✝³ x✝¹ * (ip2 (T.f x✝⁷ x✝⁵)) ((tens (T.φ x✝³)) (T.φ x✝¹))) - c x✝⁷ x✝⁵ * (c x✝³ x✝¹ * (T.P (T.f x✝⁷ x✝⁵)) (T.f x✝³ x✝¹)) / 2
      rw [Test.g]; /-> ⊢ (… - (T.P (T.f x✝⁷ x✝⁵)) (T.f x✝³ x✝¹) / 2) * (c x✝⁷ x✝⁵ * c x✝³ x✝¹) = c x✝⁷ x✝⁵ * (c x✝³ x✝¹ * (ip2 (T.f x✝⁷ x✝⁵)) ((tens (T.φ x✝³)) (T.φ x✝¹))) - … -/ ring
    --> ⊢ ∑ x, ∑ x_1, ∑ i, 2 * (c x x_1 * ((ip2 (T.f x x_1)) ((tens (T.φ i)) (d i)) + (ip2 ((tens (T.φ x)) (T.φ x_1))) ((T.B i) (d i)) - (T.P (T.f x x_1)) ((T.B i) (d i)))) = 2 * (∑ x, ∑ x_1, ∑ i, c x x_1 * (ip2 (T.f x x_1)) ((tens (T.φ i)) (d i)) + ∑ x, ∑ x_1, ∑ i, c x x_1 * (ip2 ((tens (T.φ x)) (T.φ x_1))) ((T.B i) (d i)) - ∑ x, ∑ x_1, ∑ i, c x x_1 * (T.P (T.f x x_1)) ((T.B i) (d i)))
    · simp only [← sum_add_distrib, ← sum_sub_distrib, mul_sum]
      --> ⊢ … = ∑ x, ∑ x_1, ∑ i, 2 * (… + … - …)
      iterate 3 refine sum_congr rfl fun _ _ => ?_
      --> x✝⁵ : Fin 6;  x✝⁴ : x✝⁵ ∈ univ;  x✝³ : Fin 6;  x✝² : x✝³ ∈ univ;  x✝¹ : Fin 6;  x✝ : x✝¹ ∈ univ
      --> ⊢ 2 * (c x✝⁵ x✝³ * ((ip2 (T.f x✝⁵ x✝³)) ((tens (T.φ x✝¹)) (d x✝¹)) + (ip2 ((tens (T.φ x✝⁵)) (T.φ x✝³))) ((T.B x✝¹) (d x✝¹)) - (T.P (T.f x✝⁵ x✝³)) ((T.B x✝¹) (d x✝¹)))) = 2 * (c x✝⁵ x✝³ * (ip2 (T.f x✝⁵ x✝³)) ((tens (T.φ x✝¹)) (d x✝¹)) + c x✝⁵ x✝³ * (ip2 ((tens (T.φ x✝⁵)) (T.φ x✝³))) ((T.B x✝¹) (d x✝¹)) - c x✝⁵ x✝³ * (T.P (T.f x✝⁵ x✝³)) ((T.B x✝¹) (d x✝¹)))
      ring
  have e1 : Cf (fun i j => -c j i) = -sw (Cf c) := by simp only [Cf, map_sum, map_smul, hf, nsm, sum_neg_distrib]; /-> ⊢ -∑ x, ∑ x_1, c x_1 x • T.f x x_1 = -∑ x, ∑ x_1, c x x_1 • T.f x_1 x -/ rw [sum_comm]
  have e2 : Cp (fun i j => -c j i) = -sw (Cp c) := by simp only [Cp, map_sum, map_smul, sw_tens, nsm, sum_neg_distrib]; /-> ⊢ -∑ x, ∑ x_1, c x_1 x • (tens (T.φ x)) (T.φ x_1) = -∑ x, ∑ x_1, c x x_1 • (tens (T.φ x_1)) (T.φ x) -/ rw [sum_comm]
  refine le_trans (le_of_eq ?_) (hW (Cf c + Bf d - sw (Bf d')) (Cp c + Bp d - sw (Bp d') + e))
  --> ⊢ … = 2 * (ip2 (Cf c + Bf d - sw (Bf d'))) (Cp c + Bp d - sw (Bp d') + e) - (T.P (Cf c + Bf d - sw (Bf d'))) (Cf c + Bf d - sw (Bf d'))
  rw [key, key, e1, e2]
  generalize Cf c = C; generalize Cp c = C'; generalize Bf d = B; generalize Bf d' = B'; generalize Bp d = D; generalize Bp d' = D'
  --> C C' B B' D D' : ↥D2  ⊢ (long)
  simp only [SZ, cond, LinearMap.id_apply, LinearMap.neg_apply, map_add, map_sub, map_neg, LinearMap.add_apply, LinearMap.sub_apply, hs, ip2_sw, sw_sw]
  have a1 : ip2 C' B = ip2 B C' := pot2_comm _ _ _
  have a2 : ip2 C' (sw B') = ip2 B' (sw C') := (pot2_comm _ _ _).trans (ip2_sw _ _)
  linarith [hc C B, (hc C (sw B')).trans (hs _ _)]

section link
variable {M : ℕ} (e : Fin M → DD)
def LC : (Fin M → ℝ) →ₗ[ℝ] DD := Fintype.linearCombination ℝ e
def co (l : DD →ₗ[ℝ] ℝ) (p : Fin M) : ℝ := l (e p)
def co2 : D2 →ₗ[ℝ] Fin M → Fin M → ℝ := LinearMap.pi fun p => LinearMap.pi fun q => ip2.flip (tens (e p) (e q))
lemma co2_apply (R p q) : co2 e R p q = ip2 R (tens (e p) (e q)) := rfl
lemma LC_apply (v) : LC e v = ∑ p, v p • e p := rfl
lemma co_dot (l v) : co e l ⬝ᵥ v = l (LC e v) := by simp [LC_apply, co, dotProduct, mul_comm]
def eD (ψ : FS (Md (Fin M))) (s t : Bool) (x : Md (Fin M) → Bool) : D2 := ∑ p, ∑ q, ev ψ s t x p q • tens (e p) (e q)
lemma u1_split (φ : Fin 6 → DD) (ψ s x) : u1 (Sum.elim φ e) ψ s x = ∑ i, cA (i, s) ψ x • φ i + LC e (qv ψ s x) := Fintype.sum_sum_type _
lemma u2_split (φ : Fin 6 → DD) (ψ s t x) : u2 (fun p => tens (Sum.elim φ e p.1) (Sum.elim φ e p.2)) ψ s t x =
    ∑ i, ∑ j, cA (j, t) (cA (i, s) ψ) x • tens (φ i) (φ j) + ∑ i, tens (φ i) (LC e (qv (cA (i, s) ψ) t x))
      - sw (∑ i, tens (φ i) (LC e (qv (cA (i, t) ψ) s x))) + eD e ψ s t x := by
  simp only [u2, Fintype.sum_prod_type, Fintype.sum_sum_type, sum_add_distrib, Sum.elim_inl, Sum.elim_inr, LC_apply, map_sum, map_smul, sw_tens, eD, ev, qv, cA]
  rw [sum_comm (s := (univ : Finset (Fin M))) (t := (univ : Finset (Fin 6)))]
  simp only [an_an (Sum.inl _, t) (Sum.inr _, s), Pi.neg_apply, neg_smul, sum_neg_distrib]; abel
variable {e}
lemma ON.right {φ : Fin 6 → DD} (he : ON (Sum.elim φ e)) : ON e := fun p q => by simpa using he (.inr p) (.inr q)
lemma ON.perp {φ : Fin 6 → DD} (he : ON (Sum.elim φ e)) (v) : Perp φ (LC e v) := fun i => by
  --> ⊢ (ip (φ i)) ((LC e) v) = 0
  rw [LC_apply, lin_sum]; /-> ⊢ ∑ i_1, v i_1 * (ip (φ i)) (e i_1) = 0 -/ exact sum_eq_zero fun p _ => mul_eq_zero_of_right _ (by simpa using he (.inl i) (.inr p))
lemma ON.norm (he : ON e) (v) : ip (LC e v) (LC e v) = v ⬝ᵥ v := by rw [LC_apply, bil_sum]; /-> ⊢ ∑ i, v i * ∑ j, v j * (ip (e i)) (e j) = v ⬝ᵥ v -/ simp [he _ _, dotProduct]

lemma H2_ge (T : Test) (hc : ∀ a b, T.P a b = T.P b a) (hs : ∀ a b, T.P (sw a) b = T.P a (sw b)) (hf : ∀ i j, sw (T.f i j) = T.f j i)
    {W : D2 →ₗ[ℝ] D2 →ₗ[ℝ] ℝ} (hW : ∀ Y Ψ, 2 * ip2 Y Ψ - T.P Y Y ≤ W Ψ Ψ) (e : Fin M → DD) (ψ : FS (Md (Fin M))) :
    ∑ s, ∑ t, ∑ i, ∑ j, ∑ k, ∑ l, T.g i j k l * (cA (j, t) (cA (i, s) ψ) ⬝ᵥ cA (l, t) (cA (k, s) ψ))
    + 2 * ∑ i, ∑ j, ∑ k, ∑ s, ∑ t, cA (j, t) (cA (i, s) ψ) ⬝ᵥ bA (co e (T.sv i j k)) t (cA (k, s) ψ)
    + ∑ i, ∑ j, ∑ s, ∑ t, T2 ψ i j s t (co2 e (T.f i j))
    + ∑ z, ∑ i, ∑ k, ∑ s, ∑ t, ∑ x, T.BX z i k (LC e (qv (cA (i, s) ψ) t x)) (LC e (qv (cA (k, cond z t s) ψ) (cond z s t) x))
    + ∑ i, ∑ s, ∑ t, ∑ x, 2 * ip2 (T.B i (LC e (qv (cA (i, s) ψ) t x))) (eD e ψ s t x)
    ≤ 2⁻¹ * H2 W (fun p => tens (Sum.elim T.φ e p.1) (Sum.elim T.φ e p.2)) ψ := by
  obtain ⟨m, hm⟩ : ∃ m : Bool → Bool → ℝ, ∀ s t, m s t = ∑ x, T.m (fun i j => cA (j, t) (cA (i, s) ψ) x) (fun i => LC e (qv (cA (i, s) ψ) t x))
    (fun i => LC e (qv (cA (i, t) ψ) s x)) (eD e ψ s t x) := ⟨_, fun _ _ => rfl⟩
  have k (s t : Bool) : m s t + m t s ≤ ∑ x, (fun Ψ => W Ψ Ψ) (u2 (fun p => tens (Sum.elim T.φ e p.1) (Sum.elim T.φ e p.2)) ψ s t x) := by
    rw [hm, hm, ← sum_add_distrib]; refine sum_le_sum fun x _ => ?_
    --> x : Md (Fin M) → Bool;  x✝ : x ∈ univ
    --> ⊢ T.m (fun i j => (cA (j, t)) ((cA (i, s)) ψ) x) (fun i => (LC e) (qv ((cA (i, s)) ψ) t x)) (fun i => (LC e) (qv ((cA (i, t)) ψ) s x)) (eD e ψ s t x) + T.m (fun i j => (cA (j, s)) ((cA (i, t)) ψ) x) (fun i => (LC e) (qv ((cA (i, t)) ψ) s x)) (fun i => (LC e) (qv ((cA (i, s)) ψ) t x)) (eD e ψ t s x) ≤ …
    rw [u2_split]; refine le_trans (le_of_eq ?_) (T.ineq hc hs hf (W := fun Ψ => W Ψ Ψ) hW _ _ _ _)
    --> ⊢ … = T.m (fun i j => (cA (j, t)) ((cA (i, s)) ψ) x) (fun i => (LC e) (qv ((cA (i, s)) ψ) t x)) (fun i => (LC e) (qv ((cA (i, t)) ψ) s x)) (eD e ψ s t x) + T.m (fun i j => -(cA (i, t)) ((cA (j, s)) ψ) x) (fun i => (LC e) (qv ((cA (i, t)) ψ) s x)) (fun i => (LC e) (qv ((cA (i, s)) ψ) t x)) (-sw (eD e ψ s t x))
    congr 2
    --> ⊢ (fun i j => (cA (j, s)) ((cA (i, t)) ψ) x) = fun i j => -(cA (i, t)) ((cA (j, s)) ψ) x
    · ext i j; rw [cA, cA, an_an]; /-> i j : Fin 6  ⊢ (-(an (Sum.inl (i, t).1, (i, t).2)) ((an (Sum.inl (j, s).1, (j, s).2)) ψ)) x = -(an (Sum.inl (i, t).1, (i, t).2)) ((an (Sum.inl (j, s).1, (j, s).2)) ψ) x -/ rfl
    --> ⊢ eD e ψ t s x = -sw (eD e ψ s t x)
    · rw [eD, sum_comm]; simp only [eD, map_sum, map_smul, sw_tens, ← sum_neg_distrib, ← nsm]
      --> ⊢ ∑ y, ∑ x_1, ev ψ t s x x_1 y • (tens (e x_1)) (e y) = ∑ x_1, ∑ x_2, -ev ψ s t x x_1 x_2 • (tens (e x_2)) (e x_1)
      exact sum_congr rfl fun p _ => sum_congr rfl fun q _ => by rw [ev, an_an]; /-> p : Fin M;  x✝¹ : p ∈ univ;  q : Fin M;  x✝ : q ∈ univ  ⊢ (-(an (Sum.inr q, t)) ((an (Sum.inr p, s)) ψ)) x • (tens (e q)) (e p) = -ev ψ s t x p q • (tens (e q)) (e p) -/ rfl
  refine le_trans (le_of_eq ?_) (show ∑ s, ∑ t, m s t ≤ _ by simp only [H2, Fintype.sum_bool] at k ⊢; /-> k : ∀ (s t : Bool), m s t + m t s ≤ ∑ x, (W …) (u2 (fun p => (tens (Sum.elim T.φ e p.1)) (Sum.elim T.φ e p.2)) ψ s t x)  ⊢ (long) -/ linarith [k true true, k true false, k false true, k false false])
  --> ⊢ … = ∑ s, ∑ t, m s t
  have sc (f : (Md (Fin M) → Bool) → Fin 6 → ℝ) : ∑ x, ∑ i, f x i = ∑ i, ∑ x, f x i := sum_comm
  have t2 (i j : Fin 6) (s t : Bool) (R : D2) : T2 ψ i j s t (co2 e R) = ∑ x, cA (j, t) (cA (i, s) ψ) x * ip2 R (eD e ψ s t x) :=
    sum_congr rfl fun x _ => by simp only [eD, map_sum, map_smul, smul_eq_mul, co2_apply, mul_comm (ev _ _ _ _ _ _)]
  simp only [hm, Test.m, t2, dotProduct.eq_1 (m := Md (Fin M) → Bool), bA_apply, co_dot, mul_sum, sum_add_distrib, sc]
  simp only [Fintype.sum_bool, sum_add_distrib, cond]; ring
lemma H1_split (φ : Fin 6 → DD) {h : DD →ₗ[ℝ] DD →ₗ[ℝ] ℝ} (hs : ∀ a b, h a b = h b a) (e : Fin M → DD) (ψ : FS (Md (Fin M))) :
    H1 h (Sum.elim φ e) ψ = ∑ s, ∑ i, ∑ k, h (φ i) (φ k) * (cA (i, s) ψ ⬝ᵥ cA (k, s) ψ) + 2 * ∑ j, ∑ s, cA (j, s) ψ ⬝ᵥ bA (co e (h (φ j))) s ψ
      + ∑ s, ∑ x, h (LC e (qv ψ s x)) (LC e (qv ψ s x)) := by
  have sc (f : (Md (Fin M) → Bool) → Fin 6 → ℝ) : ∑ x, ∑ i, f x i = ∑ i, ∑ x, f x i := sum_comm
  have (c : Fin 6 → ℝ) (w : DD) : h (∑ i, c i • φ i + w) (∑ i, c i • φ i + w) = ∑ i, ∑ k, h (φ i) (φ k) * (c i * c k) + 2 * ∑ i, c i * h (φ i) w + h w w := by
    simp only [map_add, LinearMap.add_apply]; rw [hs w (∑ _, _), bil_sum, lin_sum']
    --> ⊢ ∑ i, c i * ∑ j, c j * (h (φ i)) (φ j) + ∑ i, c i * (h (φ i)) w + (∑ i, c i * (h (φ i)) w + (h w) w) = …
    rw [show ∑ i, c i * ∑ k, c k * h (φ i) (φ k) = ∑ i, ∑ k, h (φ i) (φ k) * (c i * c k) by simp only [mul_sum]; exact sum_congr rfl fun _ _ => sum_congr rfl fun _ _ => by ring]; /-> ⊢ … + ∑ i, c i * (h (φ i)) w + (∑ i, c i * (h (φ i)) w + (h w) w) = ∑ i, ∑ k, (h (φ i)) (φ k) * (c i * c k) + 2 * ∑ i, c i * (h (φ i)) w + (h w) w -/ ring
  simp only [H1, u1_split, this, dotProduct.eq_1 (m := Md (Fin M) → Bool), bA_apply, co_dot, mul_sum, sum_add_distrib, sc]
  --> ⊢ ∑ x, ∑ x_1, ∑ i, ∑ x_2, (h (φ x_1)) (φ i) * ((cA (x_1, x)) ψ x_2 * (cA (i, x)) ψ x_2) + ∑ x, ∑ i, ∑ x_1, 2 * ((cA (i, x)) ψ x_1 * (h (φ i)) ((LC e) (qv ψ x x_1))) + ∑ x, ∑ x_1, (h ((LC e) (qv ψ x x_1))) ((LC e) (qv ψ x x_1)) = ∑ x, ∑ x_1, ∑ x_2, ∑ i, (h (φ x_1)) (φ x_2) * ((cA (x_1, x)) ψ i * (cA (x_2, x)) ψ i) + ∑ x, ∑ x_1, ∑ i, 2 * ((cA (x, x_1)) ψ i * (h (φ x)) ((LC e) (qv ψ x_1 i))) + …
  simp only [Fintype.sum_bool, sum_add_distrib]

set_option maxHeartbeats 1000000 in
theorem lower_abs (T : Test) (hc : ∀ a b, T.P a b = T.P b a) (hs : ∀ a b, T.P (sw a) b = T.P a (sw b)) (hf : ∀ i j, sw (T.f i j) = T.f j i)
    {W : D2 →ₗ[ℝ] D2 →ₗ[ℝ] ℝ} (hW : ∀ Y Ψ, 2 * ip2 Y Ψ - T.P Y Y ≤ W Ψ Ψ) {h : DD →ₗ[ℝ] DD →ₗ[ℝ] ℝ} (hh' : ∀ a b, h a b = h b a) (c0 : ℝ)
    {na : Fin 6 → ℕ} {nt : ℕ} {u : Fin 6 → ℕ → DD} {V : Fin 6 → ℕ → ℕ → ℕ → ℝ}
    (hF : ∀ i a, T.F i a = ∑ m ∈ range (na i), ∑ c ∈ range nt, V i a m c • tens (u i m) (T.l c))
    (hl : ∀ w, ∑ c ∈ range nt, ip (T.l c) w ^ 2 ≤ ip w w)
    {θ : Fin 6 → Fin 6 → Pat → ℝ} {θs θc : Fin 6 → Pat → ℝ} (p1 : ∀ i j σ, 0 < θ i j σ) (p2 : ∀ i σ, 0 < θs i σ) (p3 : ∀ i σ, 0 < θc i σ)
    {d1 : Fin 6 → ℝ} {d2 : Fin 6 → Fin 6 → ℝ}
    (h1 : ∀ u : Fin 6 → ℝ, ∑ i, ∑ k, Fock (fun i k => h (T.φ i) (T.φ k)) T.g i k * (u i * u k) + ∑ i, d1 i * (u i * u i) ≤ 0)
    (h2 : ∀ u : Fin 6 → Fin 6 → ℝ, ∑ i, ∑ j, d2 i j * (u i j * u i j) ≤ ∑ i, ∑ j, ∑ k, ∑ l, T.g i j k l * (u i j * u k l))
    {tS tX : Fin 6 → DD → ℝ} {cS cX : Fin 6 → ℝ}
    (hS : ∀ j, FnD T.φ (fun w => h (T.φ j) w + ∑ i, (2 * T.sv i j i w - T.sv j i i w)) (tS j) (cS j))
    {r : Fin 6 → Fin 6 → ℕ} {y z : Fin 6 → Fin 6 → ℕ → DD} {α : Fin 6 → ℕ → ℝ} {t3 : Fin 6 → Fin 6 → Fin 6 → DD → ℝ} {c3 : Fin 6 → Fin 6 → Fin 6 → ℝ}
    (h3 : ∀ i j k, FnD T.φ (fun w => T.sv i j k w - if i = j ∧ i = k then ∑ m ∈ range (r i i), α i m * ip (z i i m) w else 0) (t3 i j k) (c3 i j k))
    (hX : ∀ i, FnD T.φ (fun w => ∑ m ∈ range (r i i), α i m * ip (y i i m) w) (tX i) (cX i))
    {A : Fin 6 → Fin 6 → D2} {ε cT : Fin 6 → Fin 6 → ℝ} (hε : ∀ i j, 0 ≤ ε i j)
    (hT : ∀ i j, TailD (T.f i j + A i j - sw (A j i) - (2:ℝ) • ∑ m ∈ range (r i j), tens (y i j m) (z i j m)) (ε i j) (cT i j))
    {X : Bool → Fin 6 → Fin 6 → DD → ℝ} (hX2 : ∀ b i k (a : ℝ) w, X b i k (a • w) = a * a * X b i k w)
    (hB : ∀ b i k v w, (b = false ∧ i = k → v = w) → 0 ≤ T.BX b i k v w + T.BX b k i w v + X b i k v + X b k i w)
    (fin : ∀ σ, ∃ ν : ℝ, (∀ t w, Perp T.φ w → ∑ i, (∑ j, (∑ b, (∑ s, wx (i, s) (j, cond b t s) σ) * X b i j w
        + (∑ s, gp (i, s) (j, t) σ) * θ i j σ * (∑ m ∈ range (r i j), ip (z i j m) w ^ 2 + ε i j * kin w w + ∑ k, t3 i j k w))
        + hh (i, t) σ * θs i σ * tS i w + (∑ s, w3 (θ i i) (i, t) (i, s) (i, t) σ) * tX i w
        + hh (i, t) σ * θc i σ * (NH σ - 1) * ∑ m ∈ range (na i), ip (u i m) w ^ 2
        + (∑ s, w1 (θc i) (i, s) σ) * ∑ m ∈ range (na i), ∑ c ∈ range nt, (∑ a ∈ range T.mL, V i a m c * ip (T.l a) w) ^ 2) + ν * ip w w ≤ h w w) ∧
      ∑ i, (∑ j, ((∑ s, ∑ t, w2 (θ i j) (i, s) (j, t) σ) * (∑ m ∈ range (r i j), (ip (y i j m) (y i j m) - ∑ k, ip (y i j m) (T.φ k) ^ 2) + cT i j + if i = j then cX i else 0)
        + ∑ k, (∑ s, ∑ t, w3 (θ i j) (i, s) (j, t) (k, s) σ) * c3 i j k)
        + (∑ s, ∑ t, w3 (θ i i) (i, s) (i, t) (i, s) σ) * ∑ m ∈ range (r i i), α i m ^ 2 + (∑ s, w1 (θs i) (i, s) σ) * cS i)
        ≤ ν * NH σ + (c0 + 2 * ∑ i, h (T.φ i) (T.φ i) + 4 * ∑ i, ∑ j, T.g i j i j - 2 * ∑ i, ∑ j, T.g i j j i
          + ∑ s, ∑ i, hh (i, s) σ * d1 i + ∑ s, ∑ t, ∑ i, ∑ j, gp (j, t) (i, s) σ * d2 i j))
    (he : ON (Sum.elim T.φ e)) {ψ : FS (Md (Fin M))} (hN : NumOp ψ 12) :
    0 ≤ H1 h (Sum.elim T.φ e) ψ + 2⁻¹ * H2 W (fun p => tens (Sum.elim T.φ e p.1) (Sum.elim T.φ e p.2)) ψ + c0 * (ψ ⬝ᵥ ψ) := by
  have fn {l t : DD → ℝ} {c} (k : FnD T.φ l t c) (v : Fin M → ℝ) (hv : ∀ w, v ⬝ᵥ w = l (LC e w)) : Fn v (fun w => t (LC e w)) c :=
    fun w a => by rw [hv]; /-> l t : ↥DD → ℝ;  c : ℝ;  k : FnD T.φ l t c;  v : Fin M → ℝ;  hv : ∀ (w : Fin M → ℝ), v ⬝ᵥ w = l ((LC e) w);  w : Fin M → ℝ;  a : ℝ  ⊢ 2 * a * l ((LC e) w) ≤ (fun w => t ((LC e) w)) w + c * a ^ 2 -/ exact k _ (he.perp w) a
  choose n Y Z q1 q2 q3 using fun i j => tail_split (ε i j • kin.compl₁₂ (LC e) (LC e)) (fun v w => congrArg (ε i j * ·) (kin_comm _ _))
    (fun v => mul_nonneg (hε i j) (kin_nonneg _)) (co2 e (T.f i j + A i j - sw (A j i) - (2:ℝ) • ∑ m ∈ range (r i j), tens (y i j m) (z i j m))) (c := cT i j)
    fun Ψ => le_trans (le_of_eq (sum_congr rfl fun p _ => co_dot e ((ip2 _).comp (tens (e p))) (Ψ p))) (hT i j M e (fun p => LC e (Ψ p)) he.right)
  --> n : Fin 6 → Fin 6 → ℕ;  Y Z : (i j : Fin 6) → Fin (n i j) → Fin M → ℝ
  --> q1 : ∀ (i j : Fin 6), (co2 e) (T.f i j + A i j - sw (A j i) - 2 • ∑ m ∈ range (r i j), (tens (y i j m)) (z i j m)) = 2 • ∑ m, fun p q => Y i j m p * Z i j m q
  --> q2 : ∀ (i j : Fin 6) (w : Fin M → ℝ), ∑ m, (Z i j m ⬝ᵥ w) ^ 2 = ((ε i j • kin.compl₁₂ (LC e) (LC e)) w) w
  --> q3 : ∀ (i j : Fin 6), ∑ m, Y i j m ⬝ᵥ Y i j m ≤ cT i j
  have L1 := lb_pp (ψ := ψ) _ _ c0 h1 h2
  --> L1 : LB ψ (c0 * ψ ⬝ᵥ ψ + ∑ s, ∑ i, ∑ k, (h (T.φ i)) (T.φ k) * (cA (i, s)) ψ ⬝ᵥ (cA (k, s)) ψ + ∑ s, ∑ t, ∑ i, ∑ j, ∑ k, ∑ l, T.g i j k l * (cA (j, t)) ((cA (i, s)) ψ) ⬝ᵥ (cA (l, t)) ((cA (k, s)) ψ)) (fun σ => -(c0 + 2 * ∑ i, (h (T.φ i)) (T.φ i) + 4 * ∑ i, ∑ j, T.g i j i j - 2 * ∑ i, ∑ j, T.g i j j i + ∑ s, ∑ i, hh (i, s) σ * d1 i + ∑ s, ∑ t, ∑ i, ∑ j, gp (j, t) (i, s) σ * d2 i j)) fun x x_1 x_2 => 0
  have L2 := LB.sum univ fun j => lb_single (ψ := ψ) (fn (hS j) (co e (h (T.φ j)) + ∑ i, ((2:ℝ) • co e (T.sv i j i) - co e (T.sv j i i)))
    fun w => by simp only [add_dotProduct, sum_dotProduct, sub_dotProduct, smul_dotProduct, co_dot, smul_eq_mul]) (p2 j) j
  --> L2 : LB ψ (∑ i, 2 * ∑ s, (cA (i, s)) ψ ⬝ᵥ (bA (co e (h (T.φ i)) + ∑ i_1, (2 • co e (T.sv i_1 i i_1) - co e (T.sv i i_1 i_1))) s) ψ) (fun σ => ∑ i, (∑ s, w1 (θs i) (i, s) σ) * cS i) fun σ s w => ∑ i, hh (i, s) σ * θs i σ * tS i ((LC e) w)
  have L3 (i j : Fin 6) := LB.sum univ fun k => lb_small (ψ := ψ) (fn (h3 i j k) (co e (T.sv i j k) - if i = k then ∑ m ∈ range (r i j), (if i = j then α i m else 0) • co e (ip (z i j m)) else 0)
    fun w => by
      --> i j k : Fin 6;  w : Fin M → ℝ
      --> ⊢ (co e (T.sv i j k) - if i = k then ∑ m ∈ range (r i j), (if i = j then α i m else 0) • co e (ip (z i j m)) else 0) ⬝ᵥ w = (T.sv i j k) ((LC e) w) - if i = j ∧ i = k then ∑ m ∈ range (r i i), α i m * (ip (z i i m)) ((LC e) w) else 0
      by_cases a : i = j
      --> a : i = j
      · subst a; /-> ⊢ (co e (T.sv i i k) - if i = k then ∑ m ∈ range (r i i), (if i = i then α i m else 0) • co e (ip (z i i m)) else 0) ⬝ᵥ w = (T.sv i i k) ((LC e) w) - if i = i ∧ i = k then … else 0 -/ by_cases b : i = k <;> simp [b, sum_dotProduct, co_dot]
      --> a : ¬i = j
      · simp [a, co_dot]) (p1 i j) i j k
  --> L3 : ∀ (i j : Fin 6), LB ψ (∑ i_1, ∑ s, ∑ r_1, -2 * T3 ψ i j i_1 (co e (T.sv i j i_1) - if i = i_1 then ∑ m ∈ range (r i j), (if i = j then α i m else 0) • co e (ip (z i j m)) else 0) s r_1) (fun σ => ∑ i_1, (∑ s, ∑ r, w3 (θ i j) (i, s) (j, r) (i_1, s) σ) * c3 i j i_1) fun σ s w => ∑ i_1, (∑ s_1, gp (i, s_1) (j, s) σ) * θ i j σ * t3 i j i_1 ((LC e) w)
  have L4 (i j : Fin 6) := lb_pair (ψ := ψ) (range (r i j)) (fun m => co e (ip (y i j m))) (fun m => co e (ip (z i j m))) (fun m => if i = j then α i m else 0)
    (tx := fun w => if i = j then tX i (LC e w) else 0) (cx := if i = j then cX i else 0) (by
      --> i j : Fin 6
      --> ⊢ Fn (∑ m ∈ range (r i j), (if i = j then α i m else 0) • co e (ip (y i j m))) (fun w => if i = j then tX i ((LC e) w) else 0) (if i = j then cX i else 0)
      by_cases a : i = j
      --> a : i = j
      · subst a; simp only [if_true]; /-> ⊢ Fn (∑ x ∈ range (r i i), α i x • co e (ip (y i i x))) (fun w => tX i ((LC e) w)) (cX i) -/ exact fn (hX i) _ fun w => by simp [sum_dotProduct, co_dot]
      --> a : ¬i = j
      · simp [a, Fn]) (p1 i j) i j
  have L5 (i j : Fin 6) := lb_pair (ψ := ψ) univ (Y i j) (Z i j) (fun _ => 0) (tx := fun _ => 0) (cx := 0) (by simp [Fn]) (p1 i j) i j
  --> L5 : ∀ (i j : Fin 6), LB ψ (∑ s, ∑ r, (2 * (T2 ψ i j s r) (∑ m, fun p q => Y i j m p * Z i j m q) - 2 * T3 ψ i j i (∑ m, 0 • Z i j m) s r)) (fun σ => (∑ s, ∑ r, w2 (θ i j) (i, s) (j, r) σ) * (∑ m, Y i j m ⬝ᵥ Y i j m + 0) + (∑ s, ∑ r, w3 (θ i j) (i, s) (j, r) (i, s) σ) * ∑ m, 0 ^ 2) fun σ r w => (∑ s, gp (i, s) (j, r) σ) * θ i j σ * ∑ m, (Z i j m ⬝ᵥ w) ^ 2 + (∑ t, w3 (θ i j) (i, r) (j, t) (i, r) σ) * 0
  have L6 := LB.sum univ fun b => lb_cross (ψ := ψ) (B := fun i k v w => T.BX b i k (LC e v) (LC e w)) (X := fun i k w => X b i k (LC e w))
    (fun i k a w => by simp only [map_smul, hX2]) b (fun i k v w a => hB b i k _ _ fun c => by rw [a c]) (fun i k v => by simp [Test.BX])
  --> L6 : LB ψ (∑ i, ∑ i_1, ∑ k, ∑ s, ∑ t, ∑ x, T.BX i i_1 k ((LC e) (qv ((cA (i_1, s)) ψ) t x)) ((LC e) (qv ((cA (k, bif i then t else s)) ψ) (bif i then s else t) x))) (fun σ => ∑ i, 0) fun σ s w => ∑ i, ∑ i_1, ∑ k, (∑ s_1, wx (i_1, s_1) (k, bif i then s else s_1) σ) * X i i_1 k ((LC e) w)
  have L7 := LB.sum univ fun i => lb_cubic hN (range (na i)) (range nt) (fun m c => ∑ a ∈ range T.mL, V i a m c • co e (ip (T.l a))) (fun m => co e (ip (u i m)))
    (fun c => co e (ip (T.l c))) (fun w => by simpa only [co_dot, he.right.norm] using hl (LC e w)) (p3 i) i
  have fin' := ((((L1.add L2).add (LB.sum univ fun i => LB.sum univ fun j => ((L3 i j).add (L4 i j)).add (L5 i j))).add L6).add L7).final hN
    (hq := fun w => h (LC e w) (LC e w)) fun σ => (fin σ).imp fun ν k => ⟨fun t w => ?_, ?_⟩
  all_goals clear L1 L2 L3 L4 L5 L6 L7 fin hB hT hX h3 hS h1 h2
  rotate_left
  --> σ : Pat;  ν : ℝ;  t : Bool;  w : Fin M → ℝ  ⊢ (long)
  · refine le_trans (le_of_eq ?_) (k.1 t _ (he.perp w))
    simp only [co_dot, q2, sum_dotProduct, smul_dotProduct, LinearMap.smul_apply, LinearMap.compl₁₂_apply, smul_eq_mul, he.right.norm, mul_zero, add_zero, zero_add, mul_ite]
    rw [sum_comm (s := (univ : Finset Bool)) (t := (univ : Finset (Fin 6))), ← sum_add_distrib, ← sum_add_distrib, ← sum_add_distrib]
    congr 1; refine sum_congr rfl fun i _ => ?_
    --> i : Fin 6;  x✝ : i ∈ univ  ⊢ (long)
    rw [sum_comm (s := (univ : Finset Bool)) (t := (univ : Finset (Fin 6)))]
    simp only [mul_add, sum_add_distrib, sum_ite_eq, mem_univ, if_true, ← mul_sum]; ring
  --> σ : Pat;  ν : ℝ  ⊢ (long)
  · have b (f : DD) : co e (ip f) ⬝ᵥ co e (ip f) ≤ ip f f - ∑ k, ip f (T.φ k) ^ 2 := by
      have := bessel he f; rw [Fintype.sum_sum_type] at this; simp only [sq]; /-> this : ∑ a₁, (ip f) (Sum.elim T.φ e (Sum.inl a₁)) * (ip f) (Sum.elim T.φ e (Sum.inl a₁)) + ∑ a₂, (ip f) (Sum.elim T.φ e (Sum.inr a₂)) * (ip f) (Sum.elim T.φ e (Sum.inr a₂)) ≤ (ip f) f  ⊢ co e (ip f) ⬝ᵥ co e (ip f) ≤ (ip f) f - ∑ x, (ip f) (T.φ x) * (ip f) (T.φ x) -/ exact le_sub_iff_add_le'.2 this
    refine le_trans ?_ (sub_le_iff_le_add.2 k.2)
    simp only [sum_const_zero, add_zero]
    rw [sub_eq_neg_add _ (_ + _), add_assoc (-_), ← sum_add_distrib]; refine add_le_add le_rfl (sum_le_sum fun i _ => ?_)
    --> i : Fin 6;  x✝ : i ∈ univ  ⊢ (long)
    have := sum_le_sum (s := univ) fun j _ => mul_le_mul_of_nonneg_left (add_le_add (sum_le_sum (s := range (r i j)) fun m _ => b (y i j m)) (q3 i j))
      (show 0 ≤ ∑ s, ∑ t, w2 (θ i j) (i, s) (j, t) σ from sum_nonneg fun _ _ => sum_nonneg fun _ _ => mul_nonneg (nn_nonneg _ _) (mul_nonneg (nn_nonneg _ _) (one_div_pos.2 (p1 _ _ _)).le))
    --> this : ∑ i_1, (∑ s, ∑ t, w2 (θ i i_1) (i, s) (i_1, t) σ) * (∑ i_2 ∈ range (r i i_1), co e (ip (y i i_1 i_2)) ⬝ᵥ co e (ip (y i i_1 i_2)) + ∑ m, Y i i_1 m ⬝ᵥ Y i i_1 m) ≤ ∑ i_1, (∑ s, ∑ t, w2 (θ i i_1) (i, s) (i_1, t) σ) * (∑ i_2 ∈ range (r i i_1), ((ip (y i i_1 i_2)) (y i i_1 i_2) - ∑ k, (ip (y i i_1 i_2)) (T.φ k) ^ 2) + cT i i_1)
    --> ⊢ (long)
    have a (j : Fin 6) : ∑ m ∈ range (r i j), (if i = j then α i m else 0) ^ 2 = if i = j then ∑ m ∈ range (r i j), α i m ^ 2 else 0 := by split_ifs <;> simp
    simp only [a, mul_add, sum_add_distrib, mul_ite, mul_zero, sum_ite_eq, mem_univ, if_true, zero_pow two_ne_zero, sum_const_zero] at this ⊢; /-> this : ∑ x, (∑ s, ∑ t, w2 (θ i x) (i, s) (x, t) σ) * ∑ i_1 ∈ range (r i x), co e (ip (y i x i_1)) ⬝ᵥ co e (ip (y i x i_1)) + ∑ x, (∑ s, ∑ t, w2 (θ i x) (i, s) (x, t) σ) * ∑ m, Y i x m ⬝ᵥ Y i x m ≤ ∑ x, (∑ s, ∑ t, w2 (θ i x) (i, s) (x, t) σ) * ∑ i_1 ∈ range (r i x), ((ip (y i x i_1)) (y i x i_1) - ∑ k, (ip (y i x i_1)) (T.φ k) ^ 2) + ∑ x, (∑ s, ∑ t, w2 (θ i x) (i, s) (x, t) σ) * cT i x  ⊢ (long) -/ linarith
  have a := H2_ge T hc hs hf hW e ψ
  have b := ord3_sum (ψ := ψ) (fun j => co e (h (T.φ j))) fun i j k => co e (T.sv i j k)
  --> b : ∑ j, ∑ s, (cA (j, s)) ψ ⬝ᵥ (bA (co e (h (T.φ j))) s) ψ + ∑ i, ∑ j, ∑ k, ∑ s, ∑ t, (cA (j, t)) ((cA (i, s)) ψ) ⬝ᵥ (bA (co e (T.sv i j k)) t) ((cA (k, s)) ψ) = ∑ j, ∑ s, (cA (j, s)) ψ ⬝ᵥ (bA (co e (h (T.φ j)) + ∑ i, (2 • co e (T.sv i j i) - co e (T.sv j i i))) s) ψ - ∑ i, ∑ j, ∑ k, ∑ s, ∑ t, T3 ψ i j k (co e (T.sv i j k)) s t
  have c (i : Fin 6) : ∑ m ∈ range (na i), ∑ s, ∑ t, ∑ x, 2 * ∑ c ∈ range nt, ((∑ a ∈ range T.mL, V i a m c • co e (ip (T.l a))) ⬝ᵥ qv (cA (i, s) ψ) t x) * (co e (ip (T.l c)) ⬝ᵥ qv (bA (co e (ip (u i m))) s ψ) t x)
      = ∑ s, ∑ t, ∑ x, 2 * ip2 (T.B i (LC e (qv (cA (i, s) ψ) t x))) (eD e ψ s t x) := by
    rw [sum_comm]; refine sum_congr rfl fun s _ => ?_
    --> s : Bool;  x✝ : s ∈ univ
    --> ⊢ ∑ x ∈ range (na i), ∑ t, ∑ x_1, 2 * ∑ c ∈ range nt, (∑ a ∈ range T.mL, V i a x c • co e (ip (T.l a))) ⬝ᵥ qv ((cA (i, s)) ψ) t x_1 * co e (ip (T.l c)) ⬝ᵥ qv ((bA (co e (ip (u i x))) s) ψ) t x_1 = …
    rw [sum_comm]; refine sum_congr rfl fun t _ => ?_
    --> t : Bool;  x✝ : t ∈ univ  ⊢ ∑ x ∈ range (na i), … = …
    rw [sum_comm]; refine sum_congr rfl fun x _ => ?_
    --> x : Md (Fin M) → Bool;  x✝ : x ∈ univ
    --> ⊢ ∑ x_1 ∈ range (na i), 2 * ∑ c ∈ range nt, (∑ a ∈ range T.mL, V i a x_1 c • co e (ip (T.l a))) ⬝ᵥ qv ((cA (i, s)) ψ) t x * co e (ip (T.l c)) ⬝ᵥ qv ((bA (co e (ip (u i x_1))) s) ψ) t x = …
    have (f g : DD) : co e (ip g) ⬝ᵥ qv (bA (co e (ip f)) s ψ) t x = ip2 (tens f g) (eD e ψ s t x) := by
      simp only [eD, map_sum, map_smul, ip2_tens]
      --> ⊢ … = ∑ x_1, ∑ x_2, ev ψ s t x x_1 x_2 • ((ip f) (e x_1) * (ip g) (e x_2))
      simp only [dotProduct, qv, bA, LinearMap.sum_apply, LinearMap.smul_apply, map_sum, map_smul, Finset.sum_apply, Pi.smul_apply, smul_eq_mul, mul_sum]
      --> ⊢ ∑ x_1, ∑ i, co e (ip g) x_1 * (co e (ip f) i * (an (Sum.inr x_1, t)) ((an (Sum.inr i, s)) ψ) x) = ∑ x_1, ∑ x_2, ev ψ s t x x_1 x_2 * ((ip f) (e x_1) * (ip g) (e x_2))
      rw [sum_comm]; /-> ⊢ ∑ y, ∑ x_1, co e (ip g) x_1 * (co e (ip f) y * (an (Sum.inr x_1, t)) ((an (Sum.inr y, s)) ψ) x) = … -/ exact sum_congr rfl fun _ _ => sum_congr rfl fun _ _ => by simp only [co, ev]; /-> x✝³ : Fin M;  x✝² : x✝³ ∈ univ;  x✝¹ : Fin M;  x✝ : x✝¹ ∈ univ  ⊢ (ip g) (e x✝¹) * ((ip f) (e x✝³) * (an (Sum.inr x✝¹, t)) ((an (Sum.inr x✝³, s)) ψ) x) = (an (Sum.inr x✝¹, t)) ((an (Sum.inr x✝³, s)) ψ) x * ((ip f) (e x✝³) * (ip g) (e x✝¹)) -/ ring
    simp only [this]; rw [← mul_sum, T.B_apply]; congr 1
    --> ⊢ ∑ i_1 ∈ range (na i), ∑ x_1 ∈ range nt, (∑ a ∈ range T.mL, V i a i_1 x_1 • co e (ip (T.l a))) ⬝ᵥ qv ((cA (i, s)) ψ) t x * (ip2 ((tens (u i i_1)) (T.l x_1))) (eD e ψ s t x) = (ip2 (∑ a ∈ range T.mL, (ip (T.l a)) ((LC e) (qv ((cA (i, s)) ψ) t x)) • T.F i a)) (eD e ψ s t x)
    simp only [hF, sumL, smulL, sum_dotProduct, smul_dotProduct, co_dot, mul_sum, sum_mul, smul_eq_mul]
    --> ⊢ ∑ x_1 ∈ range (na i), ∑ x_2 ∈ range nt, ∑ i_1 ∈ range T.mL, V i i_1 x_1 x_2 * (ip (T.l i_1)) ((LC e) (qv ((cA (i, s)) ψ) t x)) * (ip2 ((tens (u i x_1)) (T.l x_2))) (eD e ψ s t x) = ∑ x_1 ∈ range T.mL, ∑ x_2 ∈ range (na i), ∑ i_1 ∈ range nt, (ip (T.l x_1)) ((LC e) (qv ((cA (i, s)) ψ) t x)) * (V i x_1 x_2 i_1 * (ip2 ((tens (u i x_2)) (T.l i_1))) (eD e ψ s t x))
    rw [sum_comm_cycle]; iterate 3 refine sum_congr rfl fun _ _ => ?_
    --> x✝⁴ : x✝⁵ ∈ range T.mL;  x✝² : x✝³ ∈ range (na i);  x✝ : x✝¹ ∈ range nt
    --> ⊢ V i x✝⁵ x✝³ x✝¹ * (ip (T.l x✝⁵)) ((LC e) (qv ((cA (i, s)) ψ) t x)) * (ip2 ((tens (u i x✝³)) (T.l x✝¹))) (eD e ψ s t x) = (ip (T.l x✝⁵)) ((LC e) (qv ((cA (i, s)) ψ) t x)) * (V i x✝⁵ x✝³ x✝¹ * (ip2 ((tens (u i x✝³)) (T.l x✝¹))) (eD e ψ s t x))
    ring
  have d (i j : Fin 6) (s t : Bool) : 2 * T2 ψ i j s t (∑ m, fun p q => Y i j m p * Z i j m q) = T2 ψ i j s t (co2 e (T.f i j)) + T2 ψ i j s t (co2 e (A i j)) - T2 ψ j i t s (co2 e (A j i))
      - 2 * T2 ψ i j s t (∑ m ∈ range (r i j), fun p q => co e (ip (y i j m)) p * co e (ip (z i j m)) q) := by
    rw [← smul_eq_mul, ← map_smul, ← q1, ← T2_swap i j s t]; simp only [map_sub, map_add, map_smul, smul_eq_mul]; congr 3
    --> ⊢ (co2 e) (sw (A j i)) = fun p q => (co2 e) (A j i) q p
    · ext p q; /-> p q : Fin M  ⊢ (co2 e) (sw (A j i)) p q = (co2 e) (A j i) q p -/ simp only [co2_apply, ip2_sw, sw_tens]
    --> ⊢ (co2 e) (∑ m ∈ range (r i j), (tens (y i j m)) (z i j m)) = ∑ m ∈ range (r i j), …
    · rw [map_sum]; /-> ⊢ ∑ x ∈ range (r i j), (co2 e) ((tens (y i j x)) (z i j x)) = … -/ exact sum_congr rfl fun m _ => by ext p q; /-> m : ℕ;  x✝ : m ∈ range (r i j);  p q : Fin M  ⊢ (co2 e) ((tens (y i j m)) (z i j m)) p q = co e (ip (y i j m)) p * co e (ip (z i j m)) q -/ exact ip2_tens ..
  have e1 (i j k : Fin 6) (v w : Fin M → ℝ) (s t : Bool) : T3 ψ i j k (v - if i = k then w else 0) s t = T3 ψ i j k v s t - if i = k then T3 ψ i j k w s t else 0 := by
    split_ifs <;> simp [T3, bA, sub_smul]
  have e2 (i j k : Fin 6) (s t : Bool) : T3 ψ i j k 0 s t = 0 := by simp [T3, bA]
  have e3 (s t : Bool) := sum_comm (s := univ) (t := univ) (f := fun i j => T2 ψ i j s t (co2 e (A i j)))
  --> e3 : ∀ (s t : Bool), ∑ x, ∑ y, (T2 ψ x y s t) ((co2 e) (A x y)) = ∑ y, ∑ x, (T2 ψ x y s t) ((co2 e) (A x y))
  rw [H1_split _ hh']
  --> ⊢ 0 ≤ ∑ s, ∑ i, ∑ k, (h (T.φ i)) (T.φ k) * (cA (i, s)) ψ ⬝ᵥ (cA (k, s)) ψ + 2 * ∑ j, ∑ s, (cA (j, s)) ψ ⬝ᵥ (bA (co e (h (T.φ j))) s) ψ + ∑ s, ∑ x, (h ((LC e) (qv ψ s x))) ((LC e) (qv ψ s x)) + … + c0 * ψ ⬝ᵥ ψ
  simp only [c, d, e1, zero_smul, sum_const_zero, e2] at fin'
  generalize ∑ z, ∑ i, ∑ k, ∑ s, ∑ t, ∑ x, T.BX z i k (LC e (qv (cA (i, s) ψ) t x)) (LC e (qv (cA (k, cond z t s) ψ) (cond z s t) x)) = x1 at a fin'
  --> x1 : ℝ
  generalize ∑ i, ∑ s, ∑ t, ∑ x, 2 * ip2 (T.B i (LC e (qv (cA (i, s) ψ) t x))) (eD e ψ s t x) = x2 at a fin'
  --> x2 : ℝ
  --> a : ∑ s, ∑ t, ∑ i, ∑ j, ∑ k, ∑ l, T.g i j k l * (cA (j, t)) ((cA (i, s)) ψ) ⬝ᵥ (cA (l, t)) ((cA (k, s)) ψ) + 2 * ∑ i, ∑ j, ∑ k, ∑ s, ∑ t, (cA (j, t)) ((cA (i, s)) ψ) ⬝ᵥ (bA (co e (T.sv i j k)) t) ((cA (k, s)) ψ) + ∑ i, ∑ j, ∑ s, ∑ t, (T2 ψ i j s t) ((co2 e) (T.f i j)) + x1 + x2 ≤ 2⁻¹ * H2 W (fun p => (tens (Sum.elim T.φ e p.1)) (Sum.elim T.φ e p.2)) ψ
  simp only [Fintype.sum_bool, sum_add_distrib, sum_sub_distrib, ← mul_sum, sum_ite_eq, mem_univ, if_true, sum_const_zero] at a b fin' ⊢
  --> ⊢ 0 ≤ ∑ i, ∑ k, (h (T.φ i)) (T.φ k) * (cA (i, true)) ψ ⬝ᵥ (cA (k, true)) ψ + ∑ i, ∑ k, (h (T.φ i)) (T.φ k) * (cA (i, false)) ψ ⬝ᵥ (cA (k, false)) ψ + 2 * (∑ x, (cA (x, true)) ψ ⬝ᵥ (bA (co e (h (T.φ x))) true) ψ + ∑ x, (cA (x, false)) ψ ⬝ᵥ (bA (co e (h (T.φ x))) false) ψ) + (∑ x, (h ((LC e) (qv ψ true x))) ((LC e) (qv ψ true x)) + ∑ x, (h ((LC e) (qv ψ false x))) ((LC e) (qv ψ false x))) + … + c0 * ψ ⬝ᵥ ψ
  linarith [e3 true true, e3 true false, e3 false true, e3 false false]
end link
end partC2

section partC3
section upper
variable {M : ℕ} {V : Type} [AddCommGroup V] [Module ℝ V]
local notation "FF" => FS (Md (Fin M))
def fld (u : FF) (v : V) : (Md (Fin M) → Bool) → V := fun x => u x • v
def BW (M : ℕ) (h : V →ₗ[ℝ] V →ₗ[ℝ] ℝ) : ((Md (Fin M) → Bool) → V) →ₗ[ℝ] ((Md (Fin M) → Bool) → V) →ₗ[ℝ] ℝ :=
  ∑ x, h.compl₁₂ (LinearMap.proj x) (LinearMap.proj x)
lemma BW_apply (h : V →ₗ[ℝ] V →ₗ[ℝ] ℝ) (a b) : BW M h a b = ∑ x, h (a x) (b x) := by simp [BW]
lemma BW_fld (h : V →ₗ[ℝ] V →ₗ[ℝ] ℝ) (u u' : FF) (v v') : BW M h (fld u v) (fld u' v') = (u ⬝ᵥ u') * h v v' := by
  rw [BW_apply, dotProduct, sum_mul]; /-> ⊢ ∑ x, (h (fld u v x)) (fld u' v' x) = ∑ i, u i * u' i * (h v) v' -/ exact sum_congr rfl fun _ _ => by simp [fld]; /-> x✝¹ : Md (Fin M) → Bool;  x✝ : x✝¹ ∈ univ  ⊢ u' x✝¹ * (u x✝¹ * (h v) v') = u x✝¹ * u' x✝¹ * (h v) v' -/ ring
def U1 (e : Fin 6 ⊕ Fin M → V) (s : Bool) : FF →ₗ[ℝ] (Md (Fin M) → Bool) → V :=
  ⟨⟨fun ψ => u1 e ψ s, fun a b => by ext x; simp only [u1, map_add, Pi.add_apply, add_smul, sum_add_distrib]⟩, fun c a => by
    --> ⊢ { toFun := fun ψ => u1 e ψ s, map_add' := ⋯ }.toFun (c • a) = (RingHom.id ℝ) c • { toFun := fun ψ => u1 e ψ s, map_add' := ⋯ }.toFun a
    ext x; /-> x : Md (Fin M) → Bool  ⊢ … (c • a) x = ((RingHom.id ℝ) c • …) x -/ simp only [u1, map_smul, Pi.smul_apply, smul_eq_mul, mul_smul, smul_sum, RingHom.id_apply]⟩
def U2 (e : (Fin 6 ⊕ Fin M) × (Fin 6 ⊕ Fin M) → V) (s t : Bool) : FF →ₗ[ℝ] (Md (Fin M) → Bool) → V :=
  ⟨⟨fun ψ => u2 e ψ s t, fun a b => by ext x; simp only [u2, map_add, Pi.add_apply, add_smul, sum_add_distrib]⟩, fun c a => by
    --> ⊢ { toFun := fun ψ => u2 e ψ s t, map_add' := ⋯ }.toFun (c • a) = (RingHom.id ℝ) c • { toFun := fun ψ => u2 e ψ s t, map_add' := ⋯ }.toFun a
    ext x; simp only [u2, map_smul, Pi.smul_apply, smul_eq_mul, mul_smul, smul_sum, RingHom.id_apply]⟩
def QV (Ω : FF) : Prop := ∀ p s, an (.inr p, s) Ω = 0
def BB (y : Fin M → ℝ) (Ω : FF) : FF := bC y true (bC y false Ω)
lemma an_cA (p s I) (ψ : FF) : an (.inr p, s) (cA I ψ) = -cA I (an (.inr p, s) ψ) := an_an ..
lemma an_bC (p s t y) (ψ : FF) : an (.inr p, s) (bC y t ψ) = (if s = t then y p else 0) • ψ - bC y t (an (.inr p, s) ψ) := by
  by_cases h : s = t <;> simp [bC, an_cr, smul_sub, h]
lemma bA_bC' (v y s t) (ψ : FF) : bA v s (bC y t ψ) = (if s = t then v ⬝ᵥ y else 0) • ψ - bC y t (bA v s ψ) := by
  by_cases h : s = t <;> simp [bA, an_bC, smul_sub, h, dotProduct, sum_smul, mul_smul]
lemma bC_adj (y s) (u v : FF) : bC y s u ⬝ᵥ v = u ⬝ᵥ bA y s v := by rw [WW_one, WW_bC, WW_one]
lemma bC_adj' (y s) (u v : FF) : u ⬝ᵥ bC y s v = bA y s u ⬝ᵥ v := by rw [dotProduct_comm, bC_adj, dotProduct_comm]
lemma QV.b {Ω : FF} (h : QV Ω) (v s) : bA v s Ω = 0 := by simp [bA, h _ _]
lemma QV.c {Ω : FF} (h : QV Ω) (I) : QV (cA I Ω) := fun p s => by simp [an_cA, h _ _]
variable (φ : Fin 6 → DD) (e : Fin M → DD)
lemma cA_BB (y I) (Ω : FF) : cA I (BB y Ω) = BB y (cA I Ω) := by simp [BB, cA_bC]
def B1 (y : Fin M → ℝ) (s : Bool) (Ω : FF) : FF := cond s (bC y false Ω) (-bC y true Ω)
lemma qv_BB {Ω : FF} (h : QV Ω) (y s x) : qv (BB y Ω) s x = B1 y s Ω x • y := by ext p; /-> p : Fin M  ⊢ qv (BB y Ω) s x p = (B1 y s Ω x • y) p -/ cases s <;> simp [qv, BB, B1, an_bC, h _ _, mul_comm]
lemma qv_vac {Ω : FF} (h : QV Ω) (s x) : qv Ω s x = 0 := by ext p; /-> p : Fin M  ⊢ qv Ω s x p = 0 p -/ simp [qv, h _ _]
lemma U1_vac {Ω : FF} (h : QV Ω) (s) : U1 (Sum.elim φ e) s Ω = ∑ i, fld (cA (i, s) Ω) (φ i) := by
  funext x; refine (u1_split ..).trans ?_; /-> x : Md (Fin M) → Bool  ⊢ ∑ i, (cA (i, s)) Ω x • φ i + (LC e) (qv Ω s x) = (∑ i, fld ((cA (i, s)) Ω) (φ i)) x -/ simp [qv_vac h, fld]
lemma U1_BB {Ω : FF} (h : QV Ω) (y s) : U1 (Sum.elim φ e) s (BB y Ω) = ∑ i, fld (BB y (cA (i, s) Ω)) (φ i) + fld (B1 y s Ω) (LC e y) := by
  funext x; refine (u1_split ..).trans ?_; /-> x : Md (Fin M) → Bool  ⊢ ∑ i, (cA (i, s)) (BB y Ω) x • φ i + (LC e) (qv (BB y Ω) s x) = (… + fld (B1 y s Ω) ((LC e) y)) x -/ simp [qv_BB h, cA_BB, fld]
def TE : (Fin 6 ⊕ Fin M) × (Fin 6 ⊕ Fin M) → D2 := fun p => tens (Sum.elim φ e p.1) (Sum.elim φ e p.2)
lemma U2_vac {Ω : FF} (h : QV Ω) (s t) : U2 (TE φ e) s t Ω = ∑ i, ∑ j, fld (cA (j, t) (cA (i, s) Ω)) (tens (φ i) (φ j)) := by
  funext x; refine (u2_split ..).trans ?_; /-> x : Md (Fin M) → Bool  ⊢ ∑ i, ∑ j, (cA (j, t)) ((cA (i, s)) Ω) x • (tens (φ i)) (φ j) + ∑ i, (tens (φ i)) ((LC e) (qv ((cA (i, s)) Ω) t x)) - sw (∑ i, (tens (φ i)) ((LC e) (qv ((cA (i, t)) Ω) s x))) + eD e Ω s t x = (∑ i, …) x -/ simp [qv_vac (h.c _), fld, eD, ev, h _ _]
lemma U2_BB {Ω : FF} (h : QV Ω) (y s t) : U2 (TE φ e) s t (BB y Ω) = ∑ i, ∑ j, fld (BB y (cA (j, t) (cA (i, s) Ω))) (tens (φ i) (φ j))
    + ∑ i, fld (B1 y t (cA (i, s) Ω)) (tens (φ i) (LC e y)) - ∑ i, fld (B1 y s (cA (i, t) Ω)) (tens (LC e y) (φ i))
    + fld (if s = t then 0 else cond s Ω (-Ω)) (tens (LC e y) (LC e y)) := by
  funext x; refine (u2_split ..).trans ?_
  --> x : Md (Fin M) → Bool
  --> ⊢ ∑ i, ∑ j, (cA (j, t)) ((cA (i, s)) (BB y Ω)) x • (tens (φ i)) (φ j) + ∑ i, (tens (φ i)) ((LC e) (qv ((cA (i, s)) (BB y Ω)) t x)) - sw (∑ i, (tens (φ i)) ((LC e) (qv ((cA (i, t)) (BB y Ω)) s x))) + eD e (BB y Ω) s t x = (… + …) x
  have a (p q : Fin M) : ev (BB y Ω) s t x p q = (if s = t then 0 else cond s Ω (-Ω)) x * (y p * y q) := by
    cases s <;> cases t <;> simp [ev, BB, an_bC, h _ _] <;> ring
  have b : tens (LC e y) (LC e y) = ∑ p, ∑ q, y p • y q • tens (e p) (e q) := by
    rw [LC_apply, map_sum tens, LinearMap.sum_apply]; /-> ⊢ ∑ d, (tens (y d • e d)) (∑ p, y p • e p) = ∑ p, ∑ q, y p • y q • (tens (e p)) (e q) -/ exact sum_congr rfl fun p _ => by rw [map_smul, LinearMap.smul_apply, map_sum, smul_sum]; /-> p : Fin M;  x✝ : p ∈ univ  ⊢ ∑ x, y p • (tens (e p)) (y x • e x) = ∑ q, y p • y q • (tens (e p)) (e q) -/ simp
  simp only [qv_BB (h.c _), cA_BB, fld, eD, a, b, Pi.add_apply, Pi.sub_apply, Finset.sum_apply, map_sum, map_smul, sw_tens, smul_sum, mul_smul]
def Ph0 (M : ℕ) : FS (Md (Fin M)) := kS fun l => Sum.inl (Fin.ofNat 6 l)
lemma ph_bij : Function.Bijective fun l : Fin 12 => (Fin.ofNat 6 l, sp l) := by decide
lemma an_ket0 {N : Type} [Fintype N] [DecidableEq N] (m : N) : ∀ {n} (a : Fin n → N), (∀ l, m ≠ a l) → an m (ket a) = 0
  | 0, _, _ => an_vac m
  | n + 1, a, h => by rw [ket, an_cr, if_neg (h 0), an_ket0 m _ fun l => h _]; /-> ⊢ 0 - (cr (a 0)) 0 = 0 -/ simp
lemma cr_ket0 {N : Type} [Fintype N] [DecidableEq N] : ∀ {n} (a : Fin n → N) (l), cr (a l) (ket a) = 0
  | n + 1, a, l => by
    --> ⊢ (cr (a l)) (ket a) = 0
    rw [ket]; cases l using Fin.cases with
    --> ⊢ (cr (a 0)) ((cr (a 0)) (ket fun i => a i.succ)) = 0
    | zero => ext x; /-> x : N → Bool  ⊢ (cr (a 0)) ((cr (a 0)) (ket fun i => a i.succ)) x = 0 x -/ simp [cr, lad_apply]
    --> l : Fin n  ⊢ (cr (a l.succ)) ((cr (a 0)) (ket fun i => a i.succ)) = 0
    | succ l => rw [cr_cr, cr_ket0 (fun i => a i.succ)]; /-> ⊢ -(cr (a 0)) 0 = 0 -/ simp
lemma Ph0_vac : QV (Ph0 M) := fun _ _ => an_ket0 _ _ fun l => by simp
lemma Ph0_full (I) : cC I (Ph0 M) = 0 := by
  obtain ⟨l, rfl⟩ := ph_bij.2 I
  --> l : Fin 12  ⊢ (cC ((fun l => (Fin.ofNat 6 ↑l, sp l)) l)) (Ph0 M) = 0
  exact cr_ket0 (fun l : Fin 12 => ((Sum.inl (Fin.ofNat 6 l) : Fin 6 ⊕ Fin M), sp l)) l
lemma Ph0_norm : Ph0 M ⬝ᵥ Ph0 M = 1 := by
  rw [Ph0, kS, ket_dot]; refine Eq.trans (congrArg Matrix.det ?_) Matrix.det_one
  --> ⊢ (Matrix.of fun i j => if (Sum.inl (Fin.ofNat 6 ↑i), sp i) = (Sum.inl (Fin.ofNat 6 ↑j), sp j) then 1 else 0) = 1
  ext i j; /-> i j : Fin 12  ⊢ Matrix.of (fun i j => …) i j = 1 i j -/ simp only [Matrix.of_apply, Matrix.one_apply, Prod.mk.injEq, Sum.inl.injEq, ← ph_bij.1.eq_iff]
lemma Ph0_mem : Ph0 M ∈ LinearMap.range AM := by rw [AM, Fintype.range_linearCombination]; /-> ⊢ Ph0 M ∈ Submodule.span ℝ (Set.range kS) -/ exact Submodule.subset_span ⟨_, rfl⟩
lemma exists_Ph (M : ℕ) : ∃ Φ : FS (Md (Fin M)), QV Φ ∧ (∀ I, cC I Φ = 0) ∧ Φ ⬝ᵥ Φ = 1 ∧ Φ ∈ LinearMap.range AM := ⟨Ph0 M, Ph0_vac, Ph0_full, Ph0_norm, Ph0_mem⟩
def Ph (M : ℕ) : FS (Md (Fin M)) := (exists_Ph M).choose
lemma Ph_vac : QV (Ph M) := (exists_Ph M).choose_spec.1
lemma Ph_full (I) : cC I (Ph M) = 0 := (exists_Ph M).choose_spec.2.1 I
lemma Ph_norm : Ph M ⬝ᵥ Ph M = 1 := (exists_Ph M).choose_spec.2.2.1
lemma Ph_mem : Ph M ∈ LinearMap.range AM := (exists_Ph M).choose_spec.2.2.2
attribute [irreducible] Ph
def PA (M : ℕ) (A : Fin 6) : FS (Md (Fin M)) := cA (A, false) (cA (A, true) (Ph M))
lemma PA_vac (A) : QV (PA M A) := (Ph_vac.c _).c _
lemma hop1_mem {ι : Type} [Fintype ι] [DecidableEq ι] (p q : ι) (s) {ψ} (h : ψ ∈ LinearMap.range (AM (ι := ι))) : cr (p, s) (an (q, s) ψ) ∈ LinearMap.range (AM (ι := ι)) := by
  obtain ⟨C, rfl⟩ := h
  --> C : (Fin 12 → ι) → ℝ  ⊢ (cr (p, s)) ((an (q, s)) (AM C)) ∈ AM.range
  simp only [AM_apply, map_sum, map_smul, kS, hop_ket]
  --> ⊢ (∑ x, C x • ∑ i, if (x i, sp i) = (q, s) then ket (Function.update (fun l => (x l, sp l)) i (p, s)) else 0) ∈ AM.range
  refine Submodule.sum_mem _ fun a _ => Submodule.smul_mem _ _ (Submodule.sum_mem _ fun i _ => ?_)
  --> a : Fin 12 → ι;  x✝¹ : a ∈ univ;  i : Fin 12;  x✝ : i ∈ univ
  --> ⊢ (if (a i, sp i) = (q, s) then ket (Function.update (fun l => (a l, sp l)) i (p, s)) else 0) ∈ AM.range
  split_ifs with k
  --> k : (a i, sp i) = (q, s)  ⊢ ket (Function.update (fun l => (a l, sp l)) i (p, s)) ∈ AM.range
  · obtain ⟨-, rfl⟩ := Prod.mk.inj k
    --> k : (a i, sp i) = (q, sp i)  ⊢ ket (Function.update (fun l => (a l, sp l)) i (p, sp i)) ∈ AM.range
    rw [AM, Fintype.range_linearCombination]; refine Submodule.subset_span ⟨Function.update a i p, congrArg ket (funext fun l => ?_)⟩
    --> l : Fin 12  ⊢ (Function.update a i p l, sp l) = Function.update (fun l => (a l, sp l)) i (p, sp i) l
    by_cases h : l = i <;> simp [h]
  --> k : ¬(a i, sp i) = (q, s)  ⊢ 0 ∈ AM.range
  · exact zero_mem _
lemma BB_mem (y A) : BB y (PA M A) ∈ LinearMap.range AM := by
  have k (s : Bool) {ψ : FF} (h : ψ ∈ LinearMap.range AM) : bC y s (cA (A, s) ψ) ∈ LinearMap.range AM := by
    rw [bC, LinearMap.sum_apply]; /-> ⊢ ∑ d, (y d • cr (Sum.inr d, s)) ((cA (A, s)) ψ) ∈ AM.range -/ exact Submodule.sum_mem _ fun p _ => Submodule.smul_mem _ (y p) (hop1_mem _ _ s h)
  convert k true (k false Ph_mem) using 1
  --> ⊢ BB y (PA M A) = (bC y true) ((cA (A, true)) ((bC y false) ((cA (A, false)) (Ph M))))
  rw [cA_bC, BB, PA, cA, cA, an_an, map_neg]
def HB (h : DD →ₗ[ℝ] DD →ₗ[ℝ] ℝ) (W : D2 →ₗ[ℝ] D2 →ₗ[ℝ] ℝ) (c : ℝ) : FF →ₗ[ℝ] FF →ₗ[ℝ] ℝ :=
  ∑ s, (BW M h).compl₁₂ (U1 (Sum.elim φ e) s) (U1 (Sum.elim φ e) s) + (2⁻¹ : ℝ) • ∑ s, ∑ t, (BW M W).compl₁₂ (U2 (TE φ e) s t) (U2 (TE φ e) s t) + c • dotProductBilin ℝ ℝ
variable (h : DD →ₗ[ℝ] DD →ₗ[ℝ] ℝ) (W : D2 →ₗ[ℝ] D2 →ₗ[ℝ] ℝ) (c : ℝ)
lemma HB_apply (a b : FF) : HB φ e h W c a b = ∑ s, BW M h (U1 (Sum.elim φ e) s a) (U1 (Sum.elim φ e) s b)
    + 2⁻¹ * ∑ s, ∑ t, BW M W (U2 (TE φ e) s t a) (U2 (TE φ e) s t b) + c * (a ⬝ᵥ b) := by
  simp only [HB, LinearMap.add_apply, LinearMap.sum_apply, LinearMap.smul_apply, LinearMap.compl₁₂_apply, smul_eq_mul]; /-> ⊢ ∑ d, ((BW M h) ((U1 (Sum.elim φ e) d) a)) ((U1 (Sum.elim φ e) d) b) + 2⁻¹ * ∑ d, ∑ d_1, ((BW M W) ((U2 (TE φ e) d d_1) a)) ((U2 (TE φ e) d d_1) b) + c * ((dotProductBilin ℝ ℝ) a) b = … -/ rfl
lemma cC_cA (I J) (ψ : FF) : cC I (cA J ψ) = dl I J • ψ - cA J (cC I ψ) := by rw [cA_cC, dl_comm]; /-> ⊢ (cC I) ((cA J) ψ) = dl J I • ψ - (dl J I • ψ - (cC I) ((cA J) ψ)) -/ simp
def JJ (i j : Fin 6) : ℝ := W (tens (φ i) (φ j)) (tens (φ i) (φ j))
def KK (i j : Fin 6) : ℝ := W (tens (φ i) (φ j)) (tens (φ j) (φ i))
def EHF : ℝ := c + 2 * ∑ i, h (φ i) (φ i) + ∑ i, ∑ j, (2 * JJ φ W i j - KK φ W i j)
end upper
end partC3

section partC4
section upper
variable {M : ℕ} (φ : Fin 6 → DD) (e : Fin M → DD) (h : DD →ₗ[ℝ] DD →ₗ[ℝ] ℝ) (W : D2 →ₗ[ℝ] D2 →ₗ[ℝ] ℝ) (c : ℝ)
lemma HB00 : HB φ e h W c (Ph M) (Ph M) = EHF φ h W c := by
  simp only [HB_apply, U1_vac _ _ Ph_vac, U2_vac _ _ Ph_vac, sumL]
  --> ⊢ ∑ x, ∑ i, ((BW M h) (fld ((cA (i, x)) (Ph M)) (φ i))) (∑ i, fld ((cA (i, x)) (Ph M)) (φ i)) + 2⁻¹ * ∑ x, ∑ x_1, ∑ x_2, ∑ i, ((BW M W) (fld ((cA (i, x_1)) ((cA (x_2, x)) (Ph M))) ((tens (φ x_2)) (φ i)))) (∑ i, ∑ j, fld ((cA (j, x_1)) ((cA (i, x)) (Ph M))) ((tens (φ i)) (φ j))) + c * Ph M ⬝ᵥ Ph M = EHF φ h W c
  simp [BW_fld, cA_adj, cC_cA, Ph_full, Ph_norm, dl, EHF, JJ, KK, sub_mul, ← mul_sum, -ite_smul]; /-> ⊢ 2 * ∑ x, (h (φ x)) (φ x) + 2⁻¹ * (2 * (2 * ∑ x, ∑ x_1, (W ((tens (φ x)) (φ x_1))) ((tens (φ x)) (φ x_1))) - (∑ x, ∑ x_1, (W ((tens (φ x)) (φ x_1))) ((tens (φ x_1)) (φ x)) + ∑ x, ∑ x_1, (W ((tens (φ x)) (φ x_1))) ((tens (φ x_1)) (φ x)))) + c = c + 2 * ∑ i, (h (φ i)) (φ i) + (2 * ∑ i, ∑ i_1, (W ((tens (φ i)) (φ i_1))) ((tens (φ i)) (φ i_1)) - ∑ x, ∑ x_1, (W ((tens (φ x)) (φ x_1))) ((tens (φ x_1)) (φ x))) -/ ring
lemma HB01 (y A) : HB φ e h W c (Ph M) (BB y (PA M A)) = W (tens (φ A) (φ A)) (tens (LC e y) (LC e y)) := by
  simp only [HB_apply, U1_vac _ _ Ph_vac, U2_vac _ _ Ph_vac, U1_BB _ _ (PA_vac _), U2_BB _ _ (PA_vac _), sumL]
  simp [BW_fld, BB, B1, bC_adj', bA_cA, Ph_vac.b]
  --> ⊢ 2⁻¹ * (∑ x, ∑ x_1, (cA (x_1, false)) ((cA (x, true)) (Ph M)) ⬝ᵥ PA M A * (W ((tens (φ x)) (φ x_1))) ((tens ((LC e) y)) ((LC e) y)) + -∑ x, ∑ x_1, (cA (x_1, true)) ((cA (x, false)) (Ph M)) ⬝ᵥ PA M A * (W ((tens (φ x)) (φ x_1))) ((tens ((LC e) y)) ((LC e) y))) = …
  simp [PA, cA_adj, cC_cA, Ph_full, Ph_norm, dl, -ite_smul]; /-> ⊢ 2⁻¹ * (… + (W ((tens (φ A)) (φ A))) ((tens ((LC e) y)) ((LC e) y))) = (W ((tens (φ A)) (φ A))) ((tens ((LC e) y)) ((LC e) y)) -/ ring
end upper
end partC4

section partC5
section upper
variable {M : ℕ} (φ : Fin 6 → DD) (e : Fin M → DD) (h : DD →ₗ[ℝ] DD →ₗ[ℝ] ℝ) (W : D2 →ₗ[ℝ] D2 →ₗ[ℝ] ℝ) (c : ℝ)
lemma HBgen (hs : ∀ a b c d, W (tens a b) (tens c d) = W (tens b a) (tens d c)) (y z) {Ω Θ : FS (Md (Fin M))} (a : QV Ω) (b : QV Θ) {o : Fin 6 → ℝ}
    (g1 : ∀ i j s, cA (i, s) Ω ⬝ᵥ cA (j, s) Θ = if i = j then o i else 0) : HB φ e h W c (BB y Ω) (BB z Θ) =
    (y ⬝ᵥ z) * (y ⬝ᵥ z) * HB φ e h W c Ω Θ + (Ω ⬝ᵥ Θ) * (W (tens (LC e y) (LC e y)) (tens (LC e z) (LC e z)) + 2 * (y ⬝ᵥ z) * h (LC e y) (LC e z))
      + 2 * (y ⬝ᵥ z) * (2 * ∑ i, o i * W (tens (LC e y) (φ i)) (tens (LC e z) (φ i)) - ∑ i, o i * W (tens (LC e y) (φ i)) (tens (φ i) (LC e z))) := by
  have g22 {u v : FS (Md (Fin M))} (a : QV u) (b : QV v) : BB y u ⬝ᵥ BB z v = (y ⬝ᵥ z) * ((y ⬝ᵥ z) * (u ⬝ᵥ v)) := by simp [BB, bC_adj, bA_bC', b.b]
  have g11 {u v : FS (Md (Fin M))} (a : QV u) (b : QV v) (s t : Bool) : B1 y s u ⬝ᵥ B1 z t v = (if s = t then y ⬝ᵥ z else 0) * (u ⬝ᵥ v) := by
    cases s <;> cases t <;> simp [B1, bC_adj, bA_bC', b.b]
  have g21 {v : FS (Md (Fin M))} (b : QV v) (u : FS (Md (Fin M))) (t : Bool) : BB y u ⬝ᵥ B1 z t v = 0 := by cases t <;> simp [BB, B1, bC_adj, bA_bC', b.b]
  have g12 {v : FS (Md (Fin M))} (b : QV v) (u : FS (Md (Fin M))) (t : Bool) : B1 y t v ⬝ᵥ BB z u = 0 := by cases t <;> simp [BB, B1, bC_adj', bA_bC', b.b]
  have g20 {v : FS (Md (Fin M))} (b : QV v) (u : FS (Md (Fin M))) : BB y u ⬝ᵥ v = 0 := by simp [BB, bC_adj, b.b]
  have g02 {v : FS (Md (Fin M))} (b : QV v) (u : FS (Md (Fin M))) : v ⬝ᵥ BB z u = 0 := by simp [BB, bC_adj', b.b]
  have g10 {v : FS (Md (Fin M))} (b : QV v) (u : FS (Md (Fin M))) (t : Bool) : B1 y t u ⬝ᵥ v = 0 := by cases t <;> simp [B1, bC_adj, b.b]
  have g01 {v : FS (Md (Fin M))} (b : QV v) (u : FS (Md (Fin M))) (t : Bool) : v ⬝ᵥ B1 z t u = 0 := by cases t <;> simp [B1, bC_adj', b.b]
  have q {v : FS (Md (Fin M))} (b : QV v) (s t : Bool) : QV (if s = t then 0 else cond s v (-v)) := fun p r => by cases s <;> cases t <;> simp [b p r]
  have k1 (s : Bool) : BW M h (U1 (Sum.elim φ e) s (BB y Ω)) (U1 (Sum.elim φ e) s (BB z Θ)) = (y ⬝ᵥ z) * ((y ⬝ᵥ z) * BW M h (U1 (Sum.elim φ e) s Ω) (U1 (Sum.elim φ e) s Θ))
      + (y ⬝ᵥ z) * ((Ω ⬝ᵥ Θ) * h (LC e y) (LC e z)) := by
    rw [U1_BB _ _ a, U1_BB _ _ b, U1_vac _ _ a, U1_vac _ _ b]
    --> ⊢ ((BW M h) (∑ i, fld (BB y ((cA (i, s)) Ω)) (φ i) + fld (B1 y s Ω) ((LC e) y))) (∑ i, fld (BB z ((cA (i, s)) Θ)) (φ i) + fld (B1 z s Θ) ((LC e) z)) = y ⬝ᵥ z * (y ⬝ᵥ z * ((BW M h) (∑ i, fld ((cA (i, s)) Ω) (φ i))) (∑ i, fld ((cA (i, s)) Θ) (φ i))) + …
    simp only [map_add, LinearMap.add_apply, sumL]
    simp only [map_sum, BW_fld, g22 (a.c _) (b.c _), g11 a b, g21 b, g12 a, zero_mul, sum_const_zero, add_zero, zero_add, if_true, mul_assoc, ← mul_sum]
  have k2 (s t : Bool) : BW M W (U2 (TE φ e) s t (BB y Ω)) (U2 (TE φ e) s t (BB z Θ)) = (y ⬝ᵥ z) * ((y ⬝ᵥ z) * BW M W (U2 (TE φ e) s t Ω) (U2 (TE φ e) s t Θ))
      + 2 * (y ⬝ᵥ z) * ∑ i, o i * W (tens (LC e y) (φ i)) (tens (LC e z) (φ i)) + if s = t then -2 * (y ⬝ᵥ z) * ∑ i, o i * W (tens (LC e y) (φ i)) (tens (φ i) (LC e z))
        else (Ω ⬝ᵥ Θ) * W (tens (LC e y) (LC e y)) (tens (LC e z) (LC e z)) := by
    rw [U2_BB _ _ a, U2_BB _ _ b, U2_vac _ _ a, U2_vac _ _ b]
    have qa := q a s t; have qb := q b s t
    --> qa : QV (if s = t then 0 else bif s then Ω else -Ω)
    --> qb : QV (if s = t then 0 else bif s then Θ else -Θ)  ⊢ (long)
    have n : (if s = t then 0 else cond s Ω (-Ω)) ⬝ᵥ (if s = t then 0 else cond s Θ (-Θ)) = if s = t then 0 else Ω ⬝ᵥ Θ := by cases s <;> cases t <;> simp
    generalize (if s = t then 0 else cond s Ω (-Ω)) = u at qa n; generalize (if s = t then 0 else cond s Θ (-Θ)) = v at qb n
    --> u : FS (Md (Fin M));  qa : QV u;  v : FS (Md (Fin M));  qb : QV v
    --> n : u ⬝ᵥ v = if s = t then 0 else Ω ⬝ᵥ Θ  ⊢ (long)
    generalize LC e y = Y; generalize LC e z = Z
    --> Y Z : ↥DD  ⊢ (long)
    simp only [map_add, map_sub, LinearMap.add_apply, LinearMap.sub_apply, sumL]
    simp only [map_sum, BW_fld]
    simp only [g22 ((a.c _).c _) ((b.c _).c _), g11 (a.c _) (b.c _), g21 (b.c _), g12 (a.c _), g20 qb, g02 qa, g10 qb, g01 qa, n, zero_mul, sum_const_zero, if_true, mul_assoc, ← mul_sum, hs (φ _) Y]
    by_cases k : s = t
    --> k : s = t  ⊢ (long)
    · subst k; simp only [if_true, g1, ite_mul, zero_mul, sum_ite_eq, mem_univ]; /-> n : u ⬝ᵥ v = if s = s then 0 else Ω ⬝ᵥ Θ  ⊢ (long) -/ ring
    --> k : ¬s = t  ⊢ (long)
    · simp only [if_neg k, if_neg (Ne.symm k), if_true, g1, ite_mul, zero_mul, sum_ite_eq, mem_univ]; ring
  simp only [HB_apply, k1, k2, g22 a b, Fintype.sum_bool, if_true, Bool.true_eq_false, Bool.false_eq_true, if_false]; ring
lemma PA_one (A B i j : Fin 6) (s : Bool) : cA (i, s) (PA M A) ⬝ᵥ cA (j, s) (PA M B) = if i = j then (if A = B then 1 - (if i = A then 1 else 0) else 0) else 0 := by
  simp only [PA, cA_adj, cC_cA, Ph_full, map_sub, map_smul, map_zero, sub_zero, dotProduct_sub, dotProduct_smul, smul_zero, Ph_norm, smul_eq_mul]
  --> ⊢ dl (i, s) (j, s) * (dl (A, false) (B, false) * (dl (A, true) (B, true) * 1) - dl (A, false) (B, true) * (dl (A, true) (B, false) * 1)) - (dl (i, s) (B, false) * (dl (A, false) (j, s) * (dl (A, true) (B, true) * 1) - dl (A, false) (B, true) * (dl (A, true) (j, s) * 1)) - dl (i, s) (B, true) * (dl (A, false) (j, s) * (dl (A, true) (B, false) * 1) - dl (A, false) (B, false) * (dl (A, true) (j, s) * 1))) = …
  by_cases k : A = B
  --> k : A = B
  · subst k; by_cases l : i = j
    --> l : i = j  ⊢ (long)
    · subst l; by_cases m : i = A
      --> m : i = A  ⊢ (long)
      · cases s <;> simp [dl, m]
      --> m : ¬i = A  ⊢ (long)
      · cases s <;> simp [dl, m, Ne.symm m]
    --> l : ¬i = j  ⊢ (long)
    · by_cases m : i = A
      --> m : i = A  ⊢ (long)
      · subst m; cases s <;> simp [dl, l]
      --> m : ¬i = A  ⊢ (long)
      · cases s <;> simp [dl, l, m]
  --> k : ¬A = B
  · cases s <;> simp [dl, k]
lemma HB11 (hs : ∀ a b c d, W (tens a b) (tens c d) = W (tens b a) (tens d c)) (y z A B) : HB φ e h W c (BB y (PA M A)) (BB z (PA M B)) =
    (y ⬝ᵥ z) * (y ⬝ᵥ z) * HB φ e h W c (PA M A) (PA M B) + if A = B then W (tens (LC e y) (LC e y)) (tens (LC e z) (LC e z)) + 2 * (y ⬝ᵥ z) * (h (LC e y) (LC e z)
      + ∑ i, (1 - if i = A then 1 else 0) * (2 * W (tens (LC e y) (φ i)) (tens (LC e z) (φ i)) - W (tens (LC e y) (φ i)) (tens (φ i) (LC e z)))) else 0 := by
  have g0 : PA M A ⬝ᵥ PA M B = if A = B then 1 else 0 := by
    by_cases k : A = B <;> simp [PA, cA_adj, cC_cA, Ph_full, Ph_norm, dl, k]
  rw [HBgen φ e h W c hs y z (PA_vac A) (PA_vac B) (PA_one A B), g0]
  by_cases k : A = B
  --> k : A = B  ⊢ (long)
  · simp only [if_pos k, mul_sub, sum_sub_distrib, mul_left_comm (1 - _ : ℝ) 2, ← mul_sum]; ring
  --> k : ¬A = B  ⊢ (long)
  · simp only [if_neg k, zero_mul, sum_const_zero]; /-> ⊢ … + 0 + 2 * y ⬝ᵥ z * (2 * 0 - 0) = y ⬝ᵥ z * y ⬝ᵥ z * ((HB φ e h W c) (PA M A)) (PA M B) + 0 -/ ring
end upper
end partC5

section partC6
section upper
variable {M : ℕ} (φ : Fin 6 → DD) (e : Fin M → DD) (h : DD →ₗ[ℝ] DD →ₗ[ℝ] ℝ) (W : D2 →ₗ[ℝ] D2 →ₗ[ℝ] ℝ) (c : ℝ)
lemma HBAA (hs : ∀ a b c d, W (tens a b) (tens c d) = W (tens b a) (tens d c)) (A B) : HB φ e h W c (PA M A) (PA M B) =
    W (tens (φ B) (φ B)) (tens (φ A) (φ A)) + if A = B then EHF φ h W c - 2 * h (φ A) (φ A) - ∑ j, (4 * JJ φ W A j - 2 * KK φ W A j) else 0 := by
  simp only [HB_apply, U1_vac _ _ (PA_vac _), U2_vac _ _ (PA_vac _), sumL]
  --> ⊢ ∑ x, ∑ i, ((BW M h) (fld ((cA (i, x)) (PA M A)) (φ i))) (∑ i, fld ((cA (i, x)) (PA M B)) (φ i)) + 2⁻¹ * ∑ x, ∑ x_1, ∑ x_2, ∑ i, ((BW M W) (fld ((cA (i, x_1)) ((cA (x_2, x)) (PA M A))) ((tens (φ x_2)) (φ i)))) (∑ i, ∑ j, fld ((cA (j, x_1)) ((cA (i, x)) (PA M B))) ((tens (φ i)) (φ j))) + c * PA M A ⬝ᵥ PA M B = …
  simp only [map_sum, BW_fld, PA, Fintype.sum_bool]
  have a : ∑ i, JJ φ W i B = ∑ i, JJ φ W B i := sum_congr rfl fun _ _ => hs ..
  have b : ∑ i, KK φ W i B = ∑ i, KK φ W B i := sum_congr rfl fun _ _ => hs ..
  simp only [JJ, KK] at a b
  --> a : ∑ i, (W ((tens (φ i)) (φ B))) ((tens (φ i)) (φ B)) = ∑ i, (W ((tens (φ B)) (φ i))) ((tens (φ B)) (φ i))
  --> b : ∑ i, (W ((tens (φ i)) (φ B))) ((tens (φ B)) (φ i)) = ∑ i, (W ((tens (φ B)) (φ i))) ((tens (φ i)) (φ B))
  --> ⊢ (long)
  by_cases k : A = B <;> simp [cA_adj, cC_cA, Ph_full, Ph_norm, dl, k, -ite_smul, -ite_mul, -mul_ite] <;>
    simp only [mul_sub, sub_mul, mul_add, add_mul, neg_mul, mul_neg, sum_add_distrib, sum_sub_distrib, sum_neg_distrib] <;> simp [EHF, JJ, KK, ← mul_sum, k] <;> linarith
end upper
end partC6

section partC7

def pairB (a b : DD →ₗ[ℝ] DD →ₗ[ℝ] ℝ) (r : ℕ) (c : ℕ → ℝ) (η : ℕ → DD) : ℝ := ∑ m ∈ range r, c m * ∑ n ∈ range r, c n * (a (η m) (η n) * b (η m) (η n))
def JB (W : D2 →ₗ[ℝ] D2 →ₗ[ℝ] ℝ) (f g : DD) : DD →ₗ[ℝ] DD →ₗ[ℝ] ℝ := W.compl₁₂ (tens.flip f) (tens.flip g)
lemma JB_apply (W f g a b) : JB W f g a b = W (tens a f) (tens b g) := rfl
theorem upper_abs {φ : Fin 6 → DD} (hφ : ON φ) (h : DD →ₗ[ℝ] DD →ₗ[ℝ] ℝ) (W : D2 →ₗ[ℝ] D2 →ₗ[ℝ] ℝ) (c0 : ℝ) (hh' : ∀ a b, h a b = h b a) (hc : ∀ a b, W a b = W b a)
    (hs : ∀ a b c d, W (tens a b) (tens c d) = W (tens b a) (tens d c)) (hx : ∀ a b c d, W (tens a b) (tens c d) = W (tens c b) (tens a d))
    (G : Submodule ℝ DD) (hK : ∀ i, ∀ f ∈ G, 0 ≤ W (tens f (φ i)) (tens (φ i) f)) (φG : ∀ i, φ i ∈ G)
    (r : ℕ) (c : Fin 6 → ℕ → ℝ) {η : Fin 6 → ℕ → DD} (ηG : ∀ A m, η A m ∈ G) (hη : ∀ A m, Perp φ (η A m)) {τ : Fin 6 → D2} (hτ : ∀ A, τ A = ∑ m ∈ range r, c A m • tens (η A m) (η A m))
    (H : EHF φ h W c0 + ∑ A, (2 * W (tens (φ A) (φ A)) (τ A) + (EHF φ h W c0 - 2 * h (φ A) (φ A) - ∑ j, (4 * JJ φ W A j - 3 * KK φ W A j)) * ip2 (τ A) (τ A)
      + 2 * pairB h ip r (c A) (η A) + 4 * pairB (∑ i, JB W (φ i) (φ i) - JB W (φ A) (φ A)) ip r (c A) (η A) + W (τ A) (τ A)) < 0) :
    ∃ (M : ℕ) (e : Fin M → DD), ON (Sum.elim φ e) ∧ ∃ ψ ∈ LinearMap.range AM, H1 h (Sum.elim φ e) ψ + 2⁻¹ * H2 W (TE φ e) ψ + c0 * (ψ ⬝ᵥ ψ) < 0 := by
  obtain ⟨M, e, he, hS⟩ := exists_basis hφ (@Finset.image _ _ (Classical.decEq _) (fun p => η p.1 p.2) (univ ×ˢ range r))
  --> M : ℕ;  e : Fin M → ↥DD;  he : ON (Sum.elim φ e)
  --> hS : ∀ f ∈ image (fun p => η p.1 p.2) (univ ×ˢ range r), f ∈ Submodule.span ℝ (Set.range (Sum.elim φ e))
  have (A : Fin 6) (m : ℕ) : ∃ y, m ∈ range r → LC e y = η A m := by
    by_cases hm : m ∈ range r; swap; /-> hm : m ∉ range r -/ exact ⟨0, fun k => absurd k hm⟩
    --> hm : m ∈ range r
    obtain ⟨a, ha⟩ := (Submodule.mem_span_range_iff_exists_fun ℝ).1 (hS (η A m) (@mem_image_of_mem _ _ (Classical.decEq _) _ (fun p : Fin 6 × ℕ => η p.1 p.2) (A, m) (mem_product.2 ⟨mem_univ _, hm⟩)))
    --> a : Fin 6 ⊕ Fin M → ℝ;  ha : ∑ i, a i • Sum.elim φ e i = η A m
    have z (i : Fin 6) : a (.inl i) = 0 := by
      have : ip (Sum.elim φ e (.inl i)) (η A m) = 0 := hη A m i
      rw [← ha, lin_sum] at this; /-> this : ∑ i_1, a i_1 * (ip (Sum.elim φ e (Sum.inl i))) (Sum.elim φ e i_1) = 0 -/ simpa only [he _ _, mul_ite, mul_one, mul_zero, sum_ite_eq, mem_univ, if_true] using this
    exact ⟨fun p => a (.inr p), fun _ => by rw [← ha]; /-> ⊢ ((LC e) fun p => a (Sum.inr p)) = ∑ i, a i • Sum.elim φ e i -/ simp [z, LC_apply]⟩
  choose y hy using this
  --> y : Fin 6 → ℕ → Fin M → ℝ;  hy : ∀ (A : Fin 6), ∀ m ∈ range r, (LC e) (y A m) = η A m
  obtain ⟨χ, hχ⟩ : ∃ χ : Fin 6 → FS (Md (Fin M)), ∀ A, χ A = ∑ m ∈ range r, c A m • BB (y A m) (PA M A) := ⟨_, fun _ => rfl⟩
  refine ⟨M, e, he, Ph M + ∑ A, χ A, add_mem Ph_mem (Submodule.sum_mem _ fun A _ => hχ A ▸ Submodule.sum_mem _ fun m _ => Submodule.smul_mem _ _ (BB_mem _ _)), lt_of_le_of_lt ?_ H⟩
  --> ⊢ H1 h (Sum.elim φ e) (Ph M + ∑ A, χ A) + 2⁻¹ * H2 W (TE φ e) (Ph M + ∑ A, χ A) + c0 * (Ph M + ∑ A, χ A) ⬝ᵥ (Ph M + ∑ A, χ A) ≤ EHF φ h W c0 + ∑ A, (2 * (W ((tens (φ A)) (φ A))) (τ A) + (EHF φ h W c0 - 2 * (h (φ A)) (φ A) - ∑ j, (4 * JJ φ W A j - 3 * KK φ W A j)) * (ip2 (τ A)) (τ A) + 2 * pairB h ip r (c A) (η A) + 4 * pairB (∑ i, JB W (φ i) (φ i) - JB W (φ A) (φ A)) ip r (c A) (η A) + (W (τ A)) (τ A))
  have e0 (ψ : FS (Md (Fin M))) : H1 h (Sum.elim φ e) ψ + 2⁻¹ * H2 W (TE φ e) ψ + c0 * (ψ ⬝ᵥ ψ) = HB φ e h W c0 ψ ψ := by simp only [HB_apply, BW_apply]; /-> ⊢ … = ∑ x, ∑ x_1, (h ((U1 (Sum.elim φ e) x) ψ x_1)) ((U1 (Sum.elim φ e) x) ψ x_1) + 2⁻¹ * ∑ x, ∑ x_1, ∑ x_2, (W ((U2 (TE φ e) x x_1) ψ x_2)) ((U2 (TE φ e) x x_1) ψ x_2) + c0 * ψ ⬝ᵥ ψ -/ rfl
  have sy (a b : FS (Md (Fin M))) : HB φ e h W c0 a b = HB φ e h W c0 b a := by
    simp only [HB_apply, BW_apply, dotProduct_comm a, hh' (U1 _ _ a _), hc (U2 _ _ _ a _)]
  have dot (v w : Fin M → ℝ) : v ⬝ᵥ w = ip (LC e v) (LC e w) := by rw [LC_apply, LC_apply, bil_sum]; /-> ⊢ v ⬝ᵥ w = ∑ i, v i * ∑ j, w j * (ip (e i)) (e j) -/ simp [he.right _ _, dotProduct]
  have e1 (A : Fin 6) : HB φ e h W c0 (Ph M) (χ A) = W (tens (φ A) (φ A)) (τ A) := by
    rw [hχ, hτ, lin_sum, lin_sum]; /-> ⊢ ∑ i ∈ range r, c A i * ((HB φ e h W c0) (Ph M)) (BB (y A i) (PA M A)) = ∑ i ∈ range r, c A i * (W ((tens (φ A)) (φ A))) ((tens (η A i)) (η A i)) -/ exact sum_congr rfl fun m hm => by rw [HB01, hy A m hm]
  have e2 (A B : Fin 6) : HB φ e h W c0 (χ A) (χ B) ≤ KK φ W A B * ip2 (τ A) (τ B) + if A = B then (EHF φ h W c0 - 2 * h (φ A) (φ A) - ∑ j, (4 * JJ φ W A j - 2 * KK φ W A j)) * ip2 (τ A) (τ A)
      + 2 * pairB h ip r (c A) (η A) + 4 * pairB (∑ i, JB W (φ i) (φ i) - JB W (φ A) (φ A)) ip r (c A) (η A) + W (τ A) (τ A) else 0 := by
    simp only [hχ, hτ, bil_sum, HB11 φ e h W c0 hs, HBAA φ e h W c0 hs, hx (φ B) (φ B) (φ A), ← KK.eq_1, ip2_tens]
    generalize EHF φ h W c0 - 2 * h (φ A) (φ A) - ∑ j, (4 * JJ φ W A j - 2 * KK φ W A j) = g
    --> g : ℝ  ⊢ (long)
    by_cases k : A = B
    swap
    --> k : ¬A = B  ⊢ (long)
    · simp only [if_neg k, add_zero, mul_sum]
      --> ⊢ ∑ x ∈ range r, ∑ i ∈ range r, c A x * (c B i * (y A x ⬝ᵥ y B i * y A x ⬝ᵥ y B i * KK φ W A B)) ≤ ∑ x ∈ range r, ∑ i ∈ range r, KK φ W A B * (c A x * (c B i * ((ip (η A x)) (η B i) * (ip (η A x)) (η B i))))
      exact sum_le_sum fun m hm => sum_le_sum fun n hn => le_of_eq (by rw [dot, hy A m hm, hy B n hn]; /-> m : ℕ;  hm : m ∈ range r;  n : ℕ;  hn : n ∈ range r  ⊢ c A m * (c B n * ((ip (η A m)) (η B n) * (ip (η A m)) (η B n) * KK φ W A B)) = KK φ W A B * (c A m * (c B n * ((ip (η A m)) (η B n) * (ip (η A m)) (η B n)))) -/ ring)
    --> k : A = B  ⊢ (long)
    subst k
    have p : 0 ≤ ∑ i, 2 * (1 - if i = A then (1:ℝ) else 0) * ∑ p, W.compl₁₂ (tens.flip (φ i)) (tens (φ i)) (∑ m ∈ range r, (c A m * y A m p) • η A m) (∑ m ∈ range r, (c A m * y A m p) • η A m) :=
      sum_nonneg fun i _ => mul_nonneg (by split_ifs <;> norm_num) (sum_nonneg fun p _ => hK i _ (G.sum_mem fun m _ => G.smul_mem _ (ηG A m)))
    refine (le_add_of_nonneg_right p).trans_eq ?_
    have q (B : DD →ₗ[ℝ] DD →ₗ[ℝ] ℝ) : ∑ p, B (∑ m ∈ range r, (c A m * y A m p) • η A m) (∑ m ∈ range r, (c A m * y A m p) • η A m) =
        ∑ m ∈ range r, ∑ n ∈ range r, (y A m ⬝ᵥ y A n) * (c A m * c A n * B (η A m) (η A n)) := by
      simp only [bil_sum, mul_sum, dotProduct, sum_mul]; rw [← sum_comm_cycle]
      --> ⊢ ∑ x ∈ range r, ∑ y_1 ∈ range r, ∑ z, c A x * y A x z * (c A y_1 * y A y_1 z * (B (η A x)) (η A y_1)) = ∑ x ∈ range r, ∑ n ∈ range r, ∑ i, y A x i * y A n i * (c A x * c A n * (B (η A x)) (η A n))
      iterate 3 refine sum_congr rfl fun _ _ => ?_
      --> x✝⁴ : x✝⁵ ∈ range r;  x✝² : x✝³ ∈ range r;  x✝¹ : Fin M;  x✝ : x✝¹ ∈ univ
      --> ⊢ c A x✝⁵ * y A x✝⁵ x✝¹ * (c A x✝³ * y A x✝³ x✝¹ * (B (η A x✝⁵)) (η A x✝³)) = y A x✝⁵ x✝¹ * y A x✝³ x✝¹ * (c A x✝⁵ * c A x✝³ * (B (η A x✝⁵)) (η A x✝³))
      ring
    simp only [q, if_true, pairB, mul_sum (range r)]; rw [← sum_comm_cycle (u := (univ : Finset (Fin 6)))]; simp only [← sum_add_distrib]
    refine sum_congr rfl fun m hm => sum_congr rfl fun n hn => ?_
    --> m : ℕ;  hm : m ∈ range r;  n : ℕ;  hn : n ∈ range r  ⊢ (long)
    simp only [dot, hy A m hm, hy A n hn, LinearMap.sub_apply, LinearMap.sum_apply, JB_apply, LinearMap.compl₁₂_apply, LinearMap.flip_apply, mul_assoc, sub_mul, one_mul, ite_mul, zero_mul,
      ← mul_sum, sum_sub_distrib, sum_ite_eq', mem_univ, if_true]; ring
  have e3 : 0 ≤ ∑ A, ∑ B, (KK φ W A B * ip2 (τ A) (τ A) - KK φ W A B * ip2 (τ A) (τ B)) := sym_nonneg fun A B => by
    --> A B : Fin 6
    --> ⊢ 0 ≤ KK φ W A B * (ip2 (τ A)) (τ A) - KK φ W A B * (ip2 (τ A)) (τ B) + (KK φ W B A * (ip2 (τ B)) (τ B) - KK φ W B A * (ip2 (τ B)) (τ A))
    have a := quad_psd ip2 (pot2_comm _) (fun f => by rw [ip2_apply]; exact integral_nonneg fun _ => mul_self_nonneg _) (τ B) (τ A)
    --> a : 2 * (ip2 (τ A)) (τ B) ≤ (ip2 (τ B)) (τ B) + (ip2 (τ A)) (τ A)
    rw [show KK φ W B A = KK φ W A B from hc _ _, show ip2 (τ B) (τ A) = ip2 (τ A) (τ B) from pot2_comm _ _ _]
    --> ⊢ 0 ≤ … + (KK φ W A B * (ip2 (τ B)) (τ B) - KK φ W A B * (ip2 (τ A)) (τ B))
    linarith [mul_le_mul_of_nonneg_left a (show 0 ≤ KK φ W A B from hK B _ (φG A))]
  have e4 := sum_le_sum (s := univ) fun A _ => sum_le_sum (s := univ) fun B _ => e2 A B
  --> e4 : ∑ i, ∑ i_1, ((HB φ e h W c0) (χ i)) (χ i_1) ≤ ∑ i, ∑ i_1, (KK φ W i i_1 * (ip2 (τ i)) (τ i_1) + if i = i_1 then (EHF φ h W c0 - 2 * (h (φ i)) (φ i) - ∑ j, (4 * JJ φ W i j - 2 * KK φ W i j)) * (ip2 (τ i)) (τ i) + 2 * pairB h ip r (c i) (η i) + 4 * pairB (∑ i, JB W (φ i) (φ i) - JB W (φ i) (φ i)) ip r (c i) (η i) + (W (τ i)) (τ i) else 0)
  rw [e0]; simp only [map_add, LinearMap.add_apply]; rw [sy (∑ _, _) (Ph M), sumL]; simp only [map_sum, e1, HB00]
  --> ⊢ EHF φ h W c0 + ∑ x, (W ((tens (φ x)) (φ x))) (τ x) + (∑ x, (W ((tens (φ x)) (φ x))) (τ x) + ∑ x, ∑ x_1, ((HB φ e h W c0) (χ x)) (χ x_1)) ≤ …
  simp only [sum_add_distrib, sum_ite_eq, mem_univ, if_true, sum_sub_distrib, ← sum_mul, ← mul_sum, sub_mul, mul_assoc] at e3 e4 ⊢; linarith
end partC7

section partD1
open Numerics
def CI : D2 →ₗ[ℝ] ℝ where
  toFun F := ∫ z, F.1 z * (1 / ‖z.1 - z.2‖)
  map_add' F G := by rw [← integral_add (adm2_coul _ (d2dec F)) (adm2_coul _ (d2dec G))]; /-> ⊢ ∫ (z : Space × Space), ↑(F + G) z * (1 / ‖z.1 - z.2‖) = ∫ (a : Space × Space), ↑F a * (fun z => 1 / ‖z.1 - z.2‖) a + ↑G a * (fun z => 1 / ‖z.1 - z.2‖) a ∂volume -/ simp [add_mul]
  map_smul' c F := by simp [mul_assoc, integral_const_mul]
def CB : DD →ₗ[ℝ] DD →ₗ[ℝ] ℝ := tens.compr₂ CI
lemma CB_apply (f g : DD) : CB f g = ∫ z : Space × Space, f.1 z.1 * g.1 z.2 * (1 / ‖z.1 - z.2‖) := rfl
lemma CB_comm (f g) : CB f g = CB g f := by
  rw [CB_apply, CB_apply, Measure.volume_eq_prod, ← integral_prod_swap]; congr 1; ext z
  --> z : Space × Space
  --> ⊢ ↑f z.swap.1 * ↑g z.swap.2 * (1 / ‖z.swap.1 - z.swap.2‖) = ↑g z.1 * ↑f z.2 * (1 / ‖z.1 - z.2‖)
  rw [Prod.fst_swap, Prod.snd_swap, norm_sub_rev, mul_comm (f.1 _)]
lemma CB_dn {d e : ℕ → ℝ} (h : 0 < d 1) (k : 0 < e 1) : CB (dn d) (dn e) = coul d e := by simp only [CB_apply, dn_val h, dn_val k, (int2_coul h k).2]
def GS : Submodule ℝ DD := Submodule.span ℝ (Set.range fun d : {d : ℕ → ℝ // 0 < d 1} => dn d.1)
lemma dn_mem (d) : dn d ∈ GS := by
  by_cases h : 0 < d 1
  --> h : 0 < d 1
  · exact Submodule.subset_span ⟨⟨d, h⟩, rfl⟩
  --> h : ¬0 < d 1
  · simp [dn, ndD, h]
lemma sobG {ρ} (h : ρ ∈ GS) (u f : DD) : 2 * (kin u f + ip ρ f) ≤ kin f f + (kin u u + 2 * ip ρ u + CB ρ ρ / twopi) := by
  obtain ⟨c, rfl⟩ := Finsupp.mem_span_range_iff_exists_finsupp.1 h
  --> c : { d // 0 < d 1 } →₀ ℝ;  h : (c.sum fun i a => a • dn ↑i) ∈ GS
  --> ⊢ 2 * ((kin u) f + (ip (c.sum fun i a => a • dn ↑i)) f) ≤ (kin f) f + ((kin u) u + 2 * (ip (c.sum fun i a => a • dn ↑i)) u + (CB (c.sum fun i a => a • dn ↑i)) (c.sum fun i a => a • dn ↑i) / twopi)
  have := sobolev c.support c (·.1) (fun d _ => d.2) (f - u)
  --> this : 2 * (ip (∑ n ∈ c.support, c n • dn ↑n)) (f - u) ≤ (kin (f - u)) (f - u) + (∑ n ∈ c.support, c n * ∑ m ∈ c.support, c m * coul ↑n ↑m) / (2 * π)
  have e (d e : {d : ℕ → ℝ // 0 < d 1}) := CB_dn d.2 e.2
  --> e : ∀ (d e : { d // 0 < d 1 }), (CB (dn ↑d)) (dn ↑e) = coul ↑d ↑e
  simp only [map_sub, LinearMap.sub_apply, kin_comm f u] at this
  --> this : 2 * ((ip (∑ n ∈ c.support, c n • dn ↑n)) f - (ip (∑ n ∈ c.support, c n • dn ↑n)) u) ≤ (kin f) f - (kin u) f - ((kin u) f - (kin u) u) + …
  simp only [Finsupp.sum, bil_sum, e, twopi]; /-> ⊢ 2 * ((kin u) f + (ip (∑ x ∈ c.support, c x • dn ↑x)) f) ≤ (kin f) f + ((kin u) u + 2 * (ip (∑ x ∈ c.support, c x • dn ↑x)) u + (∑ x ∈ c.support, c x * ∑ x_1 ∈ c.support, c x_1 * coul ↑x ↑x_1) / (2 * π)) -/ linarith
lemma twopi_pos : 0 < twopi := two_pi_pos
def Near (x y n : ℝ) : Prop := |x - y| ≤ n
lemma Near.sum {ι} {S : Finset ι} {x y n : ι → ℝ} (h : ∀ i ∈ S, Near (x i) (y i) (n i)) : Near (∑ i ∈ S, x i) (∑ i ∈ S, y i) (∑ i ∈ S, n i) := by
  rw [Near, ← sum_sub_distrib]; exact (abs_sum_le_sum_abs _ _).trans (sum_le_sum h)
lemma Near.cmul {x y n} (h : Near x y n) (c : ℝ) : Near (c * x) (c * y) (|c| * n) := by rw [Near, ← mul_sub, abs_mul]; gcongr; exact h
lemma Near.le {x y n} (h : Near x y n) : y ≤ x + n := by linarith [(abs_le.1 h).1]
lemma Near.ge {x y n} (h : Near x y n) : x - n ≤ y := by linarith [(abs_le.1 h).2]
lemma near_lists {n m : ℕ} {d e : ℕ → ℕ → ℝ} (h : ∀ t < n, 0 < d t 1) (k : ∀ t < m, 0 < e t 1) :
    Near (∑ t ∈ range n, ∑ r ∈ range m, FC (d t) (e r)) (CB (∑ t ∈ range n, dn (d t)) (∑ t ∈ range m, dn (e t))) (1e-14 * ((∑ t ∈ range n, CN (d t)) * ∑ t ∈ range m, CN (e t))) := by
  rw [sumL, sum_mul_sum]; simp only [map_sum, mul_sum]
  --> ⊢ Near … (∑ x ∈ range n, ∑ x_1 ∈ range m, (CB (dn (d x))) (dn (e x_1))) (∑ x ∈ range n, ∑ i ∈ range m, 1e-14 * (CN (d x) * CN (e i)))
  exact Near.sum fun t a => Near.sum fun r b => by rw [CB_dn (h t (mem_range.1 a)) (k r (mem_range.1 b))]; /-> t : ℕ;  a : t ∈ range n;  r : ℕ;  b : r ∈ range m  ⊢ Near (FC (d t) (e r)) (coul (d t) (e r)) (1e-14 * (CN (d t) * CN (e r))) -/ exact FC_ok (h t (mem_range.1 a)) (k r (mem_range.1 b))
lemma sumc {V} [AddCommMonoid V] {n : ℕ} {f g : ℕ → V} (h : ∀ i < n, f i = g i) : ∑ i ∈ range n, f i = ∑ i ∈ range n, g i := sum_congr rfl fun i k => h i (mem_range.1 k)
lemma sum_lt {V} [AddCommMonoid V] {m n : ℕ} (h : m ≤ n) {f g : ℕ → V} (a : ∀ i < m, f i = g i) (b : ∀ i, ¬i < m → f i = 0) : ∑ i ∈ range n, f i = ∑ i ∈ range m, g i :=
  (sum_subset (range_mono h) fun i _ k => b i (mt mem_range.2 k)).symm.trans (sumc a)
lemma sum_assoc (n m : ℕ) (x y : ℕ → ℝ) (Z : ℕ → ℕ → ℝ) : ∑ a ∈ range m, (∑ k ∈ range n, x k * Z k a) * y a = ∑ k ∈ range n, x k * ∑ a ∈ range m, Z k a * y a := by
  simp only [sum_mul, mul_sum, mul_assoc]; exact sum_comm
def qf (n : ℕ) (M : ℕ → ℕ → ℝ) (y : ℕ → ℝ) : ℝ := ∑ i ∈ range n, ∑ j ∈ range n, y i * M i j * y j
section qfs
variable {n m : ℕ} {M N : ℕ → ℕ → ℝ} {y : ℕ → ℝ}
lemma psd_qf (h : psd n M) (y) : 0 ≤ qf n M y := h y
lemma qf_eq : qf n M y = ∑ i ∈ range n, y i * ∑ j ∈ range n, y j * M i j := by simp only [qf, mul_sum]; exact sumc fun _ _ => sumc fun _ _ => by ring
lemma qf_congr (h : ∀ i < n, ∀ j < n, M i j = N i j) : qf n M y = qf n N y := sumc fun i a => sumc fun j b => by rw [h i a j b]
lemma qf_arg {z : ℕ → ℝ} (h : ∀ i < n, y i = z i) : qf n M y = qf n M z := sumc fun i a => sumc fun j b => by rw [h i a, h j b]
lemma qf_add : qf n (fun i j => M i j + N i j) y = qf n M y + qf n N y := by simp only [qf, mul_add, add_mul, sum_add_distrib]
lemma qf_sub : qf n (fun i j => M i j - N i j) y = qf n M y - qf n N y := by simp only [qf, mul_sub, sub_mul, sum_sub_distrib]
lemma qf_neg : qf n (fun i j => -M i j) y = -qf n M y := by simp [qf]
lemma qf_mul {c} : qf n (fun i j => c * M i j) y = c * qf n M y := by simp only [qf, mul_sum]; exact sumc fun _ _ => sumc fun _ _ => by ring
lemma qf_div {c} : qf n (fun i j => M i j / c) y = qf n M y / c := by simp only [div_eq_inv_mul, qf_mul]
lemma qf_sum {M : ℕ → ℕ → ℕ → ℝ} : qf n (fun i j => ∑ r ∈ range m, M r i j) y = ∑ r ∈ range m, qf n (M r) y := by simp only [qf, mul_sum, sum_mul]; exact sum_comm_cycle
lemma qf_rank {v : ℕ → ℝ} : qf n (fun i j => v i * v j) y = (∑ i ∈ range n, v i * y i) ^ 2 := by rw [sq, sum_mul_sum]; exact sumc fun _ _ => sumc fun _ _ => by ring
lemma qf_diag {v : ℕ → ℝ} : qf n (fun i j => if i = j then v i else 0) y = ∑ i ∈ range n, v i * y i ^ 2 := sumc fun i h => by simp [h]; ring
lemma qf_lt (h : m ≤ n) : qf n (fun i j => if i < m ∧ j < m then M i j else 0) y = qf m M y :=
  sum_lt h (fun i a => sum_lt h (fun j b => by simp [a, b]) fun j b => by simp [b]) fun i a => by simp [a]
lemma qf_low : qf n (fun i j => if j < i then M i j + M j i else if i = j then M i j else 0) y = qf n M y := by
  have t : qf n (fun i j => if j < i then M j i else 0) y = qf n (fun i j => if i < j then M i j else 0) y := sum_comm.trans (sumc fun _ _ => sumc fun _ _ => by ring)
  refine add_right_cancel (b := qf n (fun i j => if j < i then M j i else 0) y) ?_
  --> ⊢ … + qf n (fun i j => if j < i then M j i else 0) y = qf n M y + qf n (fun i j => if j < i then M j i else 0) y
  nth_rw 1 [t]; rw [← qf_add, ← qf_add]; /-> ⊢ qf n (fun i j => (if j < i then M i j + M j i else if i = j then M i j else 0) + if i < j then M i j else 0) y = qf n (fun i j => M i j + if j < i then M j i else 0) y -/ exact qf_congr fun i _ j _ => by split_ifs <;> first | omega | ring
lemma qf_comp {Z : ℕ → ℕ → ℝ} : qf n (fun k l => ∑ a ∈ range m, Z k a * ∑ b ∈ range m, Z l b * M a b) y = qf m M fun a => ∑ k ∈ range n, y k * Z k a := by
  simp only [qf_eq, sum_assoc]; refine sumc fun k _ => congrArg _ ?_
  --> k : ℕ;  x✝ : k < n
  --> ⊢ ∑ j ∈ range n, y j * ∑ a ∈ range m, Z k a * ∑ b ∈ range m, Z j b * M a b = ∑ a ∈ range m, Z k a * ∑ k ∈ range n, y k * ∑ a_1 ∈ range m, Z k a_1 * M a a_1
  rw [sumc fun _ _ => mul_sum .., sum_comm]; /-> ⊢ ∑ y_1 ∈ range m, ∑ x ∈ range n, y x * (Z k y_1 * ∑ b ∈ range m, Z x b * M y_1 b) = … -/ exact sumc fun a _ => by rw [mul_sum (range n)]; /-> a : ℕ;  x✝ : a < m  ⊢ ∑ x ∈ range n, y x * (Z k a * ∑ b ∈ range m, Z x b * M a b) = ∑ i ∈ range n, Z k a * (y i * ∑ a_1 ∈ range m, Z i a_1 * M a a_1) -/ exact sumc fun _ _ => by ring
lemma qf_bil (B : DD →ₗ[ℝ] DD →ₗ[ℝ] ℝ) {f : ℕ → DD} (h : ∀ i < n, ∀ j < n, M i j = B (f i) (f j)) : qf n M y = B (∑ i ∈ range n, y i • f i) (∑ i ∈ range n, y i • f i) := by
  rw [qf_congr h, qf_eq, bil_sum]
lemma qf_near (B : DD →ₗ[ℝ] DD →ₗ[ℝ] ℝ) {f : ℕ → DD} {v : ℕ → ℝ} (h : ∀ i < n, ∀ j < n, Near (M i j) (B (f i) (f j)) (1e-14 * (v i * v j))) (y : ℕ → ℝ) :
    B (∑ i ∈ range n, y i • f i) (∑ i ∈ range n, y i • f i) ≤ qf n M y + 1e-14 * (∑ i ∈ range n, |y i| * v i) ^ 2 := by
  rw [qf_eq, bil_sum]
  --> ⊢ ∑ i ∈ range n, y i * ∑ j ∈ range n, y j * (B (f i)) (f j) ≤ ∑ i ∈ range n, y i * ∑ j ∈ range n, y j * M i j + …
  refine (Near.sum fun i a => (Near.sum fun j b => (h i (mem_range.1 a) j (mem_range.1 b)).cmul (y j)).cmul (y i)).le.trans_eq (congrArg _ ?_)
  --> ⊢ ∑ i ∈ range n, |y i| * ∑ i_1 ∈ range n, |y i_1| * (1e-14 * (v i * v i_1)) = …
  rw [sq, sum_mul_sum]; simp only [mul_sum]; /-> ⊢ ∑ x ∈ range n, ∑ i ∈ range n, |y x| * (|y i| * (1e-14 * (v x * v i))) = ∑ x ∈ range n, ∑ i ∈ range n, 1e-14 * (|y x| * v x * (|y i| * v i)) -/ exact sumc fun _ _ => sumc fun _ _ => by ring
lemma l1_le (n : ℕ) (y v : ℕ → ℝ) : 1e-14 * (∑ i ∈ range n, |y i| * v i) ^ 2 ≤ ∑ i ∈ range n, 1e-14 * n * v i ^ 2 * y i ^ 2 := by
  grw [sq_sum_le_card_mul_sum_sq]; simp only [card_range, mul_sum, mul_pow, sq_abs]; /-> ⊢ ∑ i ∈ range n, 1e-14 * (↑n * (y i ^ 2 * v i ^ 2)) ≤ ∑ i ∈ range n, 1e-14 * ↑n * v i ^ 2 * y i ^ 2 -/ exact le_of_eq (sumc fun _ _ => by ring)
end qfs

lemma ip_dg {d k : ℕ → ℝ} (h : 0 < d 1) (l : 0 < k 1) : ip (dn d) (gn k) = DM d k 0 := by simp only [ip_apply, dn_val h, gn_val l, int_den_gau h l.le]
lemma ip_gg {d k : ℕ → ℝ} (h : 0 < d 1) (l : 0 < k 1) : ip (gn d) (gn k) = DM (DS d) k 0 := ip_dg (DS_pos h) l
def DC (c : ℝ) (d : ℕ → ℝ) : ℕ → ℝ := dscale c (d 0) (d 1) (d 2) (d 3) (d 4)
lemma dn_DC (c d) : dn (DC c d) = c • dn d := mul_smul _ _ _
def phi (z i : ℕ) : DD := ∑ m ∈ range no, orb i z m • gn (op z m)
def Phi (z : ℕ) (i : Fin 6) : DD := phi z i
lemma phi_mem (z i) : phi z i ∈ GS := GS.sum_mem fun _ _ => GS.smul_mem _ (dn_mem _)
lemma phi_on (G : Facts2) {z} (hz : z < 2) {i j} (hi : i < 6) (hj : j < 6) : ip (phi z i) (phi z j) = if i = j then 1 else 0 := by
  suffices k : ∀ n ≤ 6, ∀ i < n, ∀ j < n, ip (phi z i) (phi z j) = if i = j then 1 else 0 from k 6 le_rfl i hi j hj
  intro n; induction n with
  --> ⊢ 0 ≤ 6 → ∀ i < 0, ∀ j < 0, (ip (phi z i)) (phi z j) = if i = j then 1 else 0
  | zero => simp
  | succ n ih =>
    --> n : ℕ;  ih : n ≤ 6 → ∀ i < n, ∀ j < n, (ip (phi z i)) (phi z j) = if i = j then 1 else 0
    --> ⊢ n + 1 ≤ 6 → ∀ i < n + 1, ∀ j < n + 1, (ip (phi z i)) (phi z j) = if i = j then 1 else 0
    intro hn; replace ih := ih (by omega)
    --> hn : n + 1 ≤ 6;  ih : ∀ i < n, ∀ j < n, (ip (phi z i)) (phi z j) = if i = j then 1 else 0
    obtain ⟨R, hR⟩ : ∃ R, R = ∑ m ∈ range no, oraw z n m • gn (op z m) := ⟨_, rfl⟩
    have a (c : ℕ → ℝ) : ∑ m ∈ range no, c m * rawS z n m = ip R (∑ m ∈ range no, c m • gn (op z m)) := by
      rw [lin_sum]; /-> ⊢ ∑ m ∈ range no, c m * rawS z n m = ∑ i ∈ range no, c i * (ip R) (gn (op z i)) -/ exact sumc fun m hm => by rw [hR, lin_sum']; /-> m : ℕ;  hm : m < no  ⊢ c m * rawS z n m = c m * ∑ i ∈ range no, oraw z n i * (ip (gn (op z i))) (gn (op z m)) -/ exact congrArg _ (sumc fun l hl => congrArg _ (ip_gg (G.1 z hz l hl) (G.1 z hz m hm)).symm)
    have p := G.2.1 z hz n hn
    --> p : 0 < ∑ n_1 ∈ range no, oraw z n n_1 * rawS z n n_1 - ∑ k ∈ range n, (∑ n_1 ∈ range no, orb k z n_1 * rawS z n n_1) ^ 2
    simp only [a, ← hR, ← phi.eq_1] at p
    --> p : 0 < (ip R) R - ∑ x ∈ range n, (ip R) (phi z x) ^ 2
    have e : phi z n = (√(ip R R - ∑ k ∈ range n, ip R (phi z k) ^ 2))⁻¹ • (R - ∑ k ∈ range n, ip R (phi z k) • phi z k) := by
      rw [phi, sumc fun m _ => by rw [orb]]; simp only [a, ← hR, ← phi.eq_1]
      --> ⊢ ∑ x ∈ range no, ((oraw z n x - ∑ x_1 ∈ range n, (ip R) (phi z x_1) * orb x_1 z x) / √((ip R) R - ∑ x ∈ range n, (ip R) (phi z x) ^ 2)) • gn (op z x) = (√((ip R) R - ∑ x ∈ range n, (ip R) (phi z x) ^ 2))⁻¹ • …
      simp only [div_eq_inv_mul, mul_smul, ← smul_sum, sub_smul, sum_sub_distrib, ← hR, sum_smul]; rw [sum_comm]; /-> ⊢ … • (R - ∑ y ∈ range n, ∑ x ∈ range no, (ip R) (phi z y) • orb y z x • gn (op z x)) = (√((ip R) R - ∑ x ∈ range n, (ip R) (phi z x) ^ 2))⁻¹ • … -/ simp only [← smul_sum, ← phi.eq_1]
    obtain ⟨g, hg⟩ : ∃ g, R - ∑ k ∈ range n, ip R (phi z k) • phi z k = g := ⟨_, rfl⟩
    have o (j : ℕ) (hj : j < n) : ip g (phi z j) = 0 := by
      rw [← hg, map_sub, LinearMap.sub_apply, lin_sum', sumc fun k hk => by rw [ih k hk j hj]]; /-> ⊢ ((ip R) (phi z j) - ∑ i ∈ range n, (ip R) (phi z i) * if i = j then 1 else 0) = 0 -/ simp [hj]
    have nn : ip g g = ip R R - ∑ k ∈ range n, ip R (phi z k) ^ 2 := by
      nth_rw 2 [← hg]; rw [map_sub, lin_sum, sumc fun k hk => by rw [o k hk], ip_comm g, ← hg]; /-> ⊢ (ip R) (R - ∑ k ∈ range n, (ip R) (phi z k) • phi z k) - ∑ i ∈ range n, (ip R) (phi z i) * 0 = … -/ simp [sq]
    rw [hg, ← nn] at e; rw [← nn] at p
    --> p : 0 < (ip g) g;  e : phi z n = (√((ip g) g))⁻¹ • g
    intro i hi j hj
    --> hi✝ : i✝ < 6;  hj✝ : j✝ < 6;  hi : i < n + 1;  hj : j < n + 1
    rcases Nat.lt_succ_iff_lt_or_eq.1 hi with hi | hi <;> rcases Nat.lt_succ_iff_lt_or_eq.1 hj with hj | hj
    --> hi : i < n;  hj : j < n
    · exact ih i hi j hj
    --> hi : i < n;  hj : j = n
    · rw [hj, ip_comm, e, smulL, o i hi]; /-> ⊢ (√((ip g) g))⁻¹ * 0 = if i = n then 1 else 0 -/ simp [hi.ne]
    --> hi : i = n;  hj : j < n
    · rw [hi, e, smulL, o j hj]; /-> ⊢ (√((ip g) g))⁻¹ * 0 = if n = j then 1 else 0 -/ simp [hj.ne']
    --> hi : i = n;  hj : j = n
    · rw [hi, hj, e, smulL, map_smul, smul_eq_mul, ← mul_assoc, ← mul_inv, mul_self_sqrt p.le]; /-> ⊢ ((ip g) g)⁻¹ * (ip g) g = if n = n then 1 else 0 -/ simp [p.ne']
lemma Phi_on (G : Facts2) {z} (hz : z < 2) : ON (Phi z) := fun i j => by simp only [Phi, phi_on G hz i.2 j.2, Fin.ext_iff]

def gq (m : ℕ) : DD := gn (prim m)
def yv (w : DD) (m : ℕ) : ℝ := ip (gq m) w
def AT (a : ℕ) : DD := ∑ t ∈ range (alen a), dn (aden a t)
lemma AT_mem (a) : AT a ∈ GS := GS.sum_mem fun _ _ => dn_mem _
lemma aden_eq {a t} (h : t < alen a) : aden a t = if a < nu then DM (DS (prim a)) (vlist 1 (6 + t)) else if a - nu < nu + nc then DS (prim (a - nu))
    else DC (orb (a - nu - (nu + nc)) 0 t) (DS (op 0 t)) := by
  funext k; rw [aden, if_pos h]; /-> k : ℕ  ⊢ (if a < nu then dmul (pden a 0) (pden a 1) (pden a 2) (pden a 3) (pden a 4) (vlist 1 (6 + t) 0) (vlist 1 (6 + t) 1) (vlist 1 (6 + t) 2) (vlist 1 (6 + t) 3) (vlist 1 (6 + t) 4) k else if a - nu < nu + nc then pden (a - nu) k else dscale (orb (a - nu - (nu + nc)) 0 t) (od 0 t 0) (od 0 t 1) (od 0 t 2) (od 0 t 3) (od 0 t 4) k) = (if a < nu then DM (DS (prim a)) (vlist 1 (6 + t)) else …) k -/ split_ifs <;> rfl
lemma vb_pos (F : Facts1) {t} (h : t < nvb) : 0 ≤ vlist 1 (6 + t) 1 := vlist_pos F (by omega) (by unfold nvb at h; show _ < klens 3 * 6; /-> h : t < klens 3 * 6 - 6  ⊢ 6 + t < klens 3 * 6 -/ omega)
lemma aden_pos (F : Facts1) (G : Facts2) (a) : ∀ t < alen a, 0 < aden a t 1 := fun t h => by
  --> ⊢ 0 < aden a t 1
  rw [aden_eq h]; unfold alen at h; split_ifs at h ⊢
  --> h✝ : a < nu;  h : t < nvb  ⊢ 0 < DM (DS (prim a)) (vlist 1 (6 + t)) 1
  exacts [DM_pos (DS_pos (prim_pos F (by omega))) (vb_pos F h), DS_pos (prim_pos F (by omega)), DS_pos (G.1 0 (by omega) t h)]
lemma AT_g {m} (h : m < nu + nc) : AT (nu + m) = gq m := by
  rw [AT, sumc fun t k => by rw [aden_eq k]]; /-> ⊢ ∑ i ∈ range (alen (nu + m)), dn (if nu + m < nu then DM (DS (prim (nu + m))) (vlist 1 (6 + i)) else if nu + m - nu < nu + nc then DS (prim (nu + m - nu)) else DC (orb (nu + m - nu - (nu + nc)) 0 i) (DS (op 0 i))) = gq m -/ simp [alen, h, gq, gn]
lemma AT_o (i) : AT (nu + (nu + nc + i)) = phi 0 i := by
  rw [AT, sumc fun t k => by rw [aden_eq k]]; /-> ⊢ ∑ i_1 ∈ range (alen (nu + (nu + nc + i))), dn (if nu + (nu + nc + i) < nu then DM (DS (prim (nu + (nu + nc + i)))) (vlist 1 (6 + i_1)) else if nu + (nu + nc + i) - nu < nu + nc then DS (prim (nu + (nu + nc + i) - nu)) else DC (orb (nu + (nu + nc + i) - nu - (nu + nc)) 0 i_1) (DS (op 0 i_1))) = phi 0 i -/ simp [alen, dn_DC, phi, gn]
lemma acm_near (F : Facts1) (G : Facts2) (a b) : Near (acm a b) (CB (AT a) (AT b)) (1e-14 * (anorm a * anorm b)) := by
  have dead {a t : ℕ} (h : t < alen a) (k : alive a t = 0) : CN (aden a t) ≤ 1e-15 := not_lt.1 fun l => one_ne_zero ((if_pos ⟨h, l⟩ : alive a t = 1).symm.trans k)
  have key {a b : ℕ} (h : b ≤ a) : Near (aclow a b) (CB (AT a) (AT b)) (1e-14 * (anorm a * anorm b)) := by
    have e : aclow a b = ∑ t ∈ range (alen a), ∑ r ∈ range (alen b), if alive a t = 0 then 0 else if alive b r = 0 then 0 else FC (aden a t) (aden b r) := by
      rw [aclow, if_pos h]; refine sumc fun t _ => ?_
      --> t : ℕ;  x✝ : t < alen a
      --> ⊢ (if alive a t = 0 then 0 else ascreen b (aden a t 0) (aden a t 1) (aden a t 2) (aden a t 3) (aden a t 4)) = …
      by_cases k : alive a t = 0
      --> k : alive a t = 0
      · simp only [if_pos k, sum_const_zero]
      --> k : ¬alive a t = 0
      · simp only [if_neg k]; /-> ⊢ … = ∑ x ∈ range (alen b), if alive b x = 0 then 0 else FC (aden a t) (aden b x) -/ rfl
    rw [e, AT, AT, sumL, anorm, anorm, sum_mul_sum]; simp only [map_sum, mul_sum, ← CN.eq_1]
    --> ⊢ Near (∑ t ∈ range (alen a), ∑ r ∈ range (alen b), if alive a t = 0 then 0 else if alive b r = 0 then 0 else FC (aden a t) (aden b r)) (∑ x ∈ range (alen a), ∑ x_1 ∈ range (alen b), (CB (dn (aden a x))) (dn (aden b x_1))) (∑ x ∈ range (alen a), ∑ i ∈ range (alen b), 1e-14 * ((CN (aden a x) + 0.1) * (CN (aden b i) + 0.1)))
    refine Near.sum fun t x => Near.sum fun r y => ?_
    --> t : ℕ;  x : t ∈ range (alen a);  r : ℕ;  y : r ∈ range (alen b)
    --> ⊢ Near (if alive a t = 0 then 0 else …) ((CB (dn (aden a t))) (dn (aden b r))) (1e-14 * ((CN (aden a t) + 0.1) * (CN (aden b r) + 0.1)))
    rw [mem_range] at x y
    --> x : t < alen a;  y : r < alen b
    have p := aden_pos F G a t x; have q := aden_pos F G b r y
    --> p : 0 < aden a t 1;  q : 0 < aden b r 1
    have p0 := CN_nonneg (aden a t); have q0 := CN_nonneg (aden b r)
    --> p0 : 0 ≤ CN (aden a t);  q0 : 0 ≤ CN (aden b r)
    rw [CB_dn p q, Near]; split_ifs with k l
    --> k : alive a t = 0
    --> ⊢ |0 - coul (aden a t) (aden b r)| ≤ 1e-14 * ((CN (aden a t) + 0.1) * (CN (aden b r) + 0.1))
    · rw [zero_sub, abs_neg]; /-> ⊢ |coul (aden a t) (aden b r)| ≤ 1e-14 * ((CN (aden a t) + 0.1) * (CN (aden b r) + 0.1)) -/ linarith [coul_le p q, mul_le_mul_of_nonneg_right (dead x k) q0, mul_nonneg p0 q0]
    --> k : ¬alive a t = 0;  l : alive b r = 0
    --> ⊢ |0 - coul (aden a t) (aden b r)| ≤ 1e-14 * ((CN (aden a t) + 0.1) * (CN (aden b r) + 0.1))
    · rw [zero_sub, abs_neg]; linarith [coul_le p q, mul_le_mul_of_nonneg_left (dead y l) p0, mul_nonneg p0 q0]
    --> k : ¬alive a t = 0;  l : ¬alive b r = 0
    --> ⊢ |FC (aden a t) (aden b r) - coul (aden a t) (aden b r)| ≤ 1e-14 * …
    · linarith [FC_ok p q]
  unfold acm; split_ifs with h
  --> h : b ≤ a  ⊢ Near (aclow a b) ((CB (AT a)) (AT b)) (1e-14 * (anorm a * anorm b))
  · exact key h
  --> h : ¬b ≤ a  ⊢ Near (aclow b a) ((CB (AT a)) (AT b)) (1e-14 * (anorm a * anorm b))
  · rw [CB_comm, mul_comm (anorm a)]; /-> ⊢ Near (aclow b a) ((CB (AT b)) (AT a)) (1e-14 * (anorm b * anorm a)) -/ exact key (by omega)
lemma aip_eq (F : Facts1) (G : Facts2) (a) {b} (h : b < nu) : aip a b = ip (AT a) (gq b) := by
  rw [aip, if_pos h, AT, sumL]; /-> ⊢ ∑ t ∈ range (alen a), dmul (aden a t 0) (aden a t 1) (aden a t 2) (aden a t 3) (aden a t 4) (prim b 0) (prim b 1) (prim b 2) (prim b 3) (prim b 4) 0 = ∑ i ∈ range (alen a), (ip (dn (aden a i))) (gq b) -/ exact sumc fun t k => (ip_dg (aden_pos F G a t k) (prim_pos F (by omega))).symm
def Tt (w : DD) : ℝ := kin w w - qf nf txm (yv w)
lemma vertex (F : Facts1) (G : Facts2) {j} (hj : j < 2) {f} (hf : Perp (Phi 0) f) :
    qf nf (vertM j) (yv f) + vert j 0 * ip f f + vert j 1 * Tt f ≤ (1 - hmax 0) * kin f f + VI (VG 0) f := by
  obtain ⟨-, -, ⟨-, hfu, k3, -⟩, v0, d0, z0, -, hp, -⟩ := id G
  --> hfu : nf ≤ nu;  k3 : 0 < klens 3;  v0 : ∀ t < 6, vlist 1 t 1 = 0;  d0 : ∀ j < 2, 0 < vdelta j
  --> z0 : (∀ j < 2, ∀ k < nc, ∀ a < nu, vertZ j (nu + k) a = 0) ∧ ∀ j < 2, ∀ l < nu + nc, ∀ n < nc, nu + n = l ∨ vertZ j l (nu + (nu + n)) = 0
  --> hp : ∀ j < 2, psd (nu + nc) fun k l => (vzqz j k l - 2 * (vertZ j l (nu + k) + (if k < nu then vrho j else 0) * vertZ j l k) - if k = l then if k < nu then 0 else vert j 2 * (pweight (k - nu) * (prim k 1 / pden k 0)) else 0) - if k < nf ∧ l < nf then vertM j k l - vert j 1 * txm k l else 0
  replace d0 := d0 j hj
  --> d0 : 0 < vdelta j
  have tV : Tmp fun x => ∑ t ∈ range nvb, gau (vlist 1 (6 + t)) x := Tmp.sum _ fun t h => gau_tmp (vb_pos F (mem_range.1 h))
  have eV (f : DD) : VI (VG 1) f = (vert j 0 - vrho j) * ip f f + pot tV.adm f f := by
    refine ((((has_pot (Tmp.const 1).adm f f).cmul _).add (has_pot tV.adm f f)).congr (fun x => ?_) rfl).2
    --> x : Space
    --> ⊢ ↑f x * ↑f x * VG 1 x = (vert j 0 - vrho j) * (↑f x * ↑f x * 1) + ↑f x * ↑f x * ∑ t ∈ range nvb, gau (vlist 1 (6 + t)) x
    rw [VG, show klens (1 + 2) * 6 = 6 + nvb by unfold nvb; show klens 3 * 6 = _; omega, sum_range_add, sumc (g := (vlist 1 · 0)) fun t h => by simp [gau, v0 t h], vrho]; /-> ⊢ ↑f x * ↑f x * (∑ i ∈ range 6, vlist 1 i 0 + ∑ x_1 ∈ range nvb, gau (vlist 1 (6 + x_1)) x) = (vert j 0 - (vert j 0 - ∑ t ∈ range 6, vlist 1 t 0)) * (↑f x * ↑f x * 1) + … -/ ring
  have aV {a : ℕ} (h : a < nu) (g : DD) : ip (AT a) g = pot tV.adm (gq a) g := by
    have p := prim_pos F (m := a) (by omega)
    --> p : 0 < prim a 1
    rw [ip_apply, pot_apply]; congr 1; ext x
    --> x : Space  ⊢ ↑(AT a) x * ↑g x = ↑(gq a) x * ↑g x * ∑ t ∈ range nvb, gau (vlist 1 (6 + t)) x
    rw [AT, sumc fun t k => by rw [aden_eq k]]; simp only [alen, if_pos h, Submodule.coe_sum, Finset.sum_apply, sum_mul, mul_sum]
    --> ⊢ ∑ i ∈ range nvb, ↑(dn (DM (DS (prim a)) (vlist 1 (6 + i)))) x * ↑g x = ∑ i ∈ range nvb, ↑(gq a) x * ↑g x * gau (vlist 1 (6 + i)) x
    exact sumc fun t k => by rw [dn_val (DM_pos (DS_pos p) (vb_pos F k)), den_mul (DS_pos p) (vb_pos F k), den_DS p, gq, gn_val p]; /-> t : ℕ;  k : t < nvb  ⊢ gau (prim a) x * gau (vlist 1 (6 + t)) x * ↑g x = gau (prim a) x * ↑g x * gau (vlist 1 (6 + t)) x -/ ring
  obtain ⟨u, hu⟩ : ∃ u, u = ∑ a ∈ range nu, (∑ k ∈ range nu, yv f k * vertZ j k a) • gq a := ⟨_, rfl⟩
  obtain ⟨w, hw⟩ : ∃ w : ℕ → ℝ, ∀ k, w k = if k < nu then yv f k else yv (f - u) k := ⟨_, fun _ => rfl⟩
  obtain ⟨z, hz⟩ : ∃ z : ℕ → ℝ, ∀ a, ∑ k ∈ range (nu + nc), w k * vertZ j k a = z a := ⟨_, fun _ => rfl⟩
  replace hu : ∑ a ∈ range nu, z a • gq a = u := by
    refine Eq.trans (sumc fun a ha => ?_) hu.symm
    --> a : ℕ;  ha : a < nu  ⊢ z a • gq a = (∑ k ∈ range nu, yv f k * vertZ j k a) • gq a
    rw [← hz, sum_range_add, sum_eq_zero (s := range nc) fun k h => by rw [z0.1 j hj k (mem_range.1 h) a ha, mul_zero], add_zero, sumc fun k h => by rw [hw, if_pos h]]
  have P := psd_qf (hp j hj) w
  --> P : 0 ≤ qf (nu + nc) (fun k l => (vzqz j k l - 2 * (vertZ j l (nu + k) + (if k < nu then vrho j else 0) * vertZ j l k) - if k = l then if k < nu then 0 else vert j 2 * (pweight (k - nu) * (prim k 1 / pden k 0)) else 0) - if k < nf ∧ l < nf then vertM j k l - vert j 1 * txm k l else 0) w
  have zs {l : ℕ} (hl : l < nu + nc) (g : ℕ → ℝ) : ∑ b ∈ range nz, vertZ j l b * g b = ∑ b ∈ range (if l < nu then nu else 0), vertZ j l b * g b + ∑ b ∈ range nu, vertZ j l (nu + b) * g (nu + b)
      + (if l < nu then 0 else vertZ j l (nu + l) * g (nu + l)) + ∑ b ∈ range 6, vertZ j l (nu + (nu + nc + b)) * g (nu + (nu + nc + b)) := by
    rw [nz, sum_range_add, sum_range_add, sum_range_add, ← add_assoc, ← add_assoc]
    --> ⊢ ∑ x ∈ range nu, vertZ j l x * g x + ∑ x ∈ range nu, vertZ j l (nu + x) * g (nu + x) + ∑ x ∈ range nc, vertZ j l (nu + (nu + x)) * g (nu + (nu + x)) + ∑ x ∈ range 6, vertZ j l (nu + (nu + nc + x)) * g (nu + (nu + nc + x)) = …
    refine congrArg (· + _) (congrArg₂ _ (congrArg (· + _) ?_) ?_) <;> split_ifs with h
    --> h : l < nu  ⊢ ∑ x ∈ range nu, vertZ j l x * g x = ∑ x ∈ range nu, vertZ j l x * g x
    · rfl
    --> h : ¬l < nu  ⊢ ∑ x ∈ range nu, vertZ j l x * g x = ∑ x ∈ range 0, vertZ j l x * g x
    · obtain ⟨k, rfl⟩ := Nat.exists_eq_add_of_le (not_lt.1 h)
      --> k : ℕ;  hl : nu + k < nu + nc;  h : ¬nu + k < nu
      --> ⊢ ∑ x ∈ range nu, vertZ j (nu + k) x * g x = ∑ x ∈ range 0, vertZ j (nu + k) x * g x
      exact sum_eq_zero fun b hb => by rw [z0.1 j hj k (by omega) b (mem_range.1 hb), zero_mul]
    --> h : l < nu  ⊢ ∑ x ∈ range nc, vertZ j l (nu + (nu + x)) * g (nu + (nu + x)) = 0
    · exact sum_eq_zero fun n hn => by rw [(z0.2 j hj l hl n (mem_range.1 hn)).resolve_left (by omega), zero_mul]
    --> h : ¬l < nu
    --> ⊢ ∑ x ∈ range nc, vertZ j l (nu + (nu + x)) * g (nu + (nu + x)) = vertZ j l (nu + l) * g (nu + l)
    · obtain ⟨k, rfl⟩ := Nat.exists_eq_add_of_le (not_lt.1 h)
      --> k : ℕ;  hl : nu + k < nu + nc;  h : ¬nu + k < nu
      --> ⊢ ∑ x ∈ range nc, vertZ j (nu + k) (nu + (nu + x)) * g (nu + (nu + x)) = vertZ j (nu + k) (nu + (nu + k)) * g (nu + (nu + k))
      exact sum_eq_single_of_mem k (mem_range.2 (by omega)) fun n hn e => by rw [(z0.2 j hj _ hl n (mem_range.1 hn)).resolve_left (by omega), zero_mul]
  have q1 {k l : ℕ} (hk : k < nu + nc) (hl : l < nu + nc) : vzqz j k l = ∑ a ∈ range nz, vertZ j k a * ∑ b ∈ range nz, vertZ j l b * vqt j a b := by
    refine (zs hk (vqz j l)).symm.trans (sumc fun a _ => congrArg _ ?_)
    --> a : ℕ;  x✝ : a < nz  ⊢ vqz j l a = ∑ b ∈ range nz, vertZ j l b * vqt j a b
    rw [zs hl (vqt j a)]
    --> ⊢ vqz j l a = (∑ b ∈ range (if l < nu then nu else 0), vertZ j l b * vqt j a b + ∑ b ∈ range nu, vertZ j l (nu + b) * vqt j a (nu + b) + if l < nu then 0 else vertZ j l (nu + l) * vqt j a (nu + l)) + ∑ b ∈ range 6, vertZ j l (nu + (nu + nc + b)) * vqt j a (nu + (nu + nc + b))
    refine congrArg (· + _) (congrArg (· + _) (congrArg₂ _ ?_ ?_)) <;> refine sum_subset (range_mono (by split_ifs <;> omega)) fun b x y => ?_ <;> rw [mem_range] at x y
    --> b : ℕ;  x : b < if l < nu then nu else 0;  y : ¬b < if l < nu ∧ a < nu then nu else 0
    --> ⊢ vertZ j l b * vqt j a b = 0
    · have : b < a := by split_ifs at x y <;> omega
      rw [vqt, if_neg (by omega), if_neg (by omega), mul_zero]
    --> b : ℕ;  x : b < nu;  y : ¬b < if a < nu + nu then nu else 0
    --> ⊢ vertZ j l (nu + b) * vqt j a (nu + b) = 0
    · have : nu + b < a := by split_ifs at y <;> omega
      rw [vqt, if_neg (by omega), if_neg (by omega), mul_zero]
  have q0 : qf nz (vqt j) z = qf nz (vq j) z := Eq.trans (b := qf nz (fun a b => vqt j b a) z) (sum_comm.trans (sumc fun _ _ => sumc fun _ _ => by ring)) qf_low
  rw [qf_sub, qf_sub, qf_sub, qf_lt (by omega), qf_diag, qf_mul, qf_congr fun k a l b => q1 a b, qf_comp,
    qf_arg (n := nf) (z := yv f) fun k h => by rw [hw, if_pos (by omega)], qf_sub (n := nf), qf_mul, funext hz, q0] at P
  --> P : 0 ≤ qf nz (vq j) z - 2 * qf (nu + nc) (fun k l => vertZ j l (nu + k) + …) w - ∑ i ∈ range (nu + nc), (if i < nu then 0 else vert j 2 * (pweight (i - nu) * (prim i 1 / pden i 0))) * w i ^ 2 - (qf nf (vertM j) (yv f) - vert j 1 * qf nf txm (yv f))
  obtain ⟨R, hR⟩ : ∃ R, ∑ a ∈ range nz, z a • AT a = R := ⟨_, rfl⟩
  obtain ⟨X, hX⟩ : ∃ X, ∑ a ∈ range nu, z (nu + a) • gq a = X := ⟨_, rfl⟩
  obtain ⟨C, hC⟩ : ∃ C, ∑ a ∈ range nc, z (nu + (nu + a)) • gq (nu + a) = C := ⟨_, rfl⟩
  obtain ⟨O, hO⟩ : ∃ O, ∑ a ∈ range 6, z (nu + (nu + nc + a)) • phi 0 a = O := ⟨_, rfl⟩
  have Of : ip O f = 0 := by rw [← hO, lin_sum']; /-> ⊢ ∑ i ∈ range 6, z (nu + (nu + nc + i)) * (ip (phi 0 i)) f = 0 -/ exact sum_eq_zero fun i h => mul_eq_zero_of_right _ (hf ⟨i, mem_range.1 h⟩)
  have sp (c : ℕ → ℝ) (g : DD) : ∑ a ∈ range nz, c (if a < nu then 1 else if nu ≤ a - nu ∧ a - nu < nu + nc then 0 else 2) * (z a * ip (AT a) g) =
      c 1 * pot tV.adm u g + (c 2 * ip X g + c 0 * ip C g + c 2 * ip O g) := by
    rw [nz, sum_range_add, sum_range_add, sum_range_add, ← hu, ← hX, ← hC, ← hO]; simp only [lin_sum', mul_sum]
    refine congrArg₂ _ (sumc fun a h => ?_) (congrArg₂ _ (congrArg₂ _ (sumc fun a h => ?_) (sumc fun a h => ?_)) (sumc fun a h => ?_))
    --> a : ℕ;  h : a < nu  ⊢ … = c 1 * (z a * ((pot ⋯) (gq a)) g)
    · rw [if_pos h, aV h]
    --> a : ℕ;  h : a < nu
    --> ⊢ c (if nu + a < nu then 1 else if nu ≤ nu + a - nu ∧ nu + a - nu < nu + nc then 0 else 2) * (z (nu + a) * (ip (AT (nu + a))) g) = c 2 * (z (nu + a) * (ip (gq a)) g)
    · rw [if_neg (by omega), if_neg (by omega), AT_g (by omega)]
    --> a : ℕ;  h : a < nc
    --> ⊢ c (if nu + (nu + a) < nu then 1 else if nu ≤ nu + (nu + a) - nu ∧ nu + (nu + a) - nu < nu + nc then 0 else 2) * (z (nu + (nu + a)) * (ip (AT (nu + (nu + a)))) g) = c 0 * (z (nu + (nu + a)) * (ip (gq (nu + a))) g)
    · rw [if_neg (by omega), if_pos (by omega), AT_g (by omega)]
    --> a : ℕ;  h : a < 6
    --> ⊢ c (if nu + (nu + nc + a) < nu then 1 else if nu ≤ nu + (nu + nc + a) - nu ∧ nu + (nu + nc + a) - nu < nu + nc then 0 else 2) * (z (nu + (nu + nc + a)) * (ip (AT (nu + (nu + nc + a)))) g) = c 2 * (z (nu + (nu + nc + a)) * (ip (phi 0 a)) g)
    · rw [if_neg (by omega), if_neg (by omega), AT_o]
  have eR (g : DD) := sp (fun _ => 1) g
  --> eR : ∀ (g : ↥DD), ∑ a ∈ range nz, 1 * (z a * (ip (AT a)) g) = 1 * ((pot ⋯) u) g + (1 * (ip X) g + 1 * (ip C) g + 1 * (ip O) g)
  simp only [one_mul, ← lin_sum', hR] at eR
  --> eR : ∀ (g : ↥DD), (ip R) g = ((pot ⋯) u) g + ((ip X) g + (ip C) g + (ip O) g)
  have q2 : qf nz (vq j) z ≤ (valpha j - valpha j ^ 2 / vdelta j) * kin u u + vrho j * ip u u + (pot tV.adm u u + 2 * ip X u + 2 * ip O u - 2 * valpha j / vdelta j * ip R u) - CB R R / (twopi * vdelta j) := by
    unfold vq; rw [qf_sub, qf_add, qf_lt (by unfold nz; omega), qf_add, qf_mul, qf_mul, qf_div, qf_add, qf_diag]
    refine sub_le_sub (le_of_eq (congrArg₂ _ (congrArg₂ _ (congrArg _ ?_) (congrArg _ ?_)) ?_)) (div_le_div_of_nonneg_right ?_ (mul_pos twopi_pos d0).le)
    --> ⊢ qf nu (fun a b => dkin (pden a 0) (pden a 1) (pden a 2) (pden a 3) (pden a 4) (pden b 0) (pden b 1) (pden b 2) (pden b 3) (pden b 4)) z = (kin u) u
    · rw [← hu]; /-> ⊢ … = (kin (∑ a ∈ range nu, z a • gq a)) (∑ a ∈ range nu, z a • gq a) -/ exact qf_bil kin fun a h b k => (kin_dn (DS_pos (prim_pos F (m := a) (by omega))) (DS_pos (prim_pos F (m := b) (by omega)))).symm
    --> ⊢ qf nu (fun a => aip (nu + a)) z = (ip u) u
    · rw [← hu]; /-> ⊢ qf nu (fun a => aip (nu + a)) z = (ip (∑ a ∈ range nu, z a • gq a)) (∑ a ∈ range nu, z a • gq a) -/ exact qf_bil ip fun a h b k => by rw [aip_eq F G _ k, AT_g (by omega)]
    --> ⊢ qf nz (fun a b => (↑(if a < nu then 1 else if nu ≤ a - nu ∧ a - nu < nu + nc then 0 else 2) - 2 * valpha j / vdelta j) * aip a b) z = … - 2 * valpha j / vdelta j * (ip R) u
    · refine Eq.trans (sumc fun a _ => ?_) ((sp (fun n => n - 2 * valpha j / vdelta j) u).trans (by rw [eR]; push_cast; /-> ⊢ (1 - 2 * valpha j / vdelta j) * ((pot ⋯) u) u + ((2 - 2 * valpha j / vdelta j) * (ip X) u + (0 - 2 * valpha j / vdelta j) * (ip C) u + (2 - 2 * valpha j / vdelta j) * (ip O) u) = … - 2 * valpha j / vdelta j * (((pot ⋯) u) u + ((ip X) u + (ip C) u + (ip O) u)) -/ ring))
      --> a : ℕ;  x✝ : a < nz
      --> ⊢ ∑ j_1 ∈ range nz, z a * … a j_1 * z j_1 = (↑(if a < nu then 1 else if nu ≤ a - nu ∧ a - nu < nu + nc then 0 else 2) - 2 * valpha j / vdelta j) * (z a * (ip (AT a)) u)
      rw [← hu, lin_sum, mul_sum, mul_sum]; /-> ⊢ … = ∑ i ∈ range nu, … * (z a * (z i * (ip (AT a)) (gq i))) -/ exact sum_lt (by unfold nz; omega) (fun b h => by dsimp only; rw [aip_eq F G _ h]; ring) fun b h => by simp [aip, h]
    --> ⊢ (CB R) R ≤ qf nz acm z + ∑ i ∈ range nz, 1e-14 * ↑nz * anorm i ^ 2 * z i ^ 2
    · rw [← hR]; /-> ⊢ (CB (∑ a ∈ range nz, z a • AT a)) (∑ a ∈ range nz, z a • AT a) ≤ … -/ exact (qf_near CB (fun a _ b _ => acm_near F G a b) z).trans (add_le_add le_rfl (l1_le ..))
  have q3 : qf (nu + nc) (fun k l => vertZ j l (nu + k) + (if k < nu then vrho j else 0) * vertZ j l k) w = ip X f + vrho j * ip u f + ip C (f - u) := by
    simp only [qf_eq, mul_add (w _) (vertZ _ _ _), sum_add_distrib, mul_left_comm (w _) (ite _ _ _), ← mul_sum, hz]
    --> ⊢ ∑ x ∈ range (nu + nc), w x * (z (nu + x) + (if x < nu then vrho j else 0) * z x) = …
    rw [sum_range_add, ← hX, ← hC, lin_sum', lin_sum']; congr 1
    --> ⊢ ∑ x ∈ range nu, … = ∑ i ∈ range nu, z (nu + i) * (ip (gq i)) f + vrho j * (ip u) f
    · rw [← hu, lin_sum', mul_sum, ← sum_add_distrib]; /-> ⊢ … = ∑ x ∈ range nu, (z (nu + x) * (ip (gq x)) f + vrho j * (z x * (ip (gq x)) f)) -/ exact sumc fun k h => by simp only [hw, if_pos h, yv]; /-> k : ℕ;  h : k < nu  ⊢ (ip (gq k)) f * (z (nu + k) + vrho j * z k) = z (nu + k) * (ip (gq k)) f + vrho j * (z k * (ip (gq k)) f) -/ ring
    --> ⊢ ∑ x ∈ range nc, w (nu + x) * (z (nu + (nu + x)) + (if nu + x < nu then vrho j else 0) * z (nu + x)) = ∑ i ∈ range nc, z (nu + (nu + i)) * (ip (gq (nu + i))) (f - u)
    · exact sumc fun k _ => by simp only [hw, if_neg (by omega : ¬nu + k < nu), yv]; /-> k : ℕ;  x✝ : k < nc  ⊢ (ip (gq (nu + k))) (f - u) * (z (nu + (nu + k)) + 0 * z (nu + k)) = z (nu + (nu + k)) * (ip (gq (nu + k))) (f - u) -/ ring
  have q4 : ∑ k ∈ range (nu + nc), (if k < nu then 0 else vert j 2 * (pweight (k - nu) * (prim k 1 / pden k 0))) * w k ^ 2 =
      vert j 2 * ∑ n ∈ range nc, pweight n * (prim (nu + n) 1 / DS (prim (nu + n)) 0 * ip (gn (prim (nu + n))) (f - u) ^ 2) := by
    rw [sum_range_add, sum_eq_zero fun k h => by rw [if_pos (mem_range.1 h), zero_mul], zero_add, mul_sum]
    --> ⊢ ∑ x ∈ range nc, (if nu + x < nu then 0 else vert j 2 * (pweight (nu + x - nu) * (prim (nu + x) 1 / pden (nu + x) 0))) * w (nu + x) ^ 2 = ∑ i ∈ range nc, vert j 2 * (pweight i * (prim (nu + i) 1 / DS (prim (nu + i)) 0 * (ip (gn (prim (nu + i)))) (f - u) ^ 2))
    exact sumc fun k _ => by simp only [hw, if_neg (by omega : ¬nu + k < nu), Nat.add_sub_cancel_left, mul_assoc]; /-> k : ℕ;  x✝ : k < nc  ⊢ vert j 2 * (pweight k * (prim (nu + k) 1 / pden (nu + k) 0 * yv (f - u) (nu + k) ^ 2)) = vert j 2 * (pweight k * (prim (nu + k) 1 / DS (prim (nu + k)) 0 * (ip (gn (prim (nu + k)))) (f - u) ^ 2)) -/ rfl
  rw [q3, q4] at P
  --> P : 0 ≤ qf nz (vq j) z - 2 * ((ip X) f + vrho j * (ip u) f + (ip C) (f - u)) - vert j 2 * ∑ n ∈ range nc, pweight n * (prim (nu + n) 1 / DS (prim (nu + n)) 0 * (ip (gn (prim (nu + n)))) (f - u) ^ 2) - …
  have c := crude F hj (f - u)
  --> c : vert j 0 * (ip (f - u)) (f - u) ≤ vert j 2 * (kin (f - u)) (f - u) + VI (VG 1) (f - u) + vert j 2 * ∑ n ∈ range nc, pweight n * (prim (nu + n) 1 / DS (prim (nu + n)) 0 * (ip (gn (prim (nu + n)))) (f - u) ^ 2)
  generalize ∑ n ∈ range nc, pweight n * _ = K at c P
  --> K : ℝ
  --> c : vert j 0 * (ip (f - u)) (f - u) ≤ vert j 2 * (kin (f - u)) (f - u) + VI (VG 1) (f - u) + vert j 2 * K
  --> P : 0 ≤ … - vert j 2 * K - …
  have s : -2 * (valpha j * kin u (f - u) + ip R (f - u)) ≤ vdelta j * kin (f - u) (f - u) + (valpha j ^ 2 / vdelta j * kin u u + 2 * valpha j / vdelta j * ip R u + CB R R / (twopi * vdelta j)) := by
    generalize f - u = v
    --> v : ↥DD  ⊢ -2 * (valpha j * (kin u) v + (ip R) v) ≤ vdelta j * (kin v) v + …
    have := mul_le_mul_of_nonneg_left (sobG (GS.smul_mem (-1 / vdelta j) (hR ▸ GS.sum_mem fun a _ => GS.smul_mem _ (AT_mem a) : R ∈ GS)) ((-valpha j / vdelta j) • u) v) d0.le
    --> this : vdelta j * (2 * ((kin ((-valpha j / vdelta j) • u)) v + (ip ((-1 / vdelta j) • R)) v)) ≤ vdelta j * ((kin v) v + ((kin ((-valpha j / vdelta j) • u)) ((-valpha j / vdelta j) • u) + 2 * (ip ((-1 / vdelta j) • R)) ((-valpha j / vdelta j) • u) + (CB ((-1 / vdelta j) • R)) ((-1 / vdelta j) • R) / twopi))
    simp only [map_smul, LinearMap.smul_apply, smul_eq_mul] at this
    --> this : vdelta j * (2 * (-valpha j / vdelta j * (kin u) v + -1 / vdelta j * (ip R) v)) ≤ vdelta j * ((kin v) v + (-valpha j / vdelta j * (-valpha j / vdelta j * (kin u) u) + 2 * (-valpha j / vdelta j * (-1 / vdelta j * (ip R) u)) + -1 / vdelta j * (-1 / vdelta j * (CB R) R) / twopi))
    have t := twopi_pos
    --> t : 0 < twopi
    refine le_trans (le_of_eq ?_) (this.trans_eq ?_) <;> field_simp <;> ring
  rw [eR (f - u), show vdelta j * kin (f - u) (f - u) = (valpha j - vert j 2) * kin (f - u) (f - u) from rfl] at s
  --> s : -2 * (valpha j * (kin u) (f - u) + (((pot ⋯) u) (f - u) + ((ip X) (f - u) + (ip C) (f - u) + (ip O) (f - u)))) ≤ (valpha j - vert j 2) * (kin (f - u)) (f - u) + …
  have l : VI (VG 1) f ≤ HY 1 f + VI (VG 0) f := levelS F two_pos f
  have h1 := HY_le F one_lt_two f
  --> h1 : HY 1 f ≤ hmax 1 * (kin f) f
  have ea : valpha j * kin f f = (1 - hmax 0 - hmax 1 - vert j 1) * kin f f := rfl
  rw [eV] at l c
  --> c : vert j 0 * (ip (f - u)) (f - u) ≤ vert j 2 * (kin (f - u)) (f - u) + ((vert j 0 - vrho j) * (ip (f - u)) (f - u) + ((pot ⋯) (f - u)) (f - u)) + vert j 2 * K
  --> l : (vert j 0 - vrho j) * (ip f) f + ((pot ⋯) f) f ≤ HY 1 f + VI (VG 0) f
  simp only [map_sub, LinearMap.sub_apply, kin_comm f u, ip_comm f u, pot_comm tV.adm f u] at s c P
  --> s : -2 * (valpha j * ((kin u) f - (kin u) u) + (((pot ⋯) u) f - ((pot ⋯) u) u + ((ip X) f - (ip X) u + ((ip C) f - (ip C) u) + ((ip O) f - (ip O) u)))) ≤ (valpha j - vert j 2) * ((kin f) f - (kin u) f - ((kin u) f - (kin u) u)) + …
  --> c : vert j 0 * ((ip f) f - (ip u) f - ((ip u) f - (ip u) u)) ≤ vert j 2 * ((kin f) f - (kin u) f - ((kin u) f - (kin u) u)) + ((vert j 0 - vrho j) * ((ip f) f - (ip u) f - ((ip u) f - (ip u) u)) + (((pot ⋯) f) f - ((pot ⋯) u) f - (((pot ⋯) u) f - ((pot ⋯) u) u))) + vert j 2 * K
  --> P : 0 ≤ qf nz (vq j) z - 2 * ((ip X) f + vrho j * (ip u) f + ((ip C) f - (ip C) u)) - vert j 2 * K - …
  rw [Tt]; /-> ⊢ … + vert j 1 * ((kin f) f - qf nf txm (yv f)) ≤ … -/ linarith

def xv (w : DD) (a : ℕ) : ℝ := ∑ m ∈ range nf, chi a m * yv w m
lemma tail_ok (F : Facts1) (G : Facts2) {n : ℕ} {d : ℕ → ℕ → ℝ} (hd : ∀ t < n, 0 < d t 1) (u : DD) {b : ℕ → ℝ}
    (hb : ∀ l, b l = (∑ a ∈ range (nf + 6), chi l a * ∑ t ∈ range n, ∑ r ∈ range (alen (xat a)), FC (d t) (aden (xat a) r)) / twopi + ∑ a ∈ range (nf + 6), chi l a * ip (AT (xat a)) u) :
    FnD (Phi 0) (fun w => kin u w + ip (∑ t ∈ range n, dn (d t)) w - ∑ l ∈ range (nf + 6), b l * xv w l) Tt
      ((∑ t ∈ range n, ∑ r ∈ range n, FC (d t) (d r) + 2 * 1e-14 * (∑ t ∈ range n, CN (d t)) ^ 2) / twopi + kin u u + 2 * ip (∑ t ∈ range n, dn (d t)) u - ∑ l ∈ range (nf + 6), b l ^ 2) := by
  obtain ⟨-, -, ⟨-, hfu, -⟩, -, -, -, hp, -⟩ := id G
  --> hfu : nf ≤ nu
  --> hp : psd (nf + 6) fun k l => (if k = l then twopi else 0) - ∑ a ∈ range (nf + 6), chi k a * xcx l a
  intro w hw a
  --> w : ↥DD;  hw : Perp (Phi 0) w;  a : ℝ  ⊢ 2 * a * … w ≤ Tt w + … * a ^ 2
  have n1 := mul_le_mul_of_nonneg_left (near_lists hd hd).le (sq_nonneg a)
  --> n1 : a ^ 2 * (CB (∑ t ∈ range n, dn (d t))) (∑ t ∈ range n, dn (d t)) ≤ a ^ 2 * (∑ t ∈ range n, ∑ r ∈ range n, FC (d t) (d r) + 1e-14 * ((∑ t ∈ range n, CN (d t)) * ∑ t ∈ range n, CN (d t)))
  obtain ⟨c, hc⟩ : ∃ c : ℕ → ℝ, ∀ l, c l = xv w l - a * b l := ⟨_, fun _ => rfl⟩
  obtain ⟨z, hz⟩ : ∃ z : ℕ → ℝ, ∀ a, ∑ k ∈ range (nf + 6), c k * chi k a = z a := ⟨_, fun _ => rfl⟩
  have n2 := ((Near.sum (S := range (nf + 6)) fun l _ => (near_lists hd (aden_pos F G (xat l))).cmul (z l)).cmul a).le
  --> n2 : a * ∑ i ∈ range (nf + 6), z i * (CB (∑ t ∈ range n, dn (d t))) (∑ t ∈ range (alen (xat i)), dn (aden (xat i) t)) ≤ a * ∑ i ∈ range (nf + 6), z i * ∑ t ∈ range n, ∑ r ∈ range (alen (xat i)), FC (d t) (aden (xat i) r) + |a| * ∑ i ∈ range (nf + 6), |z i| * (1e-14 * ((∑ t ∈ range n, CN (d t)) * ∑ t ∈ range (alen (xat i)), CN (aden (xat i) t)))
  have n3 := qf_near (n := nf + 6) CB (fun a _ b _ => acm_near F G (xat a) (xat b)) z
  --> n3 : (CB (∑ i ∈ range (nf + 6), z i • AT (xat i))) (∑ i ∈ range (nf + 6), z i • AT (xat i)) ≤ qf (nf + 6) (fun a b => acm (xat a) (xat b)) z + 1e-14 * (∑ i ∈ range (nf + 6), |z i| * anorm (xat i)) ^ 2
  have n4 := l1_le (nf + 6) z fun a => anorm (xat a)
  --> n4 : 1e-14 * (∑ i ∈ range (nf + 6), |z i| * anorm (xat i)) ^ 2 ≤ ∑ i ∈ range (nf + 6), 1e-14 * ↑(nf + 6) * anorm (xat i) ^ 2 * z i ^ 2
  have P := psd_qf hp c
  --> P : 0 ≤ qf (nf + 6) (fun k l => (if k = l then twopi else 0) - ∑ a ∈ range (nf + 6), chi k a * xcx l a) c
  unfold xcx at P; rw [qf_sub, qf_diag, qf_comp, funext hz] at P; unfold xcm at P
  --> P : 0 ≤ ∑ i ∈ range (nf + 6), twopi * c i ^ 2 - qf (nf + 6) (fun a b => acm (xat a) (xat b) + if a = b then 2 * (1e-14 * ↑(nf + 6) * anorm (xat a) ^ 2) else 0) z
  simp only [qf_add, qf_diag, mul_assoc (2:ℝ), ← mul_sum] at P
  --> P : 0 ≤ twopi * ∑ i ∈ range (nf + 6), c i ^ 2 - (qf (nf + 6) (fun i j => acm (xat i) (xat j)) z + 2 * ∑ i ∈ range (nf + 6), 1e-14 * ↑(nf + 6) * anorm (xat i) ^ 2 * z i ^ 2)
  have m : ∑ l ∈ range (nf + 6), z l • AT (xat l) + a • ∑ t ∈ range n, dn (d t) ∈ GS :=
    add_mem (GS.sum_mem fun _ _ => GS.smul_mem _ (AT_mem _)) (GS.smul_mem _ (GS.sum_mem fun _ _ => dn_mem _))
  have N0 : 0 ≤ ∑ t ∈ range n, CN (d t) := sum_nonneg fun _ _ => CN_nonneg _
  generalize ∑ t ∈ range n, dn (d t) = ρ at *; generalize ∑ t ∈ range n, CN (d t) = N at *
  --> ρ : ↥DD;  m : ∑ l ∈ range (nf + 6), z l • AT (xat l) + a • ρ ∈ GS;  N : ℝ;  N0 : 0 ≤ N
  --> n1 : a ^ 2 * (CB ρ) ρ ≤ a ^ 2 * (∑ t ∈ range n, ∑ r ∈ range n, FC (d t) (d r) + 1e-14 * (N * N))
  --> n2 : a * ∑ i ∈ range (nf + 6), z i * (CB ρ) … ≤ … + |a| * ∑ i ∈ range (nf + 6), |z i| * (1e-14 * (N * …))
  --> ⊢ 2 * a * (fun w => (kin u) w + (ip ρ) w - ∑ l ∈ range (nf + 6), b l * xv w l) w ≤ Tt w + ((… + 2 * 1e-14 * N ^ 2) / twopi + (kin u) u + 2 * (ip ρ) u - ∑ l ∈ range (nf + 6), b l ^ 2) * a ^ 2
  simp only [mul_left_comm |z _| (1e-14 : ℝ), mul_left_comm |z _| N, ← mul_sum, ← lin_sum, ← AT.eq_1] at n2
  --> n2 : a * (CB ρ) (∑ i ∈ range (nf + 6), z i • AT (xat i)) ≤ … + |a| * (1e-14 * (N * ∑ i ∈ range (nf + 6), |z i| * …))
  have n5 := mul_le_mul_of_nonneg_left (sum_le_sum (s := range (nf + 6)) fun i _ => mul_le_mul_of_nonneg_left
    (show ∑ t ∈ range (alen (xat i)), CN (aden (xat i) t) ≤ anorm (xat i) from sum_le_sum fun t _ => le_add_of_nonneg_right (by norm_num)) (abs_nonneg (z i))) (mul_nonneg (abs_nonneg a) N0)
  --> n5 : |a| * N * ∑ i ∈ range (nf + 6), |z i| * ∑ t ∈ range (alen (xat i)), CN (aden (xat i) t) ≤ |a| * N * ∑ i ∈ range (nf + 6), |z i| * anorm (xat i)
  have e1 : ip (∑ l ∈ range (nf + 6), z l • AT (xat l)) w = ∑ l ∈ range (nf + 6), c l * xv w l := by
    simp only [lin_sum', ← hz, sum_assoc]; refine sumc fun l _ => congrArg _ ?_
    --> l : ℕ;  x✝ : l < nf + 6  ⊢ ∑ a ∈ range (nf + 6), chi l a * (ip (AT (xat a))) w = xv w l
    rw [sum_range_add, sum_eq_zero (s := range 6) fun i h => mul_eq_zero_of_right _ (by rw [xat, if_neg (by omega), AT_o, Nat.add_sub_cancel_left]; exact hw ⟨i, mem_range.1 h⟩), add_zero]
    --> ⊢ ∑ x ∈ range nf, chi l x * (ip (AT (xat x))) w = xv w l
    exact sumc fun m h => by rw [xat, if_pos h, AT_g (by omega), yv]
  have e2 : (∑ l ∈ range (nf + 6), z l * ∑ t ∈ range n, ∑ r ∈ range (alen (xat l)), FC (d t) (aden (xat l) r)) / twopi + ip (∑ l ∈ range (nf + 6), z l • AT (xat l)) u = ∑ l ∈ range (nf + 6), c l * b l := by
    simp only [lin_sum', ← hz, sum_assoc, hb, mul_add, sum_add_distrib, ← mul_div_assoc, ← sum_div]
  generalize ∑ l ∈ range (nf + 6), z l • AT (xat l) = ξ at *
  --> ξ : ↥DD
  --> n3 : (CB ξ) ξ ≤ qf (nf + 6) (fun a b => acm (xat a) (xat b)) z + 1e-14 * (∑ i ∈ range (nf + 6), |z i| * anorm (xat i)) ^ 2
  --> m : ξ + a • ρ ∈ GS;  n2 : a * (CB ρ) ξ ≤ …;  e1 : (ip ξ) w = ∑ l ∈ range (nf + 6), c l * xv w l
  --> e2 : … + (ip ξ) u = ∑ l ∈ range (nf + 6), c l * b l
  generalize ∑ l ∈ range (nf + 6), z l * ∑ t ∈ range n, ∑ r ∈ range (alen (xat l)), FC (d t) (aden (xat l) r) = B at *
  --> B : ℝ;  n2 : a * (CB ρ) ξ ≤ a * B + …;  e2 : B / twopi + (ip ξ) u = ∑ l ∈ range (nf + 6), c l * b l
  generalize ∑ t ∈ range n, ∑ r ∈ range n, FC (d t) (d r) = S at *
  --> S : ℝ;  n1 : a ^ 2 * (CB ρ) ρ ≤ a ^ 2 * (S + 1e-14 * (N * N))
  --> ⊢ … ≤ Tt w + ((S + 2 * 1e-14 * N ^ 2) / twopi + (kin u) u + 2 * (ip ρ) u - ∑ l ∈ range (nf + 6), b l ^ 2) * a ^ 2
  have e3 : qf nf txm (yv w) = 2 * ∑ l ∈ range (nf + 6), c l * xv w l - ∑ l ∈ range (nf + 6), c l ^ 2 - 2 * a * ∑ l ∈ range (nf + 6), c l * b l
      + 2 * a * ∑ l ∈ range (nf + 6), b l * xv w l - a ^ 2 * ∑ l ∈ range (nf + 6), b l ^ 2 := by
    unfold txm; simp only [qf_sum, qf_rank, ← xv.eq_1, mul_sum, ← sum_sub_distrib, ← sum_add_distrib]; /-> ⊢ ∑ x ∈ range (nf + 6), xv w x ^ 2 = ∑ x ∈ range (nf + 6), (2 * (c x * xv w x) - c x ^ 2 - 2 * a * (c x * b x) + 2 * a * (b x * xv w x) - a ^ 2 * b x ^ 2) -/ exact sumc fun l _ => by rw [hc]; /-> l : ℕ;  x✝ : l < nf + 6  ⊢ xv w l ^ 2 = 2 * ((xv w l - a * b l) * xv w l) - (xv w l - a * b l) ^ 2 - 2 * a * ((xv w l - a * b l) * b l) + 2 * a * (b l * xv w l) - a ^ 2 * b l ^ 2 -/ ring
  have k : CB (ξ + a • ρ) (ξ + a • ρ) / twopi ≤ ∑ l ∈ range (nf + 6), c l ^ 2 + (2 * a * B + a ^ 2 * (S + 2 * 1e-14 * N ^ 2)) / twopi := by
    rw [add_div' _ _ _ twopi_pos.ne']; refine div_le_div_of_nonneg_right ?_ twopi_pos.le
    --> ⊢ (CB (ξ + a • ρ)) (ξ + a • ρ) ≤ (∑ l ∈ range (nf + 6), c l ^ 2) * twopi + …
    simp only [map_add, map_smul, LinearMap.add_apply, LinearMap.smul_apply, smul_eq_mul, CB_comm ξ ρ]
    --> ⊢ (CB ξ) ξ + a * (CB ρ) ξ + a * ((CB ρ) ξ + a * (CB ρ) ρ) ≤ …
    linarith [sq_nonneg (|a| * N - ∑ l ∈ range (nf + 6), |z l| * anorm (xat l)), congrArg (· * N ^ 2) (sq_abs a)]
  have s := sobG m (a • u) w
  --> s : 2 * ((kin (a • u)) w + (ip (ξ + a • ρ)) w) ≤ (kin w) w + ((kin (a • u)) (a • u) + 2 * (ip (ξ + a • ρ)) (a • u) + (CB (ξ + a • ρ)) (ξ + a • ρ) / twopi)
  generalize CB (ξ + a • ρ) (ξ + a • ρ) = Z at s k
  --> Z : ℝ;  s : … ≤ (kin w) w + (… + Z / twopi)
  --> k : Z / twopi ≤ ∑ l ∈ range (nf + 6), c l ^ 2 + (2 * a * B + a ^ 2 * (S + 2 * 1e-14 * N ^ 2)) / twopi
  simp only [map_add, map_smul, LinearMap.add_apply, LinearMap.smul_apply, smul_eq_mul] at s
  --> s : 2 * (a * (kin u) w + ((ip ξ) w + a * (ip ρ) w)) ≤ (kin w) w + (a * (a * (kin u) u) + 2 * (a * ((ip ξ) u + a * (ip ρ) u)) + Z / twopi)
  rw [Tt, e3, ← e2]; simp only [div_eq_mul_inv] at s k ⊢; linarith
lemma Tt_nonneg (F : Facts1) (G : Facts2) {w} (hw : Perp (Phi 0) w) : 0 ≤ Tt w := by
  simpa using tail_ok F G (n := 0) (d := 0) (by simp) 0 (fun _ => rfl) w hw 0
end partD1

section partD2
open Numerics
def EG (a b : ℕ → ℝ) (g : ℝ) : D2 := ⟨fun z => (gn a).1 z.1 * (gn b).1 z.2 * exp (-(|g| * ‖z.1 - z.2‖ ^ 2)),
  ((ddec _).tens (ddec _)).mul (tmp_gauss (abs_nonneg g) (u := fun z : Space × Space => z.1 - z.2) (by fun_prop))⟩
lemma EG_zero (a b) : tens (gn a) (gn b) = EG a b 0 := by ext z; /-> z : Space × Space  ⊢ ↑((tens (gn a)) (gn b)) z = ↑(EG a b 0) z -/ simp [EG, tens_apply]
lemma EG_sw (a b g) : sw (EG a b g) = EG b a g := by ext z; simp only [sw_apply, EG, Prod.fst_swap, Prod.snd_swap, norm_sub_rev z.2]; /-> z : Space × Space  ⊢ ↑(gn a) z.2 * ↑(gn b) z.1 * rexp (-(|g| * ‖z.1 - z.2‖ ^ 2)) = ↑(gn b) z.1 * ↑(gn a) z.2 * rexp (-(|g| * ‖z.1 - z.2‖ ^ 2)) -/ ring
def EOK (a b : ℕ → ℝ) (g : ℝ) : Prop := 0 < a 1 ∧ 0 < b 1 ∧ 0 ≤ g
lemma EG_val {a b g} (h : EOK a b g) (z) : (EG a b g).1 z = gau a z.1 * gau b z.2 * exp (-(g * ‖z.1 - z.2‖ ^ 2)) := by
  simp only [EG, gn_val h.1, gn_val h.2.1, abs_of_nonneg h.2.2]
def PB (F : Facts1) : D2 →ₗ[ℝ] D2 →ₗ[ℝ] ℝ := pot2 (KS_tmp F (by omega : 1 < 8)).adm2
lemma PB_comm (F) (a b) : PB F a b = PB F b a := pot2_comm _ _ _
lemma PB_sw (F) (a b) : PB F (sw a) b = PB F a (sw b) := pot2_sw _ (fun z => by simp only [KS, Prod.fst_swap, Prod.snd_swap, norm_sub_rev z.2]) _ _
def PK (g : ℝ) (d e : ℕ → ℝ) : ℝ := d 0 * e 0 * ∑ t ∈ range (klen 1), ktab 1 t 0 * Kt (g + ktab 1 t 1) (d 1 + e 1) (DT d e)
lemma PB_EG (F) {a b g c d k} (h : EOK a b g) (l : EOK c d k) : PB F (EG a b g) (EG c d k) = PK (g + k) (DM (DS a) c) (DM (DS b) d) := by
  refine ((HasInt.sum (range (klen 1)) fun t ht => (int2_gauss (DM_pos (DS_pos h.1) l.1.le) (DM_pos (DS_pos h.2.1) l.2.1.le)
    (add_nonneg (add_nonneg h.2.2 l.2.2) (F.1 1 (by omega) t (mem_range.1 ht)))).cmul (ktab 1 t 0)).congr (fun z => ?_) ?_).2
  --> z : Space × Space
  --> ⊢ D2.subtype (EG a b g) z * D2.subtype (EG c d k) z * KS 1 z = ∑ i ∈ range (klen 1), ktab 1 i 0 * (den (DM (DS a) c) z.1 * den (DM (DS b) d) z.2 * rexp (-((g + k + ktab 1 i 1) * ‖z.1 - z.2‖ ^ 2)))
  · simp only [Submodule.subtype_apply, EG_val h, EG_val l, KS, mul_sum, den_mul (DS_pos h.1) l.1.le, den_mul (DS_pos h.2.1) l.2.1.le, den_DS h.1, den_DS h.2.1]
    --> ⊢ ∑ i ∈ range (klen 1), gau a z.1 * gau b z.2 * rexp (-(g * ‖z.1 - z.2‖ ^ 2)) * (gau c z.1 * gau d z.2 * rexp (-(k * ‖z.1 - z.2‖ ^ 2))) * (ktab 1 i 0 * rexp (-(ktab 1 i 1 * ‖z.1 - z.2‖ ^ 2))) = ∑ x ∈ range (klen 1), ktab 1 x 0 * (gau a z.1 * gau c z.1 * (gau b z.2 * gau d z.2) * rexp (-((g + k + ktab 1 x 1) * ‖z.1 - z.2‖ ^ 2)))
    exact sumc fun _ _ => by simp only [add_mul, neg_add, exp_add]; /-> x✝¹ : ℕ;  x✝ : x✝¹ < klen 1  ⊢ … * (ktab 1 x✝¹ 0 * rexp (-(ktab 1 x✝¹ 1 * ‖z.1 - z.2‖ ^ 2))) = ktab 1 x✝¹ 0 * (… * (rexp (-(g * ‖z.1 - z.2‖ ^ 2)) * rexp (-(k * ‖z.1 - z.2‖ ^ 2)) * rexp (-(ktab 1 x✝¹ 1 * ‖z.1 - z.2‖ ^ 2)))) -/ ring
  --> ⊢ … = ∑ i ∈ range (klen 1), ktab 1 i 0 * (DM (DS a) c 0 * DM (DS b) d 0 * Kt (g + k + ktab 1 i 1) (DM (DS a) c 1 + DM (DS b) d 1) (DT (DM (DS a) c) (DM (DS b) d)))
  · rw [PK, mul_sum]; /-> ⊢ ∑ i ∈ range (klen 1), DM (DS a) c 0 * DM (DS b) d 0 * (ktab 1 i 0 * …) = ∑ i ∈ range (klen 1), ktab 1 i 0 * (DM (DS a) c 0 * DM (DS b) d 0 * Kt (g + k + ktab 1 i 1) (DM (DS a) c 1 + DM (DS b) d 1) (DT (DM (DS a) c) (DM (DS b) d))) -/ exact sumc fun _ _ => by ring
lemma pot2_x {v} (h : Adm2 v) (a b c d : DD) : pot2 h (tens a b) (tens c d) = pot2 h (tens c b) (tens a d) := by
  simp only [pot2_apply, tens_apply]; congr 1; ext; /-> x✝ : Space × Space  ⊢ ↑a x✝.1 * ↑b x✝.2 * (↑c x✝.1 * ↑d x✝.2) * v x✝ = ↑c x✝.1 * ↑b x✝.2 * (↑a x✝.1 * ↑d x✝.2) * v x✝ -/ ring
def S2 (z : ℕ) : D2 →ₗ[ℝ] D2 := if z = 0 then LinearMap.id else sw
def EE (e : ℕ) : D2 := EG (ek e 0) (ek e 1) (eg e)
def uu (i m : ℕ) : DD := ∑ r ∈ range (nblock i), first i m r • gq (block i r)
def FT (i b : ℕ) : D2 := ∑ m ∈ range (nfirst i), ∑ n ∈ range nt, fa i b m n • tens (uu i m) (gq n) + ∑ e ∈ range necg, fc i b e • EE e
lemma EE_sw {e} (h : e < necg) : sw (EE e) = EE (necg + e) := by rw [EE, EG_sw, EE]; unfold ek eg; simp [h]
lemma EE_S2 {z e} (hz : z < 2) (h : e < necg) : S2 z (EE e) = EE (z * necg + e) := by interval_cases z <;> simp [S2, EE_sw h]
lemma EE_ok (H : Facts3) {e} (h : e < necg + necg) : EOK (ek e 0) (ek e 1) (eg e) := by
  unfold EOK ek eg; split_ifs with k
  --> k : e < necg  ⊢ 0 < ecg e 0 1 ∧ 0 < ecg e 1 1 ∧ 0 ≤ ecgg e
  exacts [H.2.2.2.1 e k, and_left_comm.1 (H.2.2.2.1 (e - necg) (by omega))]
lemma gf_pos (F : Facts1) (G : Facts2) {m} (h : m < nf) : 0 < prim m 1 := prim_pos F (by have := G.2.2.1.2.1; /-> this : nf ≤ nu  ⊢ m < nu + nc + no -/ omega)
lemma gt_pos (F : Facts1) (G : Facts2) {m} (h : m < nt) : 0 < prim m 1 := gf_pos F G (h.trans_le G.2.2.1.1)
lemma pp_eq (F : Facts1) (G : Facts2) (H : Facts3) {z i k} (hz : z < 2) (hi : i < 6) (hk : k < 6) (a b) : pp z i a k b = PB F (FT i a) (S2 z (FT k b)) := by
  obtain ⟨h1, h2, h3, -⟩ := id H
  --> h1 : ∀ p < npair, pair p 0 < nt ∧ pair p 1 < nt ∧ prim (pair p 0) 1 = ladder (rung p / nlad) ∧ prim (pair p 1) 1 = ladder (rung p % nlad)
  --> h2 : ∀ m < nt, ∀ n < nt, pidx m n < npair ∧ (pair (pidx m n) 0 = m ∧ pair (pidx m n) 1 = n ∨ pair (pidx m n) 0 = n ∧ pair (pidx m n) 1 = m)
  --> h3 : ∀ i < 6, ∀ k < i + 1, ∀ r < nblock k, block k r < nt ∧ block k r < ulim i
  have ok {m n : ℕ} (a : m < nt) (b : n < nt) : EOK (prim m) (prim n) 0 := ⟨gt_pos F G a, gt_pos F G b, le_rfl⟩
  have hS (a b : D2) : PB F (S2 z a) b = PB F a (S2 z b) := by unfold S2; split_ifs; rfl; /-> h✝ : ¬z = 0  ⊢ ((PB F) (sw a)) b = ((PB F) a) (sw b) -/ exact PB_sw ..
  have x1 (a b c d : DD) : PB F (tens a b) (tens c d) = PB F (tens c b) (tens a d) := pot2_x ..
  have x2 (a b c d : DD) : PB F (tens a b) (tens c d) = PB F (tens b a) (tens d c) := by rw [← sw_tens b, PB_sw, sw_tens]
  have e0 {p q : ℕ} (hp : p < npair) (h : q ≤ p) : erilow p q = PB F (tens (gq (pair p 0)) (gq (pair q 0))) (tens (gq (pair p 1)) (gq (pair q 1))) := by
    have s {p : ℕ} (hp : p < npair) : DM (DS (prim (pair p 0))) (prim (pair p 1)) 1 = lads (rung p) := by
      rw [lads, ← (h1 p hp).2.2.1, ← (h1 p hp).2.2.2]; /-> ⊢ … = 1 / prim (pair p 0) 1 / (1 + prim (pair p 1) 1 * (1 / prim (pair p 0) 1)) -/ rfl
    have hq := h.trans_lt hp
    --> hq : q < npair
    simp only [gq, EG_zero]
    --> ⊢ erilow p q = ((PB F) (EG (prim (pair p 0)) (prim (pair q 0)) 0)) (EG (prim (pair p 1)) (prim (pair q 1)) 0)
    rw [PB_EG F (ok (h1 p hp).1 (h1 q hq).1) (ok (h1 p hp).2.1 (h1 q hq).2.1), erilow, if_pos h, PK, s hp, s hq]
    refine congrArg₂ _ rfl (sumc fun t _ => ?_)
    --> t : ℕ;  x✝ : t < klen 1
    --> ⊢ ladc (rung p) (rung q) t * rexp (ladg (rung p) (rung q) t * dst (pairden p 2) (pairden p 3) (pairden p 4) (pairden q 2) (pairden q 3) (pairden q 4)) = ktab 1 t 0 * Kt (0 + 0 + ktab 1 t 1) (lads (rung p) + lads (rung q)) (DT (DM (DS (prim (pair p 0))) (prim (pair p 1))) (DM (DS (prim (pair q 0))) (prim (pair q 1))))
    simp only [ladc, ladg, Kt, zero_add, neg_mul, mul_assoc]; /-> ⊢ ktab 1 t 0 * (p32 (1 / (1 + ktab 1 t 1 * (lads (rung p) + lads (rung q)))) * rexp (-(ktab 1 t 1 * (1 / (1 + ktab 1 t 1 * (lads (rung p) + lads (rung q))) * …)))) = ktab 1 t 0 * (p32 (1 / (1 + ktab 1 t 1 * (lads (rung p) + lads (rung q)))) * rexp (-(ktab 1 t 1 * (1 / (1 + ktab 1 t 1 * (lads (rung p) + lads (rung q))) * DT … …)))) -/ rfl
  have e1 (c : ℝ) {m l n s : ℕ} (hm : m < nt) (hl : l < nt) (hn : n < nt) (hs : s < nt) : erimul c (pidx m l) (pidx n s) = c * PB F (tens (gq m) (gq n)) (tens (gq l) (gq s)) := by
    obtain ⟨p1, p2⟩ := h2 m hm l hl; obtain ⟨q1, q2⟩ := h2 n hn s hs
    --> p1 : pidx m l < npair
    --> p2 : pair (pidx m l) 0 = m ∧ pair (pidx m l) 1 = l ∨ pair (pidx m l) 0 = l ∧ pair (pidx m l) 1 = m
    --> q1 : pidx n s < npair
    --> q2 : pair (pidx n s) 0 = n ∧ pair (pidx n s) 1 = s ∨ pair (pidx n s) 0 = s ∧ pair (pidx n s) 1 = n
    generalize pidx m l = p at *; generalize pidx n s = q at *
    --> p : ℕ;  p1 : p < npair;  p2 : pair p 0 = m ∧ pair p 1 = l ∨ pair p 0 = l ∧ pair p 1 = m;  q : ℕ
    --> q1 : q < npair;  q2 : pair q 0 = n ∧ pair q 1 = s ∨ pair q 0 = s ∧ pair q 1 = n
    --> ⊢ erimul c p q = c * ((PB F) ((tens (gq m)) (gq n))) ((tens (gq l)) (gq s))
    have : erimul c p q = c * PB F (tens (gq (pair p 0)) (gq (pair q 0))) (tens (gq (pair p 1)) (gq (pair q 1))) := by
      unfold erimul; split_ifs with h
      --> h : q ≤ p  ⊢ c * erilow p q = …
      · rw [e0 p1 h]
      --> h : ¬q ≤ p  ⊢ c * erilow q p = …
      · rw [e0 q1 (by omega), x2]
    rw [this]; congr 1
    --> ⊢ ((PB F) ((tens (gq (pair p 0))) (gq (pair q 0)))) ((tens (gq (pair p 1))) (gq (pair q 1))) = …
    rcases p2 with p2 | p2 <;> rcases q2 with q2 | q2 <;> rw [p2.1, p2.2, q2.1, q2.2]
    --> p2 : pair p 0 = m ∧ pair p 1 = l;  q2 : pair q 0 = s ∧ pair q 1 = n
    --> ⊢ ((PB F) ((tens (gq m)) (gq s))) ((tens (gq l)) (gq n)) = …
    exacts [(x1 ..).trans (PB_comm ..), x1 .., PB_comm ..]
  have bl {i r : ℕ} (hi : i < 6) (hr : r < nblock i) := (h3 5 (by omega) i hi r hr)
  --> bl : ∀ {i r : ℕ}, i < 6 → r < nblock i → block i r < nt ∧ block i r < ulim 5
  have e2 {i m l n s : ℕ} (hi : i < 6) (hl : l < nt) (hn : n < nt) (hs : s < nt) (h : m < nfirst i ∧ (l < ulim i ∨ s < ulim i)) :
      half1 i l n s m = PB F (tens (uu i m) (gq n)) (tens (gq l) (gq s)) := by
    simp only [half1, if_pos h]
    --> ⊢ ∑ r ∈ range (nblock i), erimul (first i m r) (pidx (block i r) l) (pidx n s) = …
    exact (sumc fun r hr => e1 _ (bl hi hr).1 hl hn hs).trans (lin_sum (((PB F).flip (tens (gq l) (gq s))).comp (tens.flip (gq n))) _ _ fun r => gq (block i r)).symm
  have lu (L : D2 →ₗ[ℝ] ℝ) (k o s : ℕ) : L (tens (uu k o) (gq s)) = ∑ r ∈ range (nblock k), first k o r * L (tens (gq (block k r)) (gq s)) :=
    lin_sum (L.comp (tens.flip (gq s))) _ _ fun r => gq (block k r)
  have e3 {i m n k o s : ℕ} (hi : i < 6) (hn : n < nt) (hs : s < nt) (h : k ≤ i ∧ m < nfirst i ∧ o < nfirst k) :
      half2 z i m n k o s = PB F (tens (uu i m) (gq n)) (S2 z (tens (uu k o) (gq s))) := by
    rw [half2, if_pos h, ← hS, lu]; simp only [hS]
    --> ⊢ (if z = 0 then ∑ r ∈ range (nblock k), first k o r * half1 i (block k r) n s m else ∑ r ∈ range (nblock k), first k o r * half1 i s n (block k r) m) = ∑ x ∈ range (nblock k), first k o x * ((PB F) ((tens (uu i m)) (gq n))) ((S2 z) ((tens (gq (block k x))) (gq s)))
    have b := h3 i hi k (by omega)
    --> b : ∀ r < nblock k, block k r < nt ∧ block k r < ulim i
    unfold S2; split_ifs <;> refine sumc fun r hr => congrArg _ ?_
    --> h✝ : z = 0;  r : ℕ;  hr : r < nblock k
    --> ⊢ half1 i (block k r) n s m = ((PB F) ((tens (uu i m)) (gq n))) (LinearMap.id ((tens (gq (block k r))) (gq s)))
    · exact e2 hi (b r hr).1 hn hs ⟨h.2.1, .inl (b r hr).2⟩
    --> h✝ : ¬z = 0;  r : ℕ;  hr : r < nblock k
    --> ⊢ half1 i s n (block k r) m = ((PB F) ((tens (uu i m)) (gq n))) (sw ((tens (gq (block k r))) (gq s)))
    · rw [sw_tens]; /-> ⊢ half1 i s n (block k r) m = ((PB F) ((tens (uu i m)) (gq n))) ((tens (gq s)) (gq (block k r))) -/ exact e2 hi hs hn (b r hr).1 ⟨h.2.1, .inr (b r hr).2⟩
  have e4 {e k s : ℕ} (o : ℕ) (he : e < necg + necg) (hk : k < 6) (hs : s < nt) : ep1 e k o s = PB F (EE e) (tens (uu k o) (gq s)) := by
    rw [lu]; refine sumc fun r hr => congrArg _ ?_
    --> r : ℕ;  hr : r < nblock k  ⊢ ep0 e (block k r) s = ((PB F) (EE e)) ((tens (gq (block k r))) (gq s))
    rw [ep0, if_pos (bl hk hr).2, gq, gq, EG_zero]; /-> ⊢ pker (eg e + 0) (edp e 0 (block k r) 0) (edp e 0 (block k r) 1) (edp e 0 (block k r) 2) (edp e 0 (block k r) 3) (edp e 0 (block k r) 4) (edp e 1 s 0) (edp e 1 s 1) (edp e 1 s 2) (edp e 1 s 3) (edp e 1 s 4) = ((PB F) (EE e)) (EG (prim (block k r)) (prim s) 0) -/ exact (PB_EG F (EE_ok H he) (ok (bl hk hr).1 hs)).symm
  have lF (L : D2 →ₗ[ℝ] ℝ) (k b : ℕ) : L (FT k b) = ∑ o ∈ range (nfirst k), ∑ s ∈ range nt, fa k b o s * L (tens (uu k o) (gq s)) + ∑ f ∈ range necg, fc k b f * L (EE f) := by
    simp only [FT, map_add, map_sum, map_smul, smul_eq_mul]
  have ze {e : ℕ} (h : e < necg) : z * necg + e < necg + necg := by interval_cases z <;> omega
  have e5 {e k : ℕ} (b : ℕ) (he : e < necg + necg) (hk : k < 6) : ep2 e k b = PB F (EE e) (FT k b) := by
    rw [lF]; /-> ⊢ ep2 e k b = ∑ o ∈ range (nfirst k), ∑ s ∈ range nt, fa k b o s * ((PB F) (EE e)) ((tens (uu k o)) (gq s)) + ∑ f ∈ range necg, fc k b f * ((PB F) (EE e)) (EE f) -/ exact congrArg₂ _ (sumc fun o _ => sumc fun s hs => by rw [e4 o he hk hs]) (sumc fun f hf => congrArg _ (PB_EG F (EE_ok H he) (EE_ok H (e := f) (by omega))).symm)
  have e6 {i m n k : ℕ} (b : ℕ) (hi : i < 6) (hn : n < nt) (h : k ≤ i ∧ m < nfirst i) : half3 z i m n k b = PB F (tens (uu i m) (gq n)) (S2 z (FT k b)) := by
    rw [half3, if_pos h, ← hS, lF]; simp only [hS]
    --> ⊢ (∑ o ∈ range (nfirst k), ∑ s ∈ range nt, fa k b o s * half2 z i m n k o s + if b < 6 then ∑ f ∈ range necg, fc k b f * ep1 (z * necg + f) i m n else 0) = ∑ x ∈ range (nfirst k), ∑ x_1 ∈ range nt, fa k b x x_1 * ((PB F) ((tens (uu i m)) (gq n))) ((S2 z) ((tens (uu k x)) (gq x_1))) + ∑ x ∈ range necg, fc k b x * ((PB F) ((tens (uu i m)) (gq n))) ((S2 z) (EE x))
    refine congrArg₂ _ (sumc fun o ho => sumc fun s hs => by rw [e3 hi hn hs ⟨h.1, h.2, ho⟩]) ?_
    --> ⊢ (if b < 6 then … else 0) = …
    split_ifs with hb
    --> hb : b < 6
    --> ⊢ ∑ f ∈ range necg, fc k b f * ep1 (z * necg + f) i m n = ∑ x ∈ range necg, fc k b x * ((PB F) ((tens (uu i m)) (gq n))) ((S2 z) (EE x))
    · exact sumc fun f hf => by rw [e4 m (ze hf) hi hn, EE_S2 hz hf, PB_comm]
    --> hb : ¬b < 6  ⊢ 0 = ∑ x ∈ range necg, fc k b x * ((PB F) ((tens (uu i m)) (gq n))) ((S2 z) (EE x))
    · simp [fc, hb]
  have e7 {i k : ℕ} (a b : ℕ) (hi : i < 6) (h : k ≤ i) : pplow z i k b a = PB F (FT i a) (S2 z (FT k b)) := by
    rw [pplow, if_pos h, PB_comm, lF]
    --> ⊢ ∑ m ∈ range (nfirst i), ∑ n ∈ range nt, fa i a m n * half3 z i m n k b + ∑ e ∈ range necg, fc i a e * ep2 (z * necg + e) k b = ∑ o ∈ range (nfirst i), ∑ s ∈ range nt, fa i a o s * ((PB F) ((S2 z) (FT k b))) ((tens (uu i o)) (gq s)) + ∑ f ∈ range necg, fc i a f * ((PB F) ((S2 z) (FT k b))) (EE f)
    exact congrArg₂ _ (sumc fun m hm => sumc fun n hn => by rw [e6 b hi hn ⟨h, hm⟩, PB_comm]) (sumc fun e he => by rw [e5 b (ze he) (by omega), hS, EE_S2 hz he, PB_comm])
  unfold pp; split_ifs with h
  --> h : k ≤ i  ⊢ pplow z i k b a = ((PB F) (FT i a)) ((S2 z) (FT k b))
  · exact e7 a b hi h
  --> h : ¬k ≤ i  ⊢ pplow z k i a b = ((PB F) (FT i a)) ((S2 z) (FT k b))
  · rw [e7 b a hk (by omega), PB_comm, hS]
end partD2

section partD3
open Numerics
def lc (n : ℕ) (c : ℕ → ℝ) : DD := ∑ m ∈ range n, c m • gq m
def t2 (n : ℕ) (M : ℕ → ℕ → ℝ) : D2 := ∑ a ∈ range n, ∑ b ∈ range n, M a b • tens (gq a) (gq b)
lemma ip_lc (n c w) : ip (lc n c) w = ∑ m ∈ range n, c m * yv w m := lin_sum' ..
lemma tens_sum (n : ℕ) (a b : ℕ → ℝ) (g : ℕ → DD) : tens (∑ m ∈ range n, a m • g m) (∑ m ∈ range n, b m • g m) = ∑ i ∈ range n, ∑ j ∈ range n, (a i * b j) • tens (g i) (g j) := by
  rw [map_sum tens, LinearMap.sum_apply]; /-> ⊢ ∑ d ∈ range n, (tens (a d • g d)) (∑ m ∈ range n, b m • g m) = … -/ exact sumc fun i _ => by rw [map_smul, LinearMap.smul_apply, map_sum, smul_sum]; /-> i : ℕ;  x✝ : i < n  ⊢ ∑ x ∈ range n, a i • (tens (g i)) (b x • g x) = ∑ j ∈ range n, (a i * b j) • (tens (g i)) (g j) -/ simp only [map_smul, mul_smul]
lemma t2_rank (n r : ℕ) (a b : ℕ → ℕ → ℝ) : ∑ o ∈ range r, tens (lc n (a o)) (lc n (b o)) = t2 n fun i j => ∑ o ∈ range r, a o i * b o j := by
  simp only [lc, tens_sum, t2, sum_smul]; /-> ⊢ ∑ o ∈ range r, ∑ i ∈ range n, ∑ j ∈ range n, (a o i * b o j) • (tens (gq i)) (gq j) = ∑ x ∈ range n, ∑ x_1 ∈ range n, ∑ i ∈ range r, (a i x * b i x_1) • (tens (gq x)) (gq x_1) -/ exact sum_comm_cycle.symm
lemma t2_add (n) (M N : ℕ → ℕ → ℝ) : t2 n (fun i j => M i j + N i j) = t2 n M + t2 n N := by simp only [t2, add_smul, sum_add_distrib]
lemma t2_sub (n) (M N : ℕ → ℕ → ℝ) : t2 n (fun i j => M i j - N i j) = t2 n M - t2 n N := by rw [eq_sub_iff_add_eq, ← t2_add]; /-> ⊢ (t2 n fun i j => M i j - N i j + N i j) = t2 n M -/ simp only [sub_add_cancel]
lemma t2_mul (n) (c : ℝ) (M : ℕ → ℕ → ℝ) : t2 n (fun i j => c * M i j) = c • t2 n M := by simp only [t2, mul_smul, smul_sum]
lemma uu_eq (H : Facts3) {i} (hi : i < 6) (m) : uu i m = lc nt (uf i m) := by
  simp only [lc, uf, sum_smul]; rw [sum_comm]; /-> ⊢ uu i m = ∑ y ∈ range (nblock i), ∑ x ∈ range nt, (if block i y = x then first i m y else 0) • gq x -/ exact sumc fun r hr => by simp [(H.2.2.1 5 (by omega) i hi r hr).1]
lemma FT_eq (i b) : FT i b = ∑ m ∈ range (nfirst i), tens (uu i m) (lc nt (fa i b m)) + ∑ e ∈ range necg, fc i b e • EE e := by simp only [FT, lc, map_sum, map_smul]
lemma FT_v (i a) : FT i (6 + a) = ∑ m ∈ range (nfirst i), tens (uu i m) (lc nt (fa i (6 + a) m)) := by simp [FT_eq, fc]
def ff (i j : ℕ) : D2 := FT i j + sw (FT j i)
lemma ff_eq (G : Facts2) (H : Facts3) {i j} (hi : i < 6) (hj : j < 6) : ff i j = t2 nf (fp i j) + ∑ e ∈ range (necg + necg), fe i j e • EE e := by
  simp only [ff, FT_eq, map_add, map_sum, map_smul, sw_tens, uu_eq H hi, uu_eq H hj]
  --> ⊢ ∑ x ∈ range (nfirst i), (tens (lc nt (uf i x))) (lc nt (fa i j x)) + ∑ e ∈ range necg, fc i j e • EE e + (∑ x ∈ range (nfirst j), (tens (lc nt (fa j i x))) (lc nt (uf j x)) + ∑ x ∈ range necg, fc j i x • sw (EE x)) = …
  rw [t2_rank, t2_rank, add_add_add_comm, ← t2_add, sum_range_add]
  --> ⊢ (t2 nt fun i_1 j_1 => ∑ o ∈ range (nfirst i), uf i o i_1 * fa i j o j_1 + ∑ o ∈ range (nfirst j), fa j i o i_1 * uf j o j_1) + (∑ e ∈ range necg, fc i j e • EE e + …) = t2 nf (fp i j) + (∑ x ∈ range necg, fe i j x • EE x + ∑ x ∈ range necg, fe i j (necg + x) • EE (necg + x))
  refine congrArg₂ _ (sum_lt G.2.2.1.1 (fun m a => sum_lt G.2.2.1.1 (fun n b => by rw [fp, if_pos ⟨a, b⟩]) fun n b => by simp [fp, b]) fun m a => by simp [fp, a]).symm
    (congrArg₂ _ (sumc fun e h => by rw [fe, if_pos h]) (sumc fun e h => by rw [fe, if_neg (by omega), Nat.add_sub_cancel_left, EE_sw h]))
def lamv (a : ℕ) : DD := lc nt (lam a)
def TT (F : Facts1) : Test := ⟨Phi 0, PB F, fun i j => ff i j, fun i a => FT i (6 + a), lamv, nin⟩
def hG (F : Facts1) : DD →ₗ[ℝ] DD →ₗ[ℝ] ℝ := (1 - hmax 0) • kin + pot (VG_tmp F (by omega : 0 < 3)).adm
def AF (d k : ℕ → ℝ) : ℕ → ℝ := aff (d 0) (d 1) (d 2) (d 3) (d 4) (k 0) (k 1) (k 2) (k 3) (k 4)
lemma AF_pt (d k) : pt (AF d k) = k 0 • pt d + pt k := by ext i; /-> i : Fin 3  ⊢ (pt (AF d k)).ofLp i = (k 0 • pt d + pt k).ofLp i -/ fin_cases i <;> rfl
lemma AF_pos {d k : ℕ → ℝ} (h : 0 < d 1) (l : 0 < k 1) : 0 < AF d k 1 := by show 0 < k 1 + k 0 ^ 2 * d 1; positivity
lemma ew_pos (H : Facts3) {e} (h : e < necg + necg) : 0 < ew e 1 ∧ 0 < es e 1 ∧ 0 ≤ ecv e 1 := by
  obtain ⟨a, b, c⟩ := EE_ok H h
  --> a : 0 < ek e 0 1;  b : 0 < ek e 1 1;  c : 0 ≤ eg e
  exact ⟨DM_pos (DS_pos a) (CV_pos (DS_pos b) c), DM_pos (k := fun _ => eg e) (DS_pos b) c, CV_pos (DS_pos b) c⟩
lemma den_ew (H : Facts3) {e} (h : e < necg + necg) (x) : den (ew e) x = gau (ek e 0) x * gau (ecv e) x :=
  (den_mul (DS_pos (EE_ok H h).1) (ew_pos H h).2.2 x).trans (by rw [den_DS (EE_ok H h).1])
lemma EE_slice (H : Facts3) {e} (h : e < necg + necg) (z) : (EE e).1 z = den (ew e) z.1 * nd (es e 1) (es e 0 • z.1 + pt (es e)) z.2 := by
  obtain ⟨a, b, c⟩ := EE_ok H h
  --> a : 0 < ek e 0 1;  b : 0 < ek e 1 1;  c : 0 ≤ eg e
  have p : es e 0 • z.1 + pt (es e) = (1 + eg e * DS (ek e 1) 1)⁻¹ • (pt (DS (ek e 1)) + (eg e * DS (ek e 1) 1) • z.1) := by
    rw [show DS (ek e 1) = ed e 1 from rfl]; ext i; /-> i : Fin 3  ⊢ (es e 0 • z.1 + pt (es e)).ofLp i = ((1 + eg e * ed e 1 1)⁻¹ • (pt (ed e 1) + (eg e * ed e 1 1) • z.1)).ofLp i -/ fin_cases i <;> simp [pt, es] <;> ring
  rw [EE, EG_val ⟨a, b, c⟩, den_ew H h, show ecv e = CV (DS (ek e 1)) (eg e) from rfl, gau_CV, ← den_DS b, den, mul_assoc, mul_assoc, norm_sub_rev z.1, mulG (DS_pos b) c, p, norm_sub_rev z.1,
    show es e 1 = DS (ek e 1) 1 / (1 + eg e * DS (ek e 1) 1) from rfl]; ring
lemma gd_eq (r m) : gd r m = if r < necg + necg then AF (DM (ew r) (op 0 m)) (es r) else DM (DS (op 0 m)) (vlist 0 (r - (necg + necg))) := by
  funext k; rw [gd]; /-> k : ℕ  ⊢ (long) -/ split_ifs <;> rfl
lemma gd_pos (F : Facts1) (G : Facts2) (H : Facts3) {r m} (hr : r < nrow) (hm : m < no) : 0 < gd r m 1 := by
  have p := G.1 0 two_pos m hm
  --> p : 0 < op 0 m 1
  rw [gd_eq]; split_ifs with h
  --> h : r < necg + necg  ⊢ 0 < AF (DM (ew r) (op 0 m)) (es r) 1
  exacts [AF_pos (DM_pos (ew_pos H h).1 p.le) (ew_pos H h).2.1, DM_pos (DS_pos p) (vlist_pos F (by omega) (by unfold nrow at hr; show _ < klens 2 * 6; /-> hr : r < necg + necg + klens 2 * 6;  h : ¬r < necg + necg  ⊢ r - (necg + necg) < klens 2 * 6 -/ omega))]
lemma row1 (F : Facts1) (G : Facts2) (H : Facts3) {e} (h : e < necg + necg) (k w) : ip2 (EE e) (tens (phi 0 k) w) = ∑ m ∈ range no, orb k 0 m * ip (dn (gd e m)) w := by
  refine (lin_sum ((ip2 (EE e)).comp (tens.flip w)) _ _ fun m => gn (op 0 m)).trans (sumc fun m hm => congrArg _ ?_)
  --> m : ℕ;  hm : m < no  ⊢ (ip2 (EE e) ∘ₗ tens.flip w) (gn (op 0 m)) = (ip (dn (gd e m))) w
  have p := G.1 0 two_pos m hm
  --> p : 0 < op 0 m 1
  obtain ⟨a, b, -⟩ := ew_pos H h
  --> a : 0 < ew e 1;  b : 0 < es e 1
  refine (ip2_apply _ (tens (gn (op 0 m)) w)).trans ((integral_prod_symm _ ((d2dec _).mul2 (d2dec _)).int2).trans ?_)
  --> ⊢ ∫ (y : Space) (x : Space), ↑(EE e) (x, y) * ↑((tens (gn (op 0 m))) w) (x, y) = (ip (dn (gd e m))) w
  rw [ip_apply]; congr 1; ext y
  --> y : Space
  --> ⊢ ∫ (x : Space), ↑(EE e) (x, y) * ↑((tens (gn (op 0 m))) w) (x, y) = ↑(dn (gd e m)) y * ↑w y
  rw [dn_val (gd_pos F G H (by unfold nrow; omega) hm), gd_eq, if_pos h]
  --> ⊢ … = den (AF (DM (ew e) (op 0 m)) (es e)) y * ↑w y
  have q := den_mul a p.le
  --> q : ∀ (x : Space), den (DM (ew e) (op 0 m)) x = den (ew e) x * gau (op 0 m) x
  have d0 := DM_pos a p.le
  --> d0 : 0 < DM (ew e) (op 0 m) 1
  generalize DM (ew e) (op 0 m) = d at *
  --> d : ℕ → ℝ;  q : ∀ (x : Space), den d x = den (ew e) x * gau (op 0 m) x;  d0 : 0 < d 1
  --> ⊢ ∫ (x : Space), ↑(EE e) (x, y) * ↑((tens (gn (op 0 m))) w) (x, y) = den (AF d (es e)) y * ↑w y
  have n (x : Space) : ‖es e 0 • x - (y - pt (es e))‖ = ‖y - (es e 0 • x + pt (es e))‖ := by rw [norm_sub_rev]; congr 1; /-> ⊢ y - pt (es e) - es e 0 • x = y - (es e 0 • x + pt (es e)) -/ abel
  refine (((conv_nd d0 b (es e 0) (pt d) (y - pt (es e))).cmul (d 0 * w.1 y)).congr (fun x => ?_) ?_).2
  --> x : Space  ⊢ … = d 0 * ↑w y * (nd (d 1) (pt d) x * ndr (es e 1) (‖es e 0 • x - (y - pt (es e))‖ ^ 2))
  · have := q x; rw [den] at this
    --> this : d 0 * nd (d 1) (pt d) x = den (ew e) x * gau (op 0 m) x
    rw [EE_slice H h, tens_apply, gn_val p, n, nd]; /-> ⊢ den (ew e) (x, y).1 * ndr (es e 1) (‖(x, y).2 - (es e 0 • (x, y).1 + pt (es e))‖ ^ 2) * (gau (op 0 m) (x, y).1 * ↑w (x, y).2) = d 0 * ↑w y * (nd (d 1) (pt d) x * ndr (es e 1) (‖y - (es e 0 • x + pt (es e))‖ ^ 2)) -/ linear_combination -(w.1 y * ndr (es e 1) (‖y - (es e 0 • x + pt (es e))‖ ^ 2)) * this
  --> ⊢ den (AF d (es e)) y * ↑w y = d 0 * ↑w y * ndr (es e 1 + es e 0 ^ 2 * d 1) (‖es e 0 • pt d - (y - pt (es e))‖ ^ 2)
  · rw [n, den, AF_pt, mul_right_comm]; /-> ⊢ AF d (es e) 0 * ↑w y * nd (AF d (es e) 1) (es e 0 • pt d + pt (es e)) y = d 0 * ↑w y * ndr (es e 1 + es e 0 ^ 2 * d 1) (‖y - (es e 0 • pt d + pt (es e))‖ ^ 2) -/ rfl
lemma row2 (F : Facts1) (G : Facts2) (H : Facts3) (k w) : hG F (phi 0 k) w = (1 - hmax 0) * kin (phi 0 k) w +
    ∑ t ∈ range (klens 2 * 6), ∑ m ∈ range no, orb k 0 m * ip (dn (gd (necg + necg + t) m)) w := by
  refine congrArg (_ + ·) ((lin_sum' (pot _) _ _ _ w).trans ?_)
  --> ⊢ ∑ i ∈ range no, orb k 0 i * ((pot ⋯) (gn (op 0 i))) w = …
  rw [sum_comm]; refine sumc fun m hm => ?_
  --> m : ℕ;  hm : m < no
  --> ⊢ orb k 0 m * ((pot ⋯) (gn (op 0 m))) w = ∑ x ∈ range (klens 2 * 6), orb k 0 m * (ip (dn (gd (necg + necg + x) m))) w
  have p := G.1 0 two_pos m hm
  --> p : 0 < op 0 m 1
  rw [← mul_sum]; refine congrArg _ ((HasInt.sum _ fun t _ => has_pot (Tmp.const 1).adm (dn (gd (necg + necg + t) m)) w).congr (fun x => ?_) rfl).2
  --> x : Space
  --> ⊢ DD.subtype (gn (op 0 m)) x * DD.subtype w x * VG 0 x = ∑ i ∈ range (klens 2 * 6), ↑(dn (gd (necg + necg + i) m)) x * ↑w x * 1
  rw [VG, mul_sum]; refine sumc fun t ht => ?_
  --> t : ℕ;  ht : t < klens (0 + 2) * 6
  --> ⊢ DD.subtype (gn (op 0 m)) x * DD.subtype w x * gau (vlist 0 t) x = ↑(dn (gd (necg + necg + t) m)) x * ↑w x * 1
  rw [dn_val (gd_pos F G H (Nat.add_lt_add_left ht _) hm), gd_eq, if_neg (by omega), Nat.add_sub_cancel_left, den_mul (DS_pos p) (vlist_pos F (by omega) ht), den_DS p]
  --> ⊢ … = gau (op 0 m) x * gau (vlist 0 t) x * ↑w x * 1
  simp only [Submodule.subtype_apply, gn_val p]; /-> ⊢ gau (op 0 m) x * ↑w x * gau (vlist 0 t) x = gau (op 0 m) x * gau (vlist 0 t) x * ↑w x * 1 -/ ring
lemma gd2_eq (F : Facts1) (G : Facts2) (H : Facts3) {r m} (hr : r < nrow) (hm : m < no) (l) : gd2 r m l = ip (dn (gd r m)) (phi 0 l) := by
  rw [phi, lin_sum]; /-> ⊢ gd2 r m l = ∑ i ∈ range no, orb l 0 i * (ip (dn (gd r m))) (gn (op 0 i)) -/ exact sumc fun n hn => congrArg _ (ip_dg (gd_pos F G H hr hm) (G.1 0 two_pos n hn)).symm
lemma okin_eq (G : Facts2) {z} (hz : z < 2) (i k) : okin z i k = kin (phi z i) (phi z k) := by
  rw [phi, phi, bil_sum]; /-> ⊢ okin z i k = ∑ i_1 ∈ range no, orb i z i_1 * ∑ j ∈ range no, orb k z j * (kin (gn (op z i_1))) (gn (op z j)) -/ exact sumc fun m a => congrArg _ (sumc fun n b => congrArg _ (kin_dn (DS_pos (G.1 z hz m a)) (DS_pos (G.1 z hz n b))).symm)
lemma hocc_eq (F : Facts1) (G : Facts2) (H : Facts3) (i k) : hG F (phi 0 i) (phi 0 k) = hocc i k := by
  rw [row2 F G H, hocc, okin_eq G two_pos]; /-> ⊢ (1 - hmax 0) * (kin (phi 0 i)) (phi 0 k) + ∑ t ∈ range (klens 2 * 6), ∑ m ∈ range no, orb i 0 m * (ip (dn (gd (necg + necg + t) m))) (phi 0 k) = (1 - hmax 0) * (kin (phi 0 i)) (phi 0 k) + ∑ t ∈ range (klens 2 * 6), gd3 (necg + necg + t) i k -/ exact congrArg _ (sumc fun t ht => sumc fun m hm => by rw [gd2_eq F G H (Nat.add_lt_add_left ht _) hm])
lemma ov_eq (F : Facts1) (G : Facts2) {m} (h : m < nf) (k) : ov m k = yv (phi 0 k) m := by
  rw [yv, phi, lin_sum]; /-> ⊢ ov m k = ∑ i ∈ range no, orb k 0 i * (ip (gq m)) (gn (op 0 i)) -/ exact sumc fun n hn => congrArg _ (ip_gg (gf_pos F G h) (G.1 0 two_pos n hn)).symm
lemma smat_eq (F : Facts1) (G : Facts2) {m n} (h : m < nf) (k : n < nf) : smat m n = ip (gq m) (gq n) := (ip_gg (gf_pos F G h) (gf_pos F G k)).symm
lemma lc_phi (F : Facts1) (G : Facts2) {n} (h : n ≤ nf) (c k) : ip (lc n c) (phi 0 k) = ∑ m ∈ range n, c m * ov m k := by
  rw [ip_lc]; /-> ⊢ ∑ m ∈ range n, c m * yv (phi 0 k) m = ∑ m ∈ range n, c m * ov m k -/ exact sumc fun m a => by rw [ov_eq F G (by omega)]
lemma ff_part (F : Facts1) (G : Facts2) (H : Facts3) {i j} (hi : i < 6) (hj : j < 6) (k w) : ip2 (ff i j) (tens (phi 0 k) w) =
    ∑ n ∈ range nf, fo i j k n * yv w n + ∑ e ∈ range (necg + necg), fe i j e * ∑ m ∈ range no, orb k 0 m * ip (dn (gd e m)) w := by
  rw [ff_eq G H hi hj, map_add, LinearMap.add_apply, lin_sum']; refine congrArg₂ _ ?_ (sumc fun e h => by rw [row1 F G H h])
  --> ⊢ (ip2 (t2 nf (fp i j))) ((tens (phi 0 k)) w) = ∑ n ∈ range nf, fo i j k n * yv w n
  simp only [t2, sumL, smulL, ip2_tens, fo, sum_mul]; rw [sum_comm]
  --> ⊢ ∑ y ∈ range nf, ∑ x ∈ range nf, fp i j x y * ((ip (gq x)) (phi 0 k) * (ip (gq y)) w) = ∑ n ∈ range nf, ∑ i_1 ∈ range nf, ov i_1 k * fp i j i_1 n * yv w n
  exact sumc fun n _ => sumc fun m h => by rw [ov_eq F G h, yv, yv]; /-> n : ℕ;  x✝ : n < nf;  m : ℕ;  h : m < nf  ⊢ fp i j m n * ((ip (gq m)) (phi 0 k) * (ip (gq n)) w) = (ip (gq m)) (phi 0 k) * fp i j m n * (ip (gq n)) w -/ ring
lemma pf_eq (F : Facts1) (G : Facts2) (H : Facts3) {i j k} (hi : i < 6) (hj : j < 6) (hk : k < 6) (b) : PB F (ff i j) (FT k b) = pf i j k b := by
  rw [pf, pp_eq F G H two_pos hi hk, pp_eq F G H one_lt_two hj hk, ff, map_add, LinearMap.add_apply, PB_sw]; /-> ⊢ ((PB F) (FT i j)) (FT k b) + ((PB F) (FT j i)) (sw (FT k b)) = ((PB F) (FT i j)) ((S2 0) (FT k b)) + ((PB F) (FT j i)) ((S2 1) (FT k b)) -/ rfl
lemma ff_sw (i j) : sw (ff i j) = ff j i := by rw [ff, map_add, sw_sw, add_comm, ff]
lemma gocc_eq (F : Facts1) (G : Facts2) (H : Facts3) (i j k l : Fin 6) : (TT F).g i j k l = gocc i j k l := by
  show ip2 (ff i j) (tens (phi 0 k) (phi 0 l)) - PB F (ff i j) (FT k l + sw (FT l k)) / 2 = _
  --> ⊢ (ip2 (ff ↑i ↑j)) ((tens (phi 0 ↑k)) (phi 0 ↑l)) - ((PB F) (ff ↑i ↑j)) (FT ↑k ↑l + sw (FT ↑l ↑k)) / 2 = gocc ↑i ↑j ↑k ↑l
  rw [map_add, ← PB_sw, ff_sw, pf_eq F G H i.2 j.2 k.2, pf_eq F G H j.2 i.2 l.2, ff_part F G H i.2 j.2]
  --> ⊢ ∑ n ∈ range nf, fo (↑i) (↑j) (↑k) n * yv (phi 0 ↑l) n + ∑ e ∈ range (necg + necg), fe (↑i) (↑j) e * ∑ m ∈ range no, orb (↑k) 0 m * (ip (dn (gd e m))) (phi 0 ↑l) - (pf ↑i ↑j ↑k ↑l + pf ↑j ↑i ↑l ↑k) / 2 = gocc ↑i ↑j ↑k ↑l
  exact congrArg (· - _) (congrArg₂ _ (sumc fun n h => by rw [ov_eq F G h]) (sumc fun e h => congrArg _ (sumc fun m hm => by rw [gd2_eq F G H (by unfold nrow; omega) hm])))
lemma FT_ip (i a v w) : ip2 (FT i (6 + a)) (tens v w) = ∑ m ∈ range (nfirst i), ip (uu i m) v * ip (lc nt (fa i (6 + a) m)) w := by simp only [FT_v, sumL, ip2_tens]
lemma sv_eq (F : Facts1) (G : Facts2) (H : Facts3) (i j k : Fin 6) (w) : (TT F).sv i j k w =
    ∑ n ∈ range nf, svec i j k n * yv w n + ∑ e ∈ range (necg + necg), ∑ m ∈ range no, fe i j e * orb k 0 m * ip (dn (gd e m)) w := by
  simp only [Test.sv, TT, Phi, LinearMap.add_apply, LinearMap.comp_apply, LinearMap.sum_apply, LinearMap.smul_apply, smul_eq_mul, ff_part F G H i.2 j.2, pf_eq F G H i.2 j.2 k.2,
    FT_ip, uu_eq H k.2, lc_phi F G G.2.2.1.1, svec, add_mul, sum_add_distrib]
  rw [add_right_comm]; refine congrArg₂ _ (congrArg _ ?_) (by simp only [mul_sum, mul_assoc])
  --> ⊢ ∑ x ∈ range nin, (∑ x_1 ∈ range (nfirst ↑k), (∑ m ∈ range nt, uf (↑k) x_1 m * ov m ↑i) * ∑ m ∈ range nt, fa (↑k) (6 + x) x_1 m * ov m ↑j - pf (↑i) (↑j) (↑k) (6 + x)) * (ip (lamv x)) w = ∑ x ∈ range nf, (if x < nt then ∑ a ∈ range nin, sva (↑i) (↑j) (↑k) a * lam a x else 0) * yv w x
  simp only [lamv, ip_lc]; rw [← sum_assoc]
  --> ⊢ ∑ a ∈ range nt, (∑ k_1 ∈ range nin, (∑ x ∈ range (nfirst ↑k), (∑ m ∈ range nt, uf (↑k) x m * ov m ↑i) * ∑ m ∈ range nt, fa (↑k) (6 + k_1) x m * ov m ↑j - pf (↑i) (↑j) (↑k) (6 + k_1)) * lam k_1 a) * yv w a = …
  exact (sum_lt G.2.2.1.1 (fun n h => by rw [if_pos h]; rfl) fun n h => by simp [h]).symm
lemma FnD.scale {φ l t c} (h : FnD φ l t c) {w} (hw : Perp φ w) (a : ℝ) {e : ℝ} (he : 0 < e) : 2 * a * l w ≤ e * t w + c / e * a ^ 2 := by
  refine le_trans (le_of_eq ?_) ((mul_le_mul_of_nonneg_left (h w hw (a / e)) he.le).trans_eq ?_) <;> field_simp
lemma amgm (a x : ℝ) {e : ℝ} (he : 0 < e) : 2 * a * x ≤ e * x ^ 2 + 1 / e * a ^ 2 := by
  refine sub_nonneg.1 ((by positivity : 0 ≤ (e * x - a) ^ 2 / e).trans_eq ?_); field_simp; /-> ⊢ (e * x - a) ^ 2 = e ^ 2 * x ^ 2 + a ^ 2 - e * x * a * 2 -/ ring
lemma FC_comm (d e) : FC d e = FC e d := by
  show fcl (d 0 * e 0) (d 1 + e 1) (DT d e) = fcl (e 0 * d 0) (e 1 + d 1) (DT e d)
  rw [DT_eq, DT_eq, norm_sub_rev, mul_comm, add_comm]
def FP (i j k : ℕ) (w : DD) : ℝ := qf nf (fmat i j k) (yv w) + feps i j k * Tt w
lemma functional (F : Facts1) (G : Facts2) (H : Facts3) (K : Facts4) {i j k} (hi : i < 7) (hj : j < 6) (hk : k < 6) :
    FnD (Phi 0) (fun w => ∑ n ∈ range nf, fvec0 i j k n * yv w n + lkin i * kin (phi 0 j) w + ∑ r ∈ range nrow, ∑ m ∈ range no, lw i j k r m * ip (dn (gd r m)) w) (FP i j k) (fcost i j k) := by
  obtain ⟨-, -, -, -, -, hs, hp, -⟩ := K
  --> hs : ∀ i < 7, ∀ j < 6, ∀ k < 6, ∀ t < nsel i j k, selected i j k t < nrow * no ∧ position i j k (selected i j k t) = t
  --> hp : ∀ i < 7, ∀ j < 6, ∀ k < 6, ∀ c < 3, 0 < fpar i j k c
  replace hs := hs i hi j hj k hk; replace hp := hp i hi j hj k hk
  --> hs : ∀ t < nsel i j k, selected i j k t < nrow * no ∧ position i j k (selected i j k t) = t
  --> hp : ∀ c < 3, 0 < fpar i j k c
  have n0 : 0 < no := G.2.2.1.2.2.2
  intro w hw a
  --> w : ↥DD;  hw : Perp (Phi 0) w;  a : ℝ  ⊢ 2 * a * … w ≤ FP i j k w + fcost i j k * a ^ 2
  have dv {n : ℕ} (h : n < nrow * no) : n / no < nrow := (Nat.div_lt_iff_lt_mul n0).2 h
  have sdE {t : ℕ} (h : t < nsel i j k) : sd i j k t = DC (lw i j k (selected i j k t / no) (selected i j k t % no)) (gd (selected i j k t / no) (selected i j k t % no)) :=
    funext fun c => if_pos h
  have t := (tail_ok F G (n := nsel i j k) (d := sd i j k) (fun t h => by rw [sdE h]; exact gd_pos F G H (dv (hs t h).1) (Nat.mod_lt _ n0)) (lkin i • phi 0 j) (b := sb i j k) fun l => by
    --> l : ℕ
    --> ⊢ sb i j k l = (∑ a ∈ range (nf + 6), chi l a * ∑ t ∈ range (nsel i j k), ∑ r ∈ range (alen (xat a)), FC (sd i j k t) (aden (xat a) r)) / twopi + ∑ a ∈ range (nf + 6), chi l a * (ip (AT (xat a))) (lkin i • phi 0 j)
    rw [sb, mul_sum]; refine congrArg₂ _ rfl (sumc fun b hb => ?_)
    --> b : ℕ;  hb : b < nf + 6
    --> ⊢ lkin i * (chi l b * xo j b) = chi l b * (ip (AT (xat b))) (lkin i • phi 0 j)
    rw [map_smul, smul_eq_mul, mul_left_comm]; congr 2; unfold xo xat; by_cases h : b < nf
    --> h : b < nf
    --> ⊢ (if b < nf then ov b j else if b - nf = j then 1.0 else 0) = (ip (AT (nu + if b < nf then b else nu + nc + (b - nf)))) (phi 0 j)
    · simp only [if_pos h]; /-> ⊢ ov b j = (ip (AT (nu + b))) (phi 0 j) -/ rw [AT_g (by have := G.2.2.1.2.1; omega), ov_eq F G h, yv]
    --> h : ¬b < nf
    --> ⊢ (if b < nf then ov b j else if b - nf = j then 1.0 else 0) = (ip (AT (nu + if b < nf then b else nu + nc + (b - nf)))) (phi 0 j)
    · simp only [if_neg h]; rw [AT_o, phi_on G two_pos (by omega) hj]; norm_num).scale hw a (hp 1 (by omega))
  have e1 : ∑ t ∈ range (nsel i j k), ∑ r ∈ range (nsel i j k), FC (sd i j k t) (sd i j k r) = ∑ t ∈ range (nsel i j k), srows t i j k := by
    refine Eq.trans (b := ∑ t ∈ range (nsel i j k), (2 * ∑ r ∈ range t, FC (sd i j k t) (sd i j k r) + FC (sd i j k t) (sd i j k t))) ?_ (sumc fun t h => (if_pos h).symm)
    --> ⊢ … = ∑ t ∈ range (nsel i j k), (2 * ∑ r ∈ range t, FC (sd i j k t) (sd i j k r) + FC (sd i j k t) (sd i j k t))
    generalize nsel i j k = n; induction n with
    --> ⊢ ∑ t ∈ range 0, ∑ r ∈ range 0, FC (sd i j k t) (sd i j k r) = ∑ t ∈ range 0, …
    | zero => rfl
    --> n : ℕ
    --> ih : ∑ t ∈ range n, ∑ r ∈ range n, FC (sd i j k t) (sd i j k r) = ∑ t ∈ range n, (2 * ∑ r ∈ range t, FC (sd i j k t) (sd i j k r) + FC (sd i j k t) (sd i j k t))
    --> ⊢ ∑ t ∈ range (n + 1), ∑ r ∈ range (n + 1), FC (sd i j k t) (sd i j k r) = ∑ t ∈ range (n + 1), …
    | succ n ih => rw [sum_range_succ (fun t => 2 * _ + _), ← ih]; simp only [sum_range_succ, sum_add_distrib, FC_comm _ (sd i j k n)]; /-> ⊢ ∑ x ∈ range n, ∑ r ∈ range n, FC (sd i j k x) (sd i j k r) + ∑ r ∈ range n, FC (sd i j k n) (sd i j k r) + (∑ r ∈ range n, FC (sd i j k n) (sd i j k r) + FC (sd i j k n) (sd i j k n)) = ∑ x ∈ range n, ∑ r ∈ range n, FC (sd i j k x) (sd i j k r) + (2 * ∑ r ∈ range n, FC (sd i j k n) (sd i j k r) + FC (sd i j k n) (sd i j k n)) -/ ring
  have e2 : ip (∑ t ∈ range (nsel i j k), dn (sd i j k t)) (phi 0 j) = ∑ t ∈ range (nsel i j k), lw i j k (selected i j k t / no) (selected i j k t % no) * gd2 (selected i j k t / no) (selected i j k t % no) j := by
    rw [sumL]; /-> ⊢ ∑ i_1 ∈ range (nsel i j k), (ip (dn (sd i j k i_1))) (phi 0 j) = … -/ exact sumc fun t h => by rw [sdE h, dn_DC, smulL, gd2_eq F G H (dv (hs t h).1) (Nat.mod_lt _ n0)]
  let c (n : ℕ) : ℝ := if position i j k n < nsel i j k ∧ selected i j k (position i j k n) = n then 0 else lw i j k (n / no) (n % no)
  obtain ⟨ρ, hρ⟩ : ∃ ρ, ρ = ∑ n ∈ range (nrow * no), c n • dn (gd (n / no) (n % no)) := ⟨_, rfl⟩
  have e3 : ∑ r ∈ range nrow, ∑ m ∈ range no, lw i j k r m * ip (dn (gd r m)) w = ip (∑ t ∈ range (nsel i j k), dn (sd i j k t)) w + ip ρ w := by
    rw [sum_comm, ← sum_six _ _ n0, hρ, lin_sum', ← sub_eq_iff_eq_add, ← sum_sub_distrib, sumL]
    --> ⊢ ∑ x ∈ range (nrow * no), (lw i j k (x / no) (x % no) * (ip (dn (gd (x / no) (x % no)))) w - c x * (ip (dn (gd (x / no) (x % no)))) w) = ∑ i_1 ∈ range (nsel i j k), (ip (dn (sd i j k i_1))) w
    refine (sum_of_injOn (selected i j k) (fun s a t b e => by rw [← (hs s (mem_range.1 a)).2, e, (hs t (mem_range.1 b)).2]) (fun t h => mem_range.2 (hs t (mem_range.1 h)).1) (fun n _ h => ?_) fun t h => ?_).symm
    --> n : ℕ;  x✝ : n ∈ range (nrow * no);  h : n ∉ selected i j k '' ↑(range (nsel i j k))
    --> ⊢ lw i j k (n / no) (n % no) * (ip (dn (gd (n / no) (n % no)))) w - c n * (ip (dn (gd (n / no) (n % no)))) w = 0
    · simp only [c]; /-> ⊢ … - (if position i j k n < nsel i j k ∧ selected i j k (position i j k n) = n then 0 else lw i j k (n / no) (n % no)) * (ip (dn (gd (n / no) (n % no)))) w = 0 -/ rw [if_neg fun e => h ⟨_, mem_range.2 e.1, e.2⟩, sub_self]
    --> t : ℕ;  h : t ∈ range (nsel i j k)
    --> ⊢ (ip (dn (sd i j k t))) w = lw i j k (selected i j k t / no) (selected i j k t % no) * (ip (dn (gd (selected i j k t / no) (selected i j k t % no)))) w - c (selected i j k t) * (ip (dn (gd (selected i j k t / no) (selected i j k t % no)))) w
    · have h := mem_range.1 h
      --> h : t < nsel i j k
      simp only [c]; /-> ⊢ (ip (dn (sd i j k t))) w = … - (if position i j k (selected i j k t) < nsel i j k ∧ selected i j k (position i j k (selected i j k t)) = selected i j k t then 0 else lw i j k (selected i j k t / no) (selected i j k t % no)) * … -/ rw [(hs t h).2, if_pos ⟨h, rfl⟩, sdE h, dn_DC, smulL, zero_mul, sub_zero]
  have e4 : CB ρ ρ ≤ dropped i j k ^ 2 := by
    rw [show dropped i j k = ∑ n ∈ range (nrow * no), |c n| * CN (gd (n / no) (n % no)) from sumc fun n _ => by simp only [c]; split_ifs; simp; rfl, hρ, bil_sum, sq, sum_mul_sum]
    --> ⊢ ∑ i ∈ range (nrow * no), c i * ∑ j ∈ range (nrow * no), c j * (CB (dn (gd (i / no) (i % no)))) (dn (gd (j / no) (j % no))) ≤ ∑ i ∈ range (nrow * no), ∑ j ∈ range (nrow * no), |c i| * CN (gd (i / no) (i % no)) * (|c j| * CN (gd (j / no) (j % no)))
    refine sum_le_sum fun m hm => ?_
    --> m : ℕ;  hm : m ∈ range (nrow * no)
    --> ⊢ c m * ∑ j ∈ range (nrow * no), c j * (CB (dn (gd (m / no) (m % no)))) (dn (gd (j / no) (j % no))) ≤ ∑ j ∈ range (nrow * no), |c m| * CN (gd (m / no) (m % no)) * (|c j| * CN (gd (j / no) (j % no)))
    rw [mul_sum]; refine sum_le_sum fun n hn => (le_abs_self _).trans ?_
    --> n : ℕ;  hn : n ∈ range (nrow * no)
    --> ⊢ |c m * (c n * (CB (dn (gd (m / no) (m % no)))) (dn (gd (n / no) (n % no))))| ≤ |c m| * CN (gd (m / no) (m % no)) * (|c n| * CN (gd (n / no) (n % no)))
    have p1 := gd_pos F G H (dv (mem_range.1 hm)) (Nat.mod_lt m n0); have p2 := gd_pos F G H (dv (mem_range.1 hn)) (Nat.mod_lt n n0)
    --> p1 : 0 < gd (m / no) (m % no) 1;  p2 : 0 < gd (n / no) (n % no) 1
    rw [abs_mul, abs_mul, CB_dn p1 p2]; grw [coul_le p1 p2]; /-> ⊢ |c m| * (|c n| * (CN (gd (m / no) (m % no)) * CN (gd (n / no) (n % no)))) ≤ … -/ exact le_of_eq (by ring)
  have d := FnD.scale (φ := Phi 0) (l := ip ρ) (t := fun w => kin w w) (c := dropped i j k ^ 2 / twopi) (fun w _ a => by
    --> hw : Perp (Phi 0) w✝
    --> e3 : ∑ r ∈ range nrow, ∑ m ∈ range no, lw i j k r m * (ip (dn (gd r m))) w✝ = … w✝ + (ip ρ) w✝
    --> ⊢ 2 * a * (ip ρ) w ≤ (fun w => (kin w) w) w + dropped i j k ^ 2 / twopi * a ^ 2
    have s := sobG (GS.smul_mem a (hρ ▸ GS.sum_mem fun _ _ => GS.smul_mem _ (dn_mem _) : ρ ∈ GS)) 0 w
    --> s : 2 * ((kin 0) w + (ip (a • ρ)) w) ≤ (kin w) w + ((kin 0) 0 + 2 * (ip (a • ρ)) 0 + (CB (a • ρ)) (a • ρ) / twopi)
    have := mul_le_mul_of_nonneg_left (div_le_div_of_nonneg_right e4 twopi_pos.le) (sq_nonneg a)
    --> this : a ^ 2 * ((CB ρ) ρ / twopi) ≤ a ^ 2 * (dropped i j k ^ 2 / twopi)
    simp only [map_smul, map_zero, LinearMap.zero_apply, LinearMap.smul_apply, smul_eq_mul, div_eq_mul_inv] at s this ⊢; linarith) hw a (hp 2 (by omega))
  --> d : 2 * a * (ip ρ) w ≤ fpar i j k 2 * (kin w) w + dropped i j k ^ 2 / twopi / fpar i j k 2 * a ^ 2
  have g := amgm a (∑ n ∈ range nf, fvec i j k n * yv w n) (hp 0 (by omega))
  --> g : 2 * a * ∑ n ∈ range nf, fvec i j k n * yv w n ≤ fpar i j k 0 * (∑ n ∈ range nf, fvec i j k n * yv w n) ^ 2 + 1 / fpar i j k 0 * a ^ 2
  have e5 : ∑ n ∈ range nf, fvec i j k n * yv w n = ∑ n ∈ range nf, fvec0 i j k n * yv w n + ∑ l ∈ range (nf + 6), sb i j k l * xv w l := by
    simp only [fvec, add_mul, sum_add_distrib, sum_assoc, xv]
  rw [e1] at t; simp only [map_smul, LinearMap.smul_apply, smul_eq_mul, e2] at t
  unfold FP fmat; rw [qf_add, qf_mul, qf_mul, qf_rank]; simp only [e3, CN, okin_eq G two_pos, fcost, stail, feps, Tt, div_eq_mul_inv] at t d g ⊢
  --> d : 2 * a * (ip ρ) w ≤ fpar i j k 2 * (kin w) w + dropped i j k ^ 2 * twopi⁻¹ * (fpar i j k 2)⁻¹ * a ^ 2
  --> g : … ≤ … + 1 * (fpar i j k 0)⁻¹ * a ^ 2  ⊢ (long)
  linarith [congrArg (a * ·) e5]

lemma CB_nd {s t} (hs : 0 < s) (ht : 0 < t) (P Q : Space) : CB (ndD s P) (ndD t Q) = Cl (s + t) (‖P - Q‖ ^ 2) := by
  have e (s : ℝ) (P : Space) : pt (sel5 1 s (P 0) (P 1) (P 2)) = P := by ext i; /-> i : Fin 3  ⊢ (pt (sel5 1 s (P.ofLp 0) (P.ofLp 1) (P.ofLp 2))).ofLp i = P.ofLp i -/ fin_cases i <;> rfl
  have := CB_dn (d := sel5 1 s (P 0) (P 1) (P 2)) (e := sel5 1 t (Q 0) (Q 1) (Q 2)) hs ht
  --> this : (CB (dn (sel5 1 s (P.ofLp 0) (P.ofLp 1) (P.ofLp 2)))) (dn (sel5 1 t (Q.ofLp 0) (Q.ofLp 1) (Q.ofLp 2))) = coul (sel5 1 s (P.ofLp 0) (P.ofLp 1) (P.ofLp 2)) (sel5 1 t (Q.ofLp 0) (Q.ofLp 1) (Q.ofLp 2))
  simp only [dn, coul, DT_eq, e] at this; /-> this : (CB (sel5 1 s (P.ofLp 0) (P.ofLp 1) (P.ofLp 2) 0 • ndD (sel5 1 s (P.ofLp 0) (P.ofLp 1) (P.ofLp 2) 1) P)) (sel5 1 t (Q.ofLp 0) (Q.ofLp 1) (Q.ofLp 2) 0 • ndD (sel5 1 t (Q.ofLp 0) (Q.ofLp 1) (Q.ofLp 2) 1) Q) = sel5 1 s (P.ofLp 0) (P.ofLp 1) (P.ofLp 2) 0 * sel5 1 t (Q.ofLp 0) (Q.ofLp 1) (Q.ofLp 2) 0 * Cl (sel5 1 s (P.ofLp 0) (P.ofLp 1) (P.ofLp 2) 1 + sel5 1 t (Q.ofLp 0) (Q.ofLp 1) (Q.ofLp 2) 1) (‖P - Q‖ ^ 2) -/ simpa [sel5] using this
lemma tail_slices {R : D2} {ρ : Space → DD} (m : ∀ x, ρ x ∈ GS) (e : ∀ z, R.1 z = (ρ z.1).1 z.2) {v N ε} (h : HasInt (fun x => CB (ρ x) (ρ x)) v) (hN : v ≤ N) (hε : 0 < ε) :
    TailD R ε (N / twopi / (4 * ε)) := fun M b w hb => by
  --> ⊢ ∑ p, (ip2 R) ((tens (b p)) (w p)) ≤ ∑ p, ε * (kin (w p)) (w p) + N / twopi / (4 * ε)
  have t := twopi_pos
  --> t : 0 < twopi
  have i (p : Fin M) : HasInt (fun x => (b p).1 x * ip (ρ x) (w p)) (ip2 R (tens (b p) (w p))) := by
    have i := ((d2dec R).mul2 (d2dec (tens (b p) (w p)))).int2
    --> i : Integrable (fun x => ↑R x * ↑((tens (b p)) (w p)) x) volume
    refine HasInt.congr ⟨i.integral_prod_left, (integral_prod _ i).symm⟩ (fun x => ?_) (ip2_apply _ _)
    --> x : Space  ⊢ ↑(b p) x * (ip (ρ x)) (w p) = ∫ (y : Space), ↑R (x, y) * ↑((tens (b p)) (w p)) (x, y)
    rw [ip_apply, ← integral_const_mul]; congr 1; ext y; rw [e, tens_apply]; /-> y : Space  ⊢ ↑(b p) x * (↑(ρ x) y * ↑(w p) y) = ↑(ρ (x, y).1) (x, y).2 * (↑(b p) (x, y).1 * ↑(w p) (x, y).2) -/ ring
  refine ((HasInt.sum univ fun p _ => i p).le (((HasInt.sum univ fun p _ => HasInt.sum univ fun q _ => (has_pot (Tmp.const 1).adm (b p) (b q)).cmul (kin (w p) (w q))).cmul ε).add
    (h.cmul (1 / twopi / (4 * ε)))) fun x => ?_).trans (add_le_add (le_of_eq ?_) ?_)
  --> x : Space
  --> ⊢ ∑ i, ↑(b i) x * (ip (ρ x)) (w i) ≤ ε * ∑ i, ∑ i_1, (kin (w i)) (w i_1) * (↑(b i) x * ↑(b i_1) x * 1) + 1 / twopi / (4 * ε) * (CB (ρ x)) (ρ x)
  · have s := mul_le_mul_of_nonneg_left (sobG (GS.smul_mem (1 / (2 * ε)) (m x)) 0 (∑ p, (b p).1 x • w p)) hε.le
    --> s : ε * (2 * ((kin 0) (∑ p, ↑(b p) x • w p) + (ip ((1 / (2 * ε)) • ρ x)) (∑ p, ↑(b p) x • w p))) ≤ ε * ((kin (∑ p, ↑(b p) x • w p)) (∑ p, ↑(b p) x • w p) + ((kin 0) 0 + 2 * (ip ((1 / (2 * ε)) • ρ x)) 0 + (CB ((1 / (2 * ε)) • ρ x)) ((1 / (2 * ε)) • ρ x) / twopi))
    have k : kin (∑ p, (b p).1 x • w p) (∑ p, (b p).1 x • w p) = ∑ p, ∑ q, kin (w p) (w q) * ((b p).1 x * (b q).1 x * 1) := by
      simp only [bil_sum, mul_sum]; /-> ⊢ ∑ x_1, ∑ i, ↑(b x_1) x * (↑(b i) x * (kin (w x_1)) (w i)) = … -/ exact sum_congr rfl fun _ _ => sum_congr rfl fun _ _ => by ring
    rw [← k, ← lin_sum]; generalize ∑ p, (b p).1 x • w p = W at s
    --> W : ↥DD;  s : ε * (2 * ((kin 0) W + (ip ((1 / (2 * ε)) • ρ x)) W)) ≤ ε * ((kin W) W + …)
    --> ⊢ (ip (ρ x)) W ≤ ε * (kin W) W + 1 / twopi / (4 * ε) * (CB (ρ x)) (ρ x)
    simp only [map_smul, map_zero, LinearMap.zero_apply, LinearMap.smul_apply, smul_eq_mul] at s
    --> s : ε * (2 * (0 + 1 / (2 * ε) * (ip (ρ x)) W)) ≤ ε * ((kin W) W + (0 + 2 * 0 + 1 / (2 * ε) * (1 / (2 * ε) * (CB (ρ x)) (ρ x)) / twopi))
    refine le_trans (le_of_eq ?_) (s.trans_eq ?_) <;> field_simp <;> ring
  --> ⊢ ε * ∑ i, ∑ i_1, (kin (w i)) (w i_1) * ((pot ⋯) (b i)) (b i_1) = ∑ p, ε * (kin (w p)) (w p)
  · rw [← ip]; /-> ⊢ ε * ∑ i, ∑ i_1, (kin (w i)) (w i_1) * (ip (b i)) (b i_1) = ∑ p, ε * (kin (w p)) (w p) -/ simp [hb _ _, mul_sum]
  --> ⊢ 1 / twopi / (4 * ε) * v ≤ N / twopi / (4 * ε)
  · grw [hN]; /-> ⊢ 1 / twopi / (4 * ε) * N ≤ N / twopi / (4 * ε) -/ exact le_of_eq (by ring)
def AA (i j : ℕ) : D2 := ∑ r ∈ range (arank i j), tens (lc nf (anti 0 i j r)) (lc nf (anti 1 i j r))
lemma pair_tail (F : Facts1) (G : Facts2) (H : Facts3) {i j} (hi : i < 6) (hj : j < 6) {ε} (hε : 0 < ε) :
    TailD (ff i j + AA i j - sw (AA j i) - (2:ℝ) • ∑ r ∈ range (Numerics.rank i j), tens (lc nf (pairy i j r)) (lc nf (pairz i j r))) ε
      ((∑ m ∈ range nf, tail1 i j m + ∑ e ∈ range (necg + necg), tail2 i j e) / twopi / (4 * ε)) := by
  have eR : ff i j + AA i j - sw (AA j i) - (2:ℝ) • ∑ r ∈ range (Numerics.rank i j), tens (lc nf (pairy i j r)) (lc nf (pairz i j r)) = t2 nf (cc i j) + ∑ e ∈ range (necg + necg), fe i j e • EE e := by
    unfold cc; rw [t2_sub, t2_sub, t2_add, t2_mul, ← t2_rank, ← t2_rank, ← t2_rank, ff_eq G H hi hj]; simp only [AA, map_sum, sw_tens]; abel
  rw [eR]
  --> ⊢ TailD (t2 nf (cc i j) + ∑ e ∈ range (necg + necg), fe i j e • EE e) ε …
  obtain ⟨S, hS⟩ : ∃ S : ℕ → Space → DD, ∀ e x, S e x = den (ew e) x • ndD (es e 1) (es e 0 • x + pt (es e)) := ⟨_, fun _ _ => rfl⟩
  have i1 : HasInt (fun x => CB (∑ m ∈ range nf, (gq m).1 x • lc nf (cc i j m)) (∑ m ∈ range nf, (gq m).1 x • lc nf (cc i j m))) (∑ m ∈ range nf, tail1 i j m) := by
    simp only [bil_sum, mul_sum]
    --> ⊢ HasInt (fun x => ∑ x_1 ∈ range nf, ∑ i_1 ∈ range nf, ↑(gq x_1) x * (↑(gq i_1) x * (CB (lc nf (cc i j x_1))) (lc nf (cc i j i_1)))) (∑ m ∈ range nf, tail1 i j m)
    refine HasInt.sum _ fun m hm => HasInt.sum _ fun l hl => ((has_pot (Tmp.const 1).adm (gq m) (gq l)).cmul (CB (lc nf (cc i j m)) (lc nf (cc i j l)))).congr (fun x => by ring) ?_
    --> m : ℕ;  hm : m ∈ range nf;  l : ℕ;  hl : l ∈ range nf
    --> ⊢ smat m l * ∑ n ∈ range nf, cc i j m n * ccc i j n l = (CB (lc nf (cc i j m))) (lc nf (cc i j l)) * ((pot ⋯) (gq m)) (gq l)
    rw [smat_eq F G (mem_range.1 hm) (mem_range.1 hl), mul_comm, lc, lc, bil_sum]
    --> ⊢ (∑ n ∈ range nf, cc i j m n * ccc i j n l) * (ip (gq m)) (gq l) = (∑ i_1 ∈ range nf, cc i j m i_1 * ∑ j_1 ∈ range nf, cc i j l j_1 * (CB (gq i_1)) (gq j_1)) * ((pot ⋯) (gq m)) (gq l)
    refine congrArg₂ _ (sumc fun n a => congrArg _ (sumc fun s b => congrArg _ ?_)) rfl
    --> n : ℕ;  a : n < nf;  s : ℕ;  b : s < nf  ⊢ cmat n s = (CB (gq n)) (gq s)
    have p := DS_pos (gf_pos F G a); have q := DS_pos (gf_pos F G b)
    --> p : 0 < DS (prim n) 1;  q : 0 < DS (prim s) 1
    rw [gq, gq, gn, gn, CB_dn p q, coul, Cl_boys (add_pos p q)]; /-> ⊢ cmat n s = DS (prim n) 0 * DS (prim s) 0 * (2 / √π * boys 0 (DT (DS (prim n)) (DS (prim s)) / (DS (prim n) 1 + DS (prim s) 1)) / √(DS (prim n) 1 + DS (prim s) 1)) -/ rfl
  have i2 {e m n : ℕ} (he : e < necg + necg) (hm : m < nf) (hn : n < nf) : HasInt (fun x => (gq m).1 x * CB (S e x) (gq n)) (coul (xd e m) (pden n)) := by
    obtain ⟨a, b, -⟩ := ew_pos H he
    --> a : 0 < ew e 1;  b : 0 < es e 1
    have p := gf_pos F G hm; have q := DS_pos (gf_pos F G hn)
    --> p : 0 < prim m 1;  q : 0 < DS (prim n) 1
    have k := den_mul a p.le; have d0 := DM_pos a p.le
    --> k : ∀ (x : Space), den (DM (ew e) (prim m)) x = den (ew e) x * gau (prim m) x
    --> d0 : 0 < DM (ew e) (prim m) 1
    rw [show xd e m = AF (DM (ew e) (prim m)) (es e) from rfl, show pden n = DS (prim n) from rfl, show gq n = dn (DS (prim n)) from rfl]
    --> ⊢ HasInt (fun x => ↑(gq m) x * (CB (S e x)) (dn (DS (prim n)))) (coul (AF (DM (ew e) (prim m)) (es e)) (DS (prim n)))
    generalize DM (ew e) (prim m) = d at *; generalize DS (prim n) = g at *
    --> d : ℕ → ℝ;  k : ∀ (x : Space), den d x = den (ew e) x * gau (prim m) x;  d0 : 0 < d 1;  g : ℕ → ℝ
    --> q : 0 < g 1  ⊢ HasInt (fun x => ↑(gq m) x * (CB (S e x)) (dn g)) (coul (AF d (es e)) g)
    refine ((conv_Cl d0 (add_pos b q) (es e 0) (pt d) (pt g - pt (es e))).cmul (d 0 * g 0)).congr (fun x => ?_) ?_
    --> x : Space
    --> ⊢ ↑(gq m) x * (CB (S e x)) (dn g) = d 0 * g 0 * (nd (d 1) (pt d) x * Cl (es e 1 + g 1) (‖es e 0 • x - (pt g - pt (es e))‖ ^ 2))
    · have := k x; rw [den] at this
      --> this : d 0 * nd (d 1) (pt d) x = den (ew e) x * gau (prim m) x
      rw [hS, dn, smulL, map_smul, CB_nd b q, gq, gn_val p, sub_sub_eq_add_sub, smul_eq_mul]
      --> ⊢ gau (prim m) x * (den (ew e) x * (g 0 * Cl (es e 1 + g 1) (‖es e 0 • x + pt (es e) - pt g‖ ^ 2))) = d 0 * g 0 * (nd (d 1) (pt d) x * Cl (es e 1 + g 1) (‖es e 0 • x + pt (es e) - pt g‖ ^ 2))
      linear_combination -(g 0 * Cl (es e 1 + g 1) (‖es e 0 • x + pt (es e) - pt g‖ ^ 2)) * this
    --> ⊢ coul (AF d (es e)) g = d 0 * g 0 * Cl (es e 1 + g 1 + es e 0 ^ 2 * d 1) (‖es e 0 • pt d - (pt g - pt (es e))‖ ^ 2)
    · rw [coul, DT_eq, AF_pt, sub_sub_eq_add_sub, add_right_comm (es e 1)]; /-> ⊢ AF d (es e) 0 * g 0 * Cl (AF d (es e) 1 + g 1) (‖es e 0 • pt d + pt (es e) - pt g‖ ^ 2) = d 0 * g 0 * Cl (es e 1 + es e 0 ^ 2 * d 1 + g 1) (‖es e 0 • pt d + pt (es e) - pt g‖ ^ 2) -/ rfl
  have i3 {e f : ℕ} (he : e < necg + necg) (hf : f < necg + necg) : HasInt (fun x => CB (S e x) (S f x))
      ((fun d : ℕ → ℝ => mixed e f (d 0) (d 1) (d 2) (d 3) (d 4)) (DM (DM (ew e) (ek f 0)) (ecv f))) := by
    obtain ⟨a, b, -⟩ := ew_pos H he; obtain ⟨-, c, g⟩ := ew_pos H hf
    --> a : 0 < ew e 1;  b : 0 < es e 1;  c : 0 < es f 1;  g : 0 ≤ ecv f 1
    have p := (EE_ok H hf).1.le
    --> p : 0 ≤ ek f 0 1
    have d0 := DM_pos (DM_pos a p) g
    --> d0 : 0 < DM (DM (ew e) (ek f 0)) (ecv f) 1
    have k (x : Space) : den (DM (DM (ew e) (ek f 0)) (ecv f)) x = den (ew e) x * den (ew f) x := by rw [den_mul (DM_pos a p) g, den_mul a p, den_ew H hf, mul_assoc]
    generalize DM (DM (ew e) (ek f 0)) (ecv f) = d at *
    --> d : ℕ → ℝ;  d0 : 0 < d 1;  k : ∀ (x : Space), den d x = den (ew e) x * den (ew f) x
    --> ⊢ HasInt (fun x => (CB (S e x)) (S f x)) ((fun d => mixed e f (d 0) (d 1) (d 2) (d 3) (d 4)) d)
    have n (x : Space) : (es e 0 - es f 0) • x - (pt (es f) - pt (es e)) = es e 0 • x + pt (es e) - (es f 0 • x + pt (es f)) := by module
    refine ((conv_Cl d0 (add_pos b c) (es e 0 - es f 0) (pt d) (pt (es f) - pt (es e))).cmul (d 0)).congr (fun x => ?_) ?_
    --> x : Space
    --> ⊢ (CB (S e x)) (S f x) = d 0 * (nd (d 1) (pt d) x * Cl (es e 1 + es f 1) (‖(es e 0 - es f 0) • x - (pt (es f) - pt (es e))‖ ^ 2))
    · rw [hS, hS, smulL, map_smul, CB_nd b c, n, smul_eq_mul, ← mul_assoc, ← k, den, mul_assoc]
    --> ⊢ … d = d 0 * Cl (es e 1 + es f 1 + (es e 0 - es f 0) ^ 2 * d 1) (‖(es e 0 - es f 0) • pt d - (pt (es f) - pt (es e))‖ ^ 2)
    · rw [n, ← AF_pt, ← AF_pt, ← DT_eq, Cl_boys (by positivity)]; /-> ⊢ … = d 0 * (2 / √π * boys 0 (DT (AF d (es e)) (AF d (es f)) / …) / √(es e 1 + es f 1 + (es e 0 - es f 0) ^ 2 * d 1)) -/ rfl
  refine tail_slices (ρ := fun x => ∑ m ∈ range nf, (gq m).1 x • lc nf (cc i j m) + ∑ e ∈ range (necg + necg), fe i j e • S e x) (fun x => ?_) (fun z => ?_)
    ((i1.add (HasInt.sum (range (necg + necg)) fun e he => ((HasInt.sum (range (necg + necg)) fun f hf => (i3 (mem_range.1 he) (mem_range.1 hf)).cmul (fe i j f)).cmul (fe i j e)).add
      ((HasInt.sum (range nf) fun m hm => (HasInt.sum (range nf) fun n hn => (i2 (mem_range.1 he) (mem_range.1 hm) (mem_range.1 hn)).cmul (cc i j m n)).cmul (fe i j e)).cmul 2))).congr (fun x => ?_) rfl)
    (add_le_add le_rfl (sum_le_sum fun e he => ?_)) hε
  --> x : Space
  --> ⊢ ∑ m ∈ range nf, ↑(gq m) x • lc nf (cc i j m) + ∑ e ∈ range (necg + necg), fe i j e • S e x ∈ GS
  · refine add_mem (GS.sum_mem fun _ _ => GS.smul_mem _ (GS.sum_mem fun _ _ => GS.smul_mem _ (dn_mem _))) (GS.sum_mem fun e _ => GS.smul_mem _ ?_)
    --> e : ℕ;  x✝ : e ∈ range (necg + necg)  ⊢ S e x ∈ GS
    rw [hS]; generalize es e 0 • x + pt (es e) = P
    --> P : Space  ⊢ den (ew e) x • ndD (es e 1) P ∈ GS
    have : pt (sel5 (den (ew e) x) (es e 1) (P 0) (P 1) (P 2)) = P := by ext i; fin_cases i <;> rfl
    rw [← this]; /-> ⊢ den (ew e) x • ndD (es e 1) (pt (sel5 (den (ew e) x) (es e 1) (P.ofLp 0) (P.ofLp 1) (P.ofLp 2))) ∈ GS -/ exact dn_mem (sel5 (den (ew e) x) (es e 1) (P 0) (P 1) (P 2))
  --> z : Space × Space
  --> ⊢ ↑… z = ↑(∑ m ∈ range nf, ↑(gq m) z.1 • lc nf (cc i j m) + ∑ e ∈ range (necg + necg), fe i j e • S e z.1) z.2
  · simp only [t2, lc, hS, Submodule.coe_add, Submodule.coe_sum, Submodule.coe_smul, Pi.add_apply, Finset.sum_apply, Pi.smul_apply, smul_eq_mul, tens_apply, mul_sum]
    --> ⊢ ∑ c ∈ range nf, ∑ c_1 ∈ range nf, cc i j c c_1 * (↑(gq c) z.1 * ↑(gq c_1) z.2) + ∑ x ∈ range (necg + necg), fe i j x * ↑(EE x) z = ∑ x ∈ range nf, ∑ i_1 ∈ range nf, ↑(gq x) z.1 * (cc i j x i_1 * ↑(gq i_1) z.2) + ∑ x ∈ range (necg + necg), fe i j x * (den (ew x) z.1 * ↑(ndD (es x 1) (es x 0 • z.1 + pt (es x))) z.2)
    exact congrArg₂ _ (sumc fun _ _ => sumc fun _ _ => by ring) (sumc fun e h => by rw [EE_slice H h, ndD_val (ew_pos H h).2.1])
  --> x : Space  ⊢ (long)
  · simp only [map_add, LinearMap.add_apply, sum_add_distrib]
    rw [CB_comm (∑ m ∈ range nf, _) (∑ e ∈ range (necg + necg), _), bil_sum CB (range (necg + necg)), bil_sum CB (range (necg + necg))]
    generalize CB (∑ m ∈ range nf, _) (∑ m ∈ range nf, _) = A
    --> A : ℝ  ⊢ (long)
    simp only [lc, lin_sum, mul_left_comm (cc i j _ _), ← mul_sum]; ring
  --> e : ℕ;  he : e ∈ range (necg + necg)
  --> ⊢ fe i j e * ∑ i_1 ∈ range (necg + necg), fe i j i_1 * (fun d => mixed e i_1 (d 0) (d 1) (d 2) (d 3) (d 4)) (DM (DM (ew e) (ek i_1 0)) (ecv i_1)) + 2 * ∑ i_1 ∈ range nf, fe i j e * ∑ i_2 ∈ range nf, cc i j i_1 i_2 * coul (xd e i_1) (pden i_2) ≤ tail2 i j e
  · have he := mem_range.1 he
    --> he : e < necg + necg
    unfold tail2; split_ifs with h
    --> h : fe i j e = 0
    --> ⊢ fe i j e * ∑ i_1 ∈ range (necg + necg), fe i j i_1 * (fun d => mixed e i_1 (d 0) (d 1) (d 2) (d 3) (d 4)) (DM (DM (ew e) (ek i_1 0)) (ecv i_1)) + 2 * ∑ i_1 ∈ range nf, fe i j e * ∑ i_2 ∈ range nf, cc i j i_1 i_2 * coul (xd e i_1) (pden i_2) ≤ 0
    · simp [h]
    --> h : ¬fe i j e = 0  ⊢ (long)
    refine add_le_add (le_of_eq (congrArg _ (sumc fun f _ => by split_ifs with k; simp [k]; rfl))) (mul_le_mul_of_nonneg_left (sum_le_sum fun m hm => ?_) zero_le_two)
    --> m : ℕ;  hm : m ∈ range nf
    --> ⊢ fe i j e * ∑ i_1 ∈ range nf, cc i j m i_1 * coul (xd e m) (pden i_1) ≤ fe i j e * ∑ n ∈ range nf, cc i j m n * fcoul (xd e m 0) (xd e m 1) (xd e m 2) (xd e m 3) (xd e m 4) (pden n 0) (pden n 1) (pden n 2) (pden n 3) (pden n 4) + 1e-14 * (|fe i j e| * (cnorm (xd e m 0) (xd e m 1) * ccn i j m))
    refine ((Near.sum fun n hn => Near.cmul (FC_ok (d := xd e m) (e := pden n) (AF_pos (DM_pos (ew_pos H he).1 (gf_pos F G (mem_range.1 hm)).le) (ew_pos H he).2.1)
      (DS_pos (gf_pos F G (mem_range.1 hn)))) (cc i j m n)).cmul (fe i j e)).le.trans_eq (congrArg₂ _ rfl ?_)
    --> ⊢ |fe i j e| * ∑ i_1 ∈ range nf, |cc i j m i_1| * (1e-14 * (CN (xd e m) * CN (pden i_1))) = …
    simp only [ccn, mul_sum, CN]; /-> ⊢ ∑ i_1 ∈ range nf, |fe i j e| * (|cc i j m i_1| * (1e-14 * (cnorm (xd e m 0) (xd e m 1) * cnorm (pden i_1 0) (pden i_1 1)))) = ∑ i_1 ∈ range nf, 1e-14 * (|fe i j e| * (cnorm (xd e m 0) (xd e m 1) * (|cc i j m i_1| * cnorm (pden i_1 0) (pden i_1 1)))) -/ exact sumc fun _ _ => by ring

lemma BX_eq (F : Facts1) (G : Facts2) (H : Facts3) (b : Bool) (i k : Fin 6) (v w) : (TT F).BX b i k v w = ∑ m ∈ range nt, ∑ n ∈ range nt, yv v m * bxm b.toNat i k m n * yv w n := by
  have a (a : ℕ) : ∑ n ∈ range nt, bxa b.toNat i k a n * yv w n = 2 * ip2 (FT i (6 + a)) (SZ b (tens (phi 0 k) w)) - PB F (FT i (6 + a)) (SZ b ((TT F).B k w)) := by
    simp only [bxa, mul_assoc (1 - _ : ℝ), ← mul_sum]; simp only [sub_mul (2 * _ : ℝ), sum_sub_distrib, mul_assoc (2:ℝ), ← mul_sum, sum_assoc, Test.B_apply, map_sum, map_smul]
    --> ⊢ (1 - 2 * ↑b.toNat) * (2 * ∑ i_1 ∈ range nt, (∑ m ∈ range (nfirst ↑i), if b.toNat = 0 then uo (↑i) m ↑k * fa (↑i) (6 + a) m i_1 else vo (↑i) a m ↑k * uf (↑i) m i_1) * yv w i_1 - ∑ k_1 ∈ range nin, pp b.toNat (↑i) (6 + a) (↑k) (6 + k_1) * ∑ a ∈ range nt, lam k_1 a * yv w a) = … - ∑ x ∈ range (TT F).mL, (ip ((TT F).l x)) w • ((PB F) (FT (↑i) (6 + a))) ((SZ b) ((TT F).F k x))
    cases b <;> simp only [Bool.toNat_false, Bool.toNat_true, if_true, one_ne_zero, if_false, sum_assoc, pp_eq F G H two_pos i.2 k.2, pp_eq F G H one_lt_two i.2 k.2, S2, SZ, cond, TT, lamv,
      LinearMap.id_apply, LinearMap.neg_apply, map_neg, sw_tens, FT_ip, uu_eq H i.2, lc_phi F G G.2.2.1.1, ← ip_lc, ← uo.eq_1, ← vo.eq_1, smul_eq_mul, mul_comm (ip _ w), neg_mul, sum_neg_distrib] <;> push_cast <;> ring
  refine Eq.trans (b := ∑ a ∈ range nin, ip (lamv a) v * ∑ n ∈ range nt, bxa b.toNat i k a n * yv w n) ?_ ?_
  --> ⊢ (TT F).BX b i k v w = ∑ a ∈ range nin, (ip (lamv a)) v * ∑ n ∈ range nt, bxa b.toNat (↑i) (↑k) a n * yv w n
  · rw [Test.BX, (TT F).B_apply i, lin_sum', lin_sum', mul_sum, ← sum_sub_distrib]
    --> ⊢ ∑ x ∈ range (TT F).mL, (2 * ((ip ((TT F).l x)) v * (ip2 ((TT F).F i x)) ((SZ b) ((tens ((TT F).φ k)) w))) - (ip ((TT F).l x)) v * ((TT F).P ((TT F).F i x)) ((SZ b) (((TT F).B k) w))) = …
    exact sumc fun c _ => by rw [a, mul_sub, mul_left_comm]; /-> c : ℕ;  x✝ : c < (TT F).mL  ⊢ (ip ((TT F).l c)) v * (2 * (ip2 ((TT F).F i c)) ((SZ b) ((tens ((TT F).φ k)) w))) - (ip ((TT F).l c)) v * ((TT F).P ((TT F).F i c)) ((SZ b) (((TT F).B k) w)) = (ip (lamv c)) v * (2 * (ip2 (FT (↑i) (6 + c))) ((SZ b) ((tens (phi 0 ↑k)) w))) - (ip (lamv c)) v * ((PB F) (FT (↑i) (6 + c))) ((SZ b) (((TT F).B k) w)) -/ rfl
  --> ⊢ ∑ a ∈ range nin, (ip (lamv a)) v * ∑ n ∈ range nt, bxa b.toNat (↑i) (↑k) a n * yv w n = …
  · simp only [lamv, ip_lc, sum_mul_sum]; simp only [bxm, mul_sum, sum_mul]; rw [← sum_comm_cycle]
    --> ⊢ ∑ x ∈ range nt, ∑ y ∈ range nt, ∑ z ∈ range nin, lam z x * yv v x * (bxa b.toNat (↑i) (↑k) z y * yv w y) = ∑ x ∈ range nt, ∑ x_1 ∈ range nt, ∑ i_1 ∈ range nin, yv v x * (lam i_1 x * bxa b.toNat (↑i) (↑k) i_1 x_1) * yv w x_1
    exact sumc fun _ _ => sumc fun _ _ => sumc fun _ _ => by ring
def XF (b : Bool) (i k : Fin 6) (w : DD) : ℝ := qf nt (xm b.toNat i k) (yv w)
lemma cross_ok (F : Facts1) (G : Facts2) (H : Facts3) (K : Facts4) (b : Bool) (i k : Fin 6) (v w) (h : b = false ∧ i = k → v = w) :
    0 ≤ (TT F).BX b i k v w + (TT F).BX b k i w v + XF b i k v + XF b k i w := by
  simp only [BX_eq F G H, XF]
  rcases K.2.2.1 b.toNat (Bool.toNat_lt b) i i.2 k k.2 with a | a
  --> a : b.toNat = 0 ∧ ↑i = ↑k
  · obtain rfl := Fin.ext a.2; obtain rfl := Bool.toNat_eq_zero.1 a.1; obtain rfl := h ⟨rfl, rfl⟩
    --> a : false.toNat = 0 ∧ ↑i = ↑i;  h : false = false ∧ i = i → v = v
    simp [qf, xm]
  --> a : psd (nt + nt) fun m n => if m < nt then if n < nt then xm b.toNat (↑i) (↑k) m n else bxm b.toNat (↑i) (↑k) m (n - nt) else if n < nt then bxm b.toNat (↑k) (↑i) (m - nt) n else xm b.toNat (↑k) (↑i) (m - nt) (n - nt)
  · refine (a fun m => if m < nt then yv v m else yv w (m - nt)).trans_eq ?_
    --> ⊢ (∑ i_1 ∈ range (nt + nt), ∑ j ∈ range (nt + nt), (if i_1 < nt then yv v i_1 else yv w (i_1 - nt)) * (fun m n => if m < nt then if n < nt then xm b.toNat (↑i) (↑k) m n else bxm b.toNat (↑i) (↑k) m (n - nt) else if n < nt then bxm b.toNat (↑k) (↑i) (m - nt) n else xm b.toNat (↑k) (↑i) (m - nt) (n - nt)) i_1 j * if j < nt then yv v j else yv w (j - nt)) = …
    simp only [sum_range_add, qf, ← sum_add_distrib]
    exact sumc fun m a => sumc fun n b => by simp [a, b]; ring
lemma bes_ok (F : Facts1) (G : Facts2) {n} (hn : n ≤ nf) {X : ℕ → ℕ → ℝ}
    (h : psd n fun k l => (if k = l then 1.0 else 0) - ∑ a ∈ range n, X k a * ∑ b ∈ range n, X l b * smat a b) (w) : ∑ c ∈ range n, ip (lc n (X c)) w ^ 2 ≤ ip w w := by
  have P := psd_qf h fun c => ip (lc n (X c)) w
  --> P : 0 ≤ qf n (fun k l => (if k = l then 1.0 else 0) - ∑ a ∈ range n, X k a * ∑ b ∈ range n, X l b * smat a b) fun c => (ip (lc n (X c))) w
  rw [qf_sub, qf_diag, qf_comp, qf_bil ip (f := gq) fun a x b y => smat_eq F G (by omega) (by omega), ← mul_sum] at P
  --> P : 0 ≤ 1.0 * ∑ i ∈ range n, (ip (lc n (X i))) w ^ 2 - (ip (∑ i ∈ range n, (∑ k ∈ range n, (ip (lc n (X k))) w * X k i) • gq i)) (∑ i ∈ range n, (∑ k ∈ range n, (ip (lc n (X k))) w * X k i) • gq i)
  have q := quad_psd ip ip_comm ip_nonneg w (∑ a ∈ range n, (∑ k ∈ range n, ip (lc n (X k)) w * X k a) • gq a)
  --> q : 2 * (ip (∑ a ∈ range n, (∑ k ∈ range n, (ip (lc n (X k))) w * X k a) • gq a)) w ≤ (ip w) w + (ip (∑ a ∈ range n, (∑ k ∈ range n, (ip (lc n (X k))) w * X k a) • gq a)) (∑ a ∈ range n, (∑ k ∈ range n, (ip (lc n (X k))) w * X k a) • gq a)
  rw [lin_sum' ip _ _ _ w, sum_assoc] at q; simp only [← yv.eq_1 w, ← ip_lc, ← sq] at q; /-> q : 2 * ∑ x ∈ range n, (ip (lc n (X x))) w ^ 2 ≤ … -/ linarith
end partD3

section partD4
open Numerics
def enc (σ : Pat) : ℕ := ∑ i : Fin 6, ∑ s : Bool, (σ (i, s)).toNat * 2 ^ (2 * i.1 + s.toNat)
lemma sum_two {V} [AddCommMonoid V] (f : ℕ → V) : ∑ s ∈ range 2, f s = ∑ s : Bool, f s.toNat := by simp [sum_range_succ, add_comm]
lemma sum_fin6 {V} [AddCommMonoid V] (f : ℕ → V) : ∑ s ∈ range 6, f s = ∑ s : Fin 6, f s := sum_range _
lemma enc_ok (L : Facts5) (σ : Pat) : (enc σ < 4096 ∧ ∀ (i : Fin 6) (s : Bool), pbit (enc σ) i s.toNat = (σ (i, s)).toNat) ∧
    ∀ (i : Fin 6) (s b : Bool), enc (Function.update σ (i, s) b) = pset (enc σ) i s.toNat b.toNat := by
  let R (σ : Pat) (p : ℕ) := p < 4096 ∧ ∀ (i : Fin 6) (s : Bool), pbit p i s.toNat = (σ (i, s)).toNat
  have a {σ p} (h : R σ p) : enc σ = p := by rw [← L.1 p h.1]; /-> ⊢ enc σ = ∑ i ∈ range 6, ∑ s ∈ range 2, pbit p i s * 2 ^ (2 * i + s) -/ simp only [sum_fin6, sum_two, h.2, enc]
  have b {σ p} (h : R σ p) (i : Fin 6) (s b : Bool) : R (Function.update σ (i, s) b) (pset p i s.toNat b.toNat) := by
    have k := L.2.1 p h.1 i i.2 _ s.toNat_lt _ b.toNat_lt
    --> k : pset p (↑i) s.toNat b.toNat < 4096 ∧ ∀ j < 6, ∀ t < 2, pbit (pset p (↑i) s.toNat b.toNat) j t = if j = ↑i ∧ t = s.toNat then b.toNat else pbit p j t
    refine ⟨k.1, fun j t => ?_⟩
    --> j : Fin 6;  t : Bool
    --> ⊢ pbit (pset p (↑i) s.toNat b.toNat) (↑j) t.toNat = (Function.update σ (i, s) b (j, t)).toNat
    rw [k.2 j j.2 _ t.toNat_lt, h.2, Function.update_apply, apply_ite Bool.toNat]; congr 1
    --> ⊢ (↑j = ↑i ∧ t.toNat = s.toNat) = ((j, t) = (i, s))
    cases s <;> cases t <;> simp [Fin.ext_iff]
  have c (S : Finset SO) : ∃ p, R (S.piecewise σ fun _ => false) p := by
    induction S using Finset.induction with
    --> ⊢ ∃ p, R (∅.piecewise σ fun x => false) p
    | empty => exact ⟨0, by norm_num, fun i s => by simp [pbit]⟩
    --> I : SO;  a✝ : I ∉ S;  h : ∃ p, R (S.piecewise σ fun x => false) p
    --> ⊢ ∃ p, R ((insert I S).piecewise σ fun x => false) p
    | insert I S _ h => obtain ⟨p, h⟩ := h; rw [piecewise_insert]; /-> p : ℕ;  h : R (S.piecewise σ fun x => false) p  ⊢ ∃ p, R (Function.update (S.piecewise σ fun x => false) I (σ I)) p -/ exact ⟨_, b h I.1 I.2 _⟩
  --> c : ∀ (S : Finset SO), ∃ p, R (S.piecewise σ fun x => false) p
  obtain ⟨p, h⟩ := c univ
  --> p : ℕ;  h : R (univ.piecewise σ fun x => false) p
  rw [piecewise_univ] at h; rw [a h]; /-> h : R σ p  ⊢ (p < 4096 ∧ ∀ (i : Fin 6) (s : Bool), pbit p (↑i) s.toNat = (σ (i, s)).toNat) ∧ ∀ (i : Fin 6) (s b : Bool), enc (Function.update σ (i, s) b) = pset p (↑i) s.toNat b.toNat -/ exact ⟨h, fun i s t => a (b h i s t)⟩
def TH (i j : ℕ) (σ : Pat) : ℝ := theta (cls (enc σ)) i j
def PF (f i : ℕ) (w : DD) : ℝ := qf nf (pmat f i) (yv w) + peps f i * Tt w
lemma PF_Z {f} (h : f < 6) (i w) : PF f i w = ∑ m ∈ range (Numerics.rank i f), ip (lc nf (pairz i f m)) w ^ 2 + paire i f * kin w w + ∑ k : Fin 6, FP i f k w := by
  rw [← sum_fin6 (FP i f · w)]; unfold PF pmat peps; simp only [if_pos h, qf_add, qf_sum, qf_rank, qf_mul, ip_lc, FP, sum_add_distrib, ← sum_mul, Tt]; ring
lemma PF_S (i w) : PF 6 i w = FP 6 i 0 w := rfl
lemma PF_X (i w) : PF 7 i w = pairx i * (∑ m ∈ range (Numerics.rank i i), paira i m * ip (lc nf (pairy i i m)) w) ^ 2 := by
  unfold PF pmat peps; simp [qf_mul, qf_rank]; /-> ⊢ (∑ i_1 ∈ range nf, xvec i i_1 * yv w i_1) ^ 2 = … ∨ pairx i = 0 -/ simp only [xvec, sum_assoc, ip_lc, true_or]
lemma PF_P (G : Facts2) (H : Facts3) {i} (hi : i < 6) (w) : PF 8 i w = ∑ m ∈ range (nfirst i), ip (uu i m) w ^ 2 := by
  unfold PF pmat peps; simp [qf_lt G.2.2.1.1, qf_sum, qf_rank, uu_eq H hi, ip_lc]
lemma PF_V (G : Facts2) (i w) : PF 9 i w = ∑ m ∈ range (nfirst i), ∑ c ∈ range nt, (∑ a ∈ range nin, vdat i a m c * ip (lamv a) w) ^ 2 := by
  unfold PF pmat peps; simp [qf_lt G.2.2.1.1, qf_sum, qf_rank]; /-> ⊢ ∑ x ∈ range (nfirst i), ∑ x_1 ∈ range nt, (∑ i_1 ∈ range nt, vvec i x x_1 i_1 * yv w i_1) ^ 2 = … -/ simp only [vvec, sum_assoc, lamv, ip_lc]
lemma PF_J (G : Facts2) {z k} (hz : z < 2) (hk : k < 6) (i w) : PF (10 + 6 * z + k) i w = qf nt (xm z i k) (yv w) := by
  unfold PF pmat peps; interval_cases z <;> interval_cases k <;> simp [qf_lt G.2.2.1.1]
lemma class_ok (F : Facts1) (G : Facts2) (H : Facts3) (K : Facts4) (L : Facts5) {p t} (hp : p < 4096) (ht : t < 2) {w} (hw : Perp (Phi 0) w) :
    ∑ i ∈ range 6, ∑ f ∈ range 22, pcoef p t f i * PF f i w + cpar (cls p) 0 * ip w w ≤ hG F w w := by
  obtain ⟨-, -, -, -, hb, -, hf, he, -⟩ := K
  --> hb : psd nf fun k l => (if k = l then 1.0 else 0) - ∑ m ∈ range nf, bes k m * bess l m
  --> hf : ∀ i < 7, ∀ j < 6, ∀ k < 6, ∀ c < 3, 0 < fpar i j k c
  --> he : ∀ i < 6, ∀ j < 6, 0 < paire i j ∧ 0 < pairx i
  obtain ⟨-, -, hc, -, hco, h1, h2, -⟩ := L
  --> hc : ∀ p < 4096, cls p < ncls ∧ ∀ i < 6, ∀ j < 8, 0 < theta (cls p) i j
  --> hco : ∀ p < 4096, ∀ t < 2, ∀ f < 22, ∀ i < 6, if f = 10 + i then pcoef p t f i = ccoef (cls p) f i else pcoef p t f i ≤ ccoef (cls p) f i
  --> h1 : ∀ c < ncls, 0 ≤ cpar c 1 ∧ cpar c 1 ≤ 1 ∧ 0 ≤ cgap c ∧ ∑ f ∈ range 22, ∑ i ∈ range 6, ccoef c f i * peps f i ≤ cmix c (vert 0 1) (vert 1 1)
  --> h2 : ∀ c < ncls, psd nf fun m n => (if n < m then cmatrix c m n + cmatrix c n m else if m = n then cmatrix c m n else 0) - ∑ f ∈ range (if m < n then 0 else if m < nt then 22 else 8), ∑ i ∈ range 6, ccoef c f i * plow m n f i
  have T0 := Tt_nonneg F G hw
  --> T0 : 0 ≤ Tt w
  have k0 := kin_nonneg w
  --> k0 : 0 ≤ (kin w) w
  have fp {i j k : ℕ} (a : i < 7) (b : j < 6) (c : k < 6) : 0 ≤ FP i j k w := by
    have p0 := hf i a j b k c 0 (by omega); have p1 := hf i a j b k c 1 (by omega); have p2 := hf i a j b k c 2 (by omega)
    --> p0 : 0 < fpar i j k 0;  p1 : 0 < fpar i j k 1;  p2 : 0 < fpar i j k 2
    refine (by positivity : 0 ≤ fpar i j k 0 * (∑ n ∈ range nf, fvec i j k n * yv w n) ^ 2 + fpar i j k 1 * Tt w + fpar i j k 2 * kin w w).trans_eq ?_
    --> ⊢ fpar i j k 0 * (∑ n ∈ range nf, fvec i j k n * yv w n) ^ 2 + fpar i j k 1 * Tt w + fpar i j k 2 * (kin w) w = FP i j k w
    unfold FP fmat; rw [qf_add, qf_mul, qf_mul, qf_rank, feps, Tt]; /-> ⊢ … + fpar i j k 1 * ((kin w) w - qf nf txm (yv w)) + fpar i j k 2 * (kin w) w = fpar i j k 0 * (∑ i_1 ∈ range nf, fvec i j k i_1 * yv w i_1) ^ 2 + fpar i j k 2 * qf nf txm (yv w) + (fpar i j k 1 + fpar i j k 2) * ((kin w) w - qf nf txm (yv w)) -/ ring
  have a : ∑ f ∈ range 22, ∑ i ∈ range 6, pcoef p t f i * PF f i w ≤ ∑ f ∈ range 22, ∑ i ∈ range 6, ccoef (cls p) f i * PF f i w := by
    refine sum_le_sum fun f a => sum_le_sum fun i b => ?_
    --> f : ℕ;  a : f ∈ range 22;  i : ℕ;  b : i ∈ range 6
    --> ⊢ pcoef p t f i * PF f i w ≤ ccoef (cls p) f i * PF f i w
    rw [mem_range] at a b
    --> a : f < 22;  b : i < 6
    have c := hco p hp t ht f a i b
    --> c : if f = 10 + i then pcoef p t f i = ccoef (cls p) f i else pcoef p t f i ≤ ccoef (cls p) f i
    split_ifs at c with e
    --> e : f = 10 + i;  c : pcoef p t f i = ccoef (cls p) f i
    · rw [c]
    --> e : ¬f = 10 + i;  c : pcoef p t f i ≤ ccoef (cls p) f i
    refine mul_le_mul_of_nonneg_right c ?_
    --> ⊢ 0 ≤ PF f i w
    obtain h | rfl | rfl | rfl | rfl | h : f < 6 ∨ f = 6 ∨ f = 7 ∨ f = 8 ∨ f = 9 ∨ 10 ≤ f := by omega
    · have := (he i b f h).1
      --> this : 0 < paire i f
      rw [PF_Z h]; /-> ⊢ 0 ≤ ∑ m ∈ range (rank i f), (ip (lc nf (pairz i f m))) w ^ 2 + paire i f * (kin w) w + ∑ k, FP i f (↑k) w -/ exact add_nonneg (by positivity) (sum_nonneg fun k _ => fp (by omega) h k.2)
    --> ⊢ 0 ≤ PF 6 i w
    · exact fp (i := 6) (k := 0) (by omega) b (by omega)
    --> ⊢ 0 ≤ PF 7 i w
    · have := (he i b i b).2; rw [PF_X]; /-> this : 0 < pairx i  ⊢ 0 ≤ pairx i * (∑ m ∈ range (rank i i), paira i m * (ip (lc nf (pairy i i m))) w) ^ 2 -/ positivity
    --> ⊢ 0 ≤ PF 8 i w
    · rw [PF_P G H b]; /-> ⊢ 0 ≤ ∑ m ∈ range (nfirst i), (ip (uu i m)) w ^ 2 -/ positivity
    --> ⊢ 0 ≤ PF 9 i w
    · rw [PF_V G]; /-> ⊢ 0 ≤ ∑ m ∈ range (nfirst i), ∑ c ∈ range nt, (∑ a ∈ range nin, vdat i a m c * (ip (lamv a)) w) ^ 2 -/ positivity
    · obtain ⟨z, k, hz, hk, rfl⟩ : ∃ z k, z < 2 ∧ k < 6 ∧ f = 10 + 6 * z + k := ⟨(f - 10) / 6, (f - 10) % 6, by omega⟩
      --> ⊢ 0 ≤ PF (10 + 6 * z + k) i w
      rw [PF_J G hz hk]; unfold xm; simp only [if_neg (by omega : ¬(z = 0 ∧ i = k)), qf_sum, qf_rank]; /-> ⊢ 0 ≤ ∑ x ∈ range nt, (∑ i_1 ∈ range nt, xfac z i k x i_1 * yv w i_1) ^ 2 -/ positivity
  obtain ⟨c0, c1, c2, c3⟩ := h1 _ (hc p hp).1
  --> c0 : 0 ≤ cpar (cls p) 1;  c1 : cpar (cls p) 1 ≤ 1;  c2 : 0 ≤ cgap (cls p)
  --> c3 : ∑ f ∈ range 22, ∑ i ∈ range 6, ccoef (cls p) f i * peps f i ≤ cmix (cls p) (vert 0 1) (vert 1 1)
  have P := psd_qf (h2 _ (hc p hp).1) (yv w)
  --> P : 0 ≤ qf nf (fun m n => (if n < m then cmatrix (cls p) m n + cmatrix (cls p) n m else if m = n then cmatrix (cls p) m n else 0) - ∑ f ∈ range (if m < n then 0 else if m < nt then 22 else 8), ∑ i ∈ range 6, ccoef (cls p) f i * plow m n f i) (yv w)
  generalize cls p = c at *
  --> c : ℕ;  a : … ≤ ∑ f ∈ range 22, ∑ i ∈ range 6, ccoef c f i * PF f i w;  c0 : 0 ≤ cpar c 1
  --> c1 : cpar c 1 ≤ 1;  c2 : 0 ≤ cgap c
  --> c3 : ∑ f ∈ range 22, ∑ i ∈ range 6, ccoef c f i * peps f i ≤ cmix c (vert 0 1) (vert 1 1)
  --> P : 0 ≤ qf nf (fun m n => (if n < m then cmatrix c m n + cmatrix c n m else if m = n then cmatrix c m n else 0) - ∑ f ∈ …, ∑ i ∈ range 6, ccoef c f i * plow m n f i) (yv w)
  --> ⊢ ∑ i ∈ range 6, ∑ f ∈ range 22, pcoef p t f i * PF f i w + cpar c 0 * (ip w) w ≤ ((hG F) w) w
  have z (m n : ℕ) : ∑ f ∈ range (if m < n then 0 else if m < nt then 22 else 8), ∑ i ∈ range 6, ccoef c f i * plow m n f i = ∑ f ∈ range 22, ∑ i ∈ range 6, ccoef c f i * plow m n f i := by
    refine sum_subset (range_mono (by split_ifs <;> omega)) fun f a b => sum_eq_zero fun i _ => mul_eq_zero_of_right _ ?_
    --> f : ℕ;  a : f ∈ range 22;  b : f ∉ range (if m < n then 0 else if m < nt then 22 else 8);  i : ℕ
    --> x✝ : i ∈ range 6  ⊢ plow m n f i = 0
    rw [mem_range] at a b; split_ifs at b with x y
    --> a : f < 22;  x : m < n;  b : ¬f < 0
    · rw [plow, if_neg (by omega), if_neg (by omega)]
    --> a : f < 22;  x : ¬m < n;  y : m < nt;  b : ¬f < 22
    · omega
    --> a : f < 22;  x : ¬m < n;  y : ¬m < nt;  b : ¬f < 8
    · simp [plow, pmat, y, show ¬f < 6 by omega, show f ≠ 6 by omega, show f ≠ 7 by omega]
  have l (f i : ℕ) : qf nf (fun m n => plow m n f i) (yv w) = qf nf (pmat f i) (yv w) := qf_low
  rw [qf_sub, qf_low] at P; unfold cmatrix cmix besm at P
  --> P : 0 ≤ qf nf (fun m n => (1 - cpar c 1) * vertM 0 m n + cpar c 1 * vertM 1 m n + cgap c * ∑ a ∈ range nf, bes a m * bes a n) (yv w) - qf nf (fun m n => …) (yv w)
  simp only [z, qf_add, qf_sum, qf_mul, qf_rank, l, ← ip_lc] at P
  --> P : 0 ≤ (1 - cpar c 1) * qf nf (vertM 0) (yv w) + cpar c 1 * qf nf (vertM 1) (yv w) + cgap c * ∑ x ∈ range nf, (ip (lc nf (bes x))) w ^ 2 - ∑ x ∈ range 22, ∑ x_1 ∈ range 6, ccoef c x x_1 * qf nf (pmat x x_1) (yv w)
  rw [sum_comm, show hG F w w = (1 - hmax 0) * kin w w + VI (VG 0) w from rfl]
  --> ⊢ ∑ y ∈ range 22, ∑ x ∈ range 6, pcoef p t y x * PF y x w + cpar c 0 * (ip w) w ≤ (1 - hmax 0) * (kin w) w + VI (VG 0) w
  refine (add_le_add a le_rfl).trans ?_
  --> ⊢ ∑ f ∈ range 22, ∑ i ∈ range 6, ccoef c f i * PF f i w + cpar c 0 * (ip w) w ≤ …
  simp only [PF, mul_add, sum_add_distrib, ← mul_assoc _ _ (Tt w), ← sum_mul]
  --> ⊢ ∑ x ∈ range 22, ∑ x_1 ∈ range 6, ccoef c x x_1 * qf nf (pmat x x_1) (yv w) + (∑ i ∈ range 22, ∑ i_1 ∈ range 6, ccoef c i i_1 * peps i i_1) * Tt w + cpar c 0 * (ip w) w ≤ …
  have v0 := mul_le_mul_of_nonneg_left (vertex F G two_pos hw) (sub_nonneg.2 c1)
  --> v0 : (1 - cpar c 1) * (qf nf (vertM 0) (yv w) + vert 0 0 * (ip w) w + vert 0 1 * Tt w) ≤ (1 - cpar c 1) * ((1 - hmax 0) * (kin w) w + VI (VG 0) w)
  have v1 := mul_le_mul_of_nonneg_left (vertex F G one_lt_two hw) c0
  --> v1 : cpar c 1 * (qf nf (vertM 1) (yv w) + vert 1 0 * (ip w) w + vert 1 1 * Tt w) ≤ cpar c 1 * ((1 - hmax 0) * (kin w) w + VI (VG 0) w)
  have v2 := mul_le_mul_of_nonneg_left (bes_ok F G le_rfl hb w) c2
  --> v2 : cgap c * ∑ c ∈ range nf, (ip (lc nf (bes c))) w ^ 2 ≤ cgap c * (ip w) w
  have v3 := mul_le_mul_of_nonneg_right c3 T0
  --> v3 : (∑ f ∈ range 22, ∑ i ∈ range 6, ccoef c f i * peps f i) * Tt w ≤ cmix c (vert 0 1) (vert 1 1) * Tt w
  simp only [cgap, cmix] at v2 v3 P; /-> P : 0 ≤ … + ((1 - cpar c 1) * vert 0 0 + cpar c 1 * vert 1 0 - cpar c 0) * … - …;  v2 : ((1 - cpar c 1) * vert 0 0 + cpar c 1 * vert 1 0 - cpar c 0) * … ≤ ((1 - cpar c 1) * vert 0 0 + cpar c 1 * vert 1 0 - cpar c 0) * (ip w) w;  v3 : … ≤ ((1 - cpar c 1) * vert 0 1 + cpar c 1 * vert 1 1) * Tt w -/ linarith
lemma lower_fock (F : Facts1) (G : Facts2) (H : Facts3) (K : Facts4) (L : Facts5) {M} {e : Fin M → DD} (he : ON (Sum.elim (Phi 0) e)) {ψ : FS (Md (Fin M))} (hN : NumOp ψ 12) :
    0 ≤ H1 (hG F) (Sum.elim (Phi 0) e) ψ + 2⁻¹ * H2 (pot2 (wM_adm F)) (fun p => tens (Sum.elim (Phi 0) e p.1) (Sum.elim (Phi 0) e p.2)) ψ + (econst - elow) * (ψ ⬝ᵥ ψ) := by
  obtain ⟨k1, k2, -, kl, -, -, -, ke, -⟩ := id K
  --> k1 : psd 6 fun i k => -(hocc i k + ∑ j ∈ range 6, (2 * gocc j i j k + 2 * gocc i j k j - gocc j i k j - gocc i j j k)) - if i = k then hole1 i else 0
  --> k2 : psd (6 * 6) fun a b => gocc (a % 6) (a / 6) (b % 6) (b / 6) - if a = b then hole2 (a % 6) (a / 6) else 0
  --> kl : psd nt fun k l => (if k = l then 1.0 else 0) - ∑ m ∈ range nt, lam k m * lams l m
  --> ke : ∀ i < 6, ∀ j < 6, 0 < paire i j ∧ 0 < pairx i
  have tp (i : Fin 6) {j : ℕ} (h : j < 8) (σ : Pat) : 0 < TH i j σ := (L.2.2.1 _ (enc_ok L σ).1.1).2 i i.2 j h
  have eh (i k : Fin 6) : hG F ((TT F).φ i) ((TT F).φ k) = hocc i k := hocc_eq F G H i k
  have en (i : Fin 6) (s : Bool) (σ : Pat) : nn (i, s) σ = pn i s.toNat (enc σ) := by rw [pn, (enc_ok L σ).1.2, nn]; /-> ⊢ (if σ (i, s) = true then 1 else 0) = ↑(σ (i, s)).toNat -/ cases σ (i, s) <;> simp
  have er (i : Fin 6) (s : Bool) (σ : Pat) : enc (rm (i, s) σ) = pset (enc σ) i s.toNat 0 := (enc_ok L σ).2 i s false
  have ea (i : Fin 6) (s : Bool) (σ : Pat) : enc (ad (i, s) σ) = pset (enc σ) i s.toNat 1 := (enc_ok L σ).2 i s true
  have eN (σ : Pat) : NH σ = pnh (enc σ) := by simp only [NH, pnh, sum_fin6, sum_two, hh, ph, en]
  have eg (i j : Fin 6) (s t : Bool) (σ : Pat) : gp (i, s) (j, t) σ = pgp i s.toNat j t.toNat (enc σ) := by simp only [gp, pgp, hh, ph, en, ea]
  have e1 (f : ℕ) (i : Fin 6) (s : Bool) (σ : Pat) : w1 (TH i f) (i, s) σ = pw1 f i s.toNat (enc σ) := by simp only [w1, pw1, TH, en, er]
  have e2 (i j : Fin 6) (s t : Bool) (σ : Pat) : w2 (TH i j) (i, s) (j, t) σ = pw22 i s.toNat j t.toNat (enc σ) := by simp only [w2, pw22, TH, en, er]
  have e3 (i j k : Fin 6) (s t : Bool) (σ : Pat) : w3 (TH i j) (i, s) (j, t) (k, s) σ = pw3 i s.toNat j t.toNat k (enc σ) := by simp only [w3, pw3, e2, hh, ph, en, ea]
  refine lower_abs (TT F) (PB_comm F) (PB_sw F) (fun i j => ff_sw i j) (yform F) (h := hG F) (fun a b => congrArg₂ (fun x y => (1 - hmax 0) * x + y) (kin_comm a b) (pot_comm _ a b)) (econst - elow)
    (na := fun i => nfirst i) (nt := nt) (u := fun i => uu i) (V := fun i => vdat i) ?hF (bes_ok F G G.2.2.1.1 kl)
    (θ := fun i j => TH i j) (θs := fun i => TH i 6) (θc := fun i => TH i 7) (fun i j => tp i (by omega)) (fun i => tp i (by omega)) (fun i => tp i (by omega))
    (d1 := fun i => hole1 i) (d2 := fun i j => hole2 i j) ?h1 ?h2 (tS := fun i => PF 6 i) (tX := fun i => PF 7 i) (cS := fun i => fcost 6 i 0) (cX := fun i => 1 / pairx i) ?hS
    (r := fun i j => Numerics.rank i j) (y := fun i j m => lc nf (pairy i j m)) (z := fun i j m => lc nf (pairz i j m)) (α := fun i => paira i)
    (t3 := fun i j k => FP i j k) (c3 := fun i j k => fcost i j k) ?h3 (fun i w _ a => by rw [PF_X]; /-> i : Fin 6;  w : ↥DD;  x✝ : Perp (TT F).φ w;  a : ℝ  ⊢ 2 * a * (fun w => ∑ m ∈ range (rank ↑i ↑i), paira (↑i) m * (ip (lc nf (pairy (↑i) (↑i) m))) w) w ≤ pairx ↑i * (∑ m ∈ range (rank ↑i ↑i), paira (↑i) m * (ip (lc nf (pairy (↑i) (↑i) m))) w) ^ 2 + 1 / pairx ↑i * a ^ 2 -/ exact amgm _ _ (ke i i.2 i i.2).2)
    (A := fun i j => AA i j) (fun i j => (ke i i.2 j j.2).1.le) (fun i j => pair_tail F G H i.2 j.2 (ke i i.2 j j.2).1) (X := XF) ?hX (cross_ok F G H K)
    (fun σ => ⟨cpar (cls (enc σ)) 0, ?f1, ?f2⟩) he hN
  --> ⊢ ∀ (i : Fin 6) (a : ℕ), (TT F).F i a = ∑ m ∈ range (nfirst ↑i), ∑ c ∈ range nt, vdat (↑i) a m c • (tens (uu (↑i) m)) ((TT F).l c)
  case hF =>
    intro i a; refine (FT_v i a).trans (sumc fun m _ => ?_)
    --> i : Fin 6;  a m : ℕ;  x✝ : m < nfirst ↑i  ⊢ (tens (uu (↑i) m)) (lc nt (fa (↑i) (6 + a) m)) = …
    simp only [← map_smul, ← map_sum]; congr 1
    --> ⊢ lc nt (fa (↑i) (6 + a) m) = ∑ x ∈ range nt, vdat (↑i) a m x • (TT F).l x
    simp only [TT, lamv, lc, fa, if_neg (by omega : ¬6 + a < 6), Nat.add_sub_cancel_left, sum_smul, smul_sum, mul_smul]; /-> ⊢ ∑ x ∈ range nt, ∑ x_1 ∈ range nt, vdat (↑i) a m x_1 • lam x_1 x • gq x = ∑ x ∈ range nt, ∑ x_1 ∈ range nt, vdat (↑i) a m x • lam x x_1 • gq x_1 -/ exact sum_comm
  --> ⊢ ∀ (u : Fin 6 → ℝ), ∑ i, ∑ k, Fock (fun i k => ((hG F) ((TT F).φ i)) ((TT F).φ k)) (TT F).g i k * (u i * u k) + ∑ i, hole1 ↑i * (u i * u i) ≤ 0
  case h1 =>
    intro u
    --> u : Fin 6 → ℝ
    have P := psd_qf k1 fun i => u (Fin.ofNat 6 i)
    --> P : 0 ≤ qf 6 (fun i k => -(hocc i k + ∑ j ∈ range 6, (2 * gocc j i j k + 2 * gocc i j k j - gocc j i k j - gocc i j j k)) - if i = k then hole1 i else 0) fun i => u (Fin.ofNat 6 i)
    rw [qf_sub, qf_neg, qf_diag] at P
    --> P : 0 ≤ (-qf 6 (fun i k => hocc i k + …) fun i => u (Fin.ofNat 6 i)) - ∑ i ∈ range 6, hole1 i * u (Fin.ofNat 6 i) ^ 2
    simp only [qf, sum_fin6, Fin.ofNat_val_eq_self, mul_comm (u _) (_ + _), mul_assoc, sq] at P
    --> P : 0 ≤ -∑ x, ∑ x_1, (hocc ↑x ↑x_1 + ∑ s, (2 * gocc ↑s ↑x ↑s ↑x_1 + 2 * gocc ↑x ↑s ↑x_1 ↑s - gocc ↑s ↑x ↑x_1 ↑s - gocc ↑x ↑s ↑s ↑x_1)) * (u x * u x_1) - ∑ x, hole1 ↑x * (u x * u x)
    simp only [Fock, eh, gocc_eq F G H]; /-> ⊢ ∑ x, ∑ x_1, (hocc ↑x ↑x_1 + ∑ x_2, (2 * gocc ↑x_2 ↑x ↑x_2 ↑x_1 + 2 * gocc ↑x ↑x_2 ↑x_1 ↑x_2 - gocc ↑x_2 ↑x ↑x_1 ↑x_2 - gocc ↑x ↑x_2 ↑x_2 ↑x_1)) * (u x * u x_1) + ∑ i, hole1 ↑i * (u i * u i) ≤ 0 -/ linarith
  --> ⊢ ∀ (u : Fin 6 → Fin 6 → ℝ), ∑ i, ∑ j, hole2 ↑i ↑j * (u i j * u i j) ≤ ∑ i, ∑ j, ∑ k, ∑ l, (TT F).g i j k l * (u i j * u k l)
  case h2 =>
    intro u
    --> u : Fin 6 → Fin 6 → ℝ
    have P := psd_qf k2 fun a => u (Fin.ofNat 6 (a % 6)) (Fin.ofNat 6 (a / 6))
    --> P : 0 ≤ qf (6 * 6) (fun a b => gocc (a % 6) (a / 6) (b % 6) (b / 6) - if a = b then hole2 (a % 6) (a / 6) else 0) fun a => u (Fin.ofNat 6 (a % 6)) (Fin.ofNat 6 (a / 6))
    rw [qf_sub, qf_diag, sub_nonneg, sum_six 6 (fun i j => hole2 i j * u (Fin.ofNat 6 i) (Fin.ofNat 6 j) ^ 2) (by omega), qf,
      sum_six 6 (fun i j => ∑ b ∈ range (6 * 6), u (Fin.ofNat 6 i) (Fin.ofNat 6 j) * gocc i j (b % 6) (b / 6) * u (Fin.ofNat 6 (b % 6)) (Fin.ofNat 6 (b / 6))) (by omega)] at P
    --> P : ∑ A ∈ range 6, ∑ n ∈ range 6, hole2 A n * u (Fin.ofNat 6 A) (Fin.ofNat 6 n) ^ 2 ≤ ∑ A ∈ range 6, ∑ n ∈ range 6, ∑ b ∈ range (6 * 6), u (Fin.ofNat 6 A) (Fin.ofNat 6 n) * gocc A n (b % 6) (b / 6) * u (Fin.ofNat 6 (b % 6)) (Fin.ofNat 6 (b / 6))
    have s (i j : ℕ) (x : ℝ) := sum_six 6 (fun k l => x * gocc i j k l * u (Fin.ofNat 6 k) (Fin.ofNat 6 l)) (by omega : 0 < 6)
    --> s : ∀ (i j : ℕ) (x : ℝ), ∑ t ∈ range (6 * 6), x * gocc i j (t % 6) (t / 6) * u (Fin.ofNat 6 (t % 6)) (Fin.ofNat 6 (t / 6)) = ∑ A ∈ range 6, ∑ n ∈ range 6, x * gocc i j A n * u (Fin.ofNat 6 A) (Fin.ofNat 6 n)
    simp only [s] at P; simp only [sum_fin6, Fin.ofNat_val_eq_self, mul_comm (u _ _) (gocc _ _ _ _), mul_assoc, sq] at P
    --> P : ∑ x, ∑ x_1, hole2 ↑x ↑x_1 * (u x x_1 * u x x_1) ≤ ∑ x, ∑ x_1, ∑ x_2, ∑ x_3, gocc ↑x ↑x_1 ↑x_2 ↑x_3 * (u x x_1 * u x_2 x_3)
    simpa only [gocc_eq F G H] using P
  --> ⊢ ∀ (j : Fin 6), FnD (TT F).φ (fun w => ((hG F) ((TT F).φ j)) w + ∑ i, (2 * ((TT F).sv i j i) w - ((TT F).sv j i i) w)) (PF 6 ↑j) (fcost 6 (↑j) 0)
  case hS =>
    intro j w hw a; refine le_trans (le_of_eq (congrArg _ ?_)) (functional F G H K (i := 6) (k := 0) (by omega) j.2 (by omega) w hw a)
    --> j : Fin 6;  w : ↥DD;  hw : Perp (TT F).φ w;  a : ℝ
    --> ⊢ … w = (fun w => ∑ n ∈ range nf, fvec0 6 (↑j) 0 n * yv w n + lkin 6 * (kin (phi 0 ↑j)) w + ∑ r ∈ range nrow, ∑ m ∈ range no, lw 6 (↑j) 0 r m * (ip (dn (gd r m))) w) w
    have l1 : ∑ r ∈ range nrow, ∑ m ∈ range no, lw 6 j 0 r m * ip (dn (gd r m)) w = ∑ i : Fin 6, ∑ r ∈ range (necg + necg), ∑ m ∈ range no, (2 * (fe i j r * orb i 0 m) - fe j i r * orb i 0 m) * ip (dn (gd r m)) w
        + ∑ t ∈ range (klens 2 * 6), ∑ m ∈ range no, orb j 0 m * ip (dn (gd (necg + necg + t) m)) w := by
      rw [nrow, sum_range_add, ← sum_comm_cycle (u := (univ : Finset (Fin 6)))]
      --> ⊢ ∑ x ∈ range (necg + necg), ∑ m ∈ range no, lw 6 (↑j) 0 x m * (ip (dn (gd x m))) w + ∑ x ∈ range (klens 2 * 6), ∑ m ∈ range no, lw 6 (↑j) 0 (necg + necg + x) m * (ip (dn (gd (necg + necg + x) m))) w = ∑ x ∈ range (necg + necg), ∑ y ∈ range no, ∑ z, (2 * (fe (↑z) (↑j) x * orb (↑z) 0 y) - fe (↑j) (↑z) x * orb (↑z) 0 y) * (ip (dn (gd x y))) w + …
      exact congrArg₂ _ (sumc fun r h => sumc fun m _ => by simp only [lw, lt_irrefl, if_false, if_pos h, lw0, sum_fin6, sum_mul]) (sumc fun r _ => sumc fun m _ => by simp [lw])
    have l2 : ∑ n ∈ range nf, fvec0 6 j 0 n * yv w n = ∑ i : Fin 6, ∑ n ∈ range nf, (2 * svec i j i n - svec j i i n) * yv w n := by
      simp only [fvec0, lt_irrefl, if_false, sum_fin6, sum_mul]; /-> ⊢ ∑ x ∈ range nf, ∑ i, (2 * svec (↑i) (↑j) (↑i) x - svec (↑j) (↑i) (↑i) x) * yv w x = … -/ exact sum_comm
    dsimp only; rw [l1, l2, show (TT F).φ j = phi 0 j from rfl, row2 F G H, show lkin 6 = 1 - hmax 0 from rfl]
    simp only [sv_eq F G H, sub_mul, mul_add, mul_assoc (2:ℝ), sum_sub_distrib, sum_add_distrib, ← mul_sum]; ring
  --> ⊢ ∀ (i j k : Fin 6), FnD (TT F).φ (fun w => ((TT F).sv i j k) w - if i = j ∧ i = k then ∑ m ∈ range (rank ↑i ↑i), paira (↑i) m * (ip (lc nf (pairz (↑i) (↑i) m))) w else 0) (FP ↑i ↑j ↑k) (fcost ↑i ↑j ↑k)
  case h3 =>
    intro i j k w hw a; refine le_trans (le_of_eq (congrArg _ ?_)) (functional F G H K (i := i) (by omega) j.2 k.2 w hw a)
    --> i j k : Fin 6;  w : ↥DD;  hw : Perp (TT F).φ w;  a : ℝ
    --> ⊢ … w = (fun w => ∑ n ∈ range nf, fvec0 (↑i) (↑j) (↑k) n * yv w n + lkin ↑i * (kin (phi 0 ↑j)) w + ∑ r ∈ range nrow, ∑ m ∈ range no, lw (↑i) (↑j) (↑k) r m * (ip (dn (gd r m))) w) w
    dsimp only; rw [sv_eq F G H, lkin, if_pos i.2, zero_mul, add_zero, add_sub_right_comm]
    --> ⊢ (∑ n ∈ range nf, svec (↑i) (↑j) (↑k) n * yv w n - …) + ∑ e ∈ range (necg + necg), ∑ m ∈ range no, fe (↑i) (↑j) e * orb (↑k) 0 m * (ip (dn (gd e m))) w = … + …
    refine congrArg₂ _ ?_ (sum_lt (Nat.le_add_right _ _) (fun r h => by simp only [lw, if_pos i.2, if_pos h]) fun r h => by simp [lw, h]).symm
    --> ⊢ (∑ n ∈ range nf, svec (↑i) (↑j) (↑k) n * yv w n - if i = j ∧ i = k then ∑ m ∈ range (rank ↑i ↑i), paira (↑i) m * (ip (lc nf (pairz (↑i) (↑i) m))) w else 0) = ∑ n ∈ range nf, fvec0 (↑i) (↑j) (↑k) n * yv w n
    simp only [fvec0, if_pos i.2, sub_mul, sum_sub_distrib, Fin.val_inj]; congr 1
    --> ⊢ (if i = j ∧ i = k then … else 0) = ∑ x ∈ range nf, (if i = j ∧ i = k then ∑ r ∈ range (rank ↑i ↑i), paira (↑i) r * pairz (↑i) (↑i) r x else 0) * yv w x
    split_ifs <;> simp only [sum_assoc, ip_lc, zero_mul, sum_const_zero]
  --> ⊢ ∀ (b : Bool) (i k : Fin 6) (a : ℝ) (w : ↥DD), XF b i k (a • w) = a * a * XF b i k w
  case hX => intro b i k a w; simp only [XF, qf, yv, map_smul, smul_eq_mul, mul_sum]; /-> b : Bool;  i k : Fin 6;  a : ℝ;  w : ↥DD  ⊢ ∑ x ∈ range nt, ∑ x_1 ∈ range nt, a * (ip (gq x)) w * xm b.toNat (↑i) (↑k) x x_1 * (a * (ip (gq x_1)) w) = ∑ x ∈ range nt, ∑ i_1 ∈ range nt, a * a * ((ip (gq x)) w * xm b.toNat (↑i) (↑k) x i_1 * (ip (gq i_1)) w) -/ exact sumc fun _ _ => sumc fun _ _ => by ring
  --> σ : Pat  ⊢ (long)
  case f1 =>
    intro t w hw; refine le_trans (le_of_eq (congrArg (· + _) ?_)) (class_ok F G H K L (enc_ok L σ).1.1 t.toNat_lt hw)
    --> t : Bool;  w : ↥DD;  hw : Perp (TT F).φ w  ⊢ (long)
    rw [sum_fin6]; refine sum_congr rfl fun i _ => ?_
    --> i : Fin 6;  x✝ : i ∈ univ  ⊢ (long)
    have sp (g : ℕ → ℝ) : ∑ f ∈ range 22, g f = ∑ j : Fin 6, (∑ b : Bool, g (10 + 6 * b.toNat + j) + g j) + g 6 + g 7 + g 8 + g 9 := by
      simp [sum_range_succ, Fin.sum_univ_succ]; /-> ⊢ g 0 + g 1 + g 2 + g 3 + g 4 + g 5 + g 6 + g 7 + g 8 + g 9 + g 10 + g 11 + g 12 + g 13 + g 14 + g 15 + g 16 + g 17 + g 18 + g 19 + g 20 + g 21 = g 16 + g 10 + g 0 + (g 17 + g 11 + g 1 + (g 18 + g 12 + g 2 + (g 19 + g 13 + g 3 + (g 20 + g 14 + g 4 + (g 21 + g 15 + g 5))))) + g 6 + g 7 + g 8 + g 9 -/ ring
    rw [sp]; simp only [eg, e1, e3, eN, wx, hh, en, er, TH]; generalize enc σ = p
    --> p : ℕ  ⊢ (long)
    refine congrArg₂ _ (congrArg₂ _ (congrArg₂ _ (congrArg₂ _ (sum_congr rfl fun j _ => congrArg₂ _ (sum_congr rfl fun b _ => ?_) ?_) rfl) ?_) ?_) ?_
    --> j : Fin 6;  x✝¹ : j ∈ univ;  b : Bool;  x✝ : b ∈ univ
    --> ⊢ (∑ s, pn (↑i) s.toNat p * (1 - pn (↑j) (bif b then t else s).toNat (pset p (↑i) s.toNat 0))) * XF b i j w = pcoef p t.toNat (10 + 6 * b.toNat + ↑j) ↑i * PF (10 + 6 * b.toNat + ↑j) (↑i) w
    · rw [PF_J G b.toNat_lt j.2]; refine congrArg₂ _ ?_ rfl
      --> ⊢ ∑ s, pn (↑i) s.toNat p * (1 - pn (↑j) (bif b then t else s).toNat (pset p (↑i) s.toNat 0)) = pcoef p t.toNat (10 + 6 * b.toNat + ↑j) ↑i
      have := j.2; generalize j.1 = k at *
      --> k : ℕ;  this : k < 6
      --> ⊢ ∑ s, pn (↑i) s.toNat p * (1 - pn k (bif b then t else s).toNat (pset p (↑i) s.toNat 0)) = pcoef p t.toNat (10 + 6 * b.toNat + k) ↑i
      cases b <;> interval_cases k <;> simp [pcoef, sum_two, ph]
    --> j : Fin 6;  x✝ : j ∈ univ
    --> ⊢ (∑ x, pgp (↑i) x.toNat (↑j) t.toNat p) * theta (cls p) ↑i ↑j * (∑ m ∈ range (rank ↑i ↑j), (ip (lc nf (pairz (↑i) (↑j) m))) w ^ 2 + paire ↑i ↑j * (kin w) w + ∑ k, FP (↑i) (↑j) (↑k) w) = pcoef p t.toNat ↑j ↑i * PF (↑j) (↑i) w
    · rw [PF_Z j.2, pcoef, if_pos j.2, sum_two]
    --> ⊢ (∑ x, pw3 (↑i) t.toNat (↑i) x.toNat (↑i) p) * PF 7 (↑i) w = pcoef p t.toNat 7 ↑i * PF 7 (↑i) w
    · simp [pcoef, sum_two]
    --> ⊢ (1 - pn (↑i) t.toNat p) * theta (cls p) (↑i) 7 * (pnh p - 1) * ∑ m ∈ range (nfirst ↑i), (ip (uu (↑i) m)) w ^ 2 = pcoef p t.toNat 8 ↑i * PF 8 (↑i) w
    · rw [PF_P G H i.2]; /-> ⊢ … = pcoef p t.toNat 8 ↑i * ∑ m ∈ range (nfirst ↑i), (ip (uu (↑i) m)) w ^ 2 -/ rfl
    --> ⊢ (∑ x, pw1 7 (↑i) x.toNat p) * ∑ m ∈ range (nfirst ↑i), ∑ c ∈ range nt, (∑ a ∈ range (TT F).mL, vdat (↑i) a m c * (ip ((TT F).l a)) w) ^ 2 = pcoef p t.toNat 9 ↑i * PF 9 (↑i) w
    · rw [PF_V G]; /-> ⊢ … = pcoef p t.toNat 9 ↑i * ∑ m ∈ range (nfirst ↑i), ∑ c ∈ range nt, (∑ a ∈ range nin, vdat (↑i) a m c * (ip (lamv a)) w) ^ 2 -/ exact congrArg₂ _ (sum_two fun s => pw1 7 i s p).symm rfl
  --> σ : Pat  ⊢ (long)
  case f2 =>
    have P := L.2.2.2.1 _ (enc_ok L σ).1.1
    --> P : elow ≤ penergy (enc σ)  ⊢ (long)
    have pc (i j : Fin 6) : (∑ m ∈ range (Numerics.rank i j), (ip (lc nf (pairy i j m)) (lc nf (pairy i j m)) - ∑ k, ip (lc nf (pairy i j m)) ((TT F).φ k) ^ 2)
        + (∑ m ∈ range nf, tail1 i j m + ∑ e ∈ range (necg + necg), tail2 i j e) / twopi / (4 * paire i j) + if i = j then 1 / pairx i else 0) = pcost i j := by
      refine congrArg₂ _ (congrArg₂ _ (sumc fun r _ => congrArg₂ _ ?_ ?_) rfl) (by simp only [Fin.val_inj])
      --> r : ℕ;  x✝ : r < rank ↑i ↑j
      --> ⊢ (ip (lc nf (pairy (↑i) (↑j) r))) (lc nf (pairy (↑i) (↑j) r)) = ∑ m ∈ range nf, pairy (↑i) (↑j) r m * ∑ n ∈ range nf, pairy (↑i) (↑j) r n * smat m n
      · rw [lc, bil_sum]; /-> ⊢ ∑ i_1 ∈ range nf, pairy (↑i) (↑j) r i_1 * ∑ j_1 ∈ range nf, pairy (↑i) (↑j) r j_1 * (ip (gq i_1)) (gq j_1) = … -/ exact sumc fun m a => congrArg _ (sumc fun n b => by rw [smat_eq F G a b])
      --> r : ℕ;  x✝ : r < rank ↑i ↑j
      --> ⊢ ∑ k, (ip (lc nf (pairy (↑i) (↑j) r))) ((TT F).φ k) ^ 2 = ∑ k ∈ range 6, (∑ m ∈ range nf, pairy (↑i) (↑j) r m * ov m k) ^ 2
      · rw [sum_fin6]; /-> ⊢ … = ∑ s, (∑ m ∈ range nf, pairy (↑i) (↑j) r m * ov m ↑s) ^ 2 -/ exact sum_congr rfl fun k _ => congrArg (· ^ 2) (lc_phi F G le_rfl _ k)
    simp only [penergy, eocc, sum_fin6, sum_two, acost, ph] at P
    simp only [pc, eh, gocc_eq F G H, eg, e1, e2, e3, eN, hh, en]; linarith
lemma HasInt.nonneg_of {U V : Cfg → ℝ} {ψ a b} (h : HasInt (edens U ψ) a) (k : HasInt (edens V ψ) b) (l : ∀ x, U x ≤ V x) (p : 0 ≤ a) : 0 ≤ ∫ x, edens V ψ x :=
  k.2 ▸ p.trans (h.le k fun x => add_le_add le_rfl (mul_le_mul_of_nonneg_right (l x) (sq_nonneg _)))
theorem lower (F : Facts1) (G : Facts2) (H : Facts3) (K : Facts4) (L : Facts5) : ∀ u ∈ TS, Pau u → 0 ≤ ∫ x, edens (fun x => SYS.potential x - elow) u x := fun u hu hp => by
  --> ⊢ 0 ≤ ∫ (x : Cfg), edens (fun x => SYS.potential x - elow) u x
  obtain ⟨M, e, he, C, rfl⟩ := exists_TC (Phi_on G two_pos) hu
  --> M : ℕ;  e : Fin M → ↥DD;  he : ON (Sum.elim (Phi 0) e);  C : (Fin 12 → Fin 6 ⊕ Fin M) → ℝ
  --> hu : TC (Sum.elim (Phi 0) e) C ∈ TS;  hp : Pau (TC (Sum.elim (Phi 0) e) C)
  --> ⊢ 0 ≤ ∫ (x : Cfg), edens (fun x => SYS.potential x - elow) (TC (Sum.elim (Phi 0) e) C) x
  rw [pau_TC he] at hp
  --> hp : Pau C
  rw [SYS, pot_eq]
  --> ⊢ 0 ≤ ∫ (x : Cfg), edens (UU vT (fun z => 1 / ‖z.1 - z.2‖) (enuc - elow)) (TC (Sum.elim (Phi 0) e) C) x
  refine (tc_energy he hp (vM_adm F) (wM_adm F) (econst - elow)).nonneg_of (tc_energy he hp vT_adm adm2_coul _) (onsager F _) (div_nonneg ?_ kap_pos.le)
  --> ⊢ 0 ≤ HH ⋯ ⋯ (econst - elow) (Sum.elim (Phi 0) e) (AM C)
  refine (lower_fock F G H K L he (num_AM C)).trans (add_le_add (add_le_add ?_ le_rfl) le_rfl)
  --> ⊢ H1 (hG F) (Sum.elim (Phi 0) e) (AM C) ≤ H1 kin (Sum.elim (Phi 0) e) (AM C) + H1 (pot ⋯) (Sum.elim (Phi 0) e) (AM C)
  simp only [H1, ← sum_add_distrib]; refine sum_le_sum fun s _ => sum_le_sum fun x _ => ?_
  --> s : Bool;  x✝¹ : s ∈ univ;  x : (Fin 6 ⊕ Fin M) × Bool → Bool;  x✝ : x ∈ univ
  --> ⊢ ((hG F) (u1 (Sum.elim (Phi 0) e) (AM C) s x)) (u1 (Sum.elim (Phi 0) e) (AM C) s x) ≤ (kin (u1 (Sum.elim (Phi 0) e) (AM C) s x)) (u1 (Sum.elim (Phi 0) e) (AM C) s x) + ((pot ⋯) (u1 (Sum.elim (Phi 0) e) (AM C) s x)) (u1 (Sum.elim (Phi 0) e) (AM C) s x)
  generalize u1 (Sum.elim (Phi 0) e) (AM C) s x = f
  --> f : ↥DD  ⊢ ((hG F) f) f ≤ (kin f) f + ((pot ⋯) f) f
  show (1 - hmax 0) * kin f f + VI (VG 0) f ≤ kin f f + VI (fun x => vT x + vO x) f
  linarith [level0 F f, HY_le F two_pos f]
end partD4

section partD5
open Numerics
lemma int_point {s} (hs : 0 < s) (P A : Space) : HasInt (fun x => nd s P x * (1 / ‖x - A‖)) (Cl s (‖P - A‖ ^ 2)) := by
  have i := adm_coul A _ (nd_dec hs P)
  --> i : Integrable (fun x => nd s P x * (fun x => 1 / ‖x - A‖) x) volume
  refine ⟨i, ?_⟩
  --> ⊢ ∫ (x : Space), (fun x => nd s P x * (1 / ‖x - A‖)) x = Cl s (‖P - A‖ ^ 2)
  obtain ⟨t, -, ht, tt⟩ := exists_seq_strictAnti_tendsto (0:ℝ)
  --> t : ℕ → ℝ;  ht : ∀ (n : ℕ), 0 < t n;  tt : Tendsto t atTop (𝓝 0)
  have far (n : ℕ) {x : Space} (hz : x ≠ A) := Cl_far (ht n) (pow_pos (norm_pos_iff.2 (sub_ne_zero.2 hz)) 2)
  --> far : ∀ (n : ℕ) {x : Space}, x ≠ A → Cl (t n) (‖x - A‖ ^ 2) ≤ 1 / √(‖x - A‖ ^ 2) ∧ 1 / √(‖x - A‖ ^ 2) - Cl (t n) (‖x - A‖ ^ 2) ≤ 2 / √π * (rexp (-(‖x - A‖ ^ 2 / t n)) * √(t n) / ‖x - A‖ ^ 2)
  simp only [sqrt_sq (norm_nonneg _)] at far
  --> far : ∀ (n : ℕ) {x : Space}, x ≠ A → Cl (t n) (‖x - A‖ ^ 2) ≤ 1 / ‖x - A‖ ∧ 1 / ‖x - A‖ - Cl (t n) (‖x - A‖ ^ 2) ≤ …
  refine tendsto_nhds_unique (tendsto_integral_of_dominated_convergence (F := fun n x => nd s P x * Cl (t n) (‖x - A‖ ^ 2)) _
    (fun n => ((nd_dec hs P).1.mul ((Cl_cont _).comp (by fun_prop))).aestronglyMeasurable) i.norm (fun n => (Measure.ae_ne volume A).mono fun x hx => ?_)
    ((Measure.ae_ne volume A).mono fun x hx => Tendsto.const_mul _ ?_)) ?_
  --> n : ℕ;  x : Space;  hx : x ≠ A
  --> ⊢ ‖nd s P x * Cl (t n) (‖x - A‖ ^ 2)‖ ≤ ‖nd s P x * (fun x => 1 / ‖x - A‖) x‖
  · beta_reduce; rw [norm_mul, norm_mul _ (1 / _)]; gcongr _ * ?_; /-> ⊢ ‖Cl (t n) (‖x - A‖ ^ 2)‖ ≤ ‖1 / ‖x - A‖‖ -/ exact abs_le_abs_of_nonneg (Cl_nonneg _ _) (far n hx).1
  --> x : Space;  hx : x ≠ A  ⊢ Tendsto (fun n => Cl (t n) (‖x - A‖ ^ 2)) atTop (𝓝 (1 / ‖x - A‖))
  · have : Tendsto (fun n => 1 / ‖x - A‖ - 2 / √π * (1 * √(t n) / ‖x - A‖ ^ 2)) atTop (𝓝 (1 / ‖x - A‖)) := by
      simpa using ((tt.sqrt.div_const (‖x - A‖ ^ 2)).const_mul (2 / √π)).const_sub (1 / ‖x - A‖)
    refine tendsto_of_tendsto_of_tendsto_of_le_of_le this tendsto_const_nhds (fun n => sub_le_comm.1 ((far n hx).2.trans ?_)) fun n => (far n hx).1
    --> n : ℕ
    --> ⊢ 2 / √π * (rexp (-(‖x - A‖ ^ 2 / t n)) * √(t n) / ‖x - A‖ ^ 2) ≤ 2 / √π * (1 * √(t n) / ‖x - A‖ ^ 2)
    have := ht n
    --> this : 0 < t n
    gcongr; rw [exp_le_one_iff, neg_nonpos]; /-> ⊢ 0 ≤ ‖x - A‖ ^ 2 / t n -/ positivity
  --> ⊢ Tendsto (fun n => ∫ (a : Space), nd s P a * Cl (t n) (‖a - A‖ ^ 2)) atTop (𝓝 (Cl s (‖P - A‖ ^ 2)))
  · refine ((Cl_ds hs (‖P - A‖ ^ 2)).continuousAt.tendsto.comp (by simpa using tt.add_const s)).congr fun n => ?_
    --> n : ℕ
    --> ⊢ ((fun s => Cl s (‖P - A‖ ^ 2)) ∘ fun x => t x + s) n = ∫ (a : Space), nd s P a * Cl (t n) (‖a - A‖ ^ 2)
    simpa using (conv_Cl hs (ht n) 1 P A).2.symm
def WC : D2 →ₗ[ℝ] D2 →ₗ[ℝ] ℝ := pot2 adm2_coul
lemma WC_CB {a b c d f g : DD} (h : ∀ x, f.1 x = a.1 x * b.1 x) (k : ∀ x, g.1 x = c.1 x * d.1 x) : WC (tens a c) (tens b d) = CB f g := by
  simp only [WC, pot2_apply, CB_apply, tens_apply, h, k]; congr 1; ext; /-> x✝ : Space × Space  ⊢ ↑a x✝.1 * ↑c x✝.2 * (↑b x✝.1 * ↑d x✝.2) * (1 / ‖x✝.1 - x✝.2‖) = ↑a x✝.1 * ↑b x✝.1 * (↑c x✝.2 * ↑d x✝.2) * (1 / ‖x✝.1 - x✝.2‖) -/ ring
lemma GS_mul {f g} (hf : f ∈ GS) (hg : g ∈ GS) : ∃ ρ ∈ GS, ∀ x, ρ.1 x = f.1 x * g.1 x := by
  induction hf, hg using Submodule.span_induction₂ with
  | mem_mem f g a b =>
    --> a : f ∈ Set.range fun d => dn ↑d;  b : g ∈ Set.range fun d => dn ↑d
    obtain ⟨⟨d, hd⟩, rfl⟩ := a; obtain ⟨⟨e, he⟩, rfl⟩ := b
    --> d : ℕ → ℝ;  hd : 0 < d 1;  e : ℕ → ℝ;  he : 0 < e 1
    --> ⊢ ∃ ρ ∈ GS, ∀ (x : Space), ↑ρ x = ↑((fun d => dn ↑d) ⟨d, hd⟩) x * ↑((fun d => dn ↑d) ⟨e, he⟩) x
    let k := sel5 (e 0 * (p32 (π * e 1))⁻¹) (e 1)⁻¹ (e 2) (e 3) (e 4)
    have p : 0 ≤ k 1 := (inv_pos.2 he).le
    refine ⟨dn (DM d k), dn_mem _, fun x => ?_⟩
    --> x : Space  ⊢ ↑(dn (DM d k)) x = ↑((fun d => dn ↑d) ⟨d, hd⟩) x * ↑((fun d => dn ↑d) ⟨e, he⟩) x
    rw [dn_val (DM_pos hd p), den_mul hd p, dn_val hd, dn_val he, den.eq_1 e, nd_eq, ← mul_assoc (e 0)]; /-> ⊢ den d x * gau k x = den d x * (e 0 * (p32 (π * e 1))⁻¹ * rexp (-((e 1)⁻¹ * ‖x - pt e‖ ^ 2))) -/ rfl
  --> hy✝ : y✝ ∈ Submodule.span ℝ (Set.range fun d => dn ↑d)
  --> ⊢ ∃ ρ ∈ GS, ∀ (x : Space), ↑ρ x = ↑0 x * ↑y✝ x
  | zero_left => exact ⟨0, GS.zero_mem, by simp⟩
  --> hx✝ : x✝ ∈ Submodule.span ℝ (Set.range fun d => dn ↑d)
  --> ⊢ ∃ ρ ∈ GS, ∀ (x : Space), ↑ρ x = ↑x✝ x * ↑0 x
  | zero_right => exact ⟨0, GS.zero_mem, by simp⟩
  --> hx✝ : x✝ ∈ Submodule.span ℝ (Set.range fun d => dn ↑d)
  --> hy✝ : y✝ ∈ Submodule.span ℝ (Set.range fun d => dn ↑d)
  --> hz✝ : z✝ ∈ Submodule.span ℝ (Set.range fun d => dn ↑d)
  --> a : ∃ ρ ∈ GS, ∀ (x : Space), ↑ρ x = ↑x✝ x * ↑z✝ x;  b : ∃ ρ ∈ GS, ∀ (x : Space), ↑ρ x = ↑y✝ x * ↑z✝ x
  --> ⊢ ∃ ρ ∈ GS, ∀ (x : Space), ↑ρ x = ↑(x✝ + y✝) x * ↑z✝ x
  | add_left _ _ _ _ _ _ a b => obtain ⟨u, a, h⟩ := a; obtain ⟨v, b, k⟩ := b; /-> u : ↥DD;  a : u ∈ GS;  h : ∀ (x : Space), ↑u x = ↑x✝ x * ↑z✝ x;  v : ↥DD;  b : v ∈ GS;  k : ∀ (x : Space), ↑v x = ↑y✝ x * ↑z✝ x -/ exact ⟨u + v, add_mem a b, by simp [h, k, add_mul]⟩
  --> hx✝ : x✝ ∈ Submodule.span ℝ (Set.range fun d => dn ↑d)
  --> hy✝ : y✝ ∈ Submodule.span ℝ (Set.range fun d => dn ↑d)
  --> hz✝ : z✝ ∈ Submodule.span ℝ (Set.range fun d => dn ↑d)
  --> a : ∃ ρ ∈ GS, ∀ (x : Space), ↑ρ x = ↑x✝ x * ↑y✝ x;  b : ∃ ρ ∈ GS, ∀ (x : Space), ↑ρ x = ↑x✝ x * ↑z✝ x
  --> ⊢ ∃ ρ ∈ GS, ∀ (x : Space), ↑ρ x = ↑x✝ x * ↑(y✝ + z✝) x
  | add_right _ _ _ _ _ _ a b => obtain ⟨u, a, h⟩ := a; obtain ⟨v, b, k⟩ := b; /-> u : ↥DD;  a : u ∈ GS;  h : ∀ (x : Space), ↑u x = ↑x✝ x * ↑y✝ x;  v : ↥DD;  b : v ∈ GS;  k : ∀ (x : Space), ↑v x = ↑x✝ x * ↑z✝ x -/ exact ⟨u + v, add_mem a b, by simp [h, k, mul_add]⟩
  --> c : ℝ;  hx✝ : x✝ ∈ Submodule.span ℝ (Set.range fun d => dn ↑d)
  --> hy✝ : y✝ ∈ Submodule.span ℝ (Set.range fun d => dn ↑d)
  --> a : ∃ ρ ∈ GS, ∀ (x : Space), ↑ρ x = ↑x✝ x * ↑y✝ x
  --> ⊢ ∃ ρ ∈ GS, ∀ (x : Space), ↑ρ x = ↑(c • x✝) x * ↑y✝ x
  | smul_left c _ _ _ _ a => obtain ⟨u, a, h⟩ := a; /-> u : ↥DD;  a : u ∈ GS;  h : ∀ (x : Space), ↑u x = ↑x✝ x * ↑y✝ x -/ exact ⟨c • u, GS.smul_mem c a, by simp [h, mul_assoc]⟩
  --> c : ℝ;  hx✝ : x✝ ∈ Submodule.span ℝ (Set.range fun d => dn ↑d)
  --> hy✝ : y✝ ∈ Submodule.span ℝ (Set.range fun d => dn ↑d)
  --> a : ∃ ρ ∈ GS, ∀ (x : Space), ↑ρ x = ↑x✝ x * ↑y✝ x
  --> ⊢ ∃ ρ ∈ GS, ∀ (x : Space), ↑ρ x = ↑x✝ x * ↑(c • y✝) x
  | smul_right c _ _ _ _ a => obtain ⟨u, a, h⟩ := a; exact ⟨c • u, GS.smul_mem c a, by simp [h, mul_left_comm]⟩
def PRD (d : ℕ → ℝ) (f g : DD) : Prop := 0 < d 1 ∧ CN d ≤ 20 ∧ ∀ x, den d x = f.1 x * g.1 x
lemma PRD.mk' {a b : ℕ → ℝ} (ha : 0 < a 1) (hb : 0 < b 1) (h : CN (DM (DS a) b) ≤ 20) : PRD (DM (DS a) b) (gn a) (gn b) :=
  ⟨DM_pos (DS_pos ha) hb.le, h, fun x => by rw [den_mul (DS_pos ha) hb.le, den_DS ha, gn_val ha, gn_val hb]⟩
lemma PRD.pair {k : ℕ → ℕ → ℝ} {m n p q : ℕ} (e : p = m ∧ q = n ∨ p = n ∧ q = m) (a : 0 < k m 1) (b : 0 < k n 1) (h : CN (DM (DS (k p)) (k q)) ≤ 20) : PRD (DM (DS (k p)) (k q)) (gn (k m)) (gn (k n)) := by
  rcases e with ⟨rfl, rfl⟩ | ⟨rfl, rfl⟩
  --> a : 0 < k p 1;  b : 0 < k q 1  ⊢ PRD (DM (DS (k p)) (k q)) (gn (k p)) (gn (k q))
  · exact .mk' a b h
  --> b : 0 < k p 1;  a : 0 < k q 1  ⊢ PRD (DM (DS (k p)) (k q)) (gn (k q)) (gn (k p))
  · obtain ⟨x, y, z⟩ := PRD.mk' b a h; /-> x : 0 < DM (DS (k p)) (k q) 1;  y : CN (DM (DS (k p)) (k q)) ≤ 20;  z : ∀ (x : Space), den (DM (DS (k p)) (k q)) x = ↑(gn (k p)) x * ↑(gn (k q)) x -/ exact ⟨x, y, fun x => (z x).trans (mul_comm _ _)⟩
lemma PRD.near {d e a b c f} (h : PRD d a b) (k : PRD e c f) : Near (FC d e) (WC (tens a c) (tens b f)) 4e-12 := by
  rw [WC_CB (fun x => (dn_val h.1 x).trans (h.2.2 x)) (fun x => (dn_val k.1 x).trans (k.2.2 x)), CB_dn h.1 k.1]
  --> ⊢ Near (FC d e) (coul d e) 4e-12
  exact (FC_ok h.1 k.1).trans (by linarith [mul_le_mul h.2.1 k.2.1 (CN_nonneg _) (by norm_num)])
lemma PRD.ovl {d a b} (h : PRD d a b) : d 0 = ip a b := by simp only [ip_apply, ← h.2.2, int_den h.1]
lemma PRD.att {d a b} (h : PRD d a b) : attract (d 0) (d 1) (d 2) (d 3) (d 4) = pot vT_adm a b := by
  refine ((HasInt.sum (range 6) fun A _ => ((int_point h.1 (pt d) (pt (nuc A))).cmul (d 0)).cmul (-charge (ntype A))).congr (fun x => ?_) (sumc fun A _ => ?_)).2.symm
  --> x : Space
  --> ⊢ DD.subtype a x * DD.subtype b x * vT x = ∑ i ∈ range 6, -charge (ntype i) * (d 0 * (nd (d 1) (pt d) x * (1 / ‖x - pt (nuc i)‖)))
  · simp only [Submodule.subtype_apply, ← h.2.2, vT, mul_sum, den]; /-> ⊢ ∑ i ∈ range 6, d 0 * nd (d 1) (pt d) x * (-charge (ntype i) * (1 / ‖x - pt (nuc i)‖)) = … -/ exact sumc fun _ _ => by ring
  --> A : ℕ;  x✝ : A < 6
  --> ⊢ -charge (ntype A) * (d 0 * xcl (d 1) (dst (d 2) (d 3) (d 4) (nuc A 2) (nuc A 3) (nuc A 4))) = -charge (ntype A) * (d 0 * Cl (d 1) (‖pt d - pt (nuc A)‖ ^ 2))
  · rw [Cl_boys h.1, ← DT_eq]; /-> ⊢ … = -charge (ntype A) * (d 0 * (2 / √π * boys 0 (DT d (nuc A) / d 1) / √(d 1))) -/ rfl
lemma Near.lin {n : ℕ} {c x y : ℕ → ℝ} {ε L : ℝ} (hL : ∑ i ∈ range n, |c i| ≤ L) (h : ∀ i < n, Near (x i) (y i) ε) (e : 0 ≤ ε := by norm_num) :
    Near (∑ i ∈ range n, c i * x i) (∑ i ∈ range n, c i * y i) (L * ε) :=
  le_trans (Near.sum fun i a => (h i (mem_range.1 a)).cmul (c i)) (by rw [← sum_mul]; /-> ⊢ (∑ i ∈ range n, |c i|) * ε ≤ L * ε -/ gcongr)
lemma Near.lin2 {n : ℕ} {c x y : ℕ → ℕ → ℝ} {ε L : ℝ} (hL : ∑ i ∈ range n, ∑ j ∈ range n, |c i j| ≤ L) (h : ∀ i < n, ∀ j < n, Near (x i j) (y i j) ε) (e : 0 ≤ ε := by norm_num) :
    Near (∑ i ∈ range n, ∑ j ∈ range n, c i j * x i j) (∑ i ∈ range n, ∑ j ∈ range n, c i j * y i j) (L * ε) :=
  le_trans (Near.sum fun i a => Near.lin le_rfl (h i (mem_range.1 a)) e) (by rw [← sum_mul]; /-> ⊢ (∑ i ∈ range n, ∑ i_1 ∈ range n, |c i i_1|) * ε ≤ L * ε -/ gcongr)
lemma FC_sorted (d : ℕ → ℕ → ℝ) (p q : ℕ) : (if min p q ≤ max p q then FC (d (max p q)) (d (min p q)) else 0) = FC (d p) (d q) := by
  rw [if_pos min_le_max]; /-> ⊢ FC (d (max p q)) (d (min p q)) = FC (d p) (d q) -/ rcases le_total p q with h | h <;> simp [h, FC_comm (d q)]
def lg (A a : ℕ) : DD := gn (lprim A a)
def EL (k A m : ℕ) : DD := ∑ a ∈ range nloc, Numerics.elim k A m a • lg A a
def tau (A : ℕ) : D2 := ∑ m ∈ range nnat, natc A m • tens (EL 6 A (6 + m)) (EL 6 A (6 + m))
lemma tau_lin (L : D2 →ₗ[ℝ] ℝ) (A) : L (tau A) = ∑ a ∈ range nloc, ∑ b ∈ range nloc, gem A a b * L (tens (lg A a) (lg A b)) := by
  rw [tau, lin_sum]; simp only [EL, tens_sum]; simp only [map_sum, map_smul, smul_eq_mul, gem, mul_sum, sum_mul, mul_assoc]; /-> ⊢ ∑ x ∈ range nnat, ∑ x_1 ∈ range nloc, ∑ i ∈ range nloc, natc A x * (elim 6 A (6 + x) x_1 * (elim 6 A (6 + x) i * L ((tens (lg A x_1)) (lg A i)))) = ∑ x ∈ range nloc, ∑ b ∈ range nloc, ∑ x_1 ∈ range nnat, natc A x_1 * (elim 6 A (6 + x_1) x * (elim 6 A (6 + x_1) b * L ((tens (lg A x)) (lg A b)))) -/ exact sum_comm_cycle.symm
lemma pairB_eq (B : DD →ₗ[ℝ] DD →ₗ[ℝ] ℝ) (A) (S : ∀ a < nloc, ∀ b < nloc, lld A (uidx a b) 0 = ip (lg A a) (lg A b)) :
    pairB B ip nnat (natc A) (fun m => EL 6 A (6 + m)) = ∑ a ∈ range nloc, ∑ c ∈ range nloc, gemd A a c * B (lg A a) (lg A c) := by
  have gx (l k : DD →ₗ[ℝ] ℝ) : ∑ m ∈ range nnat, natc A m * (l (EL 6 A (6 + m)) * k (EL 6 A (6 + m))) = ∑ a ∈ range nloc, ∑ b ∈ range nloc, gem A a b * (l (lg A a) * k (lg A b)) := by
    simp only [EL, lin_sum, sum_mul_sum]; simp only [gem, mul_sum, sum_mul]; rw [← sum_comm_cycle]; /-> ⊢ ∑ x ∈ range nloc, ∑ y ∈ range nloc, ∑ z ∈ range nnat, natc A z * (elim 6 A (6 + z) x * l (lg A x) * (elim 6 A (6 + z) y * k (lg A y))) = ∑ x ∈ range nloc, ∑ b ∈ range nloc, ∑ i ∈ range nnat, natc A i * (elim 6 A (6 + i) x * elim 6 A (6 + i) b) * (l (lg A x) * k (lg A b)) -/ exact sumc fun _ _ => sumc fun _ _ => sumc fun _ _ => by ring
  have gy (f g : DD) := gx (B.flip f) (ip.flip g)
  --> gy : ∀ (f g : ↥DD), ∑ m ∈ range nnat, natc A m * ((B.flip f) (EL 6 A (6 + m)) * (ip.flip g) (EL 6 A (6 + m))) = ∑ a ∈ range nloc, ∑ b ∈ range nloc, gem A a b * ((B.flip f) (lg A a) * (ip.flip g) (lg A b))
  simp only [LinearMap.flip_apply] at gy
  --> gy : ∀ (f g : ↥DD), ∑ m ∈ range nnat, natc A m * ((B (EL 6 A (6 + m))) f * (ip (EL 6 A (6 + m))) g) = ∑ a ∈ range nloc, ∑ b ∈ range nloc, gem A a b * ((B (lg A a)) f * (ip (lg A b)) g)
  simp only [pairB, gx, mul_sum]; rw [← sum_comm_cycle]; simp only [mul_left_comm (natc A _) (gem A _ _), ← mul_sum, gy]
  --> ⊢ ∑ x ∈ range nloc, ∑ x_1 ∈ range nloc, gem A x x_1 * ∑ a ∈ range nloc, ∑ b ∈ range nloc, gem A a b * ((B (lg A a)) (lg A x) * (ip (lg A b)) (lg A x_1)) = …
  simp only [gemd, gems, mul_sum, sum_mul]; rw [sum_comm_cycle]
  --> ⊢ ∑ z ∈ range nloc, ∑ x ∈ range nloc, ∑ y ∈ range nloc, ∑ i ∈ range nloc, gem A x y * (gem A z i * ((B (lg A z)) (lg A x) * (ip (lg A i)) (lg A y))) = ∑ x ∈ range nloc, ∑ x_1 ∈ range nloc, ∑ x_2 ∈ range nloc, ∑ i ∈ range nloc, gem A x_1 x_2 * (gem A x i * lld A (uidx i x_2) 0) * (B (lg A x)) (lg A x_1)
  exact sumc fun a _ => sumc fun c _ => sumc fun d hd => sumc fun b hb => by rw [S b hb d hd]; /-> a : ℕ;  x✝¹ : a < nloc;  c : ℕ;  x✝ : c < nloc;  d : ℕ;  hd : d < nloc;  b : ℕ;  hb : b < nloc  ⊢ gem A c d * (gem A a b * ((B (lg A a)) (lg A c) * (ip (lg A b)) (lg A d))) = gem A c d * (gem A a b * (ip (lg A b)) (lg A d)) * (B (lg A a)) (lg A c) -/ ring
theorem upper (G : Facts2) (U : Facts6) : ∃ u, ContDiff ℝ (⊤ : ℕ∞) u ∧ HasCompactSupport u ∧ Pau u ∧ ∫ x, edens (fun x => SYS.potential x - ehigh) u x < 0 := by
  obtain ⟨hn, lp, hu, c1, c2, c3, l1, pv, l2, l3, fin, -⟩ := U
  --> hn : nloc ≤ no;  lp : ∀ A < 6, ∀ m < nloc, 0 < lprim A m 1
  --> hu : ∀ m < no, ∀ n < no, upair (uidx m n) 0 = m ∧ upair (uidx m n) 1 = n ∨ upair (uidx m n) 0 = n ∧ upair (uidx m n) 1 = m
  --> c1 : ∀ A < 6, ∀ a < nloc, ∀ m < no, cnorm (lod A a m 0) (lod A a m 1) ≤ 20
  --> c2 : ∀ A < 6, ∀ a < nloc, ∀ b < nloc, cnorm (lld A (uidx a b) 0) (lld A (uidx a b) 1) ≤ 20
  --> c3 : ∀ a < no, ∀ b < no, cnorm (ood (uidx a b) 0) (ood (uidx a b) 1) ≤ 20
  --> l1 : ∀ i < 6, ∑ m ∈ range no, |orb i 1 m| ≤ 10
  --> pv : ∀ A < 6, ∀ k < 6, 0 < ∑ b ∈ range nloc, elim k A k b * lov A b k
  --> l2 : ∀ A < 6, ∑ a ∈ range nloc, ∑ b ∈ range nloc, |gem A a b| ≤ 1000 ∧ ∑ a ∈ range nloc, ∑ b ∈ range nloc, |gemd A a b| ≤ 1000
  --> l3 : ∀ A < 6, ∑ m ∈ range no, ∑ n ∈ range no, |rest A m n| ≤ 1000
  --> fin : ehf - ehigh + ∑ A ∈ range 6, uterm A + 15e-5 < 0
  have op' := G.1 1 one_lt_two
  --> op' : ∀ m < no, 0 < op 1 m 1
  have p1 {A a m : ℕ} (hA : A < 6) (ha : a < nloc) (hm : m < no) : PRD (lod A a m) (gn (op 1 m)) (lg A a) := by
    obtain ⟨x, y, z⟩ := PRD.mk' (lp A hA a ha) (op' m hm) (c1 A hA a ha m hm); /-> x : 0 < DM (DS (lprim A a)) (op 1 m) 1;  y : CN (DM (DS (lprim A a)) (op 1 m)) ≤ 20;  z : ∀ (x : Space), den (DM (DS (lprim A a)) (op 1 m)) x = ↑(gn (lprim A a)) x * ↑(gn (op 1 m)) x -/ exact ⟨x, y, fun x => (z x).trans (mul_comm _ _)⟩
  have p2 {A a b : ℕ} (hA : A < 6) (ha : a < nloc) (hb : b < nloc) : PRD (lld A (uidx a b)) (lg A a) (lg A b) :=
    PRD.pair (k := lprim A) (hu a (by omega) b (by omega)) (lp A hA a ha) (lp A hA b hb) (c2 A hA a ha b hb)
  have p3 {a b : ℕ} (ha : a < no) (hb : b < no) : PRD (ood (uidx a b)) (gn (op 1 a)) (gn (op 1 b)) := PRD.pair (k := op 1) (hu a ha b hb) (op' a ha) (op' b hb) (c3 a ha b hb)
  have lph (L : DD →ₗ[ℝ] ℝ) (i : ℕ) : L (phi 1 i) = ∑ m ∈ range no, orb i 1 m * L (gn (op 1 m)) := lin_sum ..
  have nph (L : DD →ₗ[ℝ] ℝ) {i : ℕ} (hi : i < 6) {x : ℕ → ℝ} {ε : ℝ} (e : 0 ≤ ε) (h : ∀ m < no, Near (x m) (L (gn (op 1 m))) ε) :
      Near (∑ m ∈ range no, orb i 1 m * x m) (L (phi 1 i)) (10 * ε) := by rw [lph]; /-> ⊢ Near (∑ m ∈ range no, orb i 1 m * x m) (∑ m ∈ range no, orb i 1 m * L (gn (op 1 m))) (10 * ε) -/ exact Near.lin (l1 i hi) h e
  have n4 (i j k l : Fin 6) : Near (oeri4 i j k l) (WC (tens (Phi 1 i) (Phi 1 k)) (tens (Phi 1 j) (Phi 1 l))) (10 * (10 * (10 * (10 * 4e-12)))) :=
    nph ((WC.flip (tens (phi 1 j) (phi 1 l))).comp (tens (phi 1 i))) k.2 (by norm_num) fun c hc =>
    nph ((WC (tens (phi 1 i) (gn (op 1 c)))).comp (tens (phi 1 j))) l.2 (by norm_num) fun d hd =>
    nph ((WC.flip (tens (phi 1 j) (gn (op 1 d)))).comp (tens.flip (gn (op 1 c)))) i.2 (by norm_num) fun a ha =>
    nph ((WC (tens (gn (op 1 a)) (gn (op 1 c)))).comp (tens.flip (gn (op 1 d)))) j.2 (by norm_num) fun b hb => by
      --> i j k l : Fin 6;  c : ℕ;  hc : c < no;  d : ℕ;  hd : d < no;  a : ℕ;  ha : a < no;  b : ℕ
      --> hb : b < no
      --> ⊢ Near (oeri (max (uidx a b) (uidx c d)) (min (uidx a b) (uidx c d))) ((WC ((tens (gn (op 1 a))) (gn (op 1 c))) ∘ₗ tens.flip (gn (op 1 d))) (gn (op 1 b))) 4e-12
      rw [show oeri _ _ = _ from FC_sorted ood _ _]; /-> ⊢ Near (FC (ood (uidx a b)) (ood (uidx c d))) … 4e-12 -/ exact (p3 ha hb).near (p3 hc hd)
  have eh (i : Fin 6) : (kin + pot vT_adm) (Phi 1 i) (Phi 1 i) = uh i := by
    refine congrArg₂ (· + ·) (okin_eq G one_lt_two i i).symm ?_
    --> ⊢ ((pot vT_adm) (Phi 1 i)) (Phi 1 i) = ∑ m ∈ range no, orb (↑i) 1 m * ∑ n ∈ range no, orb (↑i) 1 n * oatt (uidx m n)
    rw [Phi, phi, bil_sum]; /-> ⊢ ∑ i_1 ∈ range no, orb (↑i) 1 i_1 * ∑ j ∈ range no, orb (↑i) 1 j * ((pot vT_adm) (gn (op 1 i_1))) (gn (op 1 j)) = … -/ exact sumc fun m a => congrArg _ (sumc fun n b => congrArg _ (p3 a b).att.symm)
  have eE : EHF (Phi 1) (kin + pot vT_adm) WC (enuc - ehigh) ≤ ehf - ehigh + 5e-6 := by
    have := sum_le_sum (s := univ) fun i _ => sum_le_sum (s := univ) fun j _ =>
      (by unfold JJ KK; linarith [(n4 i i j j).le, (n4 i j j i).ge] : 2 * JJ (Phi 1) WC i j - KK (Phi 1) WC i j ≤ 2 * oeri4 i i j j - oeri4 i j j i + 12e-8)
    --> this : ∑ i, ∑ i_1, (2 * JJ (Phi 1) WC i i_1 - KK (Phi 1) WC i i_1) ≤ ∑ i, ∑ i_1, (2 * oeri4 ↑i ↑i ↑i_1 ↑i_1 - oeri4 ↑i ↑i_1 ↑i_1 ↑i + 12e-8)
    simp only [sum_add_distrib, sum_const, card_univ, Fintype.card_fin, nsmul_eq_mul, Nat.cast_ofNat] at this
    --> this : … ≤ ∑ x, ∑ x_1, (2 * oeri4 ↑x ↑x ↑x_1 ↑x_1 - oeri4 ↑x ↑x_1 ↑x_1 ↑x) + 6 * (6 * 12e-8)
    simp only [EHF, ehf, eh, Finset.sum_range]; /-> ⊢ enuc - ehigh + 2 * ∑ x, uh ↑x + ∑ i, ∑ j, (2 * JJ (Phi 1) WC i j - KK (Phi 1) WC i j) ≤ enuc + 2 * ∑ x, uh ↑x + ∑ i, ∑ i_1, (2 * oeri4 ↑i ↑i ↑i_1 ↑i_1 - oeri4 ↑i ↑i_1 ↑i_1 ↑i) - ehigh + 5e-6 -/ linarith
  have pp' {A : ℕ} (hA : A < 6) (k : ℕ) : k ≤ 6 → ∀ l < k, ∀ m, ip (phi 1 l) (EL k A m) = 0 := by
    induction k with
    --> ⊢ 0 ≤ 6 → ∀ l < 0, ∀ (m : ℕ), (ip (phi 1 l)) (EL 0 A m) = 0
    | zero => simp
    | succ k ih =>
      --> ih : k ≤ 6 → ∀ l < k, ∀ (m : ℕ), (ip (phi 1 l)) (EL k A m) = 0
      --> ⊢ k + 1 ≤ 6 → ∀ l < k + 1, ∀ (m : ℕ), (ip (phi 1 l)) (EL (k + 1) A m) = 0
      intro hk l hl m
      --> hk : k + 1 ≤ 6;  l : ℕ;  hl : l < k + 1;  m : ℕ
      have o (m : ℕ) : ∑ b ∈ range nloc, Numerics.elim k A m b * lov A b k = ip (phi 1 k) (EL k A m) := by
        rw [EL, lin_sum]; /-> ⊢ ∑ b ∈ range nloc, elim k A m b * lov A b k = ∑ i ∈ range nloc, elim k A m i * (ip (phi 1 k)) (lg A i) -/ exact sumc fun b hb => congrArg _ (by rw [phi, lin_sum']; /-> b : ℕ;  hb : b < nloc  ⊢ lov A b k = ∑ i ∈ range no, orb k 1 i * (ip (gn (op 1 i))) (lg A b) -/ exact sumc fun n h => by rw [(p1 hA hb h).ovl])
      have p := pv A hA k hk
      --> p : 0 < ∑ b ∈ range nloc, elim k A k b * lov A b k
      rw [o] at p
      --> p : 0 < (ip (phi 1 k)) (EL k A k)
      have : ip (phi 1 l) (EL (k + 1) A m) = ip (phi 1 l) (EL k A m) - ip (phi 1 k) (EL k A m) / ip (phi 1 k) (EL k A k) * ip (phi 1 l) (EL k A k) := by
        rw [EL, lin_sum, sumc fun a _ => by rw [Numerics.elim, if_neg k.succ_ne_zero, Nat.add_sub_cancel, o, o]]
        --> ⊢ ∑ i ∈ range nloc, (elim k A m i - … * elim k A k i) * (ip (phi 1 l)) (lg A i) = (ip (phi 1 l)) (EL k A m) - (ip (phi 1 k)) (EL k A m) / (ip (phi 1 k)) (EL k A k) * (ip (phi 1 l)) (EL k A k)
        generalize ip (phi 1 k) (EL k A m) / ip (phi 1 k) (EL k A k) = c
        --> c : ℝ
        --> ⊢ ∑ i ∈ range nloc, (elim k A m i - c * elim k A k i) * (ip (phi 1 l)) (lg A i) = (ip (phi 1 l)) (EL k A m) - c * (ip (phi 1 l)) (EL k A k)
        simp only [EL, lin_sum, sub_mul, sum_sub_distrib, mul_assoc, mul_sum]
      rw [this]; rcases Nat.lt_succ_iff_lt_or_eq.1 hl with h | rfl
      --> h : l < k
      --> ⊢ (ip (phi 1 l)) (EL k A m) - (ip (phi 1 k)) (EL k A m) / (ip (phi 1 k)) (EL k A k) * (ip (phi 1 l)) (EL k A k) = 0
      · simp [ih (by omega) l h]
      --> ih : l ≤ 6 → ∀ l_1 < l, ∀ (m : ℕ), (ip (phi 1 l_1)) (EL l A m) = 0;  hk : l + 1 ≤ 6;  hl : l < l + 1
      --> o : ∀ (m : ℕ), ∑ b ∈ range nloc, elim l A m b * lov A b l = (ip (phi 1 l)) (EL l A m)
      --> p : 0 < (ip (phi 1 l)) (EL l A l)
      --> this : (ip (phi 1 l)) (EL (l + 1) A m) = (ip (phi 1 l)) (EL l A m) - (ip (phi 1 l)) (EL l A m) / (ip (phi 1 l)) (EL l A l) * (ip (phi 1 l)) (EL l A l)
      --> ⊢ (ip (phi 1 l)) (EL l A m) - (ip (phi 1 l)) (EL l A m) / (ip (phi 1 l)) (EL l A l) * (ip (phi 1 l)) (EL l A l) = 0
      · simp [p.ne']
  obtain ⟨M, e, he, ψ, hψ, neg⟩ := upper_abs (Phi_on G one_lt_two) (kin + pot vT_adm) WC (enuc - ehigh) (fun a b => congrArg₂ (· + ·) (kin_comm a b) (pot_comm _ a b)) (pot2_comm _)
    (fun a b c d => by rw [← sw_tens b, WC, pot2_sw _ fun z => by simp only [Prod.fst_swap, Prod.snd_swap, norm_sub_rev z.2], sw_tens]) (pot2_x _) GS
    (fun i f hf => by
      --> i : Fin 6;  f : ↥DD;  hf : f ∈ GS  ⊢ 0 ≤ (WC ((tens f) (Phi 1 i))) ((tens (Phi 1 i)) f)
      obtain ⟨ρ, m, k⟩ := GS_mul hf (phi_mem 1 i)
      --> ρ : ↥DD;  m : ρ ∈ GS;  k : ∀ (x : Space), ↑ρ x = ↑f x * ↑(phi 1 ↑i) x
      rw [Phi, WC_CB k fun x => (k x).trans (mul_comm _ _)]
      --> ⊢ 0 ≤ (CB ρ) ρ
      simpa [le_div_iff₀ twopi_pos] using sobG m 0 0) (fun i => phi_mem 1 i) nnat (fun A => natc A) (η := fun A m => EL 6 A (6 + m))
    (fun A m => GS.sum_mem fun _ _ => GS.smul_mem _ (dn_mem _)) (fun A m i => pp' A.2 6 le_rfl i i.2 _) (τ := fun A => tau A) (fun _ => rfl) (by
      refine lt_of_le_of_lt (add_le_add eE (sum_le_sum (g := fun A : Fin 6 => uterm A + 22e-6) fun A _ => ?_)) ?_
      swap
      --> ⊢ ehf - ehigh + 5e-6 + ∑ i, (uterm ↑i + 22e-6) < 0
      · simp only [sum_add_distrib, sum_const, card_univ, Fintype.card_fin, nsmul_eq_mul, Nat.cast_ofNat]; rw [Finset.sum_range] at fin; /-> fin : ehf - ehigh + ∑ i, uterm ↑i + 15e-5 < 0  ⊢ ehf - ehigh + 5e-6 + (∑ x, uterm ↑x + 6 * 22e-6) < 0 -/ linarith
      --> A : Fin 6;  x✝ : A ∈ univ  ⊢ (long)
      have hA := A.2
      --> hA : ↑A < 6  ⊢ (long)
      have pb (B) := pairB_eq B A fun a x b y => (p2 hA x y).ovl
      --> pb : ∀ (B : ↥DD →ₗ[ℝ] ↥DD →ₗ[ℝ] ℝ), (pairB B ip nnat (natc ↑A) fun m => EL 6 (↑A) (6 + m)) = ∑ a ∈ range nloc, ∑ c ∈ range nloc, gemd (↑A) a c * (B (lg (↑A) a)) (lg (↑A) c)
      --> ⊢ (long)
      have a1 : Near (∑ a ∈ range nloc, ∑ b ∈ range nloc, gem A a b * lk A (uidx a b)) (WC (tens (Phi 1 A) (Phi 1 A)) (tau A)) (1000 * (10 * (10 * 4e-12))) := by
        rw [tau_lin]; refine Near.lin2 (l2 A hA).1 fun a ha b hb => ?_
        --> a : ℕ;  ha : a < nloc;  b : ℕ;  hb : b < nloc
        --> ⊢ Near (lk (↑A) (uidx a b)) ((WC ((tens (Phi 1 A)) (Phi 1 A))) ((tens (lg (↑A) a)) (lg (↑A) b))) (10 * (10 * 4e-12))
        have z (c x : ℝ) : (if c = 0 then 0 else c * x) = c * x := by split_ifs with h <;> simp [h]
        have k {a b : ℕ} (ha : a < nloc) (hb : b < nloc) : Near (∑ m ∈ range no, orb A 1 m * ∑ n ∈ range no, orb A 1 n * FC (lod A a m) (lod A b n))
            (WC (tens (Phi 1 A) (Phi 1 A)) (tens (lg A a) (lg A b))) (10 * (10 * 4e-12)) :=
          nph ((WC.flip (tens (lg A a) (lg A b))).comp (tens.flip (phi 1 A))) hA (by norm_num) fun m hm =>
          nph ((WC.flip (tens (lg A a) (lg A b))).comp (tens (gn (op 1 m)))) hA (by norm_num) fun n hn => (p1 hA ha hm).near (p1 hA hb hn)
        simp only [lk, z]
        rcases hu a (by omega) b (by omega) with h | h <;> rw [h.1, h.2]
        --> h : upair (uidx a b) 0 = a ∧ upair (uidx a b) 1 = b
        --> ⊢ Near (∑ x ∈ range no, orb (↑A) 1 x * ∑ x_1 ∈ range no, orb (↑A) 1 x_1 * fcoul (lod (↑A) a x 0) (lod (↑A) a x 1) (lod (↑A) a x 2) (lod (↑A) a x 3) (lod (↑A) a x 4) (lod (↑A) b x_1 0) (lod (↑A) b x_1 1) (lod (↑A) b x_1 2) (lod (↑A) b x_1 3) (lod (↑A) b x_1 4)) … (10 * (10 * 4e-12))
        · exact k ha hb
        --> h : upair (uidx a b) 0 = b ∧ upair (uidx a b) 1 = a
        --> ⊢ Near (∑ x ∈ range no, orb (↑A) 1 x * ∑ x_1 ∈ range no, orb (↑A) 1 x_1 * fcoul (lod (↑A) b x 0) (lod (↑A) b x 1) (lod (↑A) b x 2) (lod (↑A) b x 3) (lod (↑A) b x 4) (lod (↑A) a x_1 0) (lod (↑A) a x_1 1) (lod (↑A) a x_1 2) (lod (↑A) a x_1 3) (lod (↑A) a x_1 4)) … (10 * (10 * 4e-12))
        · rw [← sw_tens (lg A b), WC, ← pot2_sw _ fun z => by simp only [Prod.fst_swap, Prod.snd_swap, norm_sub_rev z.2], sw_tens]; /-> ⊢ Near … (((pot2 adm2_coul) ((tens (Phi 1 A)) (Phi 1 A))) ((tens (lg (↑A) b)) (lg (↑A) a))) (10 * (10 * 4e-12)) -/ exact k hb ha
      have a2 : ∑ a ∈ range nloc, ∑ c ∈ range nloc, gemd A a c * lld A (uidx a c) 0 = ip2 (tau A) (tau A) := by
        rw [tau, bil_sum]; simp only [ip2_tens]; /-> ⊢ … = ∑ x ∈ range nnat, natc (↑A) x * ∑ x_1 ∈ range nnat, natc (↑A) x_1 * ((ip (EL 6 (↑A) (6 + x))) (EL 6 (↑A) (6 + x_1)) * (ip (EL 6 (↑A) (6 + x))) (EL 6 (↑A) (6 + x_1))) -/ exact Eq.trans (sumc fun a x => sumc fun c y => by rw [(p2 hA x y).ovl]) (pb ip).symm
      have a3 : ∑ a ∈ range nloc, ∑ c ∈ range nloc, gemd A a c * (dkin (ld A a 0) (ld A a 1) (ld A a 2) (ld A a 3) (ld A a 4) (ld A c 0) (ld A c 1) (ld A c 2) (ld A c 3) (ld A c 4)
          + attract (lld A (uidx a c) 0) (lld A (uidx a c) 1) (lld A (uidx a c) 2) (lld A (uidx a c) 3) (lld A (uidx a c) 4)) = pairB (kin + pot vT_adm) ip nnat (natc A) fun m => EL 6 A (6 + m) := by
        rw [pb]; /-> ⊢ … = ∑ a ∈ range nloc, ∑ c ∈ range nloc, gemd (↑A) a c * ((kin + pot vT_adm) (lg (↑A) a)) (lg (↑A) c) -/ exact sumc fun a x => sumc fun c y => congrArg _ (congrArg₂ (· + ·) (kin_dn (DS_pos (lp A hA a x)) (DS_pos (lp A hA c y))).symm (p2 hA x y).att)
      have a4 : Near (∑ a ∈ range nloc, ∑ c ∈ range nloc, gemd A a c * lj A (uidx a c))
          (pairB (∑ i, JB WC (Phi 1 i) (Phi 1 i) - JB WC (Phi 1 A) (Phi 1 A)) ip nnat (natc A) fun m => EL 6 A (6 + m)) (1000 * (1000 * 4e-12)) := by
        rw [pb]; refine Near.lin2 (l2 A hA).2 fun a ha c hc => ?_
        --> a : ℕ;  ha : a < nloc;  c : ℕ;  hc : c < nloc
        --> ⊢ Near (lj (↑A) (uidx a c)) ((… (lg (↑A) a)) (lg (↑A) c)) (1000 * 4e-12)
        have k (i : ℕ) : WC (tens (lg A a) (phi 1 i)) (tens (lg A c) (phi 1 i)) = ∑ m ∈ range no, orb i 1 m * ∑ n ∈ range no, orb i 1 n * WC (tens (lg A a) (gn (op 1 m))) (tens (lg A c) (gn (op 1 n))) :=
          bil_sum (WC.compl₁₂ (tens (lg A a)) (tens (lg A c))) ..
        have e : (∑ i, JB WC (Phi 1 i) (Phi 1 i) - JB WC (Phi 1 A) (Phi 1 A)) (lg A a) (lg A c) =
            ∑ m ∈ range no, ∑ n ∈ range no, rest A m n * WC (tens (lg A a) (gn (op 1 m))) (tens (lg A c) (gn (op 1 n))) := by
          simp only [LinearMap.sub_apply, LinearMap.sum_apply, JB_apply, Phi, k, rest, Finset.sum_range (n := 6), sub_mul, sum_sub_distrib, sum_mul, mul_sum, mul_assoc]
          exact congrArg (· - _) sum_comm_cycle.symm
        rw [e]; /-> ⊢ Near (lj (↑A) (uidx a c)) (∑ m ∈ range no, ∑ n ∈ range no, rest (↑A) m n * (WC ((tens (lg (↑A) a)) (gn (op 1 m)))) ((tens (lg (↑A) c)) (gn (op 1 n)))) (1000 * 4e-12) -/ exact Near.lin2 (l3 A hA) fun m hm n hn => (p2 hA ha hc).near (p3 hm hn)
      have a5 : Near (∑ a ∈ range nloc, ∑ b ∈ range nloc, gem A a b * ∑ c ∈ range nloc, ∑ d ∈ range nloc, gem A c d * leri A (max (uidx a c) (uidx b d)) (min (uidx a c) (uidx b d)))
          (WC (tau A) (tau A)) (1000 * (1000 * 4e-12)) := by
        rw [← LinearMap.flip_apply WC, tau_lin (WC.flip _)]; refine Near.lin2 (l2 A hA).1 fun a ha b hb => ?_
        --> a : ℕ;  ha : a < nloc;  b : ℕ;  hb : b < nloc
        --> ⊢ Near (∑ c ∈ range nloc, …) ((WC.flip (tau ↑A)) ((tens (lg (↑A) a)) (lg (↑A) b))) (1000 * 4e-12)
        rw [LinearMap.flip_apply, tau_lin]; refine Near.lin2 (l2 A hA).1 fun c hc d hd => ?_
        --> c : ℕ;  hc : c < nloc;  d : ℕ;  hd : d < nloc
        --> ⊢ Near (leri (↑A) (max (uidx a c) (uidx b d)) (min (uidx a c) (uidx b d))) ((WC ((tens (lg (↑A) a)) (lg (↑A) b))) ((tens (lg (↑A) c)) (lg (↑A) d))) 4e-12
        rw [show leri A _ _ = _ from FC_sorted (lld A) _ _]; /-> ⊢ Near (FC (lld (↑A) (uidx a c)) (lld (↑A) (uidx b d))) … 4e-12 -/ exact (p2 hA ha hc).near (p2 hA hb hd)
      have a6 : EHF (Phi 1) (kin + pot vT_adm) WC (enuc - ehigh) - 2 * uh A - ∑ j, (4 * JJ (Phi 1) WC A j - 3 * KK (Phi 1) WC A j) ≤ ugap A := by
        have := sum_le_sum (s := univ) fun j _ =>
          (by unfold JJ KK; linarith [(n4 A A j j).ge, (n4 A j j A).le] : 4 * oeri4 A A (j : Fin 6) j - 3 * oeri4 A j j A ≤ 4 * JJ (Phi 1) WC A j - 3 * KK (Phi 1) WC A j + 28e-8)
        --> this : ∑ i, (4 * oeri4 ↑A ↑A ↑i ↑i - 3 * oeri4 ↑A ↑i ↑i ↑A) ≤ ∑ i, (4 * JJ (Phi 1) WC A i - 3 * KK (Phi 1) WC A i + 28e-8)
        simp only [sum_add_distrib, sum_const, card_univ, Fintype.card_fin, nsmul_eq_mul, Nat.cast_ofNat] at this
        --> this : … ≤ ∑ x, (4 * JJ (Phi 1) WC A x - 3 * KK (Phi 1) WC A x) + 6 * 28e-8
        rw [ugap, Finset.sum_range]; /-> ⊢ … ≤ ehf - ehigh - 2 * uh ↑A - ∑ i, (4 * oeri4 ↑A ↑A ↑i ↑i - 3 * oeri4 ↑A ↑i ↑i ↑A) + 1e-5 -/ linarith
      have a7 := mul_le_mul_of_nonneg_right a6 (show 0 ≤ ip2 (tau A) (tau A) by rw [ip2_apply]; /-> ⊢ 0 ≤ ∫ (x : Space × Space), ↑(tau ↑A) x * ↑(tau ↑A) x -/ exact integral_nonneg fun _ => mul_self_nonneg _)
      --> a7 : (EHF (Phi 1) (kin + pot vT_adm) WC (enuc - ehigh) - 2 * uh ↑A - ∑ j, (4 * JJ (Phi 1) WC A j - 3 * KK (Phi 1) WC A j)) * (ip2 (tau ↑A)) (tau ↑A) ≤ ugap ↑A * (ip2 (tau ↑A)) (tau ↑A)
      --> ⊢ (long)
      rw [uterm, a2, a3, eh]; linarith [a1.le, a4.le, a5.le])
  --> M : ℕ;  e : Fin M → ↥DD;  he : ON (Sum.elim (Phi 1) e);  ψ : FS ((Fin 6 ⊕ Fin M) × Bool)
  --> hψ : ψ ∈ AM.range
  --> neg : H1 (kin + pot vT_adm) (Sum.elim (Phi 1) e) ψ + 2⁻¹ * H2 WC (TE (Phi 1) e) ψ + (enuc - ehigh) * ψ ⬝ᵥ ψ < 0
  obtain ⟨C, hp, rfl⟩ := exists_pau hψ
  --> C : (Fin 12 → Fin 6 ⊕ Fin M) → ℝ;  hp : Pau C;  hψ : AM C ∈ AM.range
  --> neg : H1 (kin + pot vT_adm) (Sum.elim (Phi 1) e) (AM C) + 2⁻¹ * H2 WC (TE (Phi 1) e) (AM C) + (enuc - ehigh) * AM C ⬝ᵥ AM C < 0
  rw [SYS, pot_eq]
  --> ⊢ ∃ u, ContDiff ℝ (↑⊤) u ∧ HasCompactSupport u ∧ Pau u ∧ ∫ (x : Cfg), edens (UU vT (fun z => 1 / ‖z.1 - z.2‖) (enuc - ehigh)) u x < 0
  have a := admN_UU vT_adm adm2_coul (enuc - ehigh)
  --> a : AdmN (UU vT (fun z => 1 / ‖z.1 - z.2‖) (enuc - ehigh))
  have t := tc_energy he hp vT_adm adm2_coul (enuc - ehigh)
  --> t : HasInt (edens (UU vT (fun z => 1 / ‖z.1 - z.2‖) (enuc - ehigh)) (TC (Sum.elim (Phi 1) e) C)) (HH vT_adm adm2_coul (enuc - ehigh) (Sum.elim (Phi 1) e) (AM C) / kap)
  refine cutoff a (TC_sm _ C) ((pau_TC he C).2 hp) (tc_norm he C).1 (a.tc _ C) t.1 (t.2.trans_lt (div_neg_of_neg_of_pos (lt_of_le_of_lt (add_le_add (add_le_add (le_of_eq ?_) le_rfl) le_rfl) neg) kap_pos))
  --> ⊢ H1 kin (Sum.elim (Phi 1) e) (AM C) + H1 (pot vT_adm) (Sum.elim (Phi 1) e) (AM C) = H1 (kin + pot vT_adm) (Sum.elim (Phi 1) e) (AM C)
  simp only [H1, LinearMap.add_apply, sum_add_distrib]
end partD5

lemma split_facts (h : Facts) : Facts0 ∧ Facts1 ∧ Facts2 ∧ Facts3 ∧ Facts4 ∧ Facts5 ∧ Facts6 ∧ Facts7 := by
  obtain ⟨h0, h1, h2, h3, h4, h5, h6, h7, h8, h9, h10, h11, h12, h13, h14, h15, h16, h17, h18, h19, h20, h21, h22, h23, h24, h25, h26, h27, h28, h29, h30, h31, h32, h33, h34, h35, h36, h37, h38, h39, h40, h41, h42, h43, h44, h45, h46, h47, h48, h49, h50, h51, h52, -⟩ := h
  --> h0 : ∀ q < 8, ∀ n < Numerics.klen q, 0 ≤ Numerics.ktab q n 1
  --> h1 : ∀ n < Numerics.klen 0, Numerics.ktab 0 n 1 = 0 ∨ 0 ≤ Numerics.ktab 0 n 0
  --> h2 : ∀ l < 3, ∀ t < 2, ∀ k < 3, 0 ≤ Numerics.hyd l t k
  --> h3 : ∀ q < 8, ∀ p < 4, ∀ n < Numerics.rsize q p, 0 ≤ Numerics.rterm q p n 1
  --> h4 : ∀ q < 8, ∀ i < Numerics.rlen q + 1, 0 < Numerics.rnode q i
  --> h5 : ∀ q < 8, 0 ≤ Numerics.rnear q 3 ∧ 0 ≤ ∑ p ∈ range 4, Numerics.rnear q p / Numerics.rnode q 0 ^ (p / 3)
  --> h6 : ∀ q < 8, 0 ≤ ∑ p ∈ range 4, ∑ n ∈ range (Numerics.rsize q p), Numerics.rfar (Numerics.rterm q p n 0) (Numerics.rterm q p n 1) (p / 3) (Numerics.rnode q (Numerics.rlen q))
  --> h7 : ∀ q < 8, ∀ i < Numerics.rlen q, ∀ e < 2, 0 ≤ ∑ p ∈ range 4, ∑ n ∈ range (Numerics.rsize q p), Numerics.rlow (Numerics.rterm q p n 0) (Numerics.rterm q p n 1) (p / 3) (Numerics.rnode q i) (Numerics.rnode q (i + e))
  --> h8 : ∀ m < Numerics.nu + Numerics.nc + Numerics.no, 0 < Numerics.prim m 0 ∧ 0 < Numerics.prim m 1
  --> h9 : ∀ n < Numerics.nc, 0 < Numerics.pweight n;  h10 : ∀ j < 2, 0 < Numerics.vert j 2
  --> h11 : ∀ q < 4, ∀ n < Numerics.sizea q + Numerics.sizeb q, 0 ≤ Numerics.sterm q n 1 ∧ Numerics.dst (Numerics.sterm q n 2) (Numerics.sterm q n 3) (Numerics.sterm q n 4) 0 0 0 ≤ ↑(20 ^ 2)
  --> h12 : ∀ q < 4, ∀ j < 2, 0 ≤ ∑ n ∈ range (Numerics.sizea q + Numerics.sizeb q), (if n < Numerics.sizea q then Numerics.vert j 2 else 1) * Numerics.sfar q n + Numerics.sconst q j
  --> h13 : (∀ q < 4, Numerics.treebad q 1 30 (-40) (-40) (-40) 10 = 0) ∧ Numerics.treebad 3 0 30 (-40) (-40) (-40) 10 = 0 ∧ Numerics.vert 1 2 ≤ Numerics.vert 0 2
  --> h14 : ∀ z < 2, ∀ m < Numerics.no, 0 < Numerics.op z m 1
  --> h15 : ∀ z < 2, ∀ i < 6, 0 < ∑ n ∈ range Numerics.no, Numerics.oraw z i n * Numerics.rawS z i n - ∑ k ∈ range i, (∑ n ∈ range Numerics.no, Numerics.orb k z n * Numerics.rawS z i n) ^ 2
  --> h16 : Numerics.nt ≤ Numerics.nf ∧ Numerics.nf ≤ Numerics.nu ∧ 0 < Numerics.klens 3 ∧ 0 < Numerics.no
  --> h17 : ∀ t < 6, Numerics.vlist 1 t 1 = 0;  h18 : ∀ j < 2, 0 < Numerics.vdelta j
  --> h19 : (∀ j < 2, ∀ k < Numerics.nc, ∀ a < Numerics.nu, Numerics.vertZ j (Numerics.nu + k) a = 0) ∧ ∀ j < 2, ∀ l < Numerics.nu + Numerics.nc, ∀ n < Numerics.nc, Numerics.nu + n = l ∨ Numerics.vertZ j l (Numerics.nu + (Numerics.nu + n)) = 0
  --> h20 : Numerics.psd (Numerics.nf + 6) fun k l => (if k = l then Numerics.twopi else 0) - ∑ a ∈ range (Numerics.nf + 6), Numerics.chi k a * Numerics.xcx l a
  --> h22 : ∀ p < Numerics.npair, Numerics.pair p 0 < Numerics.nt ∧ Numerics.pair p 1 < Numerics.nt ∧ Numerics.prim (Numerics.pair p 0) 1 = Numerics.ladder (Numerics.rung p / Numerics.nlad) ∧ Numerics.prim (Numerics.pair p 1) 1 = Numerics.ladder (Numerics.rung p % Numerics.nlad)
  --> h23 : ∀ m < Numerics.nt, ∀ n < Numerics.nt, Numerics.pidx m n < Numerics.npair ∧ (Numerics.pair (Numerics.pidx m n) 0 = m ∧ Numerics.pair (Numerics.pidx m n) 1 = n ∨ Numerics.pair (Numerics.pidx m n) 0 = n ∧ Numerics.pair (Numerics.pidx m n) 1 = m)
  --> h24 : ∀ i < 6, ∀ k < i + 1, ∀ r < Numerics.nblock k, Numerics.block k r < Numerics.nt ∧ Numerics.block k r < Numerics.ulim i
  --> h25 : ∀ e < Numerics.necg, 0 < Numerics.ecg e 0 1 ∧ 0 < Numerics.ecg e 1 1 ∧ 0 ≤ Numerics.ecgg e
  --> h26 : Numerics.psd 6 fun i k => -(Numerics.hocc i k + ∑ j ∈ range 6, (2 * Numerics.gocc j i j k + 2 * Numerics.gocc i j k j - Numerics.gocc j i k j - Numerics.gocc i j j k)) - if i = k then Numerics.hole1 i else 0
  --> h27 : Numerics.psd (6 * 6) fun a b => Numerics.gocc (a % 6) (a / 6) (b % 6) (b / 6) - if a = b then Numerics.hole2 (a % 6) (a / 6) else 0
  --> h28 : ∀ z < 2, ∀ i < 6, ∀ k < 6, z = 0 ∧ i = k ∨ Numerics.psd (Numerics.nt + Numerics.nt) fun m n => if m < Numerics.nt then if n < Numerics.nt then Numerics.xm z i k m n else Numerics.bxm z i k m (n - Numerics.nt) else if n < Numerics.nt then Numerics.bxm z k i (m - Numerics.nt) n else Numerics.xm z k i (m - Numerics.nt) (n - Numerics.nt)
  --> h29 : Numerics.psd Numerics.nt fun k l => (if k = l then 1.0 else 0) - ∑ m ∈ range Numerics.nt, Numerics.lam k m * Numerics.lams l m
  --> h30 : Numerics.psd Numerics.nf fun k l => (if k = l then 1.0 else 0) - ∑ m ∈ range Numerics.nf, Numerics.bes k m * Numerics.bess l m
  --> h31 : ∀ i < 7, ∀ j < 6, ∀ k < 6, ∀ t < Numerics.nsel i j k, Numerics.selected i j k t < Numerics.nrow * Numerics.no ∧ Numerics.position i j k (Numerics.selected i j k t) = t
  --> h32 : ∀ i < 7, ∀ j < 6, ∀ k < 6, ∀ c < 3, 0 < Numerics.fpar i j k c
  --> h33 : ∀ i < 6, ∀ j < 6, 0 < Numerics.paire i j ∧ 0 < Numerics.pairx i
  --> h34 : ∀ p < 4096, ∑ i ∈ range 6, ∑ s ∈ range 2, Numerics.pbit p i s * 2 ^ (2 * i + s) = p
  --> h35 : ∀ p < 4096, ∀ i < 6, ∀ s < 2, ∀ b < 2, Numerics.pset p i s b < 4096 ∧ ∀ j < 6, ∀ t < 2, Numerics.pbit (Numerics.pset p i s b) j t = if j = i ∧ t = s then b else Numerics.pbit p j t
  --> h36 : ∀ p < 4096, Numerics.cls p < Numerics.ncls ∧ ∀ i < 6, ∀ j < 8, 0 < Numerics.theta (Numerics.cls p) i j
  --> h37 : ∀ p < 4096, Numerics.elow ≤ Numerics.penergy p
  --> h38 : ∀ p < 4096, ∀ t < 2, ∀ f < 22, ∀ i < 6, if f = 10 + i then Numerics.pcoef p t f i = Numerics.ccoef (Numerics.cls p) f i else Numerics.pcoef p t f i ≤ Numerics.ccoef (Numerics.cls p) f i
  --> h39 : ∀ c < Numerics.ncls, 0 ≤ Numerics.cpar c 1 ∧ Numerics.cpar c 1 ≤ 1 ∧ 0 ≤ Numerics.cgap c ∧ ∑ f ∈ range 22, ∑ i ∈ range 6, Numerics.ccoef c f i * Numerics.peps f i ≤ Numerics.cmix c (Numerics.vert 0 1) (Numerics.vert 1 1)
  --> h40 : ∀ c < Numerics.ncls, Numerics.psd Numerics.nf fun m n => (if n < m then Numerics.cmatrix c m n + Numerics.cmatrix c n m else if m = n then Numerics.cmatrix c m n else 0) - ∑ f ∈ range (if m < n then 0 else if m < Numerics.nt then 22 else 8), ∑ i ∈ range 6, Numerics.ccoef c f i * Numerics.plow m n f i
  --> h41 : Numerics.nloc ≤ Numerics.no;  h42 : ∀ A < 6, ∀ m < Numerics.nloc, 0 < Numerics.lprim A m 1
  --> h43 : ∀ m < Numerics.no, ∀ n < Numerics.no, Numerics.upair (Numerics.uidx m n) 0 = m ∧ Numerics.upair (Numerics.uidx m n) 1 = n ∨ Numerics.upair (Numerics.uidx m n) 0 = n ∧ Numerics.upair (Numerics.uidx m n) 1 = m
  --> h44 : ∀ A < 6, ∀ a < Numerics.nloc, ∀ m < Numerics.no, Numerics.cnorm (Numerics.lod A a m 0) (Numerics.lod A a m 1) ≤ 20
  --> h45 : ∀ A < 6, ∀ a < Numerics.nloc, ∀ b < Numerics.nloc, Numerics.cnorm (Numerics.lld A (Numerics.uidx a b) 0) (Numerics.lld A (Numerics.uidx a b) 1) ≤ 20
  --> h46 : ∀ a < Numerics.no, ∀ b < Numerics.no, Numerics.cnorm (Numerics.ood (Numerics.uidx a b) 0) (Numerics.ood (Numerics.uidx a b) 1) ≤ 20
  --> h47 : ∀ i < 6, ∑ m ∈ range Numerics.no, |Numerics.orb i 1 m| ≤ 10
  --> h48 : ∀ A < 6, ∀ k < 6, 0 < ∑ b ∈ range Numerics.nloc, Numerics.elim k A k b * Numerics.lov A b k
  --> h49 : ∀ A < 6, ∑ a ∈ range Numerics.nloc, ∑ b ∈ range Numerics.nloc, |Numerics.gem A a b| ≤ 1000 ∧ ∑ a ∈ range Numerics.nloc, ∑ b ∈ range Numerics.nloc, |Numerics.gemd A a b| ≤ 1000
  --> h50 : ∀ A < 6, ∑ m ∈ range Numerics.no, ∑ n ∈ range Numerics.no, |Numerics.rest A m n| ≤ 1000
  --> h51 : Numerics.ehf - Numerics.ehigh + ∑ A ∈ range 6, Numerics.uterm A + 15e-5 < 0
  --> h52 : -31.1811 ≤ Numerics.elow ∧ Numerics.ehigh ≤ -30.7606
  exact ⟨trivial, ⟨h0, h1, h2, h3, h4, h5, h6, h7, h8, h9, h10, h11, h12, h13, trivial⟩, ⟨h14, h15, h16, h17, h18, h19, h20, h21, trivial⟩, ⟨h22, h23, h24, h25, trivial⟩, ⟨h26, h27, h28, h29, h30, h31, h32, h33, trivial⟩, ⟨h34, h35, h36, h37, h38, h39, h40, trivial⟩, ⟨h41, h42, h43, h44, h45, h46, h47, h48, h49, h50, h51, trivial⟩, ⟨h52, trivial⟩⟩
end QC

theorem main : Facts → Claim (-31.1811) ∧ ¬Claim (-30.7606) := by
  intro h
  --> h : Facts
  obtain ⟨-, F, G, H, K, L, U, ⟨a, b⟩, -⟩ := QC.split_facts h
  --> F : QC.Facts1;  G : QC.Facts2;  H : QC.Facts3;  K : QC.Facts4;  L : QC.Facts5;  U : QC.Facts6
  --> a : -31.1811 ≤ Numerics.elow;  b : Numerics.ehigh ≤ -30.7606
  obtain ⟨l, u⟩ := QC.two_bounds (fun E => by rw [QC.SYS, QC.pot_eq]; exact QC.admN_UU QC.vT_adm QC.adm2_coul _) (QC.lower F G H K L) (QC.upper G U)
  --> l : Claim Numerics.elow;  u : ¬Claim Numerics.ehigh
  exact ⟨le_trans a l, fun k => u (le_trans b k)⟩
```
